# Charge gap of Ga²⁶⁺: bounds proved in Lean

## Problem

I want rigorous lower and upper bounds on the charge gap of the gallium ion Ga²⁶⁺, in hartree. That is its ionisation energy minus its electron affinity, E(4) + E(6) − 2 E(5), where E(n) is the ground-state energy with n electrons. The Hamiltonian is the nonrelativistic Coulomb one, with a fixed point nucleus. Each energy is the infimum over states of every spin.

## Result

The exact value is between 3.48346218 and 4.60021362. The bounds differ by 24% of the upper one.

## The claim in Lean 4

```lean
import Mathlib

open MeasureTheory

abbrev Space := EuclideanSpace ℝ (Fin 3)

/-- `N` quantum particles: their masses, their potential energy, and a condition on their wave function. -/
structure Particles (N : ℕ) where
  mass : Fin N → ℝ
  potential : (Fin N → Space) → ℝ
  Allowed : ((Fin N → Space) → ℝ) → Prop

def Particles.IsState {N : ℕ} (S : Particles N) (ψ : (Fin N → Space) → ℝ) : Prop :=
  ContDiff ℝ (⊤ : ℕ∞) ψ ∧ HasCompactSupport ψ ∧ S.Allowed ψ ∧ ∫ x, ψ x ^ 2 = 1

noncomputable def kinetic {N : ℕ} (mass : Fin N → ℝ) (ψ : (Fin N → Space) → ℝ)
    (x : Fin N → Space) : ℝ :=
  ∑ i, ∑ k, fderiv ℝ ψ x (Pi.single i (EuclideanSpace.single k 1)) ^ 2 / (2 * mass i)

noncomputable def Particles.energy {N : ℕ} (S : Particles N) (ψ : (Fin N → Space) → ℝ) : ℝ :=
  ∫ x, (kinetic S.mass ψ x + S.potential x * ψ x ^ 2)

noncomputable def Particles.groundEnergy {N : ℕ} (S : Particles N) : ℝ :=
  sInf (S.energy '' {ψ | S.IsState ψ})

/-- The Pauli principle for electrons, of which the first `up` have spin up and the rest spin down. -/
def Pauli {N : ℕ} (up : ℕ) (ψ : (Fin N → Space) → ℝ) : Prop :=
  ∀ i j : Fin N, i ≠ j → (i.val < up ↔ j.val < up) → ∀ x, ψ (x ∘ Equiv.swap i j) = -ψ x

/-- The Coulomb energy of electrons at `x`, among nuclei given as (charge, position). -/
noncomputable def coulomb {N : ℕ} (nuclei : List (ℝ × Space)) (x : Fin N → Space) : ℝ :=
  ∑ i, ((∑ j ∈ Finset.Iio i, 1 / ‖x i - x j‖) - (nuclei.map fun n => n.1 / ‖x i - n.2‖).sum)

/-- The Coulomb repulsion of the nuclei, with each pair counted once. -/
noncomputable def nuclearRepulsion : List (ℝ × Space) → ℝ
  | [] => 0
  | n :: rest => (rest.map fun m => n.1 * m.1 / ‖n.2 - m.2‖).sum + nuclearRepulsion rest

/-- `N` electrons, `up` of them with spin up, among fixed nuclei. -/
noncomputable def molecule (N up : ℕ) (nuclei : List (ℝ × Space)) : Particles N where
  mass _ := 1
  potential x := coulomb nuclei x + nuclearRepulsion nuclei
  Allowed := Pauli up

/-- The same particles, with a further condition on their wave function. -/
def Particles.restrict {N : ℕ} (S : Particles N) (P : ((Fin N → Space) → ℝ) → Prop) : Particles N :=
  { S with Allowed := fun ψ => S.Allowed ψ ∧ P ψ }

/-- The same particles, with `V` added to their potential energy. -/
def Particles.perturb {N : ℕ} (S : Particles N) (V : (Fin N → Space) → ℝ) : Particles N :=
  { S with potential := fun x => S.potential x + V x }

/-- The energy levels, by the min-max principle. They are counted from 0, with multiplicity. -/
noncomputable def Particles.level {N : ℕ} (S : Particles N) (k : ℕ) : ℝ :=
  sInf {E | ∃ ψ : Fin (k + 1) → (Fin N → Space) → ℝ, ∀ c : Fin (k + 1) → ℝ, ∑ a, c a ^ 2 = 1 →
    S.IsState (∑ a, c a • ψ a) ∧ S.energy (∑ a, c a • ψ a) ≤ E}

noncomputable def mean {N : ℕ} (f ψ : (Fin N → Space) → ℝ) : ℝ :=
  ∫ x, f x * ψ x ^ 2

/-- The value of `A` in the ground state, or its least value if there are several: the lower limit of
`A ψ` as the energy of `ψ` tends to the lowest. -/
noncomputable def Particles.groundValue {N : ℕ} (S : Particles N) (A : ((Fin N → Space) → ℝ) → ℝ) : ℝ :=
  sSup {a | ∃ ε > 0, ∀ ψ, S.IsState ψ → S.energy ψ ≤ S.groundEnergy + ε → a ≤ A ψ}

noncomputable def nuclei : List (ℝ × Space) :=
  [(31, !₂[0, 0, 0])]

noncomputable def quantity : ℝ :=
  (molecule 4 2 nuclei).groundEnergy
    + (molecule 6 3 nuclei).groundEnergy
    - 2 * (molecule 5 3 nuclei).groundEnergy

def Claim (bound : ℝ) : Prop :=
  bound ≤ quantity
```

## Numerical facts

These assertions were checked in ball arithmetic. The proof assumes them, as the proposition `Facts` about exact real numbers, with their definitions in the namespace `Numerics`. A body of `...` stands for an array in the certificate.

```python
# Left out here: 32 repetitive lines, which define qm_exp_moment, qm_exp_tail, qm_exp_between, qm_exp_two_centre, qm_exp_quadrant, qm_hylleraas, qm_oscillator.

@table(289)
def lOf(mu: Nat) -> Nat:
    return sum(1 if (l + 1) * (l + 1) <= mu else 0 for l in range(16))
@table(289)
def hAbs(mu: Nat) -> Nat:
    return (mu - lOf(mu) * (lOf(mu) + 1)) + (lOf(mu) * (lOf(mu) + 1) - mu)
@table(289)
def hSin(mu: Nat) -> Nat:
    return 1 if mu < lOf(mu) * (lOf(mu) + 1) else 0
@table(289)
def yN(mu: Nat) -> Real:
    return sqrt((2 * real(lOf(mu)) + 1) * factorial(lOf(mu) - hAbs(mu)) / ((real(4) if hAbs(mu) == 0 else 2) * pi * factorial(lOf(mu) + hAbs(mu))))
def alt(i: Nat) -> Real:
    return 1 if i % 2 == 0 else -1
@table(17, 17, 33)
def legC(m: Nat, j: Nat, i: Nat) -> Real:
    return (prod(2 * real(k) + 1 for k in range(m)) if i == 0 else 0) if j == 0 else ((0 if i == 0 else (2 * real(j) + 2 * real(m) - 1) * legC(m, j - 1, i - 1)) - (0 if j == 1 else (real(j) + 2 * real(m) - 1) * legC(m, j - 2, i))) / j
def legH(mu: Nat, i: Nat) -> Real:
    return legC(hAbs(mu), lOf(mu) - hAbs(mu), i)
def gN(mu: Nat, nu: Nat) -> Nat: ...
def gT(mu: Nat, nu: Nat, n: Nat) -> Nat: ...
def gNumD(b: Nat, mu: Nat, nu: Nat, n: Nat) -> Real: ...
def gNum(mu: Nat, nu: Nat, n: Nat) -> Real:
    return sum(gNumD(b, mu, nu, n) for b in range(3))
def legPP(mu: Nat, nu: Nat, e: Nat, i: Nat) -> Real:
    return sum(legH(mu, a) * legH(nu, b) * (alt(c) * choose(e, c)) if a + b + 2 * c == i else 0 for a in range(9) for b in range(9) for c in range(e + 1))
def trigP(s: Nat, t: Nat) -> Real:
    return -1 if s + t == 2 else 1
def trigM(m: Nat, s: Nat, n: Nat, t: Nat) -> Real:
    return 1 if s == t else 0 if m == n else alt(t) if n < m else alt(s)
assert all(0 < gNum(mu, nu, 18) and all(gNum(mu, nu, 18) * ((trigP(hSin(mu), hSin(nu)) * legPP(mu, nu, 0, i) if hAbs(mu) + hAbs(nu) == m else 0) + (trigM(hAbs(mu), hSin(mu), hAbs(nu), hSin(nu)) * legPP(mu, nu, min(hAbs(mu), hAbs(nu)), i) if (hAbs(mu) - hAbs(nu)) + (hAbs(nu) - hAbs(mu)) == m else 0)) == 2 * sum(gNum(mu, nu, n) * legH(gT(mu, nu, n), i) if hAbs(gT(mu, nu, n)) == m else 0 for n in range(gN(mu, nu))) for m in range(17) for i in range(33)) for mu in range(81) for nu in range(81))
assert all(gT(mu, nu, n) < 289 and hSin(gT(mu, nu, n)) == (hSin(mu) + hSin(nu)) % 2 and lOf(gT(mu, nu, n)) <= lOf(mu) + lOf(nu) and lOf(nu) <= lOf(gT(mu, nu, n)) + lOf(mu) and (lOf(gT(mu, nu, n)) + lOf(mu) + lOf(nu)) % 2 == 0 for mu in range(81) for nu in range(81) for n in range(gN(mu, nu)))
@table(81, 81, 18)
def gC(mu: Nat, nu: Nat, n: Nat) -> Real:
    return yN(mu) * yN(nu) / yN(gT(mu, nu, n)) * gNum(mu, nu, n) / gNum(mu, nu, 18)
@table(81, 81, 289)
def gZ(mu: Nat, nu: Nat, t: Nat) -> Nat:
    return sum(n + 1 if gT(mu, nu, n) == t else 0 for n in range(gN(mu, nu)))
@table(81, 81, 289)
def gD(mu: Nat, nu: Nat, t: Nat) -> Real:
    return sum(gC(mu, nu, n) if gT(mu, nu, n) == t else 0 for n in range(gN(mu, nu)))
def toN(x: Real, k: Nat) -> Nat:
    return 0 if k == 0 else toN(x, k - 1) if x < 2 ** (k - 1) else 2 ** (k - 1) + toN(x - 2 ** (k - 1), k - 1)
def toSM(x: Real) -> Nat:
    return 0 if abs(x) < 0.000000000000001 else toN(abs(x) * 4503599627370496 + 0.4567, 52) * 1024 + (1 if x < 0 else 0)
def mulHi(a: Nat, b: Nat) -> Nat:
    return (a // 2147483648) * (b // 2147483648) + ((a // 2147483648) * (b % 2147483648) + (a % 2147483648) * (b // 2147483648)) // 2147483648
@table(81, 81, 18)
def gCN(mu: Nat, nu: Nat, n: Nat) -> Nat:
    return toSM(gC(mu, nu, n))
def lamF(n: Nat, k: Nat, a: Nat) -> Real:
    return (1 / (2 * real(k) + 1) if a == k else 0) if n == 0 else (real(1) if a == 0 and k == 0 else 0) if n == 1 else lamF(n - 2, k, a) + (lamF(n - 2, k, a - 2) if 2 <= a else 0) - (2 * ((real(k) + 1) * lamF(n - 2, k + 1, a - 1) + k * lamF(n - 2, k - 1, a - 1)) / (2 * real(k) + 1) if 1 <= a else 0)
@table(11, 17, 28)
def lamC(n: Nat, k: Nat, a: Nat) -> Real:
    return 4 * pi * lamF(n, k, a)
@table(100, 160)
def betaQ(a: Nat, n: Nat) -> Real:
    return 1 / (real(a) + 1) if n == 0 else (log(2) if n == 1 else (1 - 1 / real(2) ** (n - 1)) / (real(n) - 1)) if a == 0 else 1 / real(a) - betaQ(a - 1, 1) if n == 1 else (a * betaQ(a - 1, n - 1) - 1 / real(2) ** (n - 1)) / (real(n) - 1)
@table(160)
def mom1(i: Nat) -> Real:
    return factorial(i) / real(56) ** (i + 1)
@table(11, 17, 71, 71)
def mom2(n: Nat, k: Nat, i: Nat, j: Nat) -> Real:
    return mom1(i + j + n) * sum(lamC(n, k, a) * (betaQ(j + a, i + j + n + 1) + betaQ(i + a, i + j + n + 1)) for a in range(k + n + 1))
@table(9, 35, 35)
def lagM(l: Nat, m: Nat, i: Nat) -> Real:
    return sqrt(56 * factorial(m) / factorial(m + 2 * l + 2)) * real(56) ** (l + 1 + i) * alt(i) * choose(m + 2 * l + 2, m - i) / factorial(i) if i <= m else 0
@table(28)
def aD1(h: Nat) -> Nat:
    return 0 if h == 0 else 1 if h == 1 else 0 if h == 2 else 1 if h == 3 else 0 if h == 4 else 1 if h == 5 else 0 if h == 6 else 1 if h == 7 else 1 if h == 8 else 1 if h == 9 else 2 if h == 10 else 1 if h == 11 else 0 if h == 12 else 2 if h == 13 else 1 if h == 14 else 0 if h == 15 else 2 if h == 16 else 1 if h == 17 else 0 if h == 18 else 2 if h == 19 else 1 if h == 20 else 0 if h == 21 else 2 if h == 22 else 1 if h == 23 else 0 if h == 24 else 0
@table(28)
def aD2(h: Nat) -> Nat:
    return 0 if h == 0 else 0 if h == 1 else 1 if h == 2 else 0 if h == 3 else 1 if h == 4 else 0 if h == 5 else 1 if h == 6 else 1 if h == 7 else 1 if h == 8 else 1 if h == 9 else 0 if h == 10 else 1 if h == 11 else 2 if h == 12 else 0 if h == 13 else 1 if h == 14 else 2 if h == 15 else 0 if h == 16 else 1 if h == 17 else 2 if h == 18 else 0 if h == 19 else 1 if h == 20 else 2 if h == 21 else 0 if h == 22 else 1 if h == 23 else 2 if h == 24 else 0
@table(28)
def aB(h: Nat) -> Nat:
    return 0 if h == 0 else 1 if h == 1 else 0 if h == 2 else 1 if h == 3 else 0 if h == 4 else 1 if h == 5 else 0 if h == 6 else 0 if h == 7 else 0 if h == 8 else 0 if h == 9 else 2 if h == 10 else 1 if h == 11 else 0 if h == 12 else 2 if h == 13 else 1 if h == 14 else 0 if h == 15 else 2 if h == 16 else 1 if h == 17 else 0 if h == 18 else 2 if h == 19 else 1 if h == 20 else 0 if h == 21 else 2 if h == 22 else 1 if h == 23 else 0 if h == 24 else 0
@table(28)
def aSw(h: Nat) -> Nat:
    return 0 if h == 0 else 2 if h == 1 else 1 if h == 2 else 4 if h == 3 else 3 if h == 4 else 6 if h == 5 else 5 if h == 6 else 7 if h == 7 else 8 if h == 8 else 9 if h == 9 else 12 if h == 10 else 11 if h == 11 else 10 if h == 12 else 15 if h == 13 else 14 if h == 14 else 13 if h == 15 else 18 if h == 16 else 17 if h == 17 else 16 if h == 18 else 21 if h == 19 else 20 if h == 20 else 19 if h == 21 else 24 if h == 22 else 23 if h == 23 else 22 if h == 24 else 0
@table(28)
def aSg(h: Nat) -> Nat:
    return 0 if h == 0 else 0 if h == 1 else 0 if h == 2 else 0 if h == 3 else 0 if h == 4 else 0 if h == 5 else 0 if h == 6 else 1 if h == 7 else 1 if h == 8 else 1 if h == 9 else 0 if h == 10 else 0 if h == 11 else 0 if h == 12 else 0 if h == 13 else 0 if h == 14 else 0 if h == 15 else 0 if h == 16 else 0 if h == 17 else 0 if h == 18 else 0 if h == 19 else 0 if h == 20 else 0 if h == 21 else 0 if h == 22 else 0 if h == 23 else 0 if h == 24 else 0
@table(28)
def aN(h: Nat) -> Nat:
    return 1 if h == 0 else 1 if h == 1 else 1 if h == 2 else 1 if h == 3 else 1 if h == 4 else 1 if h == 5 else 1 if h == 6 else 2 if h == 7 else 2 if h == 8 else 2 if h == 9 else 1 if h == 10 else 2 if h == 11 else 1 if h == 12 else 1 if h == 13 else 2 if h == 14 else 1 if h == 15 else 1 if h == 16 else 3 if h == 17 else 1 if h == 18 else 1 if h == 19 else 2 if h == 20 else 1 if h == 21 else 1 if h == 22 else 2 if h == 23 else 1 if h == 24 else 0
def aMu(h: Nat, b: Nat) -> Nat:
    return (0) if h == 0 else (3) if h == 1 else (0) if h == 2 else (1) if h == 3 else (0) if h == 4 else (2) if h == 5 else (0) if h == 6 else (1 if b == 0 else 2) if h == 7 else (2 if b == 0 else 3) if h == 8 else (3 if b == 0 else 1) if h == 9 else (4) if h == 10 else (3 if b == 0 else 1) if h == 11 else (0) if h == 12 else (5) if h == 13 else (1 if b == 0 else 2) if h == 14 else (0) if h == 15 else (6) if h == 16 else (2 if b == 0 else 1 if b == 1 else 3) if h == 17 else (0) if h == 18 else (7) if h == 19 else (3 if b == 0 else 2) if h == 20 else (0) if h == 21 else (8) if h == 22 else (3 if b == 0 else 1) if h == 23 else (0) if h == 24 else 0
def aNu(h: Nat, b: Nat) -> Nat:
    return (0) if h == 0 else (0) if h == 1 else (3) if h == 2 else (0) if h == 3 else (1) if h == 4 else (0) if h == 5 else (2) if h == 6 else (2 if b == 0 else 1) if h == 7 else (3 if b == 0 else 2) if h == 8 else (1 if b == 0 else 3) if h == 9 else (0) if h == 10 else (1 if b == 0 else 3) if h == 11 else (4) if h == 12 else (0) if h == 13 else (2 if b == 0 else 1) if h == 14 else (5) if h == 15 else (0) if h == 16 else (2 if b == 0 else 1 if b == 1 else 3) if h == 17 else (6) if h == 18 else (0) if h == 19 else (2 if b == 0 else 3) if h == 20 else (7) if h == 21 else (0) if h == 22 else (3 if b == 0 else 1) if h == 23 else (8) if h == 24 else 0
def aW(h: Nat, b: Nat) -> Real:
    return (real(1)) if h == 0 else (real(1)) if h == 1 else (real(1)) if h == 2 else (real(1)) if h == 3 else (real(1)) if h == 4 else (real(1)) if h == 5 else (real(1)) if h == 6 else (real(1) if b == 0 else real(-1)) if h == 7 else (real(1) if b == 0 else real(-1)) if h == 8 else (real(1) if b == 0 else real(-1)) if h == 9 else (real(1)) if h == 10 else (real(3) if b == 0 else real(3)) if h == 11 else (real(1)) if h == 12 else (real(1)) if h == 13 else (real(3/2) if b == 0 else real(3/2)) if h == 14 else (real(1)) if h == 15 else (real(1)) if h == 16 else (real(1) if b == 0 else real(-1/2) if b == 1 else real(-1/2)) if h == 17 else (real(1)) if h == 18 else (real(1)) if h == 19 else (real(3/2) if b == 0 else real(3/2)) if h == 20 else (real(1)) if h == 21 else (real(1)) if h == 22 else (real(3) if b == 0 else real(-3)) if h == 23 else (real(1)) if h == 24 else 0
def aY(h: Nat, n: Nat) -> Real:
    return aW(h, n) / (yN(aMu(h, n)) * yN(aNu(h, n)))
@table(25, 81, 81, 3)
def angA(h: Nat, mu: Nat, nu: Nat, z: Nat) -> Real:
    return sum(aY(h, b) * (gC(aMu(h, b), mu, n) * gD(aNu(h, b), nu, gT(aMu(h, b), mu, n))) if (lOf(gT(aMu(h, b), mu, n)) + aD1(h) - lOf(mu)) // 2 == z else 0 for b in range(aN(h)) for n in range(gN(aMu(h, b), mu)))
@table(25, 25, 5)
def angH(h: Nat, g: Nat, k: Nat) -> Real:
    return sum(aY(h, b) * aY(g, c) * (gC(aMu(h, b), aMu(g, c), n) * gD(aNu(h, b), aNu(g, c), gT(aMu(h, b), aMu(g, c), n))) if lOf(gT(aMu(h, b), aMu(g, c), n)) == k else 0 for b in range(aN(h)) for c in range(aN(g)) for n in range(gN(aMu(h, b), aMu(g, c))))
@table(25, 25, 5)
def angHZ(h: Nat, g: Nat, k: Nat) -> Nat:
    return sum(gZ(aNu(h, b), aNu(g, c), gT(aMu(h, b), aMu(g, c), n)) if lOf(gT(aMu(h, b), aMu(g, c), n)) == k else 0 for b in range(aN(h)) for c in range(aN(g)) for n in range(gN(aMu(h, b), aMu(g, c))))
assert all(angHZ(h, g, k) != 0 or angH(h, g, k) == 0 for h in range(25) for g in range(25) for k in range(5))
@table(25, 4, 4, 289)
def angP(h: Nat, nu: Nat, k: Nat, t: Nat) -> Real:
    return sum(aY(h, b) * (gC(aNu(h, b), nu, n) * gD(aMu(h, b), gT(aNu(h, b), nu, n), t)) if lOf(gT(aNu(h, b), nu, n)) == k else 0 for b in range(aN(h)) for n in range(gN(aNu(h, b), nu)))
@table(25, 4, 4, 289)
def angPZ(h: Nat, nu: Nat, k: Nat, t: Nat) -> Nat:
    return sum(gZ(aMu(h, b), gT(aNu(h, b), nu, n), t) if lOf(gT(aNu(h, b), nu, n)) == k else 0 for b in range(aN(h)) for n in range(gN(aNu(h, b), nu)))
assert all((angPZ(h, nu, k, t) != 0 and t < 16 and k <= aD2(h) + lOf(nu) and (k + aD2(h) + lOf(nu)) % 2 == 0) or angP(h, nu, k, t) == 0 for h in range(25) for nu in range(4) for k in range(4) for t in range(289))
def opI(e: Nat) -> Nat:
    return 0 if e == 0 or e == 5 else 1 if e == 1 or e == 6 else 3 if e == 4 else 2
def opJ(e: Nat) -> Nat:
    return 3 if e == 5 or e == 6 else 1
def opN(e: Nat) -> Nat:
    return 2 if e < 3 else 0
def opC(e: Nat, d: Real, b: Real, i: Real, n: Real) -> Real:
    return -i * (i + 1 + 2 * d + n) / 2 if e == 0 else 14 * (2 * i + 2 + 2 * d + n) - 31 if e == 1 else -392 if e == 2 else -n * (n + 1 + 2 * d + i) / 2 if e == 3 else 14 * n if e == 4 else n * i / 2 if e == 5 else -14 * n if e == 6 else n * b
def gamI(a: Nat, b: Nat) -> Real:
    return factorial(a) / factorial(b) / real(56) ** (a + 1 - b)
@table(6, 4, 59, 2, 67)
def potC(n: Nat, k: Nat, j: Nat, e: Nat, i: Nat) -> Real:
    return sum(lamC(n, k, a) * ((gamI(j + a, 0) if n + 3 - a == i else 0) if e == 0 else sum(gamI(j + n - 1 - a, b) if a + b + 4 == i else 0 for b in range(j + n - 1 - a + 1)) - sum(gamI(j + a, b) if n + 3 - a + b == i else 0 for b in range(j + a + 1))) for a in range(k + n + 1))
def fpNeg(k: Nat, a: Real) -> Real:
    return -log(a) if k == 0 else ((-a) ** k / factorial(k) - a * fpNeg(k - 1, a)) / k
@table(3, 180)
def fpT(e: Nat, i: Nat) -> Real:
    return fpNeg(7 - i, 56 * (real(e) + 1)) if i < 8 else factorial(i - 8) / (56 * (real(e) + 1)) ** (i - 8 + 1)
@table(8, 8)
def xr(a: Nat, b: Nat) -> Nat:
    return (a + b) % 2 + 2 * ((a // 2 + b // 2) % 2) + 4 * ((a // 4 + b // 4) % 2)
@table(1024)
def mPop(m: Nat) -> Nat:
    return m % 2 + m // 2 % 2 + m // 4 % 2 + m // 8 % 2 + m // 16 % 2 + m // 32 % 2 + m // 64 % 2 + m // 128 % 2 + m // 256 % 2 + m // 512 % 2
@table(1024, 10)
def mEl(m: Nat, i: Nat) -> Nat:
    return (9 if i < mPop(m // 512) else 8 if i < mPop(m // 256) else 7 if i < mPop(m // 128) else 6 if i < mPop(m // 64) else 5) if i < mPop(m // 32) else 4 if i < mPop(m // 16) else 3 if i < mPop(m // 8) else 2 if i < mPop(m // 4) else 1 if i < mPop(m // 2) else 0
@table(1024, 10)
def mDel(m: Nat, i: Nat) -> Nat:
    return m - 2 ** mEl(m, i)
@table(10, 1024)
def mAdd(t: Nat, m: Nat) -> Nat:
    return m if m // 2 ** t % 2 == 1 else m + 2 ** t
@table(10, 1024)
def mIns(t: Nat, m: Nat) -> Real:
    return 0 if m // 2 ** t % 2 == 1 else alt(mPop(m // 2 ** t))
@table(1024)
def mSc(m: Nat) -> Nat:
    return 16 * mPop(m) + m // 2 % 2 + m // 8 % 2 + m // 32 % 2 + m // 128 % 2 + m // 512 % 2
@table(1024)
def mLab(m: Nat) -> Nat:
    return (m // 256 + m // 512) % 2 + 2 * ((m // 16 + m // 32) % 2) + 4 * ((m // 64 + m // 128) % 2)
def mGN(c: Nat, l: Nat) -> Nat: ...
def mGL(c: Nat, l: Nat, j: Nat) -> Nat: ...
def mPN(n: Nat) -> Nat: ...
def mPL(n: Nat, j: Nat) -> Nat: ...
assert all(all(mGL(c, l, j) < 1024 for j in range(mGN(c, l))) and all(sum(1 if mGL(c, l, j) == m else 0 for j in range(mGN(c, l))) == (1 if mSc(m) == c and mLab(m) == l else 0) for m in range(1024)) for c in range(100) for l in range(8))
assert all(all(mPL(n, j) < 1024 for j in range(mPN(n))) and all(sum(1 if mPL(n, j) == m else 0 for j in range(mPN(n))) == (1 if mPop(m) == n else 0) for m in range(1024)) for n in range(7))

def parN_4(i: Nat) -> Nat: ...
def parR_4(i: Nat) -> Real: ...
nM_4 = parN_4(0)
nP_4 = parN_4(1)
nQ_4 = parN_4(2)
def oNrD_4(l: Nat) -> Nat: ...
def oNr_4(l: Nat) -> Nat:
    return oNrD_4(l) if l < 9 else 0
def oDat_4(l: Nat, j: Nat, m: Nat) -> Real: ...
def oMix_4(l: Nat, n: Nat, j: Nat) -> Real: ...
def oMu_4(p: Nat) -> Nat: ...
def oP_4(p: Nat) -> Nat: ...
def oLab_4(p: Nat) -> Nat: ...
def oIx_4(l: Nat, m: Nat, n: Nat) -> Nat: ...
def rL_4(p: Nat) -> Nat: ...
def rN_4(p: Nat) -> Nat: ...
def oPre_4(l: Nat, j: Nat, i: Nat) -> Real:
    return sum(oDat_4(l, j, m) * lagM(l, m, i) for m in range(35))
def oCusp_4(l: Nat, j: Nat, i: Nat) -> Real:
    return 0 if 16 <= i else (28 - 31 / (real(l) + 1)) * oPre_4(l, j, 0) if i == 1 else oPre_4(l, j, i)
@table(9, 14, 35)
def oRaw_4(l: Nat, j: Nat, i: Nat) -> Real:
    return oCusp_4(l, j, i) if j < 2 - l else -(real(i) + 2) * (real(i) + 2 * real(l) + 3) / 2 * oCusp_4(l, j - (2 - l), i + 2) + (28 * (real(i) + l + 2) - 31) * oCusp_4(l, j - (2 - l), i + 1) - 392 * oCusp_4(l, j - (2 - l), i) if j < 2 * (2 - l) else oPre_4(l, j, i)
@table(9, 14, 14)
def oS_4(l: Nat, a: Nat, b: Nat) -> Real:
    return sum(oRaw_4(l, a, i) * oRaw_4(l, b, j) * mom1(i + j + 2 * l + 2) for i in range(35 - l) for j in range(35 - l))
@table(9, 14, 14)
def oSM_4(l: Nat, n: Nat, m: Nat) -> Real:
    return sum(oMix_4(l, n, a) * oMix_4(l, m, b) * oS_4(l, a, b) for a in range(oNr_4(l)) for b in range(oNr_4(l)))
@table(9, 14, 14)
def oGS_4(l: Nat, n: Nat, j: Nat) -> Real:
    return (real(1) if j == n else 0) - sum(sum((real(1) if a == n else 0) * oGS_4(l, m, b) * oSM_4(l, a, b) for a in range(oNr_4(l)) for b in range(oNr_4(l))) / sum(oGS_4(l, m, a) * oGS_4(l, m, b) * oSM_4(l, a, b) for a in range(oNr_4(l)) for b in range(oNr_4(l))) * oGS_4(l, m, j) if m < n else 0 for m in range(n))
@table(9, 14)
def oGN_4(l: Nat, n: Nat) -> Real:
    return sum(oGS_4(l, n, a) * oGS_4(l, n, b) * oSM_4(l, a, b) for a in range(oNr_4(l)) for b in range(oNr_4(l)))
@table(9, 14, 14)
def oC_4(l: Nat, n: Nat, j: Nat) -> Real:
    return sum(oGS_4(l, n, a) / sqrt(oGN_4(l, n)) * oMix_4(l, a, j) for a in range(oNr_4(l)))
assert all(0 < oGN_4(l, n) for l in range(9) for n in range(oNr_4(l)))
assert all(2 * (2 - l) <= oNr_4(l) and all(j < 2 - l or oC_4(l, n, j) == 0 for n in range(2 - l) for j in range(oNr_4(l))) for l in range(2))
@table(9, 14, 35)
def oR_4(l: Nat, n: Nat, i: Nat) -> Real:
    return sum(oC_4(l, n, j) * oRaw_4(l, j, i) for j in range(oNr_4(l)))
assert all(oMu_4(p) < 81 and rL_4(oP_4(p)) == lOf(oMu_4(p)) and rN_4(oP_4(p)) < oNr_4(lOf(oMu_4(p))) and oIx_4(lOf(oMu_4(p)), oMu_4(p) - lOf(oMu_4(p)) * lOf(oMu_4(p)), rN_4(oP_4(p))) == p and (oMu_4(p) < 4 if p < nQ_4 else 4 <= oMu_4(p)) for p in range(nM_4))
assert all(oIx_4(l, m, n) < nM_4 and oMu_4(oIx_4(l, m, n)) == l * l + m and rN_4(oP_4(oIx_4(l, m, n))) == n for l in range(9) for m in range(2 * l + 1) for n in range(oNr_4(l)))
assert 9 <= nQ_4 and nQ_4 <= nM_4 and all(oMu_4(p) == p - 1 and rN_4(oP_4(p)) < 2 - lOf(oMu_4(p)) and oLab_4(p) == (2 if p == 2 else 4 if p == 3 else 1 if p == 4 else 0) for p in range(5))
@table(nM_4, 5)
def oH_4(p: Nat, k: Nat) -> Real:
    return sum(oC_4(lOf(oMu_4(k)), rN_4(oP_4(k)), j) * sum(oS_4(lOf(oMu_4(k)), j + (2 - lOf(oMu_4(k))), b) * oC_4(lOf(oMu_4(k)), rN_4(oP_4(p)), b) for b in range(oNr_4(lOf(oMu_4(k))))) for j in range(2 - lOf(oMu_4(k)))) if oMu_4(p) == oMu_4(k) else 0
def oMom_4(c: Nat, l: Nat, a: Nat, b: Nat) -> Real:
    return sum(oR_4(l, a, i) * oR_4(l, b, j) * mom1(i + j + 2 * l + 1 + c) for i in range(35 - l) for j in range(35 - l))
assert psd(5, lambda p, q: (real(16) if p == q else 0) - oH_4(p, q) / 31 - (oMom_4(0, lOf(oMu_4(q)), rN_4(oP_4(p)), rN_4(oP_4(q))) if oMu_4(p) == oMu_4(q) else 0) + (parR_4(0) - 31.5 if p == q else 0))
def oEps_4(l: Nat, n: Nat) -> Real: ...
def oYD_4(l: Nat, a: Nat, b: Nat) -> Real: ...
oKs_4 = parR_4(1)
@table(9, 80, 35)
def oSt_4(l: Nat, j: Nat, i: Nat) -> Real:
    return (2 * oKs_4) ** (l + 1) * sqrt(factorial(j) / factorial(j + 2 * l + 1)) * sum(alt(k) * choose(j + 2 * l + 1, j - k) / factorial(k) * (2 * oKs_4) ** k * (factorial(k + i + 2 * l + 2) / (oKs_4 + 28) ** (k + i + 2 * l + 3)) for k in range(j + 1))
@table(9, 80, 14)
def oB_4(l: Nat, j: Nat, n: Nat) -> Real:
    return sum(oR_4(l, n, i) * oSt_4(l, j, i) for i in range(35 - l))
@table(9, 94, 94)
def oGam_4(l: Nat, i: Nat, j: Nat) -> Real:
    return (oMom_4(2, l, i, j) if j < oNr_4(l) else oB_4(l, min(j - oNr_4(l), 79), i)) if i < oNr_4(l) else oB_4(l, min(i - oNr_4(l), 79), j) if j < oNr_4(l) else real(1) if i == j else 0
def oTT_4(l: Nat, a: Nat, i: Nat) -> Real:
    return (real(1) if a == i else 0) if i < oNr_4(l) else -oGam_4(l, a, i)
@table(9, 94, 94)
def oD_4(l: Nat, i: Nat, j: Nat) -> Real:
    return (1 if i == j and oNr_4(l) <= i else 0) + sum(oTT_4(l, a, i) * oYD_4(l, a, b) * oTT_4(l, b, j) for a in range(oNr_4(l)) for b in range(oNr_4(l)))
@table(9, 94, 94)
def oGD_4(l: Nat, i: Nat, j: Nat) -> Real:
    return sum(oGam_4(l, i, k) * oD_4(l, k, j) for k in range(oNr_4(l) + (80 - l)))
assert 10.34 <= oKs_4 and all(psd(oNr_4(l) + (80 - l), lambda i, j: (81 * oKs_4 - 31) * (2 * oD_4(l, i, j) - sum(oD_4(l, k, i) * oGD_4(l, k, j) for k in range(oNr_4(l) + (80 - l)))) - ((oEps_4(l, i) + oKs_4 ** 2 / 2 if i < oNr_4(l) else oKs_4 * (80 - real(l) - real(i - oNr_4(l)))) if i == j else 0)) for l in range(9))
@table(nM_4 + 1)
def oE_4(p: Nat) -> Real:
    return oEps_4(lOf(oMu_4(p)), rN_4(oP_4(p))) if p < nM_4 else -(oKs_4 ** 2 / 2)
@table(nM_4, nM_4)
def pLab_4(p: Nat, q: Nat) -> Nat:
    return xr(oLab_4(p), oLab_4(q))
def pN_4(l: Nat) -> Nat: ...
def pP_4(l: Nat, j: Nat) -> Nat: ...
def pQ_4(l: Nat, j: Nat) -> Nat: ...
def pIx_4(p: Nat, q: Nat) -> Nat: ...
nPair_4 = parN_4(3)
assert all(pP_4(l, j) < nM_4 and pQ_4(l, j) < nM_4 and pLab_4(pP_4(l, j), pQ_4(l, j)) == l and pIx_4(pP_4(l, j), pQ_4(l, j)) == j for l in range(8) for j in range(pN_4(l)))
assert all(pIx_4(p, q) < pN_4(pLab_4(p, q)) and pP_4(pLab_4(p, q), pIx_4(p, q)) == p and pQ_4(pLab_4(p, q), pIx_4(p, q)) == q for p in range(nM_4) for q in range(nM_4))
def pNk_4(k: Nat, l: Nat) -> Nat: ...
assert all(pNk_4(k, l) <= pN_4(l) and all(pP_4(l, j) < 5 or pQ_4(l, j) < 5 for j in range(pNk_4(k, l))) for k in range(2) for l in range(8))
nOB_4 = parN_4(4)
assert all(oLab_4(p) == (hAbs(oMu_4(p)) + hSin(oMu_4(p))) % 2 + 2 * hSin(oMu_4(p)) + 4 * ((lOf(oMu_4(p)) - hAbs(oMu_4(p))) % 2) for p in range(nM_4))

nF_4 = parN_4(5)
nAl_4 = parN_4(6)
def fH_4(f: Nat) -> Nat: ...
def fNt_4(f: Nat) -> Nat: ...
def fSy_4(f: Nat) -> Nat: ...
def fDat_4(f: Nat, t: Nat, n: Nat, i: Nat, j: Nat) -> Real: ...
def alF_4(a: Nat) -> Nat: ...
def alH_4(a: Nat) -> Nat: ...
def alSy_4(a: Nat) -> Nat: ...
def alLab_4(a: Nat) -> Nat: ...
assert all(alF_4(a) < nF_4 and all(alH_4(a) + t < 25 and aD1(alH_4(a) + t) == aD1(fH_4(alF_4(a)) + t) and aD2(alH_4(a) + t) == aD2(fH_4(alF_4(a)) + t) and aB(alH_4(a) + t) == aB(fH_4(alF_4(a)) + t) and aSw(alH_4(a) + t) == alH_4(a) + (fNt_4(alF_4(a)) - 1 - t) and (aSg(alH_4(a) + t) + fSy_4(alF_4(a))) % 2 == alSy_4(a) % 2 and (aB(alH_4(a) + t) == 0 or t + 1 < fNt_4(alF_4(a))) for t in range(fNt_4(alF_4(a)))) for a in range(nAl_4))
@table(nF_4, 3, 19, 19, 5)
def fHalf_4(f: Nat, t: Nat, i: Nat, j: Nat, n: Nat) -> Real:
    return sum(fDat_4(f, t, n, i, m) * lagM(aD2(fH_4(f) + t), m, j) for m in range(19))
@table(nF_4, 3, 19, 19, 5)
def fRaw_4(f: Nat, t: Nat, i: Nat, j: Nat, n: Nat) -> Real:
    return sum(fHalf_4(f, t, m, j, n) * lagM(aD1(fH_4(f) + t), m, i) for m in range(19))
def fSym_4(f: Nat, t: Nat, i: Nat, j: Nat, n: Nat) -> Real:
    return fRaw_4(f, t, i, j, n) + alt(fSy_4(f)) * fRaw_4(f, fNt_4(f) - 1 - t, j, i, n)
def fOp_4(f: Nat, w: Nat, t: Nat, i: Nat, j: Nat, n: Nat) -> Real:
    return sum(sum(sum(sum(fSym_4(f, s, a, b, c) * ((1 / 2 if e == 2 else 0) if w == 0 else opC(e, aD1(fH_4(f) + s), aB(fH_4(f) + s), a, c)) if c + opN(e) - 1 == n else 0 for c in range(5)) if b + opJ(e) == j else 0 for b in range(19)) if a + opI(e) - 1 == i else 0 for a in range(19)) if s + e // 7 == t else 0 for e in range(8) for s in range(fNt_4(f)))
def fBox_4(f: Nat, w: Nat, t: Nat, i: Nat, j: Nat, n: Nat) -> Real:
    return fOp_4(f, w, t, i, j, n) + alt(fSy_4(f)) * fOp_4(f, w, fNt_4(f) - 1 - t, j, i, n)
def tN_4(g: Nat) -> Nat: ...
def tI_4(g: Nat, v: Nat) -> Nat: ...
def tJ_4(g: Nat, v: Nat) -> Nat: ...
def tU_4(g: Nat, v: Nat) -> Nat: ...
assert all(tI_4(g, v) < 22 and tJ_4(g, v) < 22 and tU_4(g, v) < 6 and 1 <= tU_4(g, v) + g % 2 for g in range(2 * nF_4) for v in range(tN_4(g)))
assert all(sum(1 if tI_4(g, v) == i and tJ_4(g, v) == j and tU_4(g, v) == n else 0 for v in range(tN_4(g))) == 1 or all(fBox_4(g // 2, g % 2, t, i, j, n) == 0 for t in range(fNt_4(g // 2))) for g in range(2 * nF_4) for i in range(22) for j in range(22) for n in range(6))
@table(2 * nF_4, 3, parN_4(7))
def fC_4(g: Nat, t: Nat, v: Nat) -> Real:
    return fBox_4(g // 2, g % 2, t, tI_4(g, v), tJ_4(g, v), tU_4(g, v))
@table(2 * nF_4, 3)
def fD1_4(g: Nat, t: Nat) -> Nat:
    return aD1(fH_4(g // 2) + t)
@table(2 * nF_4, 3)
def fD2_4(g: Nat, t: Nat) -> Nat:
    return aD2(fH_4(g // 2) + t)
@table(2 * nAl_4)
def uF_4(u: Nat) -> Nat:
    return 2 * alF_4(u // 2) + u % 2
@table(nP_4, 5, 7, 24, 59)
def hX1_4(p: Nat, z: Nat, n: Nat, i: Nat, j: Nat) -> Real:
    return sum(oR_4(rL_4(p), rN_4(p), a) * mom2(n, rL_4(p) + z - 2, i + (a + rL_4(p) + 1), j) for a in range(35 - rL_4(p)))
@table(nP_4, 2 * nF_4, 3, 3, 3, 35)
def hX2_4(p: Nat, g: Nat, t: Nat, c: Nat, z: Nat, j: Nat) -> Real:
    return sum(fC_4(g, t, v) * hX1_4(p, 2 * z + 2 - fD1_4(g, t), tU_4(g, v) + c - 1, tI_4(g, v) + fD1_4(g, t), tJ_4(g, v) + fD2_4(g, t) + (j + 1)) for v in range(tN_4(g))) if t < fNt_4(g // 2) and z <= fD1_4(g, t) and g % 2 <= c else 0
@table(nP_4, nP_4, 2 * nF_4, 3, 3, 3)
def hX3_4(p: Nat, q: Nat, g: Nat, t: Nat, c: Nat, z: Nat) -> Real:
    return sum(oR_4(rL_4(q), rN_4(q), b) * hX2_4(p, g, t, c, z, b + rL_4(q)) for b in range(35 - rL_4(q)))
def hIF_4(c: Nat, u: Nat, p: Nat, q: Nat) -> Real:
    return sum(angA(alH_4(u // 2) + t, oMu_4(p), oMu_4(q), z) * hX3_4(oP_4(p), oP_4(q), uF_4(u), t, c, z) for t in range(fNt_4(alF_4(u // 2))) for z in range(fD1_4(uF_4(u), t) + 1))
assert all(pLab_4(p, q) == alLab_4(u // 2) or hIF_4(c, u, p, q) == 0 for u in range(2 * nAl_4) for c in range(3) for p in range(nM_4) for q in range(nM_4))
@table(2, 2 * nAl_4, nPair_4)
def hIT_4(c: Nat, u: Nat, j: Nat) -> Real:
    return hIF_4(c + 1, u, pP_4(alLab_4(u // 2), j), pQ_4(alLab_4(u // 2), j))
def hI_4(c: Nat, u: Nat, p: Nat, q: Nat) -> Real:
    return (hIF_4(0, u, p, q) if c == 0 else hIT_4(c - 1, u, pIx_4(p, q))) if pLab_4(p, q) == alLab_4(u // 2) else 0
def hDF_4(g: Nat, t: Nat, k: Nat, n: Nat, i: Nat, j: Nat) -> Real:
    return sum(fC_4(g, t, v) * mom2(tU_4(g, v) + n - 2, k, tI_4(g, v) + fD1_4(g, t) + i, tJ_4(g, v) + fD2_4(g, t) + j) for v in range(tN_4(g)))
def hDZ_4(h: Nat, w: Nat, k: Nat, n: Nat, i: Nat, j: Nat) -> Nat: ...
def hDK_4(g: Nat, t: Nat, k: Nat, n: Nat, i: Nat, j: Nat) -> Nat:
    return hDZ_4(fH_4(g // 2) + t, g % 2, k, n, i, j) if t < fNt_4(g // 2) else 0
@table(2 * nF_4, 3, 4, 8, 24, 24)
def hDT_4(g: Nat, t: Nat, k: Nat, n: Nat, i: Nat, j: Nat) -> Real:
    return hDF_4(g, t, k, n, i, j) if hDK_4(g, t, k, n, i, j) == 1 else 0
def hDu_4(g: Nat, t: Nat, k: Nat, n: Nat, i: Nat, j: Nat) -> Real:
    return hDT_4(g, t, k, n, i, j) if hDK_4(g, t, k, n, i, j) == 1 else hDF_4(g, t, k, n, i, j)
@table(3, 2 * nAl_4, 2 * nAl_4)
def hHT_4(c: Nat, u: Nat, v: Nat) -> Real:
    return sum(0 if angHZ(alH_4(u // 2) + t, alH_4(v // 2) + s, k) == 0 else angH(alH_4(u // 2) + t, alH_4(v // 2) + s, k) * sum(fC_4(uF_4(v), s, x) * hDu_4(uF_4(u), t, k, tU_4(uF_4(v), x) + c, tI_4(uF_4(v), x) + fD1_4(uF_4(v), s), tJ_4(uF_4(v), x) + fD2_4(uF_4(v), s)) for x in range(tN_4(uF_4(v)))) for t in range(fNt_4(alF_4(u // 2))) for s in range(fNt_4(alF_4(v // 2))) for k in range(5)) if u <= v and u % 2 + v % 2 <= c else 0
def hH_4(c: Nat, u: Nat, v: Nat) -> Real:
    return hHT_4(c, u, v) if u <= v else hHT_4(c, v, u)
nPQ_4 = parN_4(8)
@table(nPQ_4, 4, 2, 6, 24, 67)
def hPot_4(q: Nat, k: Nat, e: Nat, n: Nat, j: Nat, i: Nat) -> Real:
    return sum(oR_4(rL_4(q), rN_4(q), b) * potC(n, k, j + (b + rL_4(q) + 1), e, i) for b in range(35 - rL_4(q)))
def hWF_4(q: Nat, g: Nat, t: Nat, k: Nat, e: Nat, i: Nat) -> Real:
    return sum(fC_4(g, t, v) * hPot_4(q, k, e, tU_4(g, v), tJ_4(g, v) + fD2_4(g, t), i - (tI_4(g, v) + fD1_4(g, t))) if tI_4(g, v) + fD1_4(g, t) <= i and i < tI_4(g, v) + fD1_4(g, t) + 67 else 0 for v in range(tN_4(g)))
def hWK_4(q: Nat, g: Nat, t: Nat, k: Nat) -> Nat:
    return 1 if t < fNt_4(g // 2) and k <= fD2_4(g, t) + rL_4(q) and (k + fD2_4(g, t) + rL_4(q)) % 2 == 0 and (q < 3 or g % 2 == 0) else 0
@table(nPQ_4, 2 * nF_4, 3, 4, 2, 90)
def hWT_4(q: Nat, g: Nat, t: Nat, k: Nat, e: Nat, i: Nat) -> Real:
    return hWF_4(q, g, t, k, e, i) if hWK_4(q, g, t, k) == 1 else 0
def hW_4(q: Nat, g: Nat, t: Nat, k: Nat, e: Nat, i: Nat) -> Real:
    return hWT_4(q, g, t, k, e, i) if hWK_4(q, g, t, k) == 1 else hWF_4(q, g, t, k, e, i)
def hWP_4(u: Nat, q: Nat, x: Nat, e: Nat, i: Nat) -> Real:
    return sum(0 if angPZ(alH_4(u // 2) + t, oMu_4(q), k, x) == 0 else angP(alH_4(u // 2) + t, oMu_4(q), k, x) * hW_4(oP_4(q), uF_4(u), t, k, e, i) for t in range(fNt_4(alF_4(u // 2))) for k in range(4))
@table(2 * nAl_4, nQ_4, 16)
def hWZ_4(u: Nat, q: Nat, x: Nat) -> Nat:
    return sum(angPZ(alH_4(u // 2) + t, oMu_4(q), k, x) for t in range(fNt_4(alF_4(u // 2))) for k in range(4))
@table(nAl_4, nQ_4 + 5, 16, 2, 90)
def hWPT_4(a: Nat, q: Nat, x: Nat, e: Nat, i: Nat) -> Real:
    return hWP_4(2 * a + 1, q, x, e, i) if q < 5 else hWP_4(2 * a, q - 5, x, e, i)
def hWQ_4(u: Nat, q: Nat, x: Nat, e: Nat, i: Nat) -> Real:
    return hWPT_4(u // 2, q + 5, x, e, i) if u % 2 == 0 else hWPT_4(u // 2, q, x, e, i) if q < 5 else hWP_4(u, q, x, e, i)
@table(2 * nAl_4, 5, 16, 2, 90)
def hLd_4(u: Nat, p: Nat, x: Nat, e: Nat, i: Nat) -> Real:
    return 0 if hWZ_4(u, p, x) == 0 else sum(hWQ_4(u, p, x, d, j) * fpT(d + e, j + i) for d in range(2) for j in range(90))
def hChF_4(n: Nat, u: Nat, p: Nat, v: Nat, q: Nat) -> Real:
    return sum(0 if hWZ_4(u, p, x) == 0 or hWZ_4(v, q, x) == 0 else sum(hLd_4(u, p, x, e, i) * hWQ_4(v, q, x, e, i) for e in range(2) for i in range(90)) for x in range(16)) - sum(hI_4(1, u, r, p) * hI_4(1, v, r, q) for r in range(n))
@table(nAl_4, 5, nAl_4, nQ_4 + 5)
def hChT_4(a: Nat, p: Nat, b: Nat, q: Nat) -> Real:
    return hChF_4(5, 2 * a + 1, p, 2 * b, q) if q < 5 else hChF_4(5, 2 * a, p, 2 * b, q - 5)
def hCh_4(u: Nat, p: Nat, v: Nat, q: Nat) -> Real:
    return hChT_4(u // 2, p, v // 2, q + 5) if u % 2 == 0 and v % 2 == 0 else hChT_4(u // 2, p, v // 2, q) if v % 2 == 0 and q < 5 else hChF_4(5, u, p, v, q)
@table(nAl_4, 5, nAl_4, 5)
def hCBT_4(a: Nat, p: Nat, b: Nat, q: Nat) -> Real:
    return hChF_4(nM_4, 2 * a, p, 2 * b, q)
def hCB_4(u: Nat, p: Nat, v: Nat, q: Nat) -> Real:
    return hCBT_4(u // 2, p, v // 2, q) if u % 2 == 0 and v % 2 == 0 else hChF_4(nM_4, u, p, v, q)
assert all(1 <= tI_4(g, v) + tJ_4(g, v) for g in range(2 * nF_4) for v in range(tN_4(g)))

def tri_4(p: Nat, q: Nat) -> Nat:
    return max(p, q) * (max(p, q) + 1) // 2 + min(p, q)
@table(nM_4 * (nM_4 + 1) // 2)
def triP_4(i: Nat) -> Nat:
    return sum(1 if (p + 1) * (p + 2) // 2 <= i else 0 for p in range(nM_4))
@table(nM_4 * (nM_4 + 1) // 2)
def triQ_4(i: Nat) -> Nat:
    return i - triP_4(i) * (triP_4(i) + 1) // 2
@table(nM_4, nM_4)
def eU_4(p: Nat, q: Nat) -> Nat:
    return tri_4(oP_4(p), oP_4(q))
assert all(triP_4(eU_4(p, q)) == max(oP_4(p), oP_4(q)) and triQ_4(eU_4(p, q)) == min(oP_4(p), oP_4(q)) for p in range(nM_4) for q in range(nM_4))
nPP_4 = nP_4 * (nP_4 + 1) // 2
@table(nPP_4, 71)
def eDen_4(u: Nat, i: Nat) -> Real:
    return sum(oR_4(rL_4(triP_4(u)), rN_4(triP_4(u)), a) * oR_4(rL_4(triQ_4(u)), rN_4(triQ_4(u)), b) if (a + rL_4(triP_4(u)) + 1) + (b + rL_4(triQ_4(u)) + 1) == i else 0 for a in range(35 - rL_4(triP_4(u))) for b in range(35 - rL_4(triQ_4(u))))
def eSl_4(u: Nat, k: Nat) -> Nat: ...
def eSU_4(s: Nat) -> Nat: ...
def eSK_4(s: Nat) -> Nat: ...
def eSO_4(s: Nat) -> Nat: ...
def eSB_4(k: Nat) -> Nat: ...
nSl_4 = parN_4(9)
assert all(eSU_4(eSl_4(eU_4(p, q), lOf(gT(oMu_4(p), oMu_4(q), n)))) == eU_4(p, q) and eSK_4(eSl_4(eU_4(p, q), lOf(gT(oMu_4(p), oMu_4(q), n)))) == lOf(gT(oMu_4(p), oMu_4(q), n)) and eSB_4(lOf(gT(oMu_4(p), oMu_4(q), n))) + eSO_4(eSl_4(eU_4(p, q), lOf(gT(oMu_4(p), oMu_4(q), n)))) == eSl_4(eU_4(p, q), lOf(gT(oMu_4(p), oMu_4(q), n))) for p in range(nM_4) for q in range(nM_4) for n in range(gN(oMu_4(p), oMu_4(q))))
@table(2, nSl_4, 71)
def ePot_4(c: Nat, s: Nat, j: Nat) -> Real:
    return sum(eDen_4(eSU_4(s), i) * mom2(2 * c, eSK_4(s), i, j) for i in range(71))
def eRadF_4(c: Nat, s: Nat, o: Nat) -> Real:
    return sum(ePot_4(c, s, j) * eDen_4(eSU_4(eSB_4(eSK_4(s)) + o), j) for j in range(71))
@table(nSl_4, parN_4(10))
def eRadT_4(s: Nat, o: Nat) -> Real:
    return eRadF_4(1, s, o)
def eRad_4(c: Nat, u: Nat, v: Nat, k: Nat) -> Real:
    return eRadT_4(eSl_4(u, k), eSO_4(eSl_4(v, k))) if c == 1 else eRadF_4(c, eSl_4(u, k), eSO_4(eSl_4(v, k)))
def eri_4(c: Nat, p: Nat, q: Nat, r: Nat, s: Nat) -> Real:
    return sum(0 if gZ(oMu_4(q), oMu_4(s), gT(oMu_4(p), oMu_4(r), n)) == 0 else gC(oMu_4(p), oMu_4(r), n) * gD(oMu_4(q), oMu_4(s), gT(oMu_4(p), oMu_4(r), n)) * eRad_4(c, eU_4(p, r), eU_4(q, s), lOf(gT(oMu_4(p), oMu_4(r), n))) for n in range(gN(oMu_4(p), oMu_4(r))))
@table(nSl_4, parN_4(10))
def eRadN_4(s: Nat, o: Nat) -> Nat:
    return toSM(eRadT_4(s, o) / 16) if eSB_4(eSK_4(s)) + o < eSB_4(eSK_4(s) + 1) else 0
def eriNF_4(i: Nat, j: Nat) -> Nat:
    p = triP_4(i)
    q = triQ_4(i)
    r = pP_4(pLab_4(p, q), j)
    s = pQ_4(pLab_4(p, q), j)
    mp = oMu_4(p)
    mq = oMu_4(q)
    mr = oMu_4(r)
    ms = oMu_4(s)
    gn = gN(mp, mr)
    def term(n: Nat, k: Nat, z: Nat) -> Nat:
        a = gCN(mp, mr, n)
        b = gCN(mq, ms, z - 1)
        c = eRadN_4(eSl_4(eU_4(p, r), k), eSO_4(eSl_4(eU_4(q, s), k)))
        x = mulHi(mulHi(a, b), c) // 16
        return 36028797018963968 + x if (a + b + c) % 2 == 0 else 36028797018963968 - x
    def tsel(n: Nat) -> Nat:
        t = gT(mp, mr, n)
        z = gZ(mq, ms, t)
        return 36028797018963968 if z == 0 else term(n, lOf(t), z)
    return (sum(tsel(n) for n in range(gn)) + 36028797018964480 - 36028797018963968 * gn) // 1024 if j < pN_4(pLab_4(p, q)) else 0
@table(nM_4 * (nM_4 + 1) // 2 * nPair_4)
def eriNT_4(k: Nat) -> Nat:
    return eriNF_4(k // nPair_4, k % nPair_4)
def eriN_4(i: Nat, j: Nat) -> Nat:
    return eriNT_4(i * nPair_4 + j)
def eNat_4(p: Nat, q: Nat, r: Nat, s: Nat) -> Nat:
    return eriN_4(tri_4(p, q), pIx_4(r, s)) if q <= p else eriN_4(tri_4(q, p), pIx_4(s, r))
def eSkip_4(p: Nat, q: Nat, r: Nat, s: Nat, x: Nat) -> Nat:
    return 1 if (p < r and pLab_4(r, q) == pLab_4(p, s) and x == eNat_4(r, q, p, s)) or (q < s and pLab_4(p, s) == pLab_4(r, q) and x == eNat_4(p, s, r, q)) else 0
assert all(eSkip_4(p, q, pP_4(pLab_4(p, q), j), pQ_4(pLab_4(p, q), j), eriN_4(tri_4(p, q), j)) == 1 or abs(eri_4(1, p, q, pP_4(pLab_4(p, q), j), pQ_4(pLab_4(p, q), j)) * 17592186044416 - (real(eriN_4(tri_4(p, q), j)) - 35184372088832)) <= 1 for p in range(nM_4) for q in range(p + 1) for j in range(pN_4(pLab_4(p, q))))
nA_4 = parN_4(11)
def bDat_4(b: Nat, l: Nat, a: Nat, j: Nat) -> Nat: ...
def bMul_4(l: Nat, a: Nat) -> Nat: ...
def pHx_4(p: Nat, q: Nat) -> Nat: ...
@table(nM_4, nM_4, nA_4)
def bS_4(p: Nat, q: Nat, a: Nat) -> Nat:
    z = sum(bDat_4(b, pLab_4(p, q), a, pHx_4(p, q)) * 256 ** b for b in range(3))
    x = (z // 2) * bMul_4(pLab_4(p, q), a)
    return 33554432 + x if (z + (a if p < q else 0)) % 2 == 0 else 33554432 - x
assert 12 <= nA_4 and all(bS_4(p, q, a) <= 67108864 and (bS_4(p, q, a) == bS_4(q, p, a) if a % 2 == 0 else bS_4(p, q, a) + bS_4(q, p, a) == 67108864) and (12 <= a or (p < 5 and q < 5) or bS_4(p, q, a) == 33554432) for p in range(nM_4) for q in range(nM_4) for a in range(nA_4))
@table(8, nA_4, nPair_4)
def bL_4(l: Nat, a: Nat, j: Nat) -> Nat:
    return bS_4(pP_4(l, j), pQ_4(l, j), a)
def bV_4(l: Nat, a: Nat, j: Nat) -> Real:
    return real(bL_4(l, a, j)) - 33554432
@table(8, nA_4, nPair_4 + 1)
def bCnt_4(l: Nat, a: Nat, j: Nat) -> Nat:
    return 0 if j == 0 else bCnt_4(l, a, j - 1) + (0 if bL_4(l, a, j - 1) == 33554432 else 1)
@table(8, nA_4)
def bN_4(l: Nat, a: Nat) -> Nat:
    return bCnt_4(l, a, pN_4(l))
def bFind_4(k: Nat, l: Nat, a: Nat, n: Nat, x: Nat, y: Nat) -> Nat:
    return x if k == 0 else bFind_4(k - 1, l, a, n, (x + y) // 2, y) if bCnt_4(l, a, (x + y) // 2) <= n else bFind_4(k - 1, l, a, n, x, (x + y) // 2)
def bJF_4(l: Nat, a: Nat, n: Nat) -> Nat:
    return bFind_4(14, l, a, n, 0, pN_4(l)) if n < bN_4(l, a) else 0
@table(8 * nA_4 * nPair_4)
def bJT_4(k: Nat) -> Nat:
    return bJF_4(k // nPair_4 // nA_4, k // nPair_4 % nA_4, k % nPair_4)
def bJ_4(l: Nat, a: Nat, n: Nat) -> Nat:
    return bJT_4((l * nA_4 + a) * nPair_4 + n)
@table(8 * nA_4 * nPair_4)
def bJLT_4(k: Nat) -> Nat:
    return bL_4(k // nPair_4 // nA_4, k // nPair_4 % nA_4, bJT_4(k))
def bJL_4(l: Nat, a: Nat, n: Nat) -> Nat:
    return bJLT_4((l * nA_4 + a) * nPair_4 + n)
@table(8, nA_4)
def bSum_4(l: Nat, a: Nat) -> Real:
    return sum(bV_4(l, a, j) for j in range(pN_4(l)))
@table(8, nA_4)
def bAbs_4(l: Nat, a: Nat) -> Real:
    return sum(abs(bV_4(l, a, j)) for j in range(pN_4(l)))
assert all(triP_4(tri_4(p, q)) == p and triQ_4(tri_4(p, q)) == q for p in range(nM_4) for q in range(p + 1))
@table(nM_4 * (nM_4 + 1) // 2, nA_4)
def bRH_4(i: Nat, a: Nat) -> Real:
    l = pLab_4(triP_4(i), triQ_4(i))
    o = (l * nA_4 + a) * nPair_4
    r = i * nPair_4
    return 0 if bN_4(l, a) == 0 else real(sum(eriNT_4(r + bJT_4(o + n)) // 8388608 * bJLT_4(o + n) for n in range(bN_4(l, a)))) * 8388608 + sum(eriNT_4(r + bJT_4(o + n)) % 8388608 * bJLT_4(o + n) for n in range(bN_4(l, a))) - real(sum(eriNT_4(r + bJT_4(o + n)) for n in range(bN_4(l, a)))) * 33554432 - 35184372088832 * bSum_4(l, a)
def bRg_4(p: Nat, q: Nat, a: Nat) -> Real:
    return bRH_4(tri_4(p, q), a) if q <= p else alt(a) * bRH_4(tri_4(q, p), a)
@table(8, nA_4, nA_4)
def bR_4(l: Nat, a: Nat, b: Nat) -> Real:
    return ((0 if bN_4(l, b) == 0 else sum(bV_4(l, a, bJ_4(l, a, n)) * bRg_4(pP_4(l, bJ_4(l, a, n)), pQ_4(l, bJ_4(l, a, n)), b) for n in range(bN_4(l, a)))) + (nA_4 * bAbs_4(l, a) ** 2 if a == b else 0)) / 17592186044416
@table(2, 2 * nAl_4, nA_4)
def bIT_4(c: Nat, u: Nat, a: Nat) -> Real:
    return sum(0 if bL_4(alLab_4(u // 2), a, j) == 33554432 else bV_4(alLab_4(u // 2), a, j) * hIT_4(c, u, j) for j in range(pN_4(alLab_4(u // 2))))
def bI_4(c: Nat, u: Nat, l: Nat, a: Nat) -> Real:
    return bIT_4(c, u, a) if alLab_4(u // 2) == l else 0
@table(8, 9, 9, nPair_4)
def eSm_4(l: Nat, p: Nat, q: Nat, j: Nat) -> Real:
    return eri_4(1, p, q, pP_4(l, j), pQ_4(l, j))
assert all(pLab_4(p, q) == l or eSm_4(l, p, q, j) == 0 for l in range(8) for p in range(9) for q in range(9) for j in range(pN_4(l)))
@table(8, 9, 9, nA_4)
def bU_4(l: Nat, p: Nat, q: Nat, a: Nat) -> Real:
    return sum(eSm_4(l, p, q, j) * bV_4(l, a, j) for j in range(pN_4(l))) if pLab_4(p, q) == l else 0
@table(8, nOB_4, nOB_4)
def eV_4(l: Nat, i: Nat, j: Nat) -> Real:
    return eri_4(0, pP_4(l, i), pQ_4(l, i), pP_4(l, j), pQ_4(l, j))
def betD_4(p: Nat, q: Nat) -> Real: ...
def bet_4(k: Nat, p: Nat, q: Nat) -> Real:
    return abs(betD_4(max(p, q), min(p, q))) if p < 9 and q < 9 and k + p // 5 + q // 5 == 1 else 0
assert all(psd(81, lambda i, j: ((1 if bet_4(k, i // 9, i % 9) == 0 else bet_4(k, i // 9, i % 9)) if i == j else 0) - bet_4(k, i // 9, i % 9) * bet_4(k, j // 9, j % 9) * eri_4(1, i // 9, i % 9, j // 9, j % 9)) for k in range(2))
assert all(all(bJ_4(l, a, n) < pN_4(l) and bCnt_4(l, a, bJ_4(l, a, n)) == n for n in range(bN_4(l, a))) and all(bL_4(l, a, j) == 33554432 or (bCnt_4(l, a, j) < bN_4(l, a) and bJ_4(l, a, bCnt_4(l, a, j)) == j) for j in range(pN_4(l))) for l in range(8) for a in range(nA_4))
assert all(bJL_4(l, a, n) == bL_4(l, a, bJ_4(l, a, n)) for l in range(8) for a in range(nA_4) for n in range(bN_4(l, a)))

nS_4 = parN_4(12)
nE_4 = 2 * nM_4 - 10
enE_4 = parR_4(2)
eta_4 = parR_4(3)
def sSec_4(a: Nat) -> Nat: ...
def sFull_4(a: Nat) -> Nat: ...
def sTh_4(a: Nat) -> Real: ...
def sOff_4(l: Nat) -> Nat: ...
def sNum_4(l: Nat) -> Nat: ...
def sMask_4(a: Nat) -> Nat: ...
def mIx_4(m: Nat) -> Nat: ...
def cDat_4(a: Nat, i: Nat, b: Nat) -> Real: ...
def cO_4(a: Nat, m: Nat, b: Nat) -> Real:
    return cDat_4(a, mIx_4(m), b) if mPop(m) == 2 else 0
def hS_4(s: Nat, k: Nat) -> Real:
    return oH_4(s // 2, k // 2) if s % 2 == k % 2 else 0
def cHop_4(a: Nat, s: Nat, m: Nat, b: Nat) -> Real:
    return sum(hS_4(s, k) * (mIns(k, m) * cO_4(a, mAdd(k, m), b)) for k in range(10))
def cF_4(w: Nat, a: Nat, e: Nat, m: Nat, u: Nat) -> Real:
    return (cO_4(a, m, u // 2) if e == 0 else 0) if u % 2 == w else 0 if w == 0 else sum(alt(i) * cHop_4(a, mEl(m, i), mDel(m, i), u // 2) for i in range(mPop(m))) - enE_4 * cO_4(a, m, u // 2) if e == 0 else cHop_4(a, e, m, u // 2)
def rSc_4(e: Nat, f: Nat, m: Nat) -> Nat:
    return mSc(m) if e == 0 else 16 + e % 2 + mSc(m) if f == 0 else 16 + e % 2 + (16 + f % 2 + mSc(m))
def rLam_4(a: Nat, e: Nat, f: Nat, m: Nat) -> Nat:
    return xr(sSec_4(a), mLab(m) if e == 0 else xr(oLab_4(e // 2), mLab(m)) if f == 0 else xr(oLab_4(e // 2), xr(oLab_4(f // 2), mLab(m))))
def kN_4(k: Nat) -> Nat: ...
def kU_4(k: Nat, j: Nat) -> Nat: ...
@table(33, 2 * nAl_4)
def kCt_4(k: Nat, u: Nat) -> Nat:
    return sum(1 if kU_4(k, j) == u else 0 for j in range(kN_4(k)))
@table(2, nS_4, 2 * nQ_4, 1024)
def cKT_4(w: Nat, a: Nat, e: Nat, m: Nat) -> Nat:
    k = 4 * rLam_4(a, e, 0, m) + 2 * sFull_4(a) + (w if e == 0 else 0)
    return 32 if mPop(m) + min(e, 1) != 2 or sum(abs(cF_4(w, a, e, m, kU_4(k, j))) for j in range(kN_4(k))) == 0 else k
def cK_4(w: Nat, a: Nat, e: Nat, f: Nat, m: Nat) -> Nat:
    return min(cKT_4(w, a, e, m), 32) if e < 2 * nQ_4 and f == 0 else 32
assert kN_4(32) == 0 and all(kU_4(k, j) < 2 * nAl_4 and alLab_4(kU_4(k, j) // 2) == k // 4 for k in range(33) for j in range(kN_4(k)))
assert all(mPop(m) + min(e, 1) != 2 or all(kCt_4(cK_4(w, a, e, 0, m), u) == 1 or cF_4(w, a, e, m, u) == 0 for u in range(2 * nAl_4)) for a in range(nS_4) for w in range(2) for e in range(2 * nQ_4) for m in range(1024))
def spn_4(y: Nat, s: Nat, t: Nat) -> Real:
    return real(t) - s if y % 2 == 0 else 1
def cX_4(w: Nat, a: Nat, s: Nat, t: Nat, e: Nat, m: Nat, u: Nat) -> Real:
    return cF_4(w, a, e, m, u) * spn_4(alSy_4(u // 2), s, t)
def xiC_4(c: Nat, w: Nat, a: Nat, s: Nat, t: Nat, e: Nat, f: Nat, m: Nat) -> Real:
    k = cK_4(w, a, e, f, m)
    return sum(cX_4(w, a, s % 2, t % 2, e, m, kU_4(k, j)) * hI_4(c, kU_4(k, j), s // 2, t // 2) for j in range(kN_4(k))) if rSc_4(e, f, m) + s % 2 + t % 2 == 34 and pLab_4(s // 2, t // 2) == k // 4 else 0
def zTwo_4(a: Nat, s: Nat, t: Nat, m: Nat) -> Real:
    return xiC_4(1, 0, a, s, t, 0, 0, m)
def zOne_4(a: Nat, s: Nat, m: Nat) -> Real:
    return sum(alt(i) * zTwo_4(a, s, mEl(m, i), mDel(m, i)) for i in range(mPop(m)))
@table(nS_4, 1024)
def zNil_4(a: Nat, m: Nat) -> Real:
    return sum(alt(i) * zOne_4(a, mEl(m, i), mDel(m, i)) for i in range(mPop(m))) / 2
def zHalf_4(a: Nat, s: Nat, t: Nat, e: Nat, f: Nat, m: Nat) -> Real:
    n = mAdd(t, m)
    return mIns(t, m) * (mIns(s, n) * (zNil_4(a, mAdd(s, n)) if e == 0 else zOne_4(a, e, mAdd(s, n)) if f == 0 else zTwo_4(a, e, f, mAdd(s, n))) if s < 10 else zOne_4(a, s, n) if e == 0 else -zTwo_4(a, s, e, n) if f == 0 else 0)
def zSl_4(a: Nat, s: Nat, t: Nat, e: Nat, f: Nat, m: Nat) -> Real:
    return zHalf_4(a, s, t, e, f, m) if t < 10 else -zHalf_4(a, t, s, e, f, m)
def share_4(w: Nat, a: Nat, b: Nat, s: Nat, t: Nat, e: Nat, m: Nat, x: Nat, n: Nat) -> Real:
    k = cK_4(w, a, e, 0, m)
    l = cK_4(0, b, 0, 0, mAdd(t, n))
    return mIns(t, n) * sum(cX_4(w, a, s, t % 2, e, m, kU_4(k, i)) * sum(cX_4(0, b, s, x % 2, 0, mAdd(t, n), kU_4(l, j)) * hCh_4(kU_4(k, i), t // 2, kU_4(l, j), x // 2) for j in range(kN_4(l))) for i in range(kN_4(k))) if rSc_4(e, 0, m) + s + t % 2 == 34 and rSc_4(0, 0, mAdd(t, n)) + s + x % 2 == 34 else 0
def xxF_4(c: Nat, w: Nat, a: Nat, v: Nat, b: Nat, s: Nat, t: Nat, e: Nat, f: Nat, m: Nat) -> Real:
    k = cK_4(w, a, e, f, m)
    l = cK_4(v, b, e, f, m)
    return sum(cX_4(w, a, s, t, e, m, kU_4(k, i)) * sum(cX_4(v, b, s, t, e, m, kU_4(l, j)) * hH_4(c, kU_4(k, i), kU_4(l, j)) for j in range(kN_4(l))) for i in range(kN_4(k))) if rSc_4(e, f, m) + s + t == 34 else 0
def bilR_4(w: Nat, a: Nat, b: Nat, e: Nat, m: Nat) -> Real:
    return 0 if cK_4(w, a, e, 0, m) == 32 else (sum(xiC_4(1, w, a, s, t, e, 0, m) * (zSl_4(b, s, t, e, 0, m) - xiC_4(1, 0, b, s, t, e, 0, m)) for s in range(10) for t in range(10)) + sum(xxF_4(1, w, a, 0, b, s, t, e, 0, m) for s in range(2) for t in range(2))) / 2 - sum(sum(alt(i) * share_4(w, a, b, s, t, 0, m, mEl(m, i), mDel(m, i)) for i in range(mPop(m))) if e == 0 else share_4(w, a, b, s, t, e, m, e, m) for s in range(2) for t in range(10))
def bil_4(w: Nat, a: Nat, b: Nat) -> Real:
    return sum(bilR_4(w, a, b, 0, mPL(2, j)) for j in range(mPN(2))) + sum(bilR_4(w, a, b, e + 10, mPL(1, j)) for j in range(mPN(1)) for e in range(nE_4))
def qCnt_4(i: Nat) -> Nat: ...
def qIdx_4(j: Nat) -> Nat: ...
def qDat_4(b: Nat, j: Nat) -> Nat: ...
def qBase_4(a: Nat) -> Nat: ...
@table(parN_4(13))
def qPtr_4(i: Nat) -> Nat:
    return 0 if i == 0 else qPtr_4(i - 1) + qCnt_4(i - 1)
@table(parN_4(14))
def qVal_4(j: Nat) -> Nat:
    z = sum(qDat_4(b, j) * 256 ** b for b in range(4))
    x = (z // 2) * (1 if j < parN_4(15) else parN_4(16))
    return 536870912 + x if z % 2 == 0 else 536870912 - x
def qIx_4(a: Nat, e: Nat, f: Nat, m: Nat) -> Nat:
    return a * 45 + mIx_4(m) if e == 0 else nS_4 * 45 + (a * 10 + mIx_4(m)) * nE_4 + (e - 10) if f == 0 else qBase_4(a) + ((e - 10) * (e - 11) // 2 + (f - 10)) * 1 + mIx_4(m)
def qN_4(a: Nat, e: Nat, f: Nat, m: Nat) -> Nat:
    return 0 if sFull_4(a) == 0 and f != 0 else qCnt_4(qIx_4(a, e, f, m))
def qP_4(a: Nat, e: Nat, f: Nat, m: Nat) -> Nat:
    return 0 if sFull_4(a) == 0 and f != 0 else qPtr_4(qIx_4(a, e, f, m))
def qA_4(a: Nat, e: Nat, j: Nat) -> Nat:
    return min(qIdx_4(j), 11 if sFull_4(a) == 0 and e != 0 else nA_4 - 1)
qSc_4 = 1 / 4398046511104
def qC_4(a: Nat, s: Nat, t: Nat, e: Nat, j: Nat) -> Real:
    return (real(qVal_4(j)) - 536870912) * qSc_4 * spn_4(qA_4(a, e, j), s, t)
def bSp_4(s: Nat, t: Nat, a: Nat) -> Nat:
    return bS_4(s // 2, t // 2, a) if a % 2 == 1 or s % 2 < t % 2 else 33554432 if s % 2 == t % 2 else 67108864 - bS_4(s // 2, t // 2, a)
def gH_4(a: Nat, s: Nat, t: Nat, e: Nat, f: Nat, m: Nat) -> Real:
    n = qN_4(a, e, f, m)
    o = qP_4(a, e, f, m)
    return 0 if n == 0 else (real(sum(qVal_4(o + j) * bSp_4(s, t, qA_4(a, e, o + j)) + 18014398509481984 for j in range(n))) - sum(qVal_4(o + j) * 33554432 + 536870912 * bSp_4(s, t, qA_4(a, e, o + j)) for j in range(n))) * qSc_4
def gOne_4(a: Nat, s: Nat, e: Nat, f: Nat, m: Nat) -> Real:
    return sum(alt(i) * gH_4(a, s, mEl(m, i), e, f, mDel(m, i)) for i in range(mPop(m)))
def gNil_4(a: Nat, e: Nat, f: Nat, m: Nat) -> Real:
    return sum(alt(i) * gOne_4(a, mEl(m, i), e, f, mDel(m, i)) for i in range(mPop(m))) / 2
def res1_4(a: Nat, e: Nat, m: Nat) -> Real:
    return gOne_4(a, e, 0, 0, m) + gNil_4(a, e, 0, m)
def res2_4(a: Nat, e: Nat, f: Nat, m: Nat) -> Real:
    return gH_4(a, e, f, 0, 0, m) + (0 if sFull_4(a) == 0 else gOne_4(a, f, e, 0, m) - gOne_4(a, e, f, 0, m) + gNil_4(a, e, f, m))
def res3_4(a: Nat, e: Nat, f: Nat, g: Nat, m: Nat) -> Real:
    return gH_4(a, e, f, g, 0, m) - gH_4(a, e, g, f, 0, m) + gH_4(a, f, g, e, 0, m) + gOne_4(a, e, f, g, m) - gOne_4(a, f, e, g, m) + gOne_4(a, g, e, f, m)
def xgF_4(c: Nat, w: Nat, a: Nat, b: Nat, s: Nat, t: Nat, e: Nat, f: Nat, m: Nat) -> Real:
    k = cK_4(w, a, e, f, m)
    o = qP_4(b, e, f, m)
    return sum(cX_4(w, a, s, t, e, m, kU_4(k, i)) * sum(qC_4(b, s, t, e, o + j) * bI_4(c, kU_4(k, i), rLam_4(b, e, f, m), qA_4(b, e, o + j)) for j in range(qN_4(b, e, f, m))) for i in range(kN_4(k)))
def rhoR_4(a: Nat, b: Nat, e: Nat, f: Nat, m: Nat) -> Real:
    o = qP_4(a, e, f, m)
    p = qP_4(b, e, f, m)
    l = rLam_4(a, e, f, m)
    return sum(xxF_4(2, 1, a, 1, b, s, t, e, f, m) - 2 * xgF_4(1, 1, a, b, s, t, e, f, m) + sum(qC_4(a, s, t, e, o + i) * sum(qC_4(b, s, t, e, p + j) * bR_4(l, qA_4(a, e, o + i), qA_4(b, e, p + j)) for j in range(qN_4(b, e, f, m))) for i in range(qN_4(a, e, f, m))) if rSc_4(e, f, m) + s + t == 34 else 0 for s in range(2) for t in range(2)) / 2
def rho_4(a: Nat, b: Nat) -> Real:
    return sum(rhoR_4(a, b, 0, 0, mPL(2, j)) for j in range(mPN(2))) + sum(rhoR_4(a, b, e + 10, 0, mPL(1, j)) for j in range(mPN(1)) for e in range(nE_4)) + (0 if sFull_4(a) == 0 or sFull_4(b) == 0 else sum(rhoR_4(a, b, e + 10, f + 10, mPL(0, j)) for e in range(nE_4) for f in range(e) for j in range(mPN(0))))
def tC1_4(e: Nat) -> Nat:
    return 50 - e % 2
def tC2_4(e: Nat, f: Nat) -> Nat:
    return 34 - e % 2 - f % 2
def tC3_4(e: Nat, f: Nat, g: Nat) -> Nat:
    return 18 - e % 2 - f % 2 - g % 2
def tL1_4(a: Nat, e: Nat) -> Nat:
    return xr(sSec_4(a), oLab_4(e // 2))
def tL2_4(a: Nat, e: Nat, f: Nat) -> Nat:
    return xr(tL1_4(a, e), oLab_4(f // 2))
def tL3_4(a: Nat, e: Nat, f: Nat, g: Nat) -> Nat:
    return xr(tL2_4(a, e, f), oLab_4(g // 2))
def rz1_4(a: Nat, b: Nat, e: Nat) -> Real:
    return sum(res1_4(a, e, mGL(tC1_4(e), tL1_4(a, e), j)) * zOne_4(b, e, mGL(tC1_4(e), tL1_4(a, e), j)) for j in range(mGN(tC1_4(e), tL1_4(a, e))))
def rzT_4(a: Nat, b: Nat, e: Nat, f: Nat, m: Nat) -> Real:
    r = res2_4(a, e, f, m)
    return 0 if r == 0 else r * zTwo_4(b, e, f, m)
def rz2_4(a: Nat, b: Nat, e: Nat, f: Nat) -> Real:
    return sum(rzT_4(a, b, e, f, mGL(tC2_4(e, f), tL2_4(a, e, f), j)) for j in range(mGN(tC2_4(e, f), tL2_4(a, e, f))))
def rzS_4(a: Nat, b: Nat) -> Real:
    return sum(gNil_4(a, 0, 0, mGL(66, sSec_4(a), j)) * zNil_4(b, mGL(66, sSec_4(a), j)) for j in range(mGN(66, sSec_4(a)))) + sum(rz1_4(a, b, e + 10) for e in range(nE_4)) + sum(rz2_4(a, b, e + 10, f + 10) for e in range(nE_4) for f in range(e))
@table(1024)
def mEn_4(m: Nat) -> Real:
    return sum(oE_4(mEl(m, i) // 2) for i in range(mPop(m))) - enE_4
@table(1024)
def mBet_4(m: Nat) -> Real:
    return sum(bet_4(1, mEl(m, i) // 2, mEl(mDel(m, i), j) // 2) for i in range(mPop(m)) for j in range(mPop(mDel(m, i)))) / 2
def wOne_4(p: Nat, m: Nat) -> Real:
    return oE_4(p) + mEn_4(m) + (1 - eta_4) * (sum(bet_4(0, p, mEl(m, i) // 2) for i in range(mPop(m))) + mBet_4(m))
eMin_4 = parR_4(4)
wFour_4 = parR_4(5)
assert 0 < eta_4 and eta_4 < 1 and 0 < wFour_4 + 2 * eMin_4 and all(p < 5 or (eMin_4 <= oE_4(p) and all(mPop(m) != 3 or 0 < wOne_4(p, m) for m in range(1024))) for p in range(nM_4 + 1))
assert all((mPop(m) != 4 or m % 4 == 3 or 0 < mEn_4(m)) and (2 < mPop(m) or 0 < mEn_4(m) + (4 - real(mPop(m))) * eMin_4) and (mPop(m) != 0 or wFour_4 <= mEn_4(m) + 2 * eMin_4) for m in range(1024))
def er1_4(a: Nat, e: Nat) -> Real:
    return sum(res1_4(a, e, mGL(tC1_4(e), tL1_4(a, e), j)) ** 2 / wOne_4(e // 2, mGL(tC1_4(e), tL1_4(a, e), j)) for j in range(mGN(tC1_4(e), tL1_4(a, e))))
def er2_4(a: Nat, e: Nat, f: Nat) -> Real:
    return sum(res2_4(a, e, f, mGL(tC2_4(e, f), tL2_4(a, e, f), j)) ** 2 / (oE_4(e // 2) + oE_4(f // 2) + mEn_4(mGL(tC2_4(e, f), tL2_4(a, e, f), j))) for j in range(mGN(tC2_4(e, f), tL2_4(a, e, f))))
def er3_4(a: Nat, e: Nat, f: Nat, g: Nat) -> Real:
    return sum(res3_4(a, e, f, g, mGL(tC3_4(e, f, g), tL3_4(a, e, f, g), j)) ** 2 / (oE_4(e // 2) + oE_4(f // 2) + oE_4(g // 2) + mEn_4(mGL(tC3_4(e, f, g), tL3_4(a, e, f, g), j))) for j in range(mGN(tC3_4(e, f, g), tL3_4(a, e, f, g))))
@table(8, 24, 24)
def bFour_4(l: Nat, a: Nat, b: Nat) -> Real:
    return sum(bV_4(l, a, j) * bV_4(l, b, j) / (wFour_4 + oE_4(pP_4(l, j)) + oE_4(pQ_4(l, j))) if 5 <= pP_4(l, j) and 5 <= pQ_4(l, j) else 0 for j in range(pN_4(l)))
def er4_4(a: Nat, e: Nat, f: Nat, m: Nat) -> Real:
    o = qP_4(a, e, f, m)
    return sum(sum(qC_4(a, s, t, e, o + i) * sum(qC_4(a, s, t, e, o + j) * bFour_4(rLam_4(a, e, f, m), qA_4(a, e, o + i), qA_4(a, e, o + j)) for j in range(qN_4(a, e, f, m))) for i in range(qN_4(a, e, f, m))) if rSc_4(e, f, m) + s + t == 34 else 0 for s in range(2) for t in range(2)) / 2
def errLow_4(a: Nat) -> Real:
    return show(sum(0 if mGL(66, sSec_4(a), j) % 4 == 3 else gNil_4(a, 0, 0, mGL(66, sSec_4(a), j)) ** 2 / mEn_4(mGL(66, sSec_4(a), j)) for j in range(mGN(66, sSec_4(a))))) + show(sum(er1_4(a, e + 10) for e in range(nE_4))) + show(sum(er2_4(a, e + 10, f + 10) for e in range(nE_4) for f in range(e))) + (0 if sFull_4(a) == 0 else show(sum(er3_4(a, e + 10, f + 10, g + 10) for e in range(nE_4) for f in range(e) for g in range(f))))
def errFour_4(a: Nat) -> Real:
    return 0 if sFull_4(a) == 0 else show(sum(er4_4(a, e + 10, f + 10, mPL(0, j)) for e in range(nE_4) for f in range(e) for j in range(mPN(0))))
def mmF_4(a: Nat, s: Nat, t: Nat, e: Nat, m: Nat) -> Real:
    o = qP_4(a, e, 0, m)
    return (sum(qC_4(a, s % 2, t % 2, e, o + j) * bU_4(rLam_4(a, e, 0, m), s // 2, t // 2, qA_4(a, e, o + j)) for j in range(qN_4(a, e, 0, m))) if rSc_4(e, 0, m) + s % 2 + t % 2 == 34 else 0) - xiC_4(2, 1, a, s, t, e, 0, m)
def penR_4(a: Nat, k: Nat, e: Nat, m: Nat) -> Real:
    return sum(bet_4(k, s // 2, t // 2) * (zSl_4(a, s, t, e, 0, m) - mmF_4(a, s, t, e, m)) ** 2 if k + s // 10 + t // 10 == 1 and rSc_4(e, 0, m) + s % 2 + t % 2 == 34 else 0 for s in range(18) for t in range(18)) / 2
def penIn_4(a: Nat) -> Real:
    return show(sum(penR_4(a, 0, 0, mPL(2, j)) for j in range(mPN(2))) + sum(penR_4(a, 1, e + 10, mPL(1, j)) for j in range(mPN(1)) for e in range(nE_4)))
def outC_4(a: Nat, s: Nat, t: Nat, m: Nat, x: Nat, n: Nat) -> Real:
    k = cK_4(0, a, 0, 0, m)
    l = cK_4(0, a, 0, 0, n)
    return sum(cX_4(0, a, s, t % 2, 0, m, kU_4(k, i)) * sum(cX_4(0, a, s, x % 2, 0, n, kU_4(l, j)) * hCB_4(kU_4(k, i), t // 2, kU_4(l, j), x // 2) for j in range(kN_4(l))) for i in range(kN_4(k))) if rSc_4(0, 0, m) + s + t % 2 == 34 and rSc_4(0, 0, n) + s + x % 2 == 34 else 0
def outM_4(a: Nat, m: Nat) -> Real:
    return sum(alt(i) * alt(j) * outC_4(a, s, mEl(m, i), mDel(m, i), mEl(m, j), mDel(m, j)) for s in range(2) for i in range(mPop(m)) for j in range(mPop(m)))
def penOut_4(a: Nat) -> Real:
    return show(sum(mBet_4(m) * outM_4(a, m) for m in range(1024)))
def errAll_4(a: Nat) -> Real:
    return errLow_4(a) + 6 * errFour_4(a) + (penIn_4(a) + penOut_4(a)) / eta_4
def zzM_4(a: Nat, b: Nat) -> Real:
    return sum(zNil_4(a, m) * zNil_4(b, m) if m % 4 == 3 else 0 for m in range(1024))
def matF_4(w: Nat, a: Nat, b: Nat) -> Real:
    return bil_4(1, a, b) if w == 0 else rho_4(a, b) if w == 1 else rzS_4(a, b) if w == 2 else errAll_4(a) / sTh_4(a) if a == b else 0
@table(4, nS_4, nS_4)
def matT_4(w: Nat, a: Nat, b: Nat) -> Real:
    return (matF_4(w, a, b) if sSec_4(a) == sSec_4(b) else 0) if w < 4 else matT_4(w - 1, a, b)
def matM_4(a: Nat, b: Nat) -> Real:
    return 2 * matT_4(2, a, b) - matT_4(0, a, b) - matT_4(1, a, b) - matT_4(3, a, b)
aUp_4 = parN_4(17)
def yF_4(s: Nat, t: Nat, e: Nat, f: Nat, m: Nat, j: Nat) -> Real:
    l = rLam_4(aUp_4, e, f, m)
    y = zSl_4(aUp_4, 2 * pP_4(l, j) + s, 2 * pQ_4(l, j) + t, e, f, m) - xiC_4(1, 0, aUp_4, 2 * pP_4(l, j) + s, 2 * pQ_4(l, j) + t, e, f, m)
    return y if 0.00000003 < abs(y) else 0
def upS_4(w: Nat, s: Nat, t: Nat, e: Nat, f: Nat, m: Nat) -> Real:
    l = rLam_4(aUp_4, e, f, m)
    n = pNk_4(min(f, 1), l)
    @table(n)
    def y(j: Nat) -> Real:
        return yF_4(s, t, e, f, m, j)
    return xxF_4(1, 0, aUp_4, 0, aUp_4, s, t, e, f, m) - sum(y(j) ** 2 for j in range(n)) if w == 0 else xxF_4(0, 0, aUp_4, 0, aUp_4, s, t, e, f, m) + 2 * xxF_4(1, 1, aUp_4, 0, aUp_4, s, t, e, f, m) - 2 * xgF_4(0, 0, aUp_4, aUp_4, s, t, e, f, m) + sum(0 if y(i) == 0 else y(i) * (sum(y(j) * eV_4(l, i, j) for j in range(n)) + 2 * (xiC_4(0, 0, aUp_4, 2 * pP_4(l, i) + s, 2 * pQ_4(l, i) + t, e, f, m) + xiC_4(1, 1, aUp_4, 2 * pP_4(l, i) + s, 2 * pQ_4(l, i) + t, e, f, m) - gH_4(aUp_4, 2 * pP_4(l, i) + s, 2 * pQ_4(l, i) + t, e, f, m))) for i in range(n))
def upR_4(w: Nat, e: Nat, f: Nat, m: Nat) -> Real:
    return sum(upS_4(w, s, t, e, f, m) if rSc_4(e, f, m) + s + t == 34 else 0 for s in range(2) for t in range(2)) / 2
def upT_4(w: Nat) -> Real:
    return sum(upR_4(w, 0, 0, mPL(2, j)) for j in range(mPN(2))) + sum(upR_4(w, e + 10, 0, mPL(1, j)) for j in range(mPN(1)) for e in range(nE_4)) + sum(upR_4(w, e + 10, f + 10, mPL(0, j)) for e in range(nE_4) for f in range(e) for j in range(mPN(0)))
upNorm_4 = show(bil_4(0, aUp_4, aUp_4))
upDel_4 = show(4 * upNorm_4 + upT_4(0))
upBaz_4 = show(upT_4(1) + matT_4(1, aUp_4, aUp_4))
upVal_4 = show(show(2 * matT_4(2, aUp_4, aUp_4) - matT_4(0, aUp_4, aUp_4) - matT_4(1, aUp_4, aUp_4)) + (1 + parR_4(6)) * upBaz_4 + (1 + 1 / parR_4(6)) * (2 * parR_4(0)) * upDel_4)
@table(nS_4, 6)
def matShow_4(a: Nat, j: Nat) -> Real:
    return (show(matM_4(a, sOff_4(sSec_4(a)) + j)) if j < sNum_4(sSec_4(a)) else 0) if j < 6 else matShow_4(a, j - 1)
assert all((l % 4 == 2 or l // 2 == 2) or (sum(sTh_4(sOff_4(l) + i) for i in range(sNum_4(l))) <= 1 and all(sOff_4(l) + i < nS_4 and sSec_4(sOff_4(l) + i) == l and 0 < sTh_4(sOff_4(l) + i) for i in range(sNum_4(l))) and all(m % 4 != 3 or (sum(1 if sMask_4(sOff_4(l) + i) == m else 0 for i in range(sNum_4(l))) != 0 if mSc(m) == 66 and mLab(m) == l else all(zNil_4(sOff_4(l) + i, m) == 0 for i in range(sNum_4(l)))) for m in range(1024)) and psd(sNum_4(l), lambda i, j: zzM_4(sOff_4(l) + i, sOff_4(l) + j) - (0.1 if i == j else 0))) for l in range(8))
dLow_4 = real(-1153.79122001) - enE_4
assert dLow_4 <= 0 and all((l % 4 == 2 or l // 2 == 2) or psd(sNum_4(l), lambda i, j: matM_4(sOff_4(l) + i, sOff_4(l) + j) - dLow_4 * zzM_4(sOff_4(l) + i, sOff_4(l) + j)) for l in range(8))
assert aUp_4 < nS_4 and sSec_4(aUp_4) < 8 and 0 < parR_4(6) and 0 <= parR_4(0) and upVal_4 < (real(-1153.79108105) - enE_4) * upNorm_4

# Left out here: 1137 repetitive lines, which define parN_5, parR_5, oNrD_5, oNr_5, oDat_5, oMix_5, oMu_5, oP_5, oLab_5, oIx_5, rL_5, rN_5 and more.
```

The certificate's arrays, by value or by size: gN: 81 × 81; gT: 81 × 81 × 18; gNumD: 3 × 81 × 81 × 19; mGN: 100 × 8; mGL: 100 × 8 × 32; mPN = [1, 10, 45, 120, 210, 252, 210]; mPL: 7 × 252; oNrD_4 = [9, 9, 7, 6, 5, 3, 2, 1, 0]; oDat_4: 9 × 14 × 35; oMix_4: 9 × 14 × 14; oMu_4: 232; oP_4: 232; oLab_4: 232; oIx_4: 9 × 17 × 14; rL_4: 42; rN_4: 42; oEps_4: 9 × 14; oYD_4: 9 × 14 × 14; pN_4 = [7396, 6946, 6946, 6506, 6946, 6506, 6506, 6072]; pP_4: 8 × 7396; pQ_4: 8 × 7396; pIx_4: 232 × 232; pHx_4: 232 × 232; pNk_4 = [[381, 316, 316, 256, 316, 256, 256, 198], [7, 4, 4, 2, 4, 2, 2, 0]]; fH_4: 38; fNt_4 = [1, 1, 1, 1, 1, 2, 2, 2, 2, 1, 3, 1, 1, 1, 1, 1, 2, 2, 2, 2, 1, 3, 1, 1, 1, 1, 1, 2, 2, 2, 2, 1, 1, 3, 3, 3, 3, 3]; fSy_4 = [0, 0, 0, 0, 1, 0, 0, 1, 1, 0, 0, 0, 0, 0, 0, 1, 0, 0, 1, 1, 0, 0, 0, 0, 0, 0, 1, 0, 0, 1, 1, 0, 0, 0, 0, 0, 1, 1]; fDat_4: 38 × 3 × 5 × 19 × 19; alF_4: 98; alH_4: 98; alSy_4: 98; alLab_4: 98; tN_4: 76; tU_4: 76 × 1217; tI_4: 76 × 1217; tJ_4: 76 × 1217; hDZ_4: 25 × 2 × 4 × 8 × 24 × 24; eSl_4: 903 × 17; eSU_4: 2313; eSK_4: 2011; eSO_4: 2011; eSB_4 = [0, 164, 403, 705, 1000, 1286, 1516, 1702, 1827, 1912, 1959, 1988, 2001, 2008, 2010, 2011, 2011, 2011]; betD_4: 9 × 9; bDat_4: 3 × 8 × 122 × 3814; bMul_4: 8 × 122; qCnt_4: 139511; qIdx_4: 51314; qDat_4: 4 × 51314; qBase_4 = [36680, 36680, 36680, 36680, 36680, 36680, 36680, 36680]; kU_4: 33 × 200; kN_4 = [7, 14, 22, 44, 4, 8, 8, 16, 4, 8, 8, 16, 2, 4, 9, 18, 4, 8, 8, 16, 2, 4, 9, 18, 2, 4, 9, 18, 0, 0, 0, 0, 0]; mIx_4: 1024; cDat_4: 8 × 45 × 98; sSec_4 = [0, 0, 0, 0, 1, 1, 3, 3]; sFull_4 = [1, 0, 0, 0, 0, 0, 0, 0]; sTh_4: 8; sOff_4 = [0, 4, 6, 6, 8, 8, 8, 8]; sNum_4 = [4, 2, 0, 2, 0, 0, 0, 0]; sMask_4 = [15, 51, 195, 771, 267, 519, 291, 531]; parN_4 = [232, 42, 36, 7396, 381, 38, 98, 1217, 18, 2011, 302, 122, 8, 139511, 51314, 3166, 32, 0]; parR_4 = [34.0, 10.45, -1153.790117263794, 0.30714285714285716, -67.4375, 1018.905117263794, 1.015]; oNrD_5 = [10, 9, 7, 6, 5, 3, 2, 1, 1]; oDat_5: 9 × 14 × 35; oMix_5: 9 × 14 × 14; oMu_5: 250; oP_5: 250; oLab_5: 250; oIx_5: 9 × 17 × 14; rL_5: 44; rN_5: 44; oEps_5: 9 × 14; oYD_5: 9 × 14 × 14; pN_5 = [8584, 8018, 8018, 7598, 8018, 7598, 7598, 7068]; pP_5: 8 × 8584; pQ_5: 8 × 8584; pIx_5: 250 × 250; pHx_5: 250 × 250; pNk_5 = [[405, 344, 344, 272, 344, 272, 272, 222], [7, 4, 4, 2, 4, 2, 2, 0]]; fH_5: 52; fNt_5: 52; ….

The calls to `show` printed:

```text
[1.760051417663353397186489e-9 +/- 2.63e-34]
[9.702183226022487184209109e-9 +/- 2.50e-35]
[6.570162577439431437592368e-7 +/- 8.81e-33]
[7.844945357818486933878895e-7 +/- 2.00e-32]
[1.754432846130480813715605e-6 +/- 3.69e-31]
[8.147754408187956228202667e-8 +/- 4.56e-33]
[6.541047980988610185456702e-11 +/- 3.62e-36]
[1.265746190778028852175003e-8 +/- 8.09e-34]
[0.0001382910614406514046324830 +/- 4.98e-29]
[0.0008857873624214634382239383 +/- 3.21e-29]
[0.0004087670176898926003072250 +/- 1.59e-31]
[1.190798748289902774009987e-5 +/- 1.52e-30]
[1.265745860810732961686504e-8 +/- 1.62e-33]
[0.0001398484116708349036432660 +/- 4.38e-29]
[0.0008801053561738765531806163 +/- 5.46e-30]
[0.0004052602528401906851130048 +/- 3.42e-29]
[1.157664228024618998828207e-5 +/- 2.75e-31]
[2.529735641717611355655793e-9 +/- 1.04e-34]
[0.0001867171945126190732556197 +/- 4.37e-29]
[0.003072897177357735782636439 +/- 2.34e-28]
…
[+/- 4.88e-55]
[+/- 7.15e-55]
[+/- 6.20e-55]
[0.001329341237815457455305128 +/- 9.20e-29]
[-0.003601274510389935763071701 +/- 1.29e-28]
[2.395786322181296897505675 +/- 7.19e-26]
[+/- 6.25e-55]
[+/- 6.33e-55]
[0.001244416961626160752873925 +/- 2.66e-28]
[+/- 6.51e-55]
[+/- 5.20e-55]
[+/- 6.53e-55]
[1.949206815407049030627399 +/- 7.95e-26]
[0.001668914431980477181679757 +/- 4.19e-28]
[-0.0001063850854308884910647831 +/- 3.84e-29]
[+/- 4.67e-55]
[+/- 7.03e-55]
[+/- 6.36e-55]
[-0.001659971543583745862613177 +/- 4.85e-28]
[1.952758902757098555716355 +/- 3.70e-25]
```

## Proof

Comments that start with `-->` or `/->` are Lean's own output: what is new in the first goal and its hypotheses before the next tactic, apart from very long entries. In them, … is a subterm that hasn't changed since that goal or hypothesis was last shown.

```lean
-- Left out here: 1266 repetitive declarations (quad, quad_add, quad_sub, …, Facts).
section
open Finset Filter Topology
noncomputable section
namespace G
abbrev LF := List ℕ → ℝ
abbrev Mat := ℕ → ℕ → ℝ
/-- a pair amplitude for every rest -/
abbrev Amp := List ℕ → Mat
def SL : ℕ → Finset (List ℕ)
  | 0 => {[]}
  | n+1 => SL n ∪ (SL n).image (n :: ·)
theorem SL_lt {n l} (h : l ∈ SL n) : ∀ x ∈ l, x < n := by
  induction n generalizing l with
  --> h : l ∈ SL 0  ⊢ ∀ x ∈ l, x < 0
  | zero => simp_all [SL]
  | succ n ih =>
    --> ih : ∀ {l : List ℕ}, l ∈ SL n → ∀ x ∈ l, x < n;  h : l ∈ SL (n + 1)  ⊢ ∀ x ∈ l, x < n + 1
    simp only [SL, mem_union, mem_image] at h
    --> h : l ∈ SL n ∨ ∃ a ∈ SL n, n :: a = l
    rcases h with h | ⟨r, h, rfl⟩ <;> have := ih h <;> grind
theorem SL_mono : Monotone SL := monotone_nat_of_le_succ fun _ => subset_union_left
theorem SL_down {n m l} (h : l ∈ SL n) (h2 : ∀ x ∈ l, x < m) : l ∈ SL m := by
  induction n with
  --> h : l ∈ SL 0
  | zero => exact SL_mono (Nat.zero_le _) h
  | succ n ih =>
    --> ih : l ∈ SL n → l ∈ SL m;  h : l ∈ SL (n + 1)
    have h0 := h
    --> h0 : l ∈ SL (n + 1)
    simp only [SL, mem_union, mem_image] at h
    --> h : l ∈ SL n ∨ ∃ a ∈ SL n, n :: a = l
    rcases h with h | ⟨r, h, rfl⟩
    --> h : l ∈ SL n
    · exact ih h
    --> r : List ℕ;  h : r ∈ SL n;  h2 : ∀ x ∈ n :: r, x < m;  ih : n :: r ∈ SL n → n :: r ∈ SL m
    --> h0 : n :: r ∈ SL (n + 1)  ⊢ n :: r ∈ SL m
    · exact SL_mono (h2 n (by simp)) h0
theorem SL_succ (n) (φ : LF) : ∑ l ∈ SL (n+1), φ l = ∑ l ∈ SL n, φ l + ∑ l ∈ SL n, φ (n :: l) := by
  rw [SL, sum_union, sum_image (by simp [Set.InjOn])]
  --> ⊢ Disjoint (SL n) (image (fun x => n :: x) (SL n))
  simp only [disjoint_right, mem_image]
  --> ⊢ ∀ ⦃a : List ℕ⦄, (∃ a_1 ∈ SL n, n :: a_1 = a) → a ∉ SL n
  rintro _ ⟨r, _, rfl⟩ h
  --> r : List ℕ;  left✝ : r ∈ SL n;  h : n :: r ∈ SL n  ⊢ False
  simpa using SL_lt h n
theorem SL_cut {m n} (h : m ≤ n) {φ : LF} (hφ : ∀ l, (∃ x ∈ l, m ≤ x) → φ l = 0) :
    ∑ l ∈ SL n, φ l = ∑ l ∈ SL m, φ l :=
  (sum_subset (SL_mono h) fun l a b => hφ l (by by_contra! c; exact b (SL_down a c))).symm
theorem SL_add (n k) (φ : LF) : ∑ l ∈ SL (n+k), φ l = ∑ l ∈ SL k, φ l + ∑ e ∈ range n, ∑ l ∈ SL (e+k), φ ((e+k) :: l) := by
  induction n with
  --> ⊢ ∑ l ∈ SL (0 + k), φ l = ∑ l ∈ SL k, φ l + ∑ e ∈ range 0, ∑ l ∈ SL (e + k), φ ((e + k) :: l)
  | zero => simp
  --> ih : ∑ l ∈ SL (n + k), φ l = ∑ l ∈ SL k, φ l + ∑ e ∈ range n, ∑ l ∈ SL (e + k), φ ((e + k) :: l)
  --> ⊢ ∑ l ∈ SL (n + 1 + k), φ l = ∑ l ∈ SL k, φ l + ∑ e ∈ range (n + 1), ∑ l ∈ SL (e + k), φ ((e + k) :: l)
  | succ n ih => rw [add_right_comm, SL_succ, ih, sum_range_succ, add_assoc]
structure Sy (ε : ℝ) (F : LF) : Prop where
  sw : ∀ p a b l, F (p ++ a :: b :: l) = ε * F (p ++ b :: a :: l)
  dup : ∀ p a l, F (p ++ a :: a :: l) = 0
abbrev Alt := Sy (-1)
variable {ε : ℝ} {F F' : LF}
theorem Sy.cons (h : Sy ε F) (a) : Sy ε fun l => F (a :: l) := ⟨fun p => h.sw (a :: p), fun p => h.dup (a :: p)⟩
theorem Sy.swap (h : Sy ε F) (a b l) : F (a :: b :: l) = ε * F (b :: a :: l) := h.sw [] a b l
theorem Sy.same (h : Sy ε F) (a l) : F (a :: a :: l) = 0 := h.dup [] a l
theorem Sy.zero : Sy ε fun _ => 0 := ⟨by simp, by simp⟩
theorem Sy.add (h : Sy ε F) (k : Sy ε F') : Sy ε fun l => F l + F' l :=
  ⟨fun p a b l => by rw [h.sw, k.sw]; ring, by simp [h.dup, k.dup]⟩
theorem Sy.sub (h : Sy ε F) (k : Sy ε F') : Sy ε fun l => F l - F' l :=
  ⟨fun p a b l => by rw [h.sw, k.sw]; ring, by simp [h.dup, k.dup]⟩
theorem Sy.wt (h : Sy ε F) (w : LF) (hw : ∀ l r : List ℕ, l.Perm r → w l = w r) : Sy ε fun l => w l * F l :=
  ⟨fun p a b l => by rw [h.sw, hw _ _ ((List.Perm.swap b a l).append_left p)]; ring, by simp [h.dup]⟩
theorem Sy.smul (h : Sy ε F) (c : ℝ) : Sy ε fun l => c * F l := h.wt _ fun _ _ _ => rfl
theorem Sy.congr (h : Sy ε F) (k : ∀ l, F l = F' l) : Sy ε F' := funext k ▸ h
theorem Sy.sum {ι} (s : Finset ι) {F : ι → LF} (h : ∀ i, Sy ε (F i)) : Sy ε fun l => ∑ i ∈ s, F i l :=
  ⟨fun p a b l => by rw [mul_sum]; exact sum_congr rfl fun i _ => (h i).sw .., by simp [(h _).dup]⟩
theorem Sy.mul (h : Alt F) (k : Alt F') : Sy 1 fun l => F l * F' l :=
  ⟨fun p a b l => by rw [h.sw, k.sw]; ring, by simp [h.dup]⟩
theorem Sy.sq (h : Alt F) : Sy 1 fun l => F l ^ 2 := (h.mul h).congr fun _ => by ring
theorem Sy.mem (h : Sy ε F) {a l} (ha : a ∈ l) : F (a :: l) = 0 := by
  induction l generalizing F with
  --> ha : a ∈ []  ⊢ F [a] = 0
  | nil => simp at ha
  | cons b l ih =>
    --> b : ℕ;  ih : ∀ {F : LF}, Sy ε F → a ∈ l → F (a :: l) = 0;  ha : a ∈ b :: l  ⊢ F (a :: b :: l) = 0
    rcases List.mem_cons.1 ha with rfl | ha
    --> ha : a ∈ a :: l  ⊢ F (a :: a :: l) = 0
    · exact h.same ..
    --> ha : a ∈ l
    · rw [h.swap, ih (h.cons b) ha, mul_zero]
theorem Sy.ins (h : Sy ε F) (a) (p l : List ℕ) : F (a :: (p ++ l)) = ε ^ p.length * F (p ++ a :: l) := by
  induction p generalizing F with
  --> ⊢ F (a :: ([] ++ l)) = ε ^ [].length * F ([] ++ a :: l)
  | nil => simp
  --> b : ℕ;  ih : ∀ {F : LF}, Sy ε F → F (a :: (p ++ l)) = ε ^ p.length * F (p ++ a :: l)
  --> ⊢ F (a :: (b :: p ++ l)) = ε ^ (b :: p).length * F (b :: p ++ a :: l)
  | cons b p ih => rw [List.cons_append, h.swap, ih (h.cons b)]; simp; /-> ⊢ ε * (ε ^ p.length * F (b :: (p ++ a :: l))) = ε ^ (p.length + 1) * F (b :: (p ++ a :: l)) -/ ring
def D (ε : ℝ) : (ℕ → LF) → LF
  | _, [] => 0
  | φ, a :: l => φ a l + ε * D ε (fun b r => φ b (a :: r)) l
theorem D_congr {φ ψ : ℕ → LF} {l} (h : ∀ a r, (a :: r).Perm l → φ a r = ψ a r) : D ε φ l = D ε ψ l := by
  induction l generalizing φ ψ with
  --> h : ∀ (a : ℕ) (r : List ℕ), (a :: r).Perm [] → φ a r = ψ a r  ⊢ D ε φ [] = D ε ψ []
  | nil => rfl
  --> b : ℕ
  --> ih : ∀ {φ ψ : ℕ → LF}, (∀ (a : ℕ) (r : List ℕ), (a :: r).Perm l → φ a r = ψ a r) → D ε φ l = D ε ψ l
  --> h : ∀ (a : ℕ) (r : List ℕ), (a :: r).Perm (b :: l) → φ a r = ψ a r  ⊢ D ε φ (b :: l) = D ε ψ (b :: l)
  | cons b l ih => rw [D, D, h b l (.refl _), ih fun a r p => h a (b :: r) ((List.Perm.swap ..).trans (p.cons b))]
theorem D_mul (c : ℝ) (φ : ℕ → LF) (l) : D ε (fun a r => c * φ a r) l = c * D ε φ l := by
  induction l generalizing φ with
  --> ⊢ D ε (fun a r => c * φ a r) [] = c * D ε φ []
  | nil => simp [D]
  --> b : ℕ;  ih : ∀ (φ : ℕ → LF), D ε (fun a r => c * φ a r) l = c * D ε φ l
  --> ⊢ D ε (fun a r => c * φ a r) (b :: l) = c * D ε φ (b :: l)
  | cons b l ih => simp only [D, ih]; /-> ⊢ c * φ b l + ε * (c * D ε (fun a r => φ a (b :: r)) l) = c * (φ b l + ε * D ε (fun a r => φ a (b :: r)) l) -/ ring
theorem D_add (φ ψ : ℕ → LF) (l) : D ε (fun a r => φ a r + ψ a r) l = D ε φ l + D ε ψ l := by
  induction l generalizing φ ψ with
  --> ⊢ D ε (fun a r => φ a r + ψ a r) [] = D ε φ [] + D ε ψ []
  | nil => simp [D]
  --> b : ℕ;  ih : ∀ (φ ψ : ℕ → LF), D ε (fun a r => φ a r + ψ a r) l = D ε φ l + D ε ψ l
  --> ⊢ D ε (fun a r => φ a r + ψ a r) (b :: l) = D ε φ (b :: l) + D ε ψ (b :: l)
  | cons b l ih => simp only [D, ih]; /-> ⊢ φ b l + ψ b l + ε * (D ε (fun a r => φ a (b :: r)) l + D ε (fun a r => ψ a (b :: r)) l) = φ b l + ε * D ε (fun a r => φ a (b :: r)) l + (ψ b l + ε * D ε (fun a r => ψ a (b :: r)) l) -/ ring
@[simp] theorem D_zero (l) : D ε (fun _ _ => 0) l = 0 := by simpa using D_mul (ε := ε) 0 0 l
theorem D_eq_zero {φ : ℕ → LF} {l} (h : ∀ a r, (a :: r).Perm l → φ a r = 0) : D ε φ l = 0 := (D_congr h).trans (D_zero l)
theorem D_sum {ι} (s : Finset ι) (φ : ι → ℕ → LF) (l) : D ε (fun a r => ∑ i ∈ s, φ i a r) l = ∑ i ∈ s, D ε (φ i) l := by
  induction s using Finset.cons_induction with
  --> ⊢ D ε (fun a r => ∑ i ∈ ∅, φ i a r) l = ∑ i ∈ ∅, D ε (φ i) l
  | empty => simp
  --> a : ι;  h✝ : a ∉ s;  ih : D ε (fun a r => ∑ i ∈ s, φ i a r) l = ∑ i ∈ s, D ε (φ i) l
  --> ⊢ D ε (fun a_1 r => ∑ i ∈ cons a s h✝, φ i a_1 r) l = ∑ i ∈ cons a s h✝, D ε (φ i) l
  | cons a s _ ih => simp only [sum_cons, D_add, ih]
theorem D_idx (φ : ℕ → LF) (l) : D ε φ l = ∑ i ∈ range l.length, ε ^ i * φ (l.getD i 0) (l.eraseIdx i) := by
  induction l generalizing φ with
  --> ⊢ D ε φ [] = ∑ i ∈ range [].length, ε ^ i * φ ([].getD i 0) ([].eraseIdx i)
  | nil => simp [D]
  --> b : ℕ;  ih : ∀ (φ : ℕ → LF), D ε φ l = ∑ i ∈ range l.length, ε ^ i * φ (l.getD i 0) (l.eraseIdx i)
  --> ⊢ D ε φ (b :: l) = ∑ i ∈ range (b :: l).length, ε ^ i * φ ((b :: l).getD i 0) ((b :: l).eraseIdx i)
  | cons b l ih => rw [D, ih, List.length_cons, sum_range_succ', add_comm, mul_sum]; /-> ⊢ ∑ i ∈ range l.length, ε * (ε ^ i * φ (l.getD i 0) (b :: l.eraseIdx i)) + φ b l = ∑ k ∈ range l.length, ε ^ (k + 1) * φ ((b :: l).getD (k + 1) 0) ((b :: l).eraseIdx (k + 1)) + ε ^ 0 * φ ((b :: l).getD 0 0) ((b :: l).eraseIdx 0) -/ simp [pow_succ', mul_assoc]
theorem alt_of (h : ∀ p a b l, F (p ++ a :: b :: l) = -1 * F (p ++ b :: a :: l)) : Alt F :=
  ⟨h, fun p a l => by linarith [h p a a l]⟩
theorem alt_D {φ : ℕ → LF} (h : ∀ a, Alt (φ a)) : Alt (D (-1) φ) := by
  refine alt_of fun p a b l => ?_
  --> p : List ℕ;  a b : ℕ;  l : List ℕ  ⊢ D (-1) φ (p ++ a :: b :: l) = -1 * D (-1) φ (p ++ b :: a :: l)
  induction p generalizing φ with
  --> ⊢ D (-1) φ ([] ++ a :: b :: l) = -1 * D (-1) φ ([] ++ b :: a :: l)
  | nil => simp only [List.nil_append, D, (h _).swap a b, D_mul]; /-> ⊢ φ a (b :: l) + -1 * (φ b (a :: l) + -1 * (-1 * D (-1) (fun a_1 r => φ a_1 (b :: a :: r)) l)) = -1 * (φ b (a :: l) + -1 * (φ a (b :: l) + -1 * D (-1) (fun a_1 r => φ a_1 (b :: a :: r)) l)) -/ ring
  --> c : ℕ
  --> ih : ∀ {φ : ℕ → LF}, (∀ (a : ℕ), Alt (φ a)) → D (-1) φ (p ++ a :: b :: l) = -1 * D (-1) φ (p ++ b :: a :: l)
  --> ⊢ D (-1) φ (c :: p ++ a :: b :: l) = -1 * D (-1) φ (c :: p ++ b :: a :: l)
  | cons c p ih => simp only [List.cons_append, D]; rw [ih fun a => (h a).cons c, (h c).sw]; /-> ⊢ -1 * φ c (p ++ b :: a :: l) + -1 * (-1 * D (-1) (fun a l => φ a (c :: l)) (p ++ b :: a :: l)) = -1 * (φ c (p ++ b :: a :: l) + -1 * D (-1) (fun b r => φ b (c :: r)) (p ++ b :: a :: l)) -/ ring
theorem Sy.adj (h : Sy ε F) (φ : ℕ → LF) (n) :
    ∑ l ∈ SL n, F l * D ε φ l = ∑ a ∈ range n, ∑ r ∈ SL n, F (a :: r) * φ a r := by
  induction n generalizing F φ with
  --> ⊢ ∑ l ∈ SL 0, F l * D ε φ l = ∑ a ∈ range 0, ∑ r ∈ SL 0, F (a :: r) * φ a r
  | zero => simp [SL, D]
  | succ n ih =>
    --> ih : ∀ {F : LF}, Sy ε F → ∀ (φ : ℕ → LF), ∑ l ∈ SL n, F l * D ε φ l = ∑ a ∈ range n, ∑ r ∈ SL n, F (a :: r) * φ a r
    --> ⊢ ∑ l ∈ SL (n + 1), F l * D ε φ l = ∑ a ∈ range (n + 1), ∑ r ∈ SL (n + 1), F (a :: r) * φ a r
    simp only [SL_succ, sum_range_succ, D, mul_add, sum_add_distrib, h.same, zero_mul, sum_const_zero, ih h, mul_left_comm _ ε, ← mul_sum, ih (h.cons n)]
    --> ⊢ ∑ a ∈ range n, ∑ r ∈ SL n, F (a :: r) * φ a r + (∑ x ∈ SL n, F (n :: x) * φ n x + ε * ∑ a ∈ range n, ∑ r ∈ SL n, F (n :: a :: r) * φ a (n :: r)) = ∑ a ∈ range n, ∑ r ∈ SL n, F (a :: r) * φ a r + ∑ x ∈ SL n, F (n :: x) * φ n x + (∑ x ∈ range n, ∑ l ∈ SL n, F (x :: n :: l) * φ x (n :: l) + 0)
    simp only [mul_sum, ← mul_assoc, ← h.swap]; /-> ⊢ … + (∑ x ∈ SL n, F (n :: x) * φ n x + ∑ x ∈ range n, ∑ x_1 ∈ SL n, F (x :: n :: x_1) * φ x (n :: x_1)) = … -/ ring
theorem Sy.adj2 (h : Sy ε F) (X : Amp) (n) : ∑ l ∈ SL n, F l * D ε (fun s => D ε fun t r => X r s t) l =
    ∑ r ∈ SL n, ∑ s ∈ range n, ∑ t ∈ range n, X r s t * F (s :: t :: r) := by
  simp only [h.adj, (h.cons _).adj]
  --> ⊢ ∑ x ∈ range n, ∑ a ∈ range n, ∑ r ∈ SL n, F (x :: a :: r) * X r x a = …
  rw [sum_comm (s := SL n)]; refine sum_congr rfl fun _ _ => ?_
  --> x✝ : x✝¹ ∈ range n
  --> ⊢ ∑ a ∈ range n, ∑ r ∈ SL n, F (x✝¹ :: a :: r) * X r x✝¹ a = ∑ x ∈ SL n, ∑ t ∈ range n, X x x✝¹ t * F (x✝¹ :: t :: x)
  rw [sum_comm]; /-> ⊢ ∑ y ∈ SL n, ∑ x ∈ range n, F (x✝¹ :: x :: y) * X y x✝¹ x = … -/ simp only [mul_comm]
def Wd (X : Amp) (l : List ℕ) : ℝ := D (-1) (fun s => D (-1) fun t r => X r s t) l / 2
def sl (F : LF) : Amp := fun r s t => F (s :: t :: r)
def ipn (n : ℕ) (X Y : Mat) : ℝ := ∑ s ∈ range (2*n), ∑ t ∈ range (2*n), X s t * Y s t
theorem Sy.wd (h : Alt F) (X : Amp) (n) : ∑ l ∈ SL (2*n), Wd X l * F l = (∑ r ∈ SL (2*n), ipn n (X r) (sl F r)) / 2 := by
  simp only [ipn, sl, ← h.adj2, sum_div, Wd]; /-> ⊢ ∑ l ∈ SL (2 * n), D (-1) (fun s => D (-1) fun t r => X r s t) l / 2 * F l = ∑ i ∈ SL (2 * n), F i * D (-1) (fun s => D (-1) fun t r => X r s t) i / 2 -/ exact sum_congr rfl fun _ _ => by ring
theorem alt_Wd {X : Amp} (h : ∀ s t, Alt fun r => X r s t) : Alt (Wd X) :=
  ((alt_D fun s => alt_D (h s)).smul (1/2)).congr fun _ => by unfold Wd; /-> ⊢ 1 / 2 * D (-1) (fun s => D (-1) fun a r => X r s a) x✝ = D (-1) (fun s => D (-1) fun t r => X r s t) x✝ / 2 -/ ring
theorem Wd_congr {X Y : Amp} {l} (h : ∀ s t r, (s :: t :: r).Perm l → X r s t = Y r s t) : Wd X l = Wd Y l :=
  congrArg (· / 2) <| D_congr fun s _ p => D_congr fun t r q => h s t r ((q.cons s).trans p)
theorem Wd_zero {X : Amp} {l} (h : ∀ s t r, (s :: t :: r).Perm l → X r s t = 0) : Wd X l = 0 := by
  rw [Wd, D_eq_zero fun s _ p => D_eq_zero fun t r q => h s t r ((q.cons s).trans p), zero_div]
theorem Wd_mul (c : ℝ) (X : Amp) (l) : Wd (fun r s t => c * X r s t) l = c * Wd X l := by
  rw [Wd, D_congr fun s r _ => D_mul c _ r, D_mul, Wd, mul_div_assoc]
theorem Wd_add (X Y : Amp) (l) : Wd (fun r s t => X r s t + Y r s t) l = Wd X l + Wd Y l := by
  rw [Wd, D_congr fun s r _ => D_add _ _ r, D_add, add_div]; /-> ⊢ D (-1) (fun s => D (-1) fun a r => X r s a) l / 2 + D (-1) (fun s => D (-1) fun a r => Y r s a) l / 2 = Wd X l + Wd Y l -/ rfl
theorem Wd_sub (X Y : Amp) (l) : Wd (fun r s t => X r s t - Y r s t) l = Wd X l - Wd Y l := by
  rw [eq_sub_iff_add_eq, ← Wd_add]; /-> ⊢ Wd (fun r s t => X r s t - Y r s t + Y r s t) l = Wd X l -/ simp
theorem Wd_sum {ι} (S : Finset ι) (X : ι → Amp) (l) : Wd (fun r s t => ∑ i ∈ S, X i r s t) l = ∑ i ∈ S, Wd (X i) l := by
  rw [Wd, D_congr fun s r _ => D_sum S _ r, D_sum, sum_div]; /-> ⊢ ∑ i ∈ S, D (-1) (fun s => D (-1) fun a r => X i r s a) l / 2 = ∑ i ∈ S, Wd (X i) l -/ rfl
theorem Wd_cons {X : Amp} (h : ∀ r s t, X r s t = -X r t s) (a l) :
    Wd X (a :: l) = D (-1) (fun t r => X r a t) l + Wd (fun r => X (a :: r)) l := by
  have : D (-1) (fun t r => X r t a) l = -1 * D (-1) (fun t r => X r a t) l := by
    rw [← D_mul]; /-> ⊢ D (-1) (fun t r => X r t a) l = D (-1) (fun a_1 r => -1 * X r a a_1) l -/ exact D_congr fun _ _ _ => by rw [h]; /-> x✝ : (x✝² :: x✝¹).Perm l  ⊢ -X x✝¹ a x✝² = -1 * X x✝¹ a x✝² -/ ring
  simp only [Wd, D, D_add, D_mul, this]; /-> ⊢ (D (-1) (fun t r => X r a t) l + -1 * (-1 * D (-1) (fun t r => X r a t) l + -1 * D (-1) (fun a_1 => D (-1) fun b r => X (a :: r) a_1 b) l)) / 2 = D (-1) (fun t r => X r a t) l + D (-1) (fun a_1 => D (-1) fun b r => X (a :: r) a_1 b) l / 2 -/ ring
def ls (w : ℕ → ℝ) (l : List ℕ) : ℝ := (l.map w).sum
@[simp] theorem ls_cons (w a l) : ls w (a :: l) = w a + ls w l := by simp [ls]
@[simp] theorem ls_nil (w) : ls w [] = 0 := rfl
theorem ls_perm (w) {l r : List ℕ} (h : l.Perm r) : ls w l = ls w r := (h.map w).sum_eq
theorem D_ls (w l) : D 1 (fun a _ => w a) l = ls w l := by induction l <;> simp_all [D]
def ps (b : Mat) : LF := D 1 fun s => D 1 fun t _ => b s t
theorem ps_cons (b : Mat) (a l) : ps b (a :: l) = ls (b a) l + ls (b · a) l + ps b l := by
  simp only [ps, D, one_mul, D_add, ← D_ls, add_assoc]
def ex (l : List ℕ) := l.filter (10 ≤ ·)
def nx (l : List ℕ) := (ex l).length
theorem nx_cons (a l) : nx (a :: l) = nx l + if 10 ≤ a then 1 else 0 := by unfold nx ex; /-> ⊢ (List.filter (fun x => decide (10 ≤ x)) (a :: l)).length = (List.filter (fun x => decide (10 ≤ x)) l).length + if 10 ≤ a then 1 else 0 -/ split_ifs <;> simp [*]
theorem nx_perm {l r : List ℕ} (h : l.Perm r) : nx l = nx r := (h.filter _).length_eq
def sc (l : List ℕ) : ℕ := (l.map (16 + · % 2)).sum
@[simp] theorem sc_cons (a l) : sc (a :: l) = 16 + a % 2 + sc l := rfl
theorem sc_perm {l r : List ℕ} (h : l.Perm r) : sc l = sc r := (h.map _).sum_eq
theorem sc_len (l) : 16 * l.length ≤ sc l ∧ sc l ≤ 17 * l.length := by
  induction l with
  --> ⊢ 16 * [].length ≤ sc [] ∧ sc [] ≤ 17 * [].length
  | nil => simp [sc]
  --> a : ℕ;  ih : 16 * l.length ≤ sc l ∧ sc l ≤ 17 * l.length
  --> ⊢ 16 * (a :: l).length ≤ sc (a :: l) ∧ sc (a :: l) ≤ 17 * (a :: l).length
  | cons a l ih => simp; /-> ⊢ 16 * (l.length + 1) ≤ 16 + a % 2 + sc l ∧ 16 + a % 2 + sc l ≤ 17 * (l.length + 1) -/ omega
theorem ps_ind (w : ℕ → ℝ) (h : ∀ a, w a * w a = w a) (l) : ps (fun s t => w s * w t) l = ls w l * (ls w l - 1) := by
  induction l with
  --> ⊢ ps (fun s t => w s * w t) [] = ls w [] * (ls w [] - 1)
  | nil => simp [ps, D]
  --> a : ℕ;  ih : ps (fun s t => w s * w t) l = ls w l * (ls w l - 1)
  --> ⊢ ps (fun s t => w s * w t) (a :: l) = ls w (a :: l) * (ls w (a :: l) - 1)
  | cons a l ih => rw [ps_cons, ih, ls_cons]; simp only [ls, List.sum_map_mul_left, List.sum_map_mul_right]; /-> ⊢ w a * (List.map w l).sum + (List.map w l).sum * w a + (List.map w l).sum * ((List.map w l).sum - 1) = (w a + (List.map w l).sum) * (w a + (List.map w l).sum - 1) -/ linarith [h a]
theorem ls_nx (l) : ls (fun a => if 10 ≤ a then 1 else 0) l = nx l := by
  induction l with
  --> ⊢ ls (fun a => if 10 ≤ a then 1 else 0) [] = ↑(nx [])
  | nil => simp [nx, ex]
  --> a : ℕ;  ih : ls (fun a => if 10 ≤ a then 1 else 0) l = ↑(nx l)
  --> ⊢ ls (fun a => if 10 ≤ a then 1 else 0) (a :: l) = ↑(nx (a :: l))
  | cons a l ih => simp [ih, nx_cons, add_comm]
theorem exists_alt (n) (g : LF) : ∃ F, Alt F ∧ (∀ l ∈ SL n, F l = g l) ∧ ∀ l, ∀ x ∈ l, n ≤ x → F l = 0 := by
  induction n generalizing g with
  --> ⊢ ∃ F, Alt F ∧ (∀ l ∈ SL 0, F l = g l) ∧ ∀ (l : List ℕ), ∀ x ∈ l, 0 ≤ x → F l = 0
  | zero => exact ⟨fun l => if l = [] then g [] else 0, ⟨by simp, by simp⟩, by simp [SL], by grind⟩
  | succ n ih =>
    --> ih : ∀ (g : LF), ∃ F, Alt F ∧ (∀ l ∈ SL n, F l = g l) ∧ ∀ (l : List ℕ), ∀ x ∈ l, n ≤ x → F l = 0
    --> ⊢ ∃ F, Alt F ∧ (∀ l ∈ SL (n + 1), F l = g l) ∧ ∀ (l : List ℕ), ∀ x ∈ l, n + 1 ≤ x → F l = 0
    obtain ⟨A, a1, a2, a3⟩ := ih g
    --> A : LF;  a1 : Alt A;  a2 : ∀ l ∈ SL n, A l = g l;  a3 : ∀ (l : List ℕ), ∀ x ∈ l, n ≤ x → A l = 0
    obtain ⟨B, b1, b2, b3⟩ := ih fun l => g (n :: l)
    --> B : LF;  b1 : Alt B;  b2 : ∀ l ∈ SL n, B l = g (n :: l)
    --> b3 : ∀ (l : List ℕ), ∀ x ∈ l, n ≤ x → B l = 0
    refine ⟨_, a1.add (alt_D fun a => b1.smul (if a = n then 1 else 0)), fun l h => ?_, fun l x hx h => ?_⟩
    --> l : List ℕ;  h : l ∈ SL (n + 1)  ⊢ A l + D (-1) (fun a l => (if a = n then 1 else 0) * B l) l = g l
    · simp only [SL, mem_union, mem_image] at h
      --> h : l ∈ SL n ∨ ∃ a ∈ SL n, n :: a = l
      rcases h with h | ⟨r, h, rfl⟩
      --> h : l ∈ SL n
      · rw [a2 l h, D_eq_zero fun a r p => by simp [(SL_lt h a (p.subset (by simp))).ne], add_zero]
      --> r : List ℕ;  h : r ∈ SL n
      --> ⊢ A (n :: r) + D (-1) (fun a l => (if a = n then 1 else 0) * B l) (n :: r) = g (n :: r)
      · rw [D, D_eq_zero fun a r p => by simp [(SL_lt h a (p.subset (by simp))).ne], a3 _ n (by simp) le_rfl]
        --> ⊢ 0 + ((if n = n then 1 else 0) * B r + -1 * 0) = g (n :: r)
        simp [b2 r h]
    --> l : List ℕ;  x : ℕ;  hx : x ∈ l;  h : n + 1 ≤ x
    --> ⊢ A l + D (-1) (fun a l => (if a = n then 1 else 0) * B l) l = 0
    · rw [a3 l x hx (by omega), zero_add]
      --> ⊢ D (-1) (fun a l => (if a = n then 1 else 0) * B l) l = 0
      refine D_eq_zero fun a r p => ?_
      --> a : ℕ;  r : List ℕ;  p : (a :: r).Perm l  ⊢ (if a = n then 1 else 0) * B r = 0
      rcases List.mem_cons.1 (p.symm.subset hx) with rfl | q
      --> p : (x :: r).Perm l  ⊢ (if x = n then 1 else 0) * B r = 0
      · rw [if_neg (by omega), zero_mul]
      --> q : x ∈ r
      · rw [b3 r x q (by omega), mul_zero]
def hop (h : Mat) (c : LF) : LF := D (-1) fun a r => ∑ k ∈ range 10, (if a % 2 = k % 2 then h (a/2) (k/2) else 0) * c (k :: r)
theorem sum_two (n) (f : ℕ → ℝ) : ∑ s ∈ range (2*n), f s = ∑ σ ∈ range 2, ∑ p ∈ range n, f (2*p+σ) := by
  rw [sum_comm]
  induction n with
  | zero => simp
  | succ n ih => rw [mul_add, sum_range_add, ih, sum_range_succ _ n]
theorem sum_spin (n) (f : Mat) : ∑ s ∈ range (2*n), f (s%2) (s/2) = ∑ σ ∈ range 2, ∑ p ∈ range n, f σ p := by
  rw [sum_two]; refine sum_congr rfl fun σ h => sum_congr rfl fun p _ => ?_
  --> σ : ℕ;  h : σ ∈ range 2;  p : ℕ;  x✝ : p ∈ range n  ⊢ f ((2 * p + σ) % 2) ((2 * p + σ) / 2) = f σ p
  rw [mem_range] at h; /-> h : σ < 2 -/ congr 1 <;> omega
theorem rc {n} {f g : ℕ → ℝ} (h : ∀ i < n, f i = g i) : ∑ i ∈ range n, f i = ∑ i ∈ range n, g i :=
  sum_congr rfl fun i a => h i (mem_range.1 a)
theorem rle {n} {f g : ℕ → ℝ} (h : ∀ i < n, f i ≤ g i) : ∑ i ∈ range n, f i ≤ ∑ i ∈ range n, g i :=
  sum_le_sum fun i a => h i (mem_range.1 a)
theorem rz {n} {f : ℕ → ℝ} (h : ∀ i < n, f i = 0) : ∑ i ∈ range n, f i = 0 := sum_eq_zero fun i a => h i (mem_range.1 a)
theorem rcut {m n} (h : m ≤ n) {f : ℕ → ℝ} (hf : ∀ i, m ≤ i → f i = 0) : ∑ i ∈ range n, f i = ∑ i ∈ range m, f i :=
  (sum_subset (range_mono h) fun i _ a => hf i (by simpa using a)).symm
abbrev Lim (f : ℕ → ℝ) (v : ℝ) := Tendsto f atTop (𝓝 v)
theorem lim_sum {k} {f : ℕ → ℕ → ℝ} {v : ℕ → ℝ} (h : ∀ i < k, Lim (f i) (v i)) : Lim (fun n => ∑ i ∈ range k, f i n) (∑ i ∈ range k, v i) :=
  tendsto_finset_sum _ fun i a => h i (mem_range.1 a)
theorem lim_of {f g : ℕ → ℝ} {v w} (h : Lim f v) (m : ℕ) (e : ∀ n, m ≤ n → g n = f n) (e2 : v = w) : Lim g w :=
  e2 ▸ h.congr' (eventually_atTop.2 ⟨m, fun n a => (e n a).symm⟩)
def IP (X Y : Mat) (v : ℝ) := Lim (fun n => ipn n X Y) v
def ip (X Y : Mat) : ℝ := limUnder atTop fun n => ipn n X Y
variable {X Y W : Mat} {v w : ℝ}
theorem IP.eq (h : IP X Y v) : ip X Y = v := Tendsto.limUnder_eq h
theorem IP.self (h : IP X Y v) : IP X Y (ip X Y) := h.eq ▸ h
theorem IP.val (h : IP X Y v) (e : v = w) : IP X Y w := e ▸ h
theorem ipn_comm (n X Y) : ipn n X Y = ipn n Y X := rc fun _ _ => rc fun _ _ => mul_comm ..
theorem IP.symm (h : IP X Y v) : IP Y X v := lim_of h 0 (fun _ _ => ipn_comm ..) rfl
theorem IP.add (h : IP X W v) (k : IP Y W w) : IP (fun s t => X s t + Y s t) W (v + w) :=
  lim_of (Tendsto.add h k) 0 (by simp [ipn, add_mul, sum_add_distrib]) rfl
theorem IP.sub (h : IP X W v) (k : IP Y W w) : IP (fun s t => X s t - Y s t) W (v - w) :=
  lim_of (Tendsto.sub h k) 0 (by simp [ipn, sub_mul]) rfl
def lc (k : ℕ) (x : ℕ → ℝ) (X : ℕ → Mat) : Mat := fun s t => ∑ i ∈ range k, x i * X i s t
theorem ipn_lc (n k x X Y) : ipn n (lc k x X) Y = ∑ i ∈ range k, x i * ipn n (X i) Y := by
  simp only [ipn, lc, sum_mul, mul_sum, mul_assoc]
  --> ⊢ ∑ x_1 ∈ range (2 * n), ∑ t ∈ range (2 * n), ∑ x_2 ∈ range k, x x_2 * (X x_2 x_1 t * Y x_1 t) = ∑ i ∈ range k, ∑ x_1 ∈ range (2 * n), ∑ i_1 ∈ range (2 * n), x i * (X i x_1 i_1 * Y x_1 i_1)
  rw [sum_comm (s := range k)]; /-> ⊢ … = ∑ y ∈ range (2 * n), ∑ x_1 ∈ range k, ∑ i ∈ range (2 * n), x x_1 * (X x_1 y i * Y y i) -/ exact rc fun _ _ => sum_comm
theorem IP.lc {k x} {X : ℕ → Mat} {v : ℕ → ℝ} (h : ∀ i < k, x i ≠ 0 → IP (X i) Y (v i)) : IP (lc k x X) Y (∑ i ∈ range k, x i * v i) := by
  simp only [IP, ipn_lc]
  --> ⊢ Lim (fun n => ∑ i ∈ range k, x i * ipn n (X i) Y) (∑ i ∈ range k, x i * v i)
  refine lim_sum fun i a => ?_
  --> i : ℕ;  a : i < k  ⊢ Lim (fun n => x i * ipn n (X i) Y) (x i * v i)
  by_cases z : x i = 0
  --> z : x i = 0
  · simp [z, Lim]
  --> z : ¬x i = 0
  · exact Tendsto.const_mul _ (h i a z)
def Supp (m : ℕ) (X : Mat) := ∀ s t, 2*m ≤ s ∨ 2*m ≤ t → X s t = 0
theorem Supp.cut {m n} (h : Supp m X) (a : m ≤ n) (Y) : ipn n X Y = ipn m X Y := by
  unfold ipn
  --> ⊢ ∑ s ∈ range (2 * n), ∑ t ∈ range (2 * n), X s t * Y s t = ∑ s ∈ range (2 * m), ∑ t ∈ range (2 * m), X s t * Y s t
  rw [rcut (m := 2*m) (by omega) fun s b => rz fun t _ => by simp [h s t (.inl b)]]
  --> ⊢ ∑ i ∈ range (2 * m), ∑ i_1 ∈ range (2 * n), X i i_1 * Y i i_1 = …
  exact rc fun s _ => rcut (by omega) fun t b => by simp [h s t (.inr b)]
theorem Supp.ip {m} (h : Supp m X) (Y) : IP X Y (ipn m X Y) := lim_of tendsto_const_nhds m (fun _ a => h.cut a Y) rfl
@[simp] theorem ipn_zero (n Y) : ipn n 0 Y = 0 := by simp [ipn]
theorem IP.zero (Y) : IP 0 Y 0 := by simp [IP, Lim]
@[simp] theorem ip_zero (Y) : ip 0 Y = 0 := (IP.zero Y).eq
def sp (S T : Mat) : Mat := fun s t => S (s%2) (t%2) * T (s/2) (t/2)
def dl (p q : ℕ) : Mat := fun s t => if t = q then if s = p then 1 else 0 else 0
theorem ipn_sp (n S T S' T') : ipn n (sp S T) (sp S' T') = ∑ σ ∈ range 2, ∑ τ ∈ range 2, S σ τ * S' σ τ * ∑ p ∈ range n, ∑ q ∈ range n, T p q * T' p q := by
  refine (sum_spin n fun σ p => ∑ t ∈ range (2*n), S σ (t%2) * T p (t/2) * (S' σ (t%2) * T' p (t/2))).trans (rc fun σ _ => ?_)
  --> σ : ℕ;  x✝ : σ < 2
  --> ⊢ ∑ p ∈ range n, ∑ t ∈ range (2 * n), S σ (t % 2) * T p (t / 2) * (S' σ (t % 2) * T' p (t / 2)) = …
  simp only [mul_sum]; rw [sum_comm (s := range 2)]
  --> ⊢ … = ∑ y ∈ range n, ∑ x ∈ range 2, ∑ i ∈ range n, S σ x * S' σ x * (T y i * T' y i)
  exact rc fun p _ => (sum_spin n fun τ q => S σ τ * T p q * (S' σ τ * T' p q)).trans (rc fun _ _ => rc fun _ _ => by ring)
theorem Sy.lim_wd (h : Alt F) {X : Amp} {m} (hX : ∀ r, (∃ x ∈ r, 2*m ≤ x) → X r = 0) (hi : ∀ r ∈ SL (2*m), IP (X r) (sl F r) (ip (X r) (sl F r))) :
    Lim (fun n => ∑ l ∈ SL (2*n), Wd X l * F l) ((∑ r ∈ SL (2*m), ip (X r) (sl F r)) / 2) :=
  lim_of ((tendsto_finset_sum _ hi).div_const 2) m (fun n a => by rw [h.wd, SL_cut (m := 2*m) (by omega) fun r b => by simp [hX r b]]) rfl
theorem sum4 {α β γ δ} (A : Finset α) (B : Finset β) (C : Finset γ) (E : Finset δ) (f : α → β → γ → δ → ℝ) :
    ∑ a ∈ A, ∑ b ∈ B, ∑ c ∈ C, ∑ d ∈ E, f a b c d = ∑ c ∈ C, ∑ d ∈ E, ∑ a ∈ A, ∑ b ∈ B, f a b c d := by
  simp only [← sum_product' A B, ← sum_product' C E]; exact sum_comm
theorem sum_listed {k n} {L : ℕ → ℕ} (h : ∀ j < k, L j < n) (f : ℕ → ℝ) :
    ∑ j ∈ range k, f (L j) = ∑ m ∈ range n, ((∑ j ∈ range k, if L j = m then 1 else 0 : ℕ) : ℝ) * f m := by
  simp only [Nat.cast_sum, sum_mul]; rw [sum_comm]; exact rc fun j a => by simp [h j a]
end G
end
end

-- Module Mask
section
open Finset Filter Topology Numerics
noncomputable section
namespace G
def olN : ℕ → ℕ → List ℕ
  | 0, _ => []
  | n+1, m => if 2^n ≤ m then n :: olN n (m - 2^n) else olN n m
@[irreducible] def ol (m : ℕ) := olN 10 m
def mk (l : List ℕ) : ℕ := (l.map fun a => if a < 10 then 2^a else 0).sum
def lab (w : ℕ → ℕ) : List ℕ → ℕ
  | [] => 0
  | a :: l => xr (w (a/2)) (lab w l)
def lab0 (p : ℕ) : ℕ := if p = 2 then 2 else if p = 3 then 4 else if p = 4 then 1 else 0
theorem alt_pow (i) : alt i = (-1)^i := by
  rw [neg_one_pow_eq_pow_mod_two, alt]; rcases Nat.mod_two_eq_zero_or_one i with h | h <;> simp [h]
theorem xr_lt (a b) : xr a b < 8 := by unfold xr; omega
theorem xr_comm (a b) : xr a b = xr b a := by simp only [xr, add_comm]
theorem xr_mod (a b) : xr (a % 8) b = xr a b := by unfold xr; /-> ⊢ (a % 8 + b) % 2 + 2 * ((a % 8 / 2 + b / 2) % 2) + 4 * ((a % 8 / 4 + b / 4) % 2) = (a + b) % 2 + 2 * ((a / 2 + b / 2) % 2) + 4 * ((a / 4 + b / 4) % 2) -/ omega
theorem xr_left (a b c) : xr a (xr b c) = xr b (xr a c) := by
  have h : ∀ a < 8, ∀ b < 8, ∀ c < 8, xr a (xr b c) = xr b (xr a c) := by decide +kernel
  have k (a b) : xr a (b % 8) = xr a b := by rw [xr_comm, xr_mod, xr_comm]
  simpa only [xr_mod, k] using h (a%8) (by omega) (b%8) (by omega) (c%8) (by omega)
theorem xr_iff (a b c) {l} (hl : l < 8) : xr a (xr b c) = l ↔ xr a b = xr l c := by
  have h : ∀ l : Fin 8, ∀ a b c : Fin 8, xr a (xr b c) = l ↔ xr a b = xr l c := by decide +kernel
  have k (a b) : xr a (b % 8) = xr a b := by rw [xr_comm, xr_mod, xr_comm]
  simpa only [xr_mod, k] using h ⟨l, hl⟩ ⟨a%8, by omega⟩ ⟨b%8, by omega⟩ ⟨c%8, by omega⟩
theorem lab_perm (w) {l r : List ℕ} (h : l.Perm r) : lab w l = lab w r := by
  induction h with
  --> ⊢ lab w [] = lab w []
  | nil => rfl
  --> a : ℕ;  a✝ : l₁✝.Perm l₂✝;  ih : lab w l₁✝ = lab w l₂✝  ⊢ lab w (a :: l₁✝) = lab w (a :: l₂✝)
  | cons a _ ih => simp [lab, ih]
  --> x✝ y✝ : ℕ  ⊢ lab w (y✝ :: x✝ :: l✝) = lab w (x✝ :: y✝ :: l✝)
  | swap => exact xr_left ..
  --> a✝¹ : l₁✝.Perm l₂✝;  a✝ : l₂✝.Perm l₃✝;  a : lab w l₁✝ = lab w l₂✝;  b : lab w l₂✝ = lab w l₃✝
  --> ⊢ lab w l₁✝ = lab w l₃✝
  | trans _ _ a b => exact a.trans b
theorem SL_ten (φ : LF) : ∑ l ∈ SL 10, φ l = ∑ m ∈ range 1024, φ (ol m) := by
  have (n) (φ : LF) : ∑ l ∈ SL n, φ l = ∑ m ∈ range (2^n), φ (olN n m) := by
    induction n generalizing φ with
    --> ⊢ ∑ l ∈ SL 0, φ l = ∑ m ∈ range (2 ^ 0), φ (olN 0 m)
    | zero => simp [SL, olN]
    | succ n ih =>
      --> ih : ∀ (φ : LF), ∑ l ∈ SL n, φ l = ∑ m ∈ range (2 ^ n), φ (olN n m)
      --> ⊢ ∑ l ∈ SL (n + 1), φ l = ∑ m ∈ range (2 ^ (n + 1)), φ (olN (n + 1) m)
      rw [SL_succ, ih, ih, pow_succ, mul_two, sum_range_add]
      --> ⊢ ∑ m ∈ range (2 ^ n), φ (olN n m) + ∑ m ∈ range (2 ^ n), φ (n :: olN n m) = ∑ x ∈ range (2 ^ n), φ (olN (n + 1) x) + ∑ x ∈ range (2 ^ n), φ (olN (n + 1) (2 ^ n + x))
      congr 1 <;> refine rc fun m h => ?_ <;> simp [olN, not_le.2 h]
  unfold ol; /-> ⊢ ∑ l ∈ SL 10, φ l = ∑ m ∈ range 1024, φ (olN 10 m) -/ exact this 10 φ
theorem ol_all : ∀ m < 1024, (ol m).length = mPop m ∧ sc (ol m) = mSc m ∧ lab lab0 (ol m) = mLab m ∧ mk (ol m) = m ∧ ex (ol m) = [] := by decide +kernel
theorem ol_del : ∀ m < 1024, ∀ i < mPop m, (ol m).getD i 0 = mEl m i ∧ (ol m).eraseIdx i = ol (mDel m i) := by decide +kernel
theorem ol_add : ∀ m < 1024, ∀ t < 10, mAdd t m < 1024 ∧ if m / 2^t % 2 = 1 then t ∈ ol m else
    mPop (m / 2^t) ≤ mPop m ∧ ol (mAdd t m) = (ol m).take (mPop (m / 2^t)) ++ t :: (ol m).drop (mPop (m / 2^t)) := by decide +kernel
variable {m : ℕ} {F : LF}
theorem ol_len (h : m < 1024) : (ol m).length = mPop m := (ol_all m h).1
theorem ol_sc (h : m < 1024) : sc (ol m) = mSc m := (ol_all m h).2.1
theorem ol_mk (h : m < 1024) : mk (ol m) = m := (ol_all m h).2.2.2.1
theorem ol_ex (h : m < 1024) : ex (ol m) = [] := (ol_all m h).2.2.2.2
theorem ol_nx (h : m < 1024) : nx (ol m) = 0 := by simp [nx, ol_ex h]
theorem ol_lt (h : m < 1024) : ∀ x ∈ ol m, x < 10 := by simpa [ex] using ol_ex h
theorem ol_lab {w : ℕ → ℕ} (hw : ∀ p < 5, w p = lab0 p) (h : m < 1024) : lab w (ol m) = mLab m := by
  rw [← (ol_all m h).2.2.1]; have := ol_lt h
  --> this : ∀ x ∈ ol m, x < 10  ⊢ lab w (ol m) = lab lab0 (ol m)
  generalize ol m = l at this
  --> l : List ℕ;  this : ∀ x ∈ l, x < 10  ⊢ lab w l = lab lab0 l
  induction l with
  --> this : ∀ x ∈ [], x < 10  ⊢ lab w [] = lab lab0 []
  | nil => rfl
  --> a : ℕ;  ih : (∀ x ∈ l, x < 10) → lab w l = lab lab0 l;  this : ∀ x ∈ a :: l, x < 10
  --> ⊢ lab w (a :: l) = lab lab0 (a :: l)
  | cons a l ih => simp only [List.forall_mem_cons] at this; /-> this : a < 10 ∧ ∀ x ∈ l, x < 10 -/ rw [lab, lab, ih this.2, hw _ (by omega)]
theorem mEl_lt (m i) : mEl m i < 10 := by unfold mEl; /-> ⊢ (if i < mPop (m / 32) then if i < mPop (m / 512) then 9 else if i < mPop (m / 256) then 8 else if i < mPop (m / 128) then 7 else if i < mPop (m / 64) then 6 else 5 else if i < mPop (m / 16) then 4 else if i < mPop (m / 8) then 3 else if i < mPop (m / 4) then 2 else if i < mPop (m / 2) then 1 else 0) < 10 -/ split_ifs <;> omega
theorem mDel_lt (h : m < 1024) (i) : mDel m i < 1024 := (Nat.sub_le ..).trans_lt h
theorem mAdd_lt (h : m < 1024) {t} (ht : t < 10) : mAdd t m < 1024 := (ol_add m h t ht).1
theorem D_ol' (h : m < 1024) (ε φ) : D ε φ (ol m) = ∑ i ∈ range (mPop m), ε^i * φ (mEl m i) (ol (mDel m i)) := by
  rw [D_idx, ol_len h]; /-> ⊢ ∑ i ∈ range (mPop m), ε ^ i * φ ((ol m).getD i 0) ((ol m).eraseIdx i) = … -/ exact rc fun i a => by rw [(ol_del m h i a).1, (ol_del m h i a).2]
theorem D_ol (h : m < 1024) (φ) : D (-1) φ (ol m) = ∑ i ∈ range (mPop m), alt i * φ (mEl m i) (ol (mDel m i)) := by
  simp only [D_ol' h, alt_pow]
theorem ls_ol (h : m < 1024) (w) : ls w (ol m) = ∑ i ∈ range (mPop m), w (mEl m i) := by simp [← D_ls, D_ol' h]
theorem Sy.ol (a : Alt F) (h : m < 1024) {t} (ht : t < 10) : F (t :: ol m) = mIns t m * F (ol (mAdd t m)) := by
  have := (ol_add m h t ht).2
  --> this : if m / 2 ^ t % 2 = 1 then t ∈ G.ol m else mPop (m / 2 ^ t) ≤ mPop m ∧ G.ol (mAdd t m) = List.take (mPop (m / 2 ^ t)) (G.ol m) ++ t :: List.drop (mPop (m / 2 ^ t)) (G.ol m)
  unfold mIns; split_ifs at this ⊢
  --> h✝ : m / 2 ^ t % 2 = 1;  this : t ∈ G.ol m  ⊢ F (t :: G.ol m) = 0 * F (G.ol (mAdd t m))
  · simp [a.mem this]
  --> h✝ : ¬m / 2 ^ t % 2 = 1
  --> this : mPop (m / 2 ^ t) ≤ mPop m ∧ G.ol (mAdd t m) = List.take (mPop (m / 2 ^ t)) (G.ol m) ++ t :: List.drop (mPop (m / 2 ^ t)) (G.ol m)
  --> ⊢ F (t :: G.ol m) = alt (mPop (m / 2 ^ t)) * F (G.ol (mAdd t m))
  · have k := a.ins t ((G.ol m).take (mPop (m / 2^t))) ((G.ol m).drop (mPop (m / 2^t)))
    --> k : F (t :: (List.take (mPop (m / 2 ^ t)) (G.ol m) ++ List.drop (mPop (m / 2 ^ t)) (G.ol m))) = (-1) ^ (List.take (mPop (m / 2 ^ t)) (G.ol m)).length * F (List.take (mPop (m / 2 ^ t)) (G.ol m) ++ t :: List.drop (mPop (m / 2 ^ t)) (G.ol m))
    rwa [← this.2, List.take_append_drop, List.length_take, ol_len h, min_eq_left this.1, ← alt_pow] at k
theorem ex_cons {a} (h : 10 ≤ a) (l) : ex (a :: l) = a :: ex l := by simp [ex, h]
theorem mk_cons {a} (h : 10 ≤ a) (l) : mk (a :: l) = mk l := by simp [mk, h]
theorem SL_dec {n l} (h : l ∈ SL n) : ∃ p m, m < 1024 ∧ l = p ++ ol m ∧ (∀ x ∈ p, 10 ≤ x ∧ x < n) ∧ p.Pairwise (· > ·) := by
  have b {l} (h : l ∈ SL 10) : ∃ m < 1024, l = ol m := by
    by_contra! c
    --> c : ∀ m < 1024, l ≠ ol m  ⊢ False
    have := SL_ten fun r => if l = r then 1 else 0
    --> this : (∑ l_1 ∈ SL 10, if l = l_1 then 1 else 0) = ∑ m ∈ range 1024, if l = ol m then 1 else 0
    rw [rz fun m a => if_neg (c m a), sum_ite_eq, if_pos h] at this; /-> this : 1 = 0 -/ simp at this
  induction n generalizing l with
  --> h : l ∈ SL 0
  --> ⊢ ∃ p, ∃ m < 1024, l = p ++ ol m ∧ (∀ x ∈ p, 10 ≤ x ∧ x < 0) ∧ List.Pairwise (fun x1 x2 => x1 > x2) p
  | zero => obtain ⟨m, a, e⟩ := b (SL_mono (by omega) h); /-> m : ℕ;  a : m < 1024;  e : l = ol m -/ exact ⟨[], m, a, e, by simp⟩
  | succ n ih =>
    --> ih : ∀ {l : List ℕ}, l ∈ SL n → ∃ p, ∃ m < 1024, l = p ++ ol m ∧ (∀ x ∈ p, 10 ≤ x ∧ x < n) ∧ List.Pairwise (fun x1 x2 => x1 > x2) p
    --> h : l ∈ SL (n + 1)
    --> ⊢ ∃ p, ∃ m < 1024, l = p ++ ol m ∧ (∀ x ∈ p, 10 ≤ x ∧ x < n + 1) ∧ List.Pairwise (fun x1 x2 => x1 > x2) p
    by_cases c : n < 10
    --> c : n < 10
    · obtain ⟨m, a, e⟩ := b (SL_mono (by omega) h); exact ⟨[], m, a, e, by simp⟩
    --> c : ¬n < 10
    simp only [SL, mem_union, mem_image] at h
    --> h : l ∈ SL n ∨ ∃ a ∈ SL n, n :: a = l
    rcases h with h | ⟨r, h, rfl⟩ <;> obtain ⟨p, m, a, rfl, u, v⟩ := ih h <;> clear b ih h
    --> p : List ℕ;  m : ℕ;  a : m < 1024;  u : ∀ x ∈ p, 10 ≤ x ∧ x < n
    --> v : List.Pairwise (fun x1 x2 => x1 > x2) p
    --> ⊢ ∃ p_1, ∃ m_1 < 1024, p ++ ol m = p_1 ++ ol m_1 ∧ (∀ x ∈ p_1, 10 ≤ x ∧ x < n + 1) ∧ List.Pairwise (fun x1 x2 => x1 > x2) p_1
    · exact ⟨p, m, a, rfl, by grind, v⟩
    --> p : List ℕ;  m : ℕ;  a : m < 1024;  u : ∀ x ∈ p, 10 ≤ x ∧ x < n
    --> v : List.Pairwise (fun x1 x2 => x1 > x2) p
    --> ⊢ ∃ p_1, ∃ m_1 < 1024, n :: (p ++ ol m) = p_1 ++ ol m_1 ∧ (∀ x ∈ p_1, 10 ≤ x ∧ x < n + 1) ∧ List.Pairwise (fun x1 x2 => x1 > x2) p_1
    · exact ⟨n :: p, m, a, rfl, by grind, .cons (fun x h => (u x h).2) v⟩
theorem SL_three (n) {φ : LF} (h : ∀ l, 4 ≤ nx l → φ l = 0) : ∑ l ∈ SL (n+10), φ l =
    ∑ m ∈ range 1024, φ (ol m) + ∑ e ∈ range n, ∑ m ∈ range 1024, φ ((e+10) :: ol m) +
    ∑ e ∈ range n, ∑ f ∈ range e, ∑ m ∈ range 1024, φ ((e+10) :: (f+10) :: ol m) +
    ∑ e ∈ range n, ∑ f ∈ range e, ∑ g ∈ range f, ∑ m ∈ range 1024, φ ((e+10) :: (f+10) :: (g+10) :: ol m) := by
  rw [SL_add, SL_ten, add_assoc, add_assoc, ← sum_add_distrib, ← sum_add_distrib]
  --> ⊢ ∑ m ∈ range 1024, φ (ol m) + ∑ e ∈ range n, ∑ l ∈ SL (e + 10), φ ((e + 10) :: l) = ∑ m ∈ range 1024, φ (ol m) + ∑ x ∈ range n, (∑ m ∈ range 1024, φ ((x + 10) :: ol m) + (∑ f ∈ range x, ∑ m ∈ range 1024, φ ((x + 10) :: (f + 10) :: ol m) + ∑ f ∈ range x, ∑ g ∈ range f, ∑ m ∈ range 1024, φ ((x + 10) :: (f + 10) :: (g + 10) :: ol m)))
  refine congrArg _ (rc fun e _ => ?_)
  --> e : ℕ;  x✝ : e < n
  --> ⊢ … = ∑ m ∈ range 1024, φ ((e + 10) :: ol m) + (∑ f ∈ range e, ∑ m ∈ range 1024, φ ((e + 10) :: (f + 10) :: ol m) + ∑ f ∈ range e, ∑ g ∈ range f, ∑ m ∈ range 1024, φ ((e + 10) :: (f + 10) :: (g + 10) :: ol m))
  rw [SL_add, SL_ten, ← sum_add_distrib]
  --> ⊢ … + ∑ e_1 ∈ range e, ∑ l ∈ SL (e_1 + 10), φ ((e + 10) :: (e_1 + 10) :: l) = ∑ m ∈ range 1024, φ ((e + 10) :: ol m) + ∑ x ∈ range e, (∑ m ∈ range 1024, φ ((e + 10) :: (x + 10) :: ol m) + ∑ g ∈ range x, ∑ m ∈ range 1024, φ ((e + 10) :: (x + 10) :: (g + 10) :: ol m))
  refine congrArg _ (rc fun f _ => ?_)
  --> f : ℕ;  x✝ : f < e
  --> ⊢ ∑ l ∈ SL (f + 10), φ ((e + 10) :: (f + 10) :: l) = ∑ m ∈ range 1024, φ ((e + 10) :: (f + 10) :: ol m) + ∑ g ∈ range f, ∑ m ∈ range 1024, φ ((e + 10) :: (f + 10) :: (g + 10) :: ol m)
  rw [SL_add, SL_ten]
  --> ⊢ … + ∑ e_1 ∈ range f, ∑ l ∈ SL (e_1 + 10), φ ((e + 10) :: (f + 10) :: (e_1 + 10) :: l) = ∑ m ∈ range 1024, φ ((e + 10) :: (f + 10) :: ol m) + …
  refine congrArg _ (rc fun g _ => ?_)
  --> g : ℕ;  x✝ : g < f  ⊢ ∑ l ∈ SL (g + 10), φ ((e + 10) :: (f + 10) :: (g + 10) :: l) = …
  rw [SL_add, SL_ten, rz (n := g) fun _ _ => sum_eq_zero fun _ _ => h _ (by simp [nx_cons]), add_zero]
def rl (e f m : ℕ) := if e = 0 then ol m else if f = 0 then e :: ol m else e :: f :: ol m
def VR (n e f m : ℕ) := m < 1024 ∧ (e = 0 ∧ f = 0 ∨ 10 ≤ e ∧ e < 2*n ∧ (f = 0 ∨ 10 ≤ f ∧ f < e))
def dec {α} [Zero α] (g : ℕ → ℕ → ℕ → α) (r : List ℕ) : α := if nx r ≤ 2 then g ((ex r).getD 0 0) ((ex r).getD 1 0) (mk r) else 0
theorem VR.dec {α} [Zero α] {n e f} (h : VR n e f m) (g : ℕ → ℕ → ℕ → α) : dec g (rl e f m) = g e f m := by
  obtain ⟨h, ⟨rfl, rfl⟩ | ⟨a, -, rfl | ⟨b, -⟩⟩⟩ := h
  --> h : m < 1024  ⊢ G.dec g (rl 0 0 m) = g 0 0 m
  · simp [G.dec, rl, nx, ol_ex h, ol_mk h]
  --> h : m < 1024;  a : 10 ≤ e  ⊢ G.dec g (rl e 0 m) = g e 0 m
  · simp [G.dec, rl, nx, ol_ex h, ol_mk h, show e ≠ 0 by omega, ex_cons, mk_cons, a]
  --> h : m < 1024;  a : 10 ≤ e;  b : 10 ≤ f
  · simp [G.dec, rl, nx, ol_ex h, ol_mk h, show e ≠ 0 by omega, show f ≠ 0 by omega, ex_cons, mk_cons, a, b]
theorem VR.lt {n e f} (h : VR n e f m) (hn : 5 ≤ n) : ∀ x ∈ rl e f m, x < 2*n := by
  have := ol_lt h.1; have := h.2; unfold rl; /-> this✝ : ∀ x ∈ ol m, x < 10;  this : e = 0 ∧ f = 0 ∨ 10 ≤ e ∧ e < 2 * n ∧ (f = 0 ∨ 10 ≤ f ∧ f < e)  ⊢ ∀ x ∈ if e = 0 then ol m else if f = 0 then e :: ol m else e :: f :: ol m, x < 2 * n -/ grind
theorem VR_of {n r} (h : r ∈ SL (2*n)) (k : nx r ≤ 2) : ∃ e f m, VR n e f m ∧ r = rl e f m := by
  obtain ⟨p, m, a, rfl, u, v⟩ := SL_dec h
  --> p : List ℕ;  m : ℕ;  a : m < 1024;  h : p ++ ol m ∈ SL (2 * n);  k : nx (p ++ ol m) ≤ 2
  --> u : ∀ x ∈ p, 10 ≤ x ∧ x < 2 * n;  v : List.Pairwise (fun x1 x2 => x1 > x2) p
  --> ⊢ ∃ e f m_1, VR n e f m_1 ∧ p ++ ol m = rl e f m_1
  rcases p with _ | ⟨e, _ | ⟨f, _ | ⟨g, p⟩⟩⟩ <;> simp at u v
  --> h : [] ++ ol m ∈ SL (2 * n);  k : nx ([] ++ ol m) ≤ 2;  u v : True
  --> ⊢ ∃ e f m_1, VR n e f m_1 ∧ [] ++ ol m = rl e f m_1
  · exact ⟨0, 0, m, ⟨a, by omega⟩, by simp [rl]⟩
  --> e : ℕ;  h : [e] ++ ol m ∈ SL (2 * n);  k : nx ([e] ++ ol m) ≤ 2;  u : 10 ≤ e ∧ e < 2 * n;  v : True
  --> ⊢ ∃ e_1 f m_1, VR n e_1 f m_1 ∧ [e] ++ ol m = rl e_1 f m_1
  · exact ⟨e, 0, m, ⟨a, by omega⟩, by simp [rl]; /-> ⊢ ¬e = 0 -/ omega⟩
  --> e f : ℕ;  h : [e, f] ++ ol m ∈ SL (2 * n);  k : nx ([e, f] ++ ol m) ≤ 2
  --> u : (10 ≤ e ∧ e < 2 * n) ∧ 10 ≤ f ∧ f < 2 * n;  v : f < e
  --> ⊢ ∃ e_1 f_1 m_1, VR n e_1 f_1 m_1 ∧ [e, f] ++ ol m = rl e_1 f_1 m_1
  · exact ⟨e, f, m, ⟨a, by omega⟩, by simp [rl, show e ≠ 0 by omega, show f ≠ 0 by omega]⟩
  --> e f g : ℕ;  h : e :: f :: g :: p ++ ol m ∈ SL (2 * n);  k : nx (e :: f :: g :: p ++ ol m) ≤ 2
  --> u : (10 ≤ e ∧ e < 2 * n) ∧ (10 ≤ f ∧ f < 2 * n) ∧ (10 ≤ g ∧ g < 2 * n) ∧ ∀ a ∈ p, 10 ≤ a ∧ a < 2 * n
  --> v : (f < e ∧ g < e ∧ ∀ a ∈ p, a < e) ∧ (g < f ∧ ∀ a ∈ p, a < f) ∧ (∀ a' ∈ p, a' < g) ∧ List.Pairwise (fun x1 x2 => x2 < x1) p
  --> ⊢ ∃ e_1 f_1 m_1, VR n e_1 f_1 m_1 ∧ e :: f :: g :: p ++ ol m = rl e_1 f_1 m_1
  · simp [nx_cons, u] at k
structure MaskOK : Prop where
  gl : ∀ c < 100, ∀ l < 8, (∀ j < mGN c l, mGL c l j < 1024) ∧ ∀ m < 1024, (∑ j ∈ range (mGN c l), if mGL c l j = m then 1 else 0) = if mSc m = c ∧ mLab m = l then 1 else 0
  pl : ∀ n < 7, (∀ j < mPN n, mPL n j < 1024) ∧ ∀ m < 1024, (∑ j ∈ range (mPN n), if mPL n j = m then 1 else 0) = if mPop m = n then 1 else 0
theorem MaskOK.sumG (H : MaskOK) {c l} (hc : c < 100) (hl : l < 8) (f : ℕ → ℝ) :
    (∑ m ∈ range 1024, if mSc m = c ∧ mLab m = l then f m else 0) = ∑ j ∈ range (mGN c l), f (mGL c l j) := by
  rw [sum_listed (H.gl c hc l hl).1]; /-> ⊢ … = ∑ m ∈ range 1024, ↑(∑ j ∈ range (mGN c l), if mGL c l j = m then 1 else 0) * f m -/ exact rc fun m a => by rw [(H.gl c hc l hl).2 m a]; /-> m : ℕ;  a : m < 1024  ⊢ (if mSc m = c ∧ mLab m = l then f m else 0) = ↑(if mSc m = c ∧ mLab m = l then 1 else 0) * f m -/ simp
theorem MaskOK.sumP (H : MaskOK) (n) (hc : n < 7) (f : ℕ → ℝ) (h : ∀ m < 1024, mPop m ≠ n → f m = 0) :
    ∑ m ∈ range 1024, f m = ∑ j ∈ range (mPN n), f (mPL n j) := by
  rw [sum_listed (H.pl n hc).1]; /-> ⊢ ∑ m ∈ range 1024, f m = ∑ m ∈ range 1024, ↑(∑ j ∈ range (mPN n), if mPL n j = m then 1 else 0) * f m -/ exact rc fun m a => by rw [(H.pl n hc).2 m a]; /-> m : ℕ;  a : m < 1024  ⊢ f m = ↑(if mPop m = n then 1 else 0) * f m -/ split_ifs with b <;> simp [h m a, b]
def RS (k n : ℕ) (g : ℕ → ℕ → ℕ → ℝ) : ℝ := ∑ j ∈ range (mPN (k+2)), g 0 0 (mPL (k+2) j) +
  ∑ j ∈ range (mPN (k+1)), ∑ e ∈ range (2*n-10), g (e+10) 0 (mPL (k+1) j) +
  ∑ e ∈ range (2*n-10), ∑ f ∈ range e, ∑ j ∈ range (mPN k), g (e+10) (f+10) (mPL k j)
theorem MaskOK.RS_le (H : MaskOK) {k n g g'} (hk : k < 5) (h : ∀ e f m, VR n e f m → g e f m ≤ g' e f m) : RS k n g ≤ RS k n g' :=
  add_le_add (add_le_add (rle fun j a => h _ _ _ ⟨(H.pl _ (by omega)).1 j a, by omega⟩)
    (rle fun j a => rle fun e b => h _ _ _ ⟨(H.pl _ (by omega)).1 j a, by omega⟩))
    (rle fun e b => rle fun f c => rle fun j a => h _ _ _ ⟨(H.pl _ (by omega)).1 j a, by omega⟩)
theorem MaskOK.RS_eq (H : MaskOK) {k n g} (hk : k < 5) (hn : 5 ≤ n) {φ : LF} (h0 : ∀ r, r.length ≠ k+2 ∨ 3 ≤ nx r → φ r = 0)
    (h : ∀ e f m, VR n e f m → φ (rl e f m) = g e f m) : ∑ r ∈ SL (2*n), φ r = RS k n g := by
  refine Eq.trans ?_ (le_antisymm (H.RS_le hk fun e f m a => (h e f m a).le) (H.RS_le hk fun e f m a => (h e f m a).ge))
  --> ⊢ ∑ r ∈ SL (2 * n), φ r = RS k n fun e f m => φ (rl e f m)
  rw [show 2*n = 2*n-10+10 by omega, SL_three _ fun l a => h0 l (by omega), ← add_zero (RS ..), RS, sum_comm (s := range (mPN (k+1)))]
  refine congrArg₂ _ (congrArg₂ _ (congrArg₂ _ ?_ (rc fun e _ => ?_)) (rc fun e _ => rc fun f _ => ?_))
    (rz fun _ _ => rz fun _ _ => rz fun _ _ => rz fun _ _ => h0 _ (by simp [nx_cons]))
  --> ⊢ ∑ m ∈ range 1024, φ (ol m) = ∑ j ∈ range (mPN (k + 2)), φ (rl 0 0 (mPL (k + 2) j))
  all_goals exact H.sumP _ (by omega) _ fun m a b => h0 _ (.inl (by simpa [ol_len a] using b))
theorem RS_sum (k n) (S : Finset ℕ) (g : ℕ → ℕ → ℕ → ℕ → ℝ) : RS k n (fun e f m => ∑ i ∈ S, g i e f m) = ∑ i ∈ S, RS k n (g i) := by
  induction S using Finset.cons_induction with
  --> ⊢ (RS k n fun e f m => ∑ i ∈ ∅, g i e f m) = ∑ i ∈ ∅, RS k n (g i)
  | empty => simp [RS]
  --> a : ℕ;  s : Finset ℕ;  h✝ : a ∉ s
  --> ih : (RS k n fun e f m => ∑ i ∈ s, g i e f m) = ∑ i ∈ s, RS k n (g i)
  --> ⊢ (RS k n fun e f m => ∑ i ∈ cons a s h✝, g i e f m) = ∑ i ∈ cons a s h✝, RS k n (g i)
  | cons a s _ ih => simp only [sum_cons, ← ih]; simp only [RS, sum_add_distrib]; ring
theorem RS_mul (k n) (c : ℝ) (g : ℕ → ℕ → ℕ → ℝ) : RS k n (fun e f m => c * g e f m) = c * RS k n g := by simp only [RS, mul_add, mul_sum]
end G
end
end

-- Module Defs
section
open Finset Filter Topology Numerics MeasureTheory QM
noncomputable section
namespace G
def IsFrame {α ι} [MeasureSpace α] (e : ι → α → ℝ) : Prop :=
  (∀ i, MemLp (e i) 2) ∧ ∀ f : α → ℝ, MemLp f 2 → HasSum (fun i => (∫ x, e i x * f x)^2) (∫ x, f x ^ 2)
structure Frame where
  e : ℕ → Space → ℝ
  ok : IsFrame e
abbrev F2 := Space × Space → ℝ
variable (B : Frame)
def c2 (f : F2) : Mat := fun p q => ∫ z : Space × Space, B.e p z.1 * B.e q z.2 * f z
def Reps (X : Mat) (f : ℕ → ℕ → F2) := (∀ σ τ, MemLp (f σ τ) 2) ∧ ∀ s t, X s t = c2 B (f (s%2) (t%2)) (s/2) (t/2)
def wu (z : Space × Space) : ℝ := √(‖z.1 - z.2‖⁻¹)
def HasPot (X : Mat) (v : ℝ) := ∃ f, Reps B X f ∧ (∀ σ τ, MemLp (fun z => wu z * f σ τ z) 2) ∧
  v = ∑ σ ∈ range 2, ∑ τ ∈ range 2, ∫ z, (wu z * f σ τ z)^2
def MulU (X Y : Mat) := ∃ f g, Reps B X f ∧ Reps B Y g ∧ ∀ σ τ z, z.1 ≠ z.2 → g σ τ z = ‖z.1 - z.2‖ * f σ τ z
def h1 (f : Space → ℝ) (x : Space) : ℝ := -lap f x / 2 - 31 / ‖x‖ * f x
def Act1 (f g : Space → ℝ) := Trial f ∧ MemLp g 2 ∧ ∀ x ≠ 0, ContDiffAt ℝ 2 f x ∧ h1 f x = g x
def Act2 (f g : F2) := Trial f ∧ MemLp g 2 ∧ ∀ x y, x ≠ 0 → y ≠ 0 → x ≠ y →
  ContDiffAt ℝ 2 f (x, y) ∧ h1 (fun x => f (x, y)) x + h1 (fun y => f (x, y)) y = g (x, y)
def Orth (m : ℕ) := ∀ p, ∀ q < m, ∫ x, B.e p x * B.e q x = if p = q then 1 else 0
def OneBody (h : Mat) := Orth B 5 ∧ ∀ k < 5, ∃ g, Act1 (B.e k) g ∧ ∀ p, ∫ x, B.e p x * g x = h p k
def Rep2 (T T' : Mat) := ∃ f g, Act2 f g ∧ c2 B f = T ∧ c2 B g = T'
def VBound (v : ℝ) := ∀ (c : ℕ → ℝ) (y : Space), Integrable (fun x => (wu (x, y) * ∑ p ∈ range 5, c p * B.e p x)^2) ∧
  ∫ x, (wu (x, y) * ∑ p ∈ range 5, c p * B.e p x)^2 ≤ v * ∑ p ∈ range 5, c p ^ 2
def EpsBound (m : ℕ) (ε : ℕ → ℝ) := (∀ p, m ≤ p → ε p = ε m) ∧ ∀ f, Trial f →
  ε m * (∫ x, f x ^ 2) + ∑ p ∈ range m, (ε p - ε m) * (∫ x, B.e p x * f x)^2 ≤ form₁ (fun x => -31 / ‖x‖) f f
def refl (k : Fin 3) (x : Space) : Space := WithLp.toLp 2 fun i => if i = k then -x i else x i
def Parity (m : ℕ) (w : ℕ → ℕ) := ∀ p < m, ∀ k x, B.e p (refl k x) = (-1)^(w p / 2^k.1) * B.e p x
def eN {n} (k : Fin n → ℕ) (x : Config n) : ℝ := ∏ i, B.e (k i) (x i)
abbrev Fam (n : ℕ) := (Fin n → Fin 2) → Config n → ℝ
def spin (s : ℕ) : Fin 2 := ⟨s % 2, by omega⟩
def co {n} (Φ : Fam n) (k : Fin n → ℕ) : ℝ := ∫ x, eN B (fun i => k i / 2) x * Φ (fun i => spin (k i)) x
def Act {n} (f g : Config n → ℝ) := Trial f ∧ MemLp g 2 ∧ ∀ x : Config n, (∀ i, x i ≠ 0) → x.Injective →
  ContDiffAt ℝ 2 f x ∧ ∑ i, h1 (fun y => f (Function.update x i y)) (x i) = g x
def Rep {n} (Z Z' : (Fin n → ℕ) → ℝ) := ∃ Φ Ψ : Fam n, (∀ σ, Act (Φ σ) (Ψ σ)) ∧ ∀ k, co B Φ k = Z k ∧ co B Ψ k = Z' k
def RepL (n : ℕ) (Z Z' : LF) := Rep B (fun k : Fin n → ℕ => Z (List.ofFn k)) (fun k => Z' (List.ofFn k))
def St (N : ℕ) (F : LF) := Alt F ∧ ∀ l, sc l ≠ 16*N + N/2 → F l = 0
theorem gram_sum (n k) (P : ℕ → Prop) [DecidablePred P] (x : ℕ → ℝ) (z : Mat) :
    (∑ i ∈ range k, x i * ∑ j ∈ range k, x j * ∑ m ∈ range n, if P m then z i m * z j m else 0) = ∑ m ∈ range n, if P m then (∑ i ∈ range k, x i * z i m)^2 else 0 := by
  simp only [mul_sum, ← sum_comm (s := range n)]; refine rc fun m _ => ?_
  --> m : ℕ;  x✝ : m < n
  --> ⊢ ∑ y ∈ range k, ∑ i ∈ range k, x y * (x i * if P m then z y m * z i m else 0) = …
  split_ifs
  --> h✝ : P m
  --> ⊢ ∑ x_1 ∈ range k, ∑ x_2 ∈ range k, x x_1 * (x x_2 * (z x_1 m * z x_2 m)) = (∑ i ∈ range k, x i * z i m) ^ 2
  · rw [sq, sum_mul_sum]; /-> ⊢ … = ∑ i ∈ range k, ∑ j ∈ range k, x i * z i m * (x j * z j m) -/ exact rc fun _ _ => rc fun _ _ => by ring
  --> h✝ : ¬P m  ⊢ ∑ x_1 ∈ range k, ∑ x_2 ∈ range k, x x_1 * (x x_2 * 0) = 0
  · simp
theorem psd_sum {n} {A : Mat} (h : Numerics.psd n A) (x : ℕ → ℝ) : 0 ≤ ∑ i ∈ range n, x i * ∑ j ∈ range n, x j * A i j := by
  simp only [mul_sum]; /-> ⊢ 0 ≤ ∑ x_1 ∈ range n, ∑ i ∈ range n, x x_1 * (x i * A x_1 i) -/ exact (h x).trans_eq (rc fun _ _ => rc fun _ _ => by ring)
end G
end
end

-- Module Two
section
open Finset Filter Topology Numerics MeasureTheory QM
noncomputable section
namespace G
section
variable {α β ι κ : Type} [MeasureSpace α] [MeasureSpace β] {e : ι → α → ℝ} {d : κ → β → ℝ} {f g : α → ℝ}
theorem imul (hf : MemLp f 2) (hg : MemLp g 2) : Integrable fun x => f x * g x := hf.integrable_mul hg
theorem ladd (hf : MemLp f 2) (hg : MemLp g 2) : MemLp (fun x => f x + g x) 2 := hf.add hg
theorem lsub (hf : MemLp f 2) (hg : MemLp g 2) : MemLp (fun x => f x - g x) 2 := hf.sub hg
theorem lcg (hf : MemLp f 2) (h : ∀ x, f x = g x) : MemLp g 2 := funext h ▸ hf
theorem icg (h : ∀ x, f x = g x) : ∫ x, f x = ∫ x, g x := by simp only [h]
theorem isq (hf : MemLp f 2) (hg : MemLp g 2) : ∫ x, (f x - g x)^2 = (∫ x, f x ^ 2) - 2 * (∫ x, f x * g x) + ∫ x, g x ^ 2 := by
  rw [← integral_const_mul, ← integral_sub hf.integrable_sq ((imul hf hg).const_mul 2), ← integral_add _ hg.integrable_sq]
  --> ⊢ ∫ (x : α), (f x - g x) ^ 2 = ∫ (a : α), f a ^ 2 - 2 * (f a * g a) + g a ^ 2
  · exact icg fun _ => by ring
  --> ⊢ Integrable (fun a => f a ^ 2 - 2 * (f a * g a)) volume
  · exact hf.integrable_sq.sub ((imul hf hg).const_mul 2)
theorem isub {k : α → ℝ} (hk : MemLp k 2) (hf : MemLp f 2) (hg : MemLp g 2) : ∫ x, k x * (f x - g x) = (∫ x, k x * f x) - ∫ x, k x * g x := by
  simp only [mul_sub]; /-> ⊢ ∫ (x : α), k x * f x - k x * g x = (∫ (x : α), k x * f x) - ∫ (x : α), k x * g x -/ exact integral_sub (imul hk hf) (imul hk hg)
theorem iadd {k : α → ℝ} (hk : MemLp k 2) (hf : MemLp f 2) (hg : MemLp g 2) : ∫ x, k x * (f x + g x) = (∫ x, k x * f x) + ∫ x, k x * g x := by
  simp only [mul_add]; /-> ⊢ ∫ (x : α), k x * f x + k x * g x = (∫ (x : α), k x * f x) + ∫ (x : α), k x * g x -/ exact integral_add (imul hk hf) (imul hk hg)
theorem ismul (c : ℝ) : ∫ x, f x * (c * g x) = c * ∫ x, f x * g x := by
  rw [← integral_const_mul]; /-> ⊢ ∫ (x : α), f x * (c * g x) = ∫ (a : α), c * (f a * g a) -/ exact icg fun _ => by ring
theorem IsFrame.par (h : IsFrame e) : Parseval volume e := ⟨h.1, h.2⟩
theorem IsFrame.inner (h : IsFrame e) (hf : MemLp f 2) (hg : MemLp g 2) :
    HasSum (fun i => (∫ x, e i x * f x) * ∫ x, e i x * g x) (∫ x, f x * g x) := by
  have := (((h.2 f hf).add (h.2 g hg)).sub (h.2 _ (lsub hf hg))).div_const 2
  --> this : HasSum (fun i => ((∫ (x : α), e i x * f x) ^ 2 + (∫ (x : α), e i x * g x) ^ 2 - (∫ (x : α), e i x * (f x - g x)) ^ 2) / 2) ((((∫ (x : α), f x ^ 2) + ∫ (x : α), g x ^ 2) - ∫ (x : α), (f x - g x) ^ 2) / 2)
  simp only [isq hf hg, isub (h.1 _) hf hg] at this
  --> this : HasSum (fun i => (… - ((∫ (x : α), e i x * f x) - ∫ (x : α), e i x * g x) ^ 2) / 2) ((… - (((∫ (x : α), f x ^ 2) - 2 * ∫ (x : α), f x * g x) + ∫ (x : α), g x ^ 2)) / 2)
  convert this using 1 <;> first | rfl | (ext; ring) | ring
theorem IsFrame.ext (h : IsFrame e) (hf : MemLp f 2) (hg : MemLp g 2) (k : ∀ i, ∫ x, e i x * f x = ∫ x, e i x * g x) : f =ᵐ[volume] g := by
  have := h.2 _ (lsub hf hg)
  --> this : HasSum (fun i => (∫ (x : α), e i x * (f x - g x)) ^ 2) (∫ (x : α), (f x - g x) ^ 2)
  simp only [isub (h.1 _) hf hg, k, sub_self, zero_pow two_ne_zero] at this
  --> this : HasSum (fun i => 0) (∫ (x : α), (f x - g x) ^ 2)
  filter_upwards [(integral_eq_zero_iff_of_nonneg (fun x => sq_nonneg _) (lsub hf hg).integrable_sq).1 (this.unique hasSum_zero)] with x hx
  --> x : α;  hx : (f x - g x) ^ 2 = 0 x  ⊢ f x = g x
  simpa [sub_eq_zero] using hx
variable [SFinite (volume : Measure α)] [SFinite (volume : Measure β)] [Countable ι]
theorem IsFrame.prod (h : IsFrame e) (k : IsFrame d) : IsFrame fun (m : ι × κ) (z : α × β) => e m.1 z.1 * d m.2 z.2 :=
  have := Modes.parseval_prod h.par k.par; ⟨this.1, this.2⟩
theorem IsFrame.slice (h : IsFrame e) (k : IsFrame d) {f : α × β → ℝ} (hf : MemLp f 2) :
    HasSum (fun m => ∫ y, (∫ x, e m x * f (x, y))^2) (∫ z, f z ^ 2) :=
  ((h.prod k).2 f hf).prod_fiberwise fun m => Modes.hasSum_partial h.par k.par hf m
end
variable {B : Frame} {X Y U V : Mat} {v w : ℝ}
theorem Frame.two (B : Frame) : IsFrame fun (m : ℕ × ℕ) (z : Space × Space) => B.e m.1 z.1 * B.e m.2 z.2 := B.ok.prod B.ok
theorem lim_c2 (B : Frame) {f g : F2} (hf : MemLp f 2) (hg : MemLp g 2) :
    Lim (fun n => ∑ p ∈ range n, ∑ q ∈ range n, c2 B f p q * c2 B g p q) (∫ z, f z * g z) := by
  have t : Tendsto (fun n => range n ×ˢ range n) atTop atTop :=
    tendsto_atTop_finset_of_monotone (fun a b h => product_subset_product (range_mono h) (range_mono h)) fun x => ⟨x.1+x.2+1, by simp⟩
  exact (Tendsto.comp (B.two.inner hf hg) t).congr fun n => by simp only [Function.comp, sum_product, c2]
theorem c2_add {f g : F2} (hf : MemLp f 2) (hg : MemLp g 2) (p q) : c2 B (fun z => f z + g z) p q = c2 B f p q + c2 B g p q := iadd (B.two.1 (p,q)) hf hg
theorem c2_sub {f g : F2} (hf : MemLp f 2) (hg : MemLp g 2) (p q) : c2 B (fun z => f z - g z) p q = c2 B f p q - c2 B g p q := isub (B.two.1 (p,q)) hf hg
theorem c2_smul (f : F2) (c : ℝ) (p q) : c2 B (fun z => c * f z) p q = c * c2 B f p q := ismul c
theorem Reps.ip {f g} (h : Reps B X f) (k : Reps B Y g) : IP X Y (∑ σ ∈ range 2, ∑ τ ∈ range 2, ∫ z, f σ τ z * g σ τ z) := by
  refine (lim_sum fun σ _ => lim_sum fun τ _ => lim_c2 B (h.1 σ τ) (k.1 σ τ)).congr fun n => ?_
  --> n : ℕ
  --> ⊢ ∑ i ∈ range 2, ∑ i_1 ∈ range 2, ∑ p ∈ range n, ∑ q ∈ range n, c2 B (f i i_1) p q * c2 B (g i i_1) p q = ipn n X Y
  simp only [ipn, sum_two, h.2, k.2]; refine rc fun σ hσ => ?_
  --> σ : ℕ;  hσ : σ < 2
  --> ⊢ ∑ i ∈ range 2, ∑ p ∈ range n, ∑ q ∈ range n, c2 B (f σ i) p q * c2 B (g σ i) p q = ∑ p ∈ range n, ∑ σ_1 ∈ range 2, ∑ p_1 ∈ range n, c2 B (f ((2 * p + σ) % 2) ((2 * p_1 + σ_1) % 2)) ((2 * p + σ) / 2) ((2 * p_1 + σ_1) / 2) * c2 B (g ((2 * p + σ) % 2) ((2 * p_1 + σ_1) % 2)) ((2 * p + σ) / 2) ((2 * p_1 + σ_1) / 2)
  rw [sum_comm]; refine rc fun p _ => rc fun τ hτ => rc fun q _ => ?_
  --> p : ℕ;  x✝¹ : p < n;  τ : ℕ;  hτ : τ < 2;  q : ℕ;  x✝ : q < n
  --> ⊢ c2 B (f σ τ) p q * c2 B (g σ τ) p q = c2 B (f ((2 * p + σ) % 2) ((2 * q + τ) % 2)) ((2 * p + σ) / 2) ((2 * q + τ) / 2) * c2 B (g ((2 * p + σ) % 2) ((2 * q + τ) % 2)) ((2 * p + σ) / 2) ((2 * q + τ) / 2)
  rw [show (2*p+σ)%2 = σ by omega, show (2*q+τ)%2 = τ by omega, show (2*p+σ)/2 = p by omega, show (2*q+τ)/2 = q by omega]
theorem Reps.add {f g} (h : Reps B X f) (k : Reps B Y g) : Reps B (fun s t => X s t + Y s t) fun σ τ z => f σ τ z + g σ τ z :=
  ⟨fun _ _ => ladd (h.1 _ _) (k.1 _ _), fun s t => by simp only [c2_add (h.1 _ _) (k.1 _ _), h.2, k.2]⟩
theorem Reps.sub {f g} (h : Reps B X f) (k : Reps B Y g) : Reps B (fun s t => X s t - Y s t) fun σ τ z => f σ τ z - g σ τ z :=
  ⟨fun _ _ => lsub (h.1 _ _) (k.1 _ _), fun s t => by simp only [c2_sub (h.1 _ _) (k.1 _ _), h.2, k.2]⟩
theorem Reps.smul {f} (h : Reps B X f) (c : ℝ) : Reps B (fun s t => c * X s t) fun σ τ z => c * f σ τ z :=
  ⟨fun _ _ => (h.1 _ _).const_mul c, fun s t => by simp only [c2_smul, h.2]⟩
theorem Reps.zero : Reps B 0 0 := ⟨by simp, by simp [c2]⟩
theorem ae_ne2 : ∀ᵐ z : Space × Space, z.1 ≠ z.2 :=
  (Measure.ae_prod_iff_ae_ae (measurableSet_eq_fun measurable_fst measurable_snd).compl).2
    (.of_forall fun x => (Measure.ae_ne volume x).mono fun _ h => h.symm)
theorem wu_sq (z) : wu z ^ 2 = ‖z.1 - z.2‖⁻¹ := Real.sq_sqrt (by positivity)
@[fun_prop] theorem wu_meas : Measurable wu := by unfold wu; /-> ⊢ Measurable fun z => √‖z.1 - z.2‖⁻¹ -/ fun_prop
theorem MulU.zero : MulU B 0 0 := ⟨0, 0, .zero, .zero, by simp⟩
theorem MulU.sub (h : MulU B X Y) (k : MulU B U V) : MulU B (fun s t => X s t - U s t) (fun s t => Y s t - V s t) := by
  obtain ⟨f, g, a, b, c⟩ := h; obtain ⟨f', g', a', b', c'⟩ := k
  --> f g : ℕ → ℕ → F2;  a : Reps B X f;  b : Reps B Y g
  --> c : ∀ (σ τ : ℕ) (z : Space × Space), z.1 ≠ z.2 → g σ τ z = ‖z.1 - z.2‖ * f σ τ z;  f' g' : ℕ → ℕ → F2
  --> a' : Reps B U f';  b' : Reps B V g'
  --> c' : ∀ (σ τ : ℕ) (z : Space × Space), z.1 ≠ z.2 → g' σ τ z = ‖z.1 - z.2‖ * f' σ τ z
  exact ⟨_, _, a.sub a', b.sub b', fun σ τ z h => by simp only [c _ _ z h, c' _ _ z h]; /-> σ τ : ℕ;  z : Space × Space;  h : z.1 ≠ z.2  ⊢ ‖z.1 - z.2‖ * f σ τ z - ‖z.1 - z.2‖ * f' σ τ z = ‖z.1 - z.2‖ * (f σ τ z - f' σ τ z) -/ ring⟩
theorem MulU.add (h : MulU B X Y) (k : MulU B U V) : MulU B (fun s t => X s t + U s t) (fun s t => Y s t + V s t) := by
  obtain ⟨f, g, a, b, c⟩ := h; obtain ⟨f', g', a', b', c'⟩ := k
  --> f g : ℕ → ℕ → F2;  a : Reps B X f;  b : Reps B Y g
  --> c : ∀ (σ τ : ℕ) (z : Space × Space), z.1 ≠ z.2 → g σ τ z = ‖z.1 - z.2‖ * f σ τ z;  f' g' : ℕ → ℕ → F2
  --> a' : Reps B U f';  b' : Reps B V g'
  --> c' : ∀ (σ τ : ℕ) (z : Space × Space), z.1 ≠ z.2 → g' σ τ z = ‖z.1 - z.2‖ * f' σ τ z
  exact ⟨_, _, a.add a', b.add b', fun σ τ z h => by simp only [c _ _ z h, c' _ _ z h]; /-> σ τ : ℕ;  z : Space × Space;  h : z.1 ≠ z.2  ⊢ ‖z.1 - z.2‖ * f σ τ z + ‖z.1 - z.2‖ * f' σ τ z = ‖z.1 - z.2‖ * (f σ τ z + f' σ τ z) -/ ring⟩
theorem MulU.smul (h : MulU B X Y) (x : ℝ) : MulU B (fun s t => x * X s t) (fun s t => x * Y s t) := by
  obtain ⟨f, g, a, b, c⟩ := h
  --> f g : ℕ → ℕ → F2;  a : Reps B X f;  b : Reps B Y g
  --> c : ∀ (σ τ : ℕ) (z : Space × Space), z.1 ≠ z.2 → g σ τ z = ‖z.1 - z.2‖ * f σ τ z
  exact ⟨_, _, a.smul x, b.smul x, fun σ τ z h => by simp only [c _ _ z h]; /-> σ τ : ℕ;  z : Space × Space;  h : z.1 ≠ z.2  ⊢ x * (‖z.1 - z.2‖ * f σ τ z) = ‖z.1 - z.2‖ * (x * f σ τ z) -/ ring⟩
theorem MulU.lc {k x} {X Y : ℕ → Mat} (h : ∀ i < k, x i ≠ 0 → MulU B (X i) (Y i)) : MulU B (lc k x X) (lc k x Y) := by
  unfold G.lc
  --> ⊢ MulU B (fun s t => ∑ i ∈ range k, x i * X i s t) fun s t => ∑ i ∈ range k, x i * Y i s t
  induction k with
  --> h : ∀ i < 0, x i ≠ 0 → MulU B (X i) (Y i)
  --> ⊢ MulU B (fun s t => ∑ i ∈ range 0, x i * X i s t) fun s t => ∑ i ∈ range 0, x i * Y i s t
  | zero => exact MulU.zero
  | succ k ih =>
    --> ih : (∀ i < k, x i ≠ 0 → MulU B (X i) (Y i)) → MulU B (fun s t => ∑ i ∈ range k, x i * X i s t) fun s t => ∑ i ∈ range k, x i * Y i s t
    --> h : ∀ i < k + 1, x i ≠ 0 → MulU B (X i) (Y i)
    --> ⊢ MulU B (fun s t => ∑ i ∈ range (k + 1), x i * X i s t) fun s t => ∑ i ∈ range (k + 1), x i * Y i s t
    have := ih fun i hi => h i (by omega)
    --> this : MulU B (fun s t => ∑ i ∈ range k, x i * X i s t) fun s t => ∑ i ∈ range k, x i * Y i s t
    simp only [sum_range_succ]
    --> ⊢ MulU B (fun s t => ∑ i ∈ range k, x i * X i s t + x k * X k s t) fun s t => ∑ i ∈ range k, x i * Y i s t + x k * Y k s t
    by_cases e : x k = 0
    --> e : x k = 0
    · simpa [e] using this
    --> e : ¬x k = 0
    · exact this.add ((h k (by omega) e).smul _)
theorem pot_aux {f g : F2} (hf : MemLp f 2) (hg : MemLp g 2) (c : ∀ z : Space × Space, z.1 ≠ z.2 → g z = ‖z.1 - z.2‖ * f z) :
    MemLp (fun z => wu z * g z) 2 ∧ ∀ k : F2, ∫ z, (wu z * k z) * (wu z * g z) = ∫ z, f z * k z := by
  have (k : F2) : (fun z => f z * k z) =ᵐ[volume] fun z => (wu z * k z) * (wu z * g z) := by
    filter_upwards [ae_ne2] with z h
    --> z : Space × Space;  h : z.1 ≠ z.2  ⊢ f z * k z = wu z * k z * (wu z * g z)
    have : ‖z.1 - z.2‖ ≠ 0 := by simpa [sub_eq_zero] using h
    rw [mul_mul_mul_comm, ← sq, wu_sq, c z h]; /-> ⊢ f z * k z = ‖z.1 - z.2‖⁻¹ * (k z * (‖z.1 - z.2‖ * f z)) -/ field_simp
  refine ⟨(memLp_two_iff_integrable_sq (wu_meas.aestronglyMeasurable.mul hg.1)).2 ?_, fun k => (integral_congr_ae (this k)).symm⟩
  --> ⊢ Integrable (fun x => (wu * g) x ^ 2) volume
  simp only [sq]; /-> ⊢ Integrable (fun x => (wu * g) x * (wu * g) x) volume -/ exact (imul hf hg).congr (this g)
theorem MulU.pot (h : MulU B X Y) : HasPot B Y (ip X Y) := by
  obtain ⟨f, g, a, b, c⟩ := h
  --> f g : ℕ → ℕ → F2;  a : Reps B X f;  b : Reps B Y g
  --> c : ∀ (σ τ : ℕ) (z : Space × Space), z.1 ≠ z.2 → g σ τ z = ‖z.1 - z.2‖ * f σ τ z
  have := fun σ τ => pot_aux (a.1 σ τ) (b.1 σ τ) (c σ τ)
  --> this : ∀ (σ τ : ℕ), MemLp (fun z => wu z * g σ τ z) 2 volume ∧ ∀ (k : F2), ∫ (z : Space × Space), wu z * k z * (wu z * g σ τ z) = ∫ (z : Space × Space), f σ τ z * k z
  exact ⟨g, b, fun σ τ => (this σ τ).1, by simp only [(a.ip b).eq, sq, (this _ _).2]⟩
theorem MulU.symm (h : MulU B X Y) (k : MulU B U V) (i : IP U Y v) : IP X V v := by
  obtain ⟨f, g, a, b, c⟩ := h; obtain ⟨f', g', a', b', c'⟩ := k
  --> f g : ℕ → ℕ → F2;  a : Reps B X f;  b : Reps B Y g
  --> c : ∀ (σ τ : ℕ) (z : Space × Space), z.1 ≠ z.2 → g σ τ z = ‖z.1 - z.2‖ * f σ τ z;  f' g' : ℕ → ℕ → F2
  --> a' : Reps B U f';  b' : Reps B V g'
  --> c' : ∀ (σ τ : ℕ) (z : Space × Space), z.1 ≠ z.2 → g' σ τ z = ‖z.1 - z.2‖ * f' σ τ z
  refine (a.ip b').val ?_
  --> ⊢ ∑ σ ∈ range 2, ∑ τ ∈ range 2, ∫ (z : Space × Space), f σ τ z * g' σ τ z = v
  rw [← i.eq, (a'.ip b).eq]; refine rc fun σ _ => rc fun τ _ => integral_congr_ae ?_
  --> σ : ℕ;  x✝¹ : σ < 2;  τ : ℕ;  x✝ : τ < 2
  --> ⊢ (fun z => f σ τ z * g' σ τ z) =ᵐ[volume] fun z => f' σ τ z * g σ τ z
  filter_upwards [ae_ne2] with z h
  --> z : Space × Space;  h : z.1 ≠ z.2  ⊢ f σ τ z * g' σ τ z = f' σ τ z * g σ τ z
  rw [c _ _ z h, c' _ _ z h]; /-> ⊢ f σ τ z * (‖z.1 - z.2‖ * f' σ τ z) = f' σ τ z * (‖z.1 - z.2‖ * f σ τ z) -/ ring
theorem HasPot.shift (h : HasPot B X v) (k : MulU B U V) : IP U X (ip U X) ∧ HasPot B (fun s t => X s t - V s t) (v - 2 * ip U X + ip U V) := by
  obtain ⟨F, A, W, rfl⟩ := h; obtain ⟨f, g, a, b, c⟩ := k
  --> F : ℕ → ℕ → F2;  A : Reps B X F;  W : ∀ (σ τ : ℕ), MemLp (fun z => wu z * F σ τ z) 2 volume
  --> f g : ℕ → ℕ → F2;  a : Reps B U f;  b : Reps B V g
  --> c : ∀ (σ τ : ℕ) (z : Space × Space), z.1 ≠ z.2 → g σ τ z = ‖z.1 - z.2‖ * f σ τ z
  --> ⊢ IP U X (ip U X) ∧ HasPot B (fun s t => X s t - V s t) ((∑ σ ∈ range 2, ∑ τ ∈ range 2, ∫ (z : Space × Space), (wu z * F σ τ z) ^ 2) - 2 * ip U X + ip U V)
  have := fun σ τ => pot_aux (a.1 σ τ) (b.1 σ τ) (c σ τ)
  --> this : ∀ (σ τ : ℕ), MemLp (fun z => wu z * g σ τ z) 2 volume ∧ ∀ (k : F2), ∫ (z : Space × Space), wu z * k z * (wu z * g σ τ z) = ∫ (z : Space × Space), f σ τ z * k z
  refine ⟨(a.ip A).self, _, A.sub b, fun σ τ => ?_, ?_⟩
  --> σ τ : ℕ  ⊢ MemLp (fun z => wu z * (F σ τ z - g σ τ z)) 2 volume
  · simp only [mul_sub]; /-> ⊢ MemLp (fun z => wu z * F σ τ z - wu z * g σ τ z) 2 volume -/ exact lsub (W σ τ) (this σ τ).1
  --> ⊢ … + ip U V = ∑ σ ∈ range 2, ∑ τ ∈ range 2, ∫ (z : Space × Space), (wu z * (F σ τ z - g σ τ z)) ^ 2
  simp only [mul_sub, isq (W _ _) (this _ _).1, (a.ip A).eq, (a.ip b).eq]
  --> ⊢ (… - 2 * ∑ σ ∈ range 2, ∑ τ ∈ range 2, ∫ (z : Space × Space), f σ τ z * F σ τ z) + ∑ σ ∈ range 2, ∑ τ ∈ range 2, ∫ (z : Space × Space), f σ τ z * g σ τ z = ∑ x ∈ range 2, ∑ x_1 ∈ range 2, (((∫ (x_2 : Space × Space), (wu x_2 * F x x_1 x_2) ^ 2) - 2 * ∫ (x_2 : Space × Space), wu x_2 * F x x_1 x_2 * (wu x_2 * g x x_1 x_2)) + ∫ (x_2 : Space × Space), (wu x_2 * g x x_1 x_2) ^ 2)
  simp only [sq, (this _ _).2, sum_add_distrib, sum_sub_distrib, mul_sum]
theorem HasPot.ip (h : HasPot B X v) (k : HasPot B Y w) : IP X Y (ip X Y) := by
  obtain ⟨F, A, -⟩ := h; obtain ⟨f, a, -⟩ := k; /-> F : ℕ → ℕ → F2;  A : Reps B X F;  f : ℕ → ℕ → F2;  a : Reps B Y f -/ exact (A.ip a).self
theorem HasPot.unique (h : HasPot B X v) (k : HasPot B Y w) (c : ℝ) (e : ∀ s t, X s t = c * Y s t) : v = c^2 * w := by
  obtain ⟨F, A, -, rfl⟩ := h; obtain ⟨f, a, -, rfl⟩ := k
  --> F : ℕ → ℕ → F2;  A : Reps B X F;  f : ℕ → ℕ → F2;  a : Reps B Y f
  --> ⊢ ∑ σ ∈ range 2, ∑ τ ∈ range 2, ∫ (z : Space × Space), (wu z * F σ τ z) ^ 2 = c ^ 2 * ∑ σ ∈ range 2, ∑ τ ∈ range 2, ∫ (z : Space × Space), (wu z * f σ τ z) ^ 2
  simp only [mul_sum, ← integral_const_mul]; refine rc fun σ hσ => rc fun τ hτ => integral_congr_ae ?_
  --> σ : ℕ;  hσ : σ < 2;  τ : ℕ;  hτ : τ < 2
  --> ⊢ (fun z => (wu z * F σ τ z) ^ 2) =ᵐ[volume] fun a => c ^ 2 * (wu a * f σ τ a) ^ 2
  have := B.two.ext (A.1 σ τ) ((a.1 σ τ).const_mul c) fun ⟨p, q⟩ => by
    --> x✝ : ℕ × ℕ;  p q : ℕ
    --> ⊢ ∫ (x : Space × Space), B.e (p, q).1 x.1 * B.e (p, q).2 x.2 * F σ τ x = ∫ (x : Space × Space), B.e (p, q).1 x.1 * B.e (p, q).2 x.2 * (c * f σ τ x)
    have := e (2*p+σ) (2*q+τ)
    --> this : X (2 * p + σ) (2 * q + τ) = c * Y (2 * p + σ) (2 * q + τ)
    rw [A.2, a.2, show (2*p+σ)%2 = σ by omega, show (2*q+τ)%2 = τ by omega, show (2*p+σ)/2 = p by omega, show (2*q+τ)/2 = q by omega, ← c2_smul] at this
    --> this : c2 B (F σ τ) p q = c2 B (fun z => c * f σ τ z) p q
    exact this
  --> this : F σ τ =ᵐ[volume] fun x => c * f σ τ x
  filter_upwards [this] with z h
  --> z : Space × Space;  h : F σ τ z = c * f σ τ z  ⊢ (wu z * F σ τ z) ^ 2 = c ^ 2 * (wu z * f σ τ z) ^ 2
  rw [h]; /-> ⊢ (wu z * (c * f σ τ z)) ^ 2 = c ^ 2 * (wu z * f σ τ z) ^ 2 -/ ring
theorem Orth.lin {m} (ho : Orth B m) (c : ℕ → ℝ) (q) : ∫ x, B.e q x * ∑ p ∈ range m, c p * B.e p x = if q < m then c q else 0 := by
  simp only [mul_sum]; rw [integral_finset_sum _ fun p _ => imul (B.ok.1 q) ((B.ok.1 p).const_mul _)]
  --> ⊢ ∑ i ∈ range m, ∫ (a : Space), B.e q a * (c i * B.e i a) = if q < m then c q else 0
  rw [rc fun p hp => by rw [ismul, ho q p hp]]; /-> ⊢ (∑ i ∈ range m, c i * if q = i then 1 else 0) = if q < m then c q else 0 -/ simp
theorem Orth.sq {m} (ho : Orth B m) (c : ℕ → ℝ) : ∫ x, (∑ p ∈ range m, c p * B.e p x)^2 = ∑ p ∈ range m, c p ^ 2 := by
  have := B.ok.2 _ (memLp_finset_sum (range m) fun p _ => (B.ok.1 p).const_mul (c p))
  --> this : HasSum (fun i => (∫ (x : Space), B.e i x * ∑ i ∈ range m, c i * B.e i x) ^ 2) (∫ (x : Space), (∑ i ∈ range m, c i * B.e i x) ^ 2)
  simp only [ho.lin] at this
  --> this : HasSum (fun i => (if i < m then c i else 0) ^ 2) (∫ (x : Space), (∑ i ∈ range m, c i * B.e i x) ^ 2)
  rw [← this.tsum_eq, tsum_eq_sum (s := range m) fun b h => by simp [mem_range.not.1 h]]
  --> ⊢ ∑ b ∈ range m, (if b < m then c b else 0) ^ 2 = ∑ p ∈ range m, c p ^ 2
  exact rc fun p h => by simp [h]
theorem cutoff {c} (ho : Orth B 5) (hv : VBound B c) {f : F2} (hf : MemLp f 2) : ∃ a : F2, MemLp a 2 ∧
    (∀ p q, c2 B a p q = if p < 5 then c2 B f p q else 0) ∧ Integrable (fun z => (wu z * a z)^2) ∧ ∫ z, (wu z * a z)^2 ≤ c * ∫ z, a z ^ 2 := by
  let k (p y) := ∫ x, B.e p x * f (x, y)
  have hk (p) : MemLp (k p) 2 := Modes.memLp_partial B.ok.par hf p
  let a : F2 := fun z => ∑ p ∈ range 5, k p z.2 * B.e p z.1
  have ha : MemLp a 2 := memLp_finset_sum _ fun p _ =>
    (memLp_two_iff_integrable_sq ((hk p).1.comp_snd.mul (B.ok.1 p).1.comp_fst)).2
      (((B.ok.1 p).integrable_sq.mul_prod (hk p).integrable_sq).congr (.of_forall fun z => by simp only [Pi.mul_apply]; /-> p : ℕ;  x✝ : p ∈ range 5;  z : Space × Space  ⊢ B.e p z.1 ^ 2 * k p z.2 ^ 2 = (k p z.2 * B.e p z.1) ^ 2 -/ ring))
  have e (g : F2) (hg : MemLp g 2) (p q) : c2 B g p q = ∫ y, B.e q y * ∫ x, B.e p x * g (x, y) :=
    (integral_prod_symm _ (imul (B.two.1 (p,q)) hg)).trans (icg fun y => by rw [← integral_const_mul]; /-> g : F2;  hg : MemLp g 2 volume;  p q : ℕ;  y : Space  ⊢ ∫ (x : Space), (fun m z => B.e m.1 z.1 * B.e m.2 z.2) (p, q) (x, y) * g (x, y) = ∫ (a : Space), B.e q y * (B.e p a * g (a, y)) -/ exact icg fun x => by ring)
  have le (y) : ∫ x, (wu (x,y) * a (x,y))^2 ≤ c * ∫ x, a (x,y)^2 := by
    simp only [a, ho.sq]; /-> ⊢ ∫ (x : Space), (wu (x, y) * ∑ x_1 ∈ range 5, k x_1 y * B.e x_1 x) ^ 2 ≤ c * ∑ p ∈ range 5, k p y ^ 2 -/ exact (hv (k · y) y).2
  have m : AEStronglyMeasurable (fun z => (wu z * a z)^2) (volume.prod volume) := (wu_meas.aestronglyMeasurable.mul ha.1).pow 2
  have j : Integrable fun y => c * ∫ x, a (x,y)^2 := (Integrable.integral_prod_right ha.integrable_sq).const_mul c
  have i : Integrable (fun z => (wu z * a z)^2) (volume.prod volume) := by
    refine (integrable_prod_iff' m).2 ⟨.of_forall fun y => (hv (k · y) y).1, j.mono' m.prod_swap.norm.integral_prod_right' (.of_forall fun y => ?_)⟩
    --> y : Space  ⊢ ‖∫ (x : Space), ‖(wu (x, y) * a (x, y)) ^ 2‖‖ ≤ c * ∫ (x : Space), a (x, y) ^ 2
    rw [Real.norm_of_nonneg (integral_nonneg fun _ => norm_nonneg _)]; simp only [Real.norm_of_nonneg (sq_nonneg _)]; /-> ⊢ ∫ (x : Space), (wu (x, y) * a (x, y)) ^ 2 ≤ c * ∫ (x : Space), a (x, y) ^ 2 -/ exact le y
  refine ⟨a, ha, fun p q => ?_, i, ?_⟩
  --> p q : ℕ  ⊢ c2 B a p q = if p < 5 then c2 B f p q else 0
  · rw [e a ha, e f hf]; simp only [a, ho.lin]; /-> ⊢ (∫ (y : Space), B.e q y * if p < 5 then k p y else 0) = if p < 5 then ∫ (y : Space), B.e q y * ∫ (x : Space), B.e p x * f (x, y) else 0 -/ split_ifs <;> simp [k]
  --> ⊢ ∫ (z : Space × Space), (wu z * a z) ^ 2 ≤ c * ∫ (z : Space × Space), a z ^ 2
  · rw [Measure.volume_eq_prod, integral_prod_symm _ i, integral_prod_symm _ ha.integrable_sq, ← integral_const_mul]
    --> ⊢ ∫ (y : Space) (x : Space), (wu (x, y) * a (x, y)) ^ 2 ≤ ∫ (a_1 : Space), c * ∫ (x : Space), a (x, a_1) ^ 2
    exact integral_mono i.integral_prod_right j le
theorem iswap (f : F2) : ∫ z : Space × Space, f z.swap = ∫ z, f z := integral_prod_swap f
theorem lswap {f : F2} (h : MemLp f 2) : MemLp (fun z : Space × Space => f z.swap) 2 := h.comp_measurePreserving Measure.measurePreserving_swap
theorem c2_swap (f : F2) (p q) : c2 B (fun z => f z.swap) p q = c2 B f q p := by
  unfold c2; rw [← iswap]; /-> ⊢ ∫ (z : Space × Space), B.e p z.swap.1 * B.e q z.swap.2 * (fun z => f z.swap) z.swap = ∫ (z : Space × Space), B.e q z.1 * B.e p z.2 * f z -/ exact icg fun z => by simp [mul_comm]
theorem wu_swap (z : Space × Space) : wu z.swap = wu z := by simp [wu, norm_sub_rev]
theorem HasPot.near {c t} (ho : Orth B 5) (hv : VBound B c) (ht : 0 < t) (h : HasPot B X v) (k : HasPot B Y w)
    (e : ∀ s t, X s t - Y s t = U s t) (z : ∀ s t, 10 ≤ s → 10 ≤ t → U s t = 0) : v ≤ (1+t) * w + (1+1/t) * (2*c) * G.ip U U := by
  obtain ⟨f, A, W, rfl⟩ := h; obtain ⟨g, A', W', rfl⟩ := k
  --> f : ℕ → ℕ → F2;  A : Reps B X f;  W : ∀ (σ τ : ℕ), MemLp (fun z => wu z * f σ τ z) 2 volume
  --> g : ℕ → ℕ → F2;  A' : Reps B Y g;  W' : ∀ (σ τ : ℕ), MemLp (fun z => wu z * g σ τ z) 2 volume
  --> ⊢ ∑ σ ∈ range 2, ∑ τ ∈ range 2, ∫ (z : Space × Space), (wu z * f σ τ z) ^ 2 ≤ ((1 + t) * ∑ σ ∈ range 2, ∑ τ ∈ range 2, ∫ (z : Space × Space), (wu z * g σ τ z) ^ 2) + (1 + 1 / t) * (2 * c) * G.ip U U
  have R := A.sub A'; simp only [e] at R
  --> R : Reps B (fun s t => U s t) fun σ τ z => f σ τ z - g σ τ z
  rw [(R.ip R).eq]; simp only [mul_sum, ← sum_add_distrib]; refine rle fun σ hσ => rle fun τ hτ => ?_
  --> σ : ℕ;  hσ : σ < 2;  τ : ℕ;  hτ : τ < 2
  --> ⊢ … ≤ ((1 + t) * …) + (1 + 1 / t) * (2 * c) * ∫ (z : Space × Space), (f σ τ z - g σ τ z) * (f σ τ z - g σ τ z)
  have hd := R.1 σ τ
  --> hd : MemLp ((fun σ τ z => f σ τ z - g σ τ z) σ τ) 2 volume
  have z' (p q) (hp : 5 ≤ p) (hq : 5 ≤ q) : c2 B (fun z => f σ τ z - g σ τ z) p q = 0 := by
    have := (R.2 _ _).symm.trans (z (2*p+σ) (2*q+τ) (by omega) (by omega))
    --> this : c2 B ((fun σ τ z => f σ τ z - g σ τ z) ((2 * p + σ) % 2) ((2 * q + τ) % 2)) ((2 * p + σ) / 2) ((2 * q + τ) / 2) = 0
    rwa [show (2*p+σ)%2 = σ by omega, show (2*q+τ)%2 = τ by omega, show (2*p+σ)/2 = p by omega, show (2*q+τ)/2 = q by omega] at this
  beta_reduce at hd
  --> hd : MemLp (fun z => f σ τ z - g σ τ z) 2 volume
  obtain ⟨a, a1, a2, a3, a4⟩ := cutoff ho hv hd
  --> a : F2;  a1 : MemLp a 2 volume
  --> a2 : ∀ (p q : ℕ), c2 B a p q = if p < 5 then c2 B (fun z => f σ τ z - g σ τ z) p q else 0
  --> a3 : Integrable (fun z => (wu z * a z) ^ 2) volume
  --> a4 : ∫ (z : Space × Space), (wu z * a z) ^ 2 ≤ c * ∫ (z : Space × Space), a z ^ 2
  obtain ⟨b, b1, b2, b3, b4⟩ := cutoff ho hv (lswap (lsub hd a1))
  --> b : F2;  b1 : MemLp b 2 volume
  --> b2 : ∀ (p q : ℕ), c2 B b p q = if p < 5 then c2 B (fun z => f σ τ z.swap - g σ τ z.swap - a z.swap) p q else 0
  --> b3 : Integrable (fun z => (wu z * b z) ^ 2) volume
  --> b4 : ∫ (z : Space × Space), (wu z * b z) ^ 2 ≤ c * ∫ (z : Space × Space), b z ^ 2
  simp only [c2_swap (fun z => f σ τ z - g σ τ z - a z), c2_sub hd a1, a2] at b2
  --> b2 : ∀ (p q : ℕ), c2 B b p q = if p < 5 then c2 B (fun z => f σ τ z - g σ τ z) q p - if q < 5 then c2 B (fun z => f σ τ z - g σ τ z) q p else 0 else 0
  have ae := B.two.ext hd (ladd a1 (lswap b1)) fun ⟨p, q⟩ => by
    --> x✝ : ℕ × ℕ;  p q : ℕ
    --> ⊢ ∫ (x : Space × Space), B.e (p, q).1 x.1 * B.e (p, q).2 x.2 * (f σ τ x - g σ τ x) = ∫ (x : Space × Space), B.e (p, q).1 x.1 * B.e (p, q).2 x.2 * (a x + b x.swap)
    show c2 B _ p q = c2 B _ p q
    --> ⊢ c2 B (fun z => f σ τ z - g σ τ z) p q = c2 B (fun z => a z + b z.swap) p q
    rw [c2_add a1 (lswap b1), c2_swap, b2, a2]; /-> ⊢ … = (if p < 5 then c2 B (fun z => f σ τ z - g σ τ z) p q else 0) + if q < 5 then c2 B (fun z => f σ τ z - g σ τ z) p q - if p < 5 then c2 B (fun z => f σ τ z - g σ τ z) p q else 0 else 0 -/ split_ifs <;> first | ring1 | simpa using z' p q (by omega) (by omega)
  --> ae : (fun z => f σ τ z - g σ τ z) =ᵐ[volume] fun x => a x + b x.swap
  have sm : (∫ z, a z ^ 2) + ∫ z, b z ^ 2 ≤ ∫ z, (f σ τ z - g σ τ z)^2 := by
    rw [← iswap fun z => b z ^ 2]
    --> ⊢ (∫ (z : Space × Space), a z ^ 2) + ∫ (z : Space × Space), b z.swap ^ 2 ≤ …
    refine hasSum_le (fun ⟨p, q⟩ => ?_) ((B.two.2 _ a1).add (B.two.2 _ (lswap b1))) (B.two.2 _ hd)
    --> x✝ : ℕ × ℕ;  p q : ℕ
    --> ⊢ (∫ (x : Space × Space), (fun m z => B.e m.1 z.1 * B.e m.2 z.2) (p, q) x * a x) ^ 2 + (∫ (x : Space × Space), (fun m z => B.e m.1 z.1 * B.e m.2 z.2) (p, q) x * b x.swap) ^ 2 ≤ (∫ (x : Space × Space), (fun m z => B.e m.1 z.1 * B.e m.2 z.2) (p, q) x * (f σ τ x - g σ τ x)) ^ 2
    show c2 B _ p q ^ 2 + c2 B _ p q ^ 2 ≤ c2 B _ p q ^ 2
    --> ⊢ c2 B a p q ^ 2 + c2 B (fun z => b z.swap) p q ^ 2 ≤ c2 B (fun z => f σ τ z - g σ τ z) p q ^ 2
    rw [c2_swap, b2, a2]; /-> ⊢ (if p < 5 then … else 0) ^ 2 + (if q < 5 then c2 B (fun z => f σ τ z - g σ τ z) p q - if p < 5 then c2 B (fun z => f σ τ z - g σ τ z) p q else 0 else 0) ^ 2 ≤ c2 B (fun z => f σ τ z - g σ τ z) p q ^ 2 -/ split_ifs <;> simp [sq_nonneg]
  have c0 : 0 ≤ c := by have := (integral_nonneg fun _ => sq_nonneg _).trans (hv 1 0).2; /-> this : 0 ≤ c * ∑ p ∈ range 5, 1 p ^ 2 -/ simpa using this
  have b5 : Integrable fun z : Space × Space => (wu z.swap * b z.swap)^2 := b3.swap
  have i1 := (W' σ τ).integrable_sq.const_mul (1+t)
  --> i1 : Integrable (fun x => (1 + t) * (wu x * g σ τ x) ^ 2) volume
  have i2 := (a3.fun_add b5).const_mul ((1+1/t)*2)
  --> i2 : Integrable (fun x => (1 + 1 / t) * 2 * ((wu x * a x) ^ 2 + (wu x.swap * b x.swap) ^ 2)) volume
  refine (integral_mono_ae (W σ τ).integrable_sq (i1.fun_add i2) ?_).trans ?_
  --> ⊢ (fun x => (wu x * f σ τ x) ^ 2) ≤ᵐ[volume] fun i => (1 + t) * (wu i * g σ τ i) ^ 2 + (1 + 1 / t) * 2 * ((wu i * a i) ^ 2 + (wu i.swap * b i.swap) ^ 2)
  · filter_upwards [ae] with z h
    --> z : Space × Space;  h : f σ τ z - g σ τ z = a z + b z.swap
    --> ⊢ (wu z * f σ τ z) ^ 2 ≤ (1 + t) * (wu z * g σ τ z) ^ 2 + (1 + 1 / t) * 2 * ((wu z * a z) ^ 2 + (wu z.swap * b z.swap) ^ 2)
    rw [wu_swap, eq_add_of_sub_eq h, mul_add, mul_add]
    --> ⊢ (wu z * a z + wu z * b z.swap + wu z * g σ τ z) ^ 2 ≤ (1 + t) * (wu z * g σ τ z) ^ 2 + (1 + 1 / t) * 2 * ((wu z * a z) ^ 2 + (wu z * b z.swap) ^ 2)
    generalize wu z * a z = x; generalize wu z * b z.swap = y; generalize wu z * g σ τ z = u
    --> x y u : ℝ  ⊢ (x + y + u) ^ 2 ≤ (1 + t) * u ^ 2 + (1 + 1 / t) * 2 * (x ^ 2 + y ^ 2)
    have : (1+t)*u^2 + (1+1/t)*2*(x^2+y^2) - (x+y+u)^2 = (t*u-x-y)^2/t + (1+1/t)*(x-y)^2 := by field_simp; /-> ⊢ t * (1 + t) * u ^ 2 + (t + 1) * 2 * (x ^ 2 + y ^ 2) - t * (x + y + u) ^ 2 = (t * u - x - y) ^ 2 + (t + 1) * (x - y) ^ 2 -/ ring
    rw [← sub_nonneg, this]; /-> ⊢ 0 ≤ (t * u - x - y) ^ 2 / t + (1 + 1 / t) * (x - y) ^ 2 -/ positivity
  --> ⊢ ∫ (x : Space × Space), (1 + t) * (wu x * g σ τ x) ^ 2 + (1 + 1 / t) * 2 * ((wu x * a x) ^ 2 + (wu x.swap * b x.swap) ^ 2) ∂volume ≤ …
  rw [integral_add i1 i2, integral_const_mul, integral_const_mul, integral_add a3 b5, iswap fun z => (wu z * b z)^2]
  --> ⊢ (1 + t) * ∫ (a : Space × Space), (wu a * g σ τ a) ^ 2 ∂volume + (1 + 1 / t) * 2 * (∫ (a_1 : Space × Space), (wu a_1 * a a_1) ^ 2 ∂volume + ∫ (z : Space × Space), (wu z * b z) ^ 2) ≤ …
  simp only [← sq, mul_assoc]; gcongr _ + _ * (_ * ?_); /-> ⊢ … + … ≤ c * ∫ (z : Space × Space), (f σ τ z - g σ τ z) ^ 2 -/ nlinarith
end G
end
end

-- Module Tens
section
open Finset Filter Topology Numerics MeasureTheory QM
noncomputable section
namespace G
variable {B : Frame} {n : ℕ}
def consE (n) : Space × Config n ≃ᵐ Config (n+1) := (MeasurableEquiv.piFinSuccAbove (fun _ => Space) 0).symm
theorem consE_ap (z) : consE n z = Fin.cons z.1 z.2 := by simp [consE, Fin.consEquiv]
theorem consE_mp (n) : MeasurePreserving (consE n) := (volume_preserving_piFinSuccAbove (fun _ => Space) 0).symm
theorem cons_mp (n) : MeasurePreserving fun z : Space × Config n => (Fin.cons z.1 z.2 : Config (n+1)) := by
  simp only [← consE_ap]; exact consE_mp n
theorem uncons_mp (n) : MeasurePreserving fun x : Config (n+1) => (x 0, Fin.tail x) := volume_preserving_piFinSuccAbove (fun _ => Space) 0
theorem icons (f : Config (n+1) → ℝ) : ∫ x, f x = ∫ z : Space × Config n, f (Fin.cons z.1 z.2) := by
  simp only [← (consE_mp n).integral_comp', consE_ap]
theorem cons2_mp (n) : MeasurePreserving fun z : (Space × Space) × Config n => (Fin.cons z.1.1 (Fin.cons z.1.2 z.2) : Config (n+2)) :=
  ((cons_mp (n+1)).comp ((MeasurePreserving.id volume).prod (cons_mp n))).comp volume_preserving_prodAssoc
theorem uncons2_mp (n) : MeasurePreserving fun x : Config (n+2) => ((x 0, Fin.tail x 0), Fin.tail (Fin.tail x)) :=
  (volume_preserving_prodAssoc.symm.comp ((MeasurePreserving.id (volume : Measure Space)).prod (uncons_mp n))).comp (uncons_mp (n+1))
theorem imp {α β} [MeasureSpace α] [MeasureSpace β] {T : α → β} (h : MeasurePreserving T) {f : β → ℝ} (hf : Integrable f) : ∫ x, f (T x) = ∫ y, f y := by
  rw [← integral_map h.aemeasurable (by rw [h.map_eq]; exact hf.1), h.map_eq]
theorem izero (f : Config 0 → ℝ) : ∫ x, f x = f default := by
  rw [volume_pi, Measure.pi_of_empty _ default]; simp
theorem trial0 (f : Config 0 → ℝ) : Trial f := ⟨fun _ => ⟨0, fun x y => by simp [Subsingleton.elim x y]⟩⟩
theorem Frame.pow (B : Frame) : ∀ n, IsFrame fun k : Fin n → ℕ => eN B k
  | 0 => ⟨fun _ => (trial0 _).memLp, fun f _ => by simpa [izero, eN] using hasSum_fintype fun _ : Fin 0 → ℕ => f default ^ 2⟩
  | n+1 => by
    --> ⊢ IsFrame fun k => eN B k
    have := Modes.parseval_comp (B.ok.prod (B.pow n)).par (volume_preserving_piFinSuccAbove (fun _ : Fin (n+1) => Space) 0) (Fin.consEquiv fun _ => ℕ).symm
    --> this : Parseval volume fun m x => B.e ((Fin.consEquiv fun x => ℕ).symm m).1 ((MeasurableEquiv.piFinSuccAbove (fun x => Space) 0) x).1 * eN B ((Fin.consEquiv fun x => ℕ).symm m).2 ((MeasurableEquiv.piFinSuccAbove (fun x => Space) 0) x).2
    unfold eN; simp only [Fin.prod_univ_succ]; /-> ⊢ IsFrame fun k x => B.e (k 0) (x 0) * ∏ i, B.e (k i.succ) (x i.succ) -/ exact ⟨this.1, this.2⟩
def cN (B : Frame) (f : Config n → ℝ) (k : Fin n → ℕ) : ℝ := ∫ x, eN B k x * f x
theorem co_eq (Φ : Fam n) (k) : co B Φ k = cN B (Φ fun i => spin (k i)) fun i => k i / 2 := rfl
theorem eN_succ (k : Fin (n+1) → ℕ) (x) : eN B k x = B.e (k 0) (x 0) * eN B (Fin.tail k) (Fin.tail x) := Fin.prod_univ_succ _
theorem iperm (π : Equiv.Perm (Fin n)) (F : Config n → ℝ) : ∫ x : Config n, F (x ∘ π) = ∫ x, F x :=
  (volume_measurePreserving_piCongrLeft (fun _ => Space) π).symm.integral_comp' F
theorem cN_perm (π : Equiv.Perm (Fin n)) (f : Config n → ℝ) (k) : cN B (fun x => f (x ∘ π)) k = cN B f (k ∘ π) := by
  unfold cN; rw [← iperm π fun x => eN B (k ∘ π) x * f x]
  --> ⊢ ∫ (x : Config n), eN B k x * (fun x => f (x ∘ ⇑π)) x = ∫ (x : Config n), eN B (k ∘ ⇑π) (x ∘ ⇑π) * f (x ∘ ⇑π)
  exact icg fun x => by unfold eN; rw [← Equiv.prod_comp π]; /-> x : Config n  ⊢ (∏ i, B.e (k (π i)) (x (π i))) * (fun x => f (x ∘ ⇑π)) x = (∏ i, B.e ((k ∘ ⇑π) i) ((x ∘ ⇑π) i)) * f (x ∘ ⇑π) -/ rfl
theorem cN_add {f g : Config n → ℝ} (hf : MemLp f 2) (hg : MemLp g 2) (k) : cN B (fun x => f x + g x) k = cN B f k + cN B g k := iadd ((B.pow n).1 k) hf hg
theorem cN_smul (f : Config n → ℝ) (c : ℝ) (k) : cN B (fun x => c * f x) k = c * cN B f k := ismul c
section
variable {E F : Type} [NormedAddCommGroup E] [NormedSpace ℝ E] [NormedAddCommGroup F] [NormedSpace ℝ F]
theorem pd_aff {A : E → F} {L y} (hA : HasFDerivAt (𝕜 := ℝ) A L y) {f : F → ℝ} (hf : DifferentiableAt ℝ f (A y)) (v) : pd v (fun y => f (A y)) y = pd (L v) f (A y) := by
  unfold pd; rw [show (fun y => f (A y)) = f ∘ A from rfl, (hf.hasFDerivAt.comp y hA).fderiv]; /-> ⊢ (fderiv ℝ f (A y) ∘SL L) v = (fderiv ℝ f (A y)) (L v) -/ rfl
theorem ev_diff {f : F → ℝ} {x} (h : ContDiffAt ℝ 2 f x) : ∀ᶠ y in 𝓝 x, DifferentiableAt ℝ f y :=
  (h.eventually (by simp)).mono fun _ h => h.differentiableAt (by simp)
theorem pd_diff {f : F → ℝ} {x} (h : ContDiffAt ℝ 2 f x) (v) : DifferentiableAt ℝ (pd v f) x :=
  ((h.fderiv_right (m := 1) (by norm_num)).differentiableAt (by simp)).clm_apply (differentiableAt_const v)
theorem pd_ev {f g : F → ℝ} {x} (h : ∀ᶠ y in 𝓝 x, f y = g y) (v) : pd v f x = pd v g x := by
  unfold pd; /-> ⊢ (fderiv ℝ f x) v = (fderiv ℝ g x) v -/ rw [Filter.EventuallyEq.fderiv_eq h]
theorem pd2_aff {A : E → F} {L y} (hA : ∀ y, HasFDerivAt (𝕜 := ℝ) A L y) {f : F → ℝ} (hf : ContDiffAt ℝ 2 f (A y)) (v) :
    pd v (pd v fun y => f (A y)) y = pd (L v) (pd (L v) f) (A y) := by
  rw [pd_ev (((hA y).continuousAt.eventually (ev_diff hf)).mono fun z h => pd_aff (hA z) h v), pd_aff (hA y) (pd_diff hf _)]
theorem pd_cm (c : ℝ) (f : F → ℝ) (v) : pd v (fun y => c * f y) = fun y => c * pd v f y := by
  ext y; unfold pd; rw [show (fun y => c * f y) = c • f from rfl, fderiv_const_smul_field]; /-> y : F  ⊢ ((c • fderiv ℝ f) y) v = c * (fderiv ℝ f y) v -/ rfl
end
theorem h1_smul (c : ℝ) (f x) : h1 (fun y => c * f y) x = c * h1 f x := by
  simp only [h1, lap, pd_cm, ← mul_sum]; /-> ⊢ -(c * ∑ i, pd (unit i) (pd (unit i) f) x) / 2 - 31 / ‖x‖ * (c * f x) = c * ((-∑ i, pd (unit i) (pd (unit i) f) x) / 2 - 31 / ‖x‖ * f x) -/ ring
theorem h1_mulc (c : ℝ) (f x) : h1 (fun y => f y * c) x = h1 f x * c := by simp only [mul_comm _ c, h1_smul]
theorem h1_add {f g x} (hf : ContDiffAt ℝ 2 f x) (hg : ContDiffAt ℝ 2 g x) : h1 (fun y => f y + g y) x = h1 f x + h1 g x := by
  have this (v : Space) : pd v (pd v fun y => f y + g y) x = pd v (pd v f) x + pd v (pd v g) x := by
    rw [pd_ev (((ev_diff hf).and (ev_diff hg)).mono fun z h => pd_add (v := v) h.1 h.2), pd_add (pd_diff hf _) (pd_diff hg _)]
  simp only [h1, lap, this, sum_add_distrib]; /-> ⊢ -(∑ x_1, pd (unit x_1) (pd (unit x_1) f) x + ∑ x_1, pd (unit x_1) (pd (unit x_1) g) x) / 2 - 31 / ‖x‖ * (f x + g x) = (-∑ x_1, pd (unit x_1) (pd (unit x_1) f) x) / 2 - 31 / ‖x‖ * f x + ((-∑ x_1, pd (unit x_1) (pd (unit x_1) g) x) / 2 - 31 / ‖x‖ * g x) -/ ring
variable {f g f' g' : Config n → ℝ}
theorem cd_up {x} (h : ContDiffAt ℝ 2 f x) (i) : ContDiffAt ℝ 2 (fun y => f (Function.update x i y)) (x i) :=
  ContDiffAt.comp (g := f) _ (by simpa using h) (contDiff_update 2 x i).contDiffAt
theorem Act.add (h : Act f g) (k : Act f' g') : Act (fun x => f x + f' x) fun x => g x + g' x :=
  ⟨h.1.add k.1, ladd h.2.1 k.2.1, fun x a b => by
    --> ⊢ ContDiffAt ℝ 2 (fun x => f x + f' x) x ∧ ∑ i, h1 (fun y => (fun x => f x + f' x) (Function.update x i y)) (x i) = (fun x => g x + g' x) x
    obtain ⟨c, d⟩ := h.2.2 x a b; obtain ⟨c', d'⟩ := k.2.2 x a b
    --> c : ContDiffAt ℝ 2 f x;  d : ∑ i, h1 (fun y => f (Function.update x i y)) (x i) = g x
    --> c' : ContDiffAt ℝ 2 f' x;  d' : ∑ i, h1 (fun y => f' (Function.update x i y)) (x i) = g' x
    exact ⟨c.add c', by simp only [h1_add (cd_up c _) (cd_up c' _), sum_add_distrib, d, d']⟩⟩
theorem Act.smul (h : Act f g) (t : ℝ) : Act (fun x => t * f x) fun x => t * g x :=
  ⟨h.1.const_mul t, h.2.1.const_mul t, fun x a b => by
    --> ⊢ ContDiffAt ℝ 2 (fun x => t * f x) x ∧ ∑ i, h1 (fun y => (fun x => t * f x) (Function.update x i y)) (x i) = (fun x => t * g x) x
    obtain ⟨c, d⟩ := h.2.2 x a b
    --> c : ContDiffAt ℝ 2 f x;  d : ∑ i, h1 (fun y => f (Function.update x i y)) (x i) = g x
    exact ⟨contDiffAt_const.mul c, by simp only [h1_smul, ← mul_sum, d]⟩⟩
theorem h1_zero (x) : h1 (fun _ => 0) x = 0 := by simpa using h1_smul 0 0 x
theorem Act.zero : Act (fun _ : Config n => 0) fun _ => 0 := ⟨Trial.zero, by simp, fun x _ _ => ⟨contDiffAt_const, by simp [h1_zero]⟩⟩
theorem perm_mp (π : Equiv.Perm (Fin n)) : MeasurePreserving fun x : Config n => x ∘ π :=
  (volume_measurePreserving_piCongrLeft (fun _ => Space) π).symm
theorem Act.perm (h : Act f g) (π : Equiv.Perm (Fin n)) : Act (fun x => f (x ∘ π)) fun x => g (x ∘ π) :=
  ⟨h.1.comp (.perm π), h.2.1.comp_measurePreserving (perm_mp π), fun x a b => by
    --> ⊢ ContDiffAt ℝ 2 (fun x => f (x ∘ ⇑π)) x ∧ ∑ i, h1 (fun y => (fun x => f (x ∘ ⇑π)) (Function.update x i y)) (x i) = (fun x => g (x ∘ ⇑π)) x
    obtain ⟨c, d⟩ := h.2.2 (x ∘ π) (fun i => a _) (b.comp π.injective)
    --> c : ContDiffAt ℝ 2 f (x ∘ ⇑π)
    --> d : ∑ i, h1 (fun y => f (Function.update (x ∘ ⇑π) i y)) ((x ∘ ⇑π) i) = g (x ∘ ⇑π)
    refine ⟨c.comp x (f := fun x : Config n => x ∘ π) (contDiffAt_pi.2 fun i => contDiffAt_apply _ _ _ _), ?_⟩
    --> ⊢ ∑ i, h1 (fun y => (fun x => f (x ∘ ⇑π)) (Function.update x i y)) (x i) = (fun x => g (x ∘ ⇑π)) x
    beta_reduce; rw [← d, ← Equiv.sum_comp π]; /-> ⊢ ∑ i, h1 (fun y => f (Function.update x (π i) y ∘ ⇑π)) (x (π i)) = ∑ i, h1 (fun y => f (Function.update (x ∘ ⇑π) i y)) ((x ∘ ⇑π) i) -/ simp [Function.update_comp_equiv]⟩
theorem Trial_of {E F : Type} [NormedAddCommGroup E] [NormedSpace ℝ E] [NormedAddCommGroup F] [NormedSpace ℝ F] {f : F → ℝ} (h : Trial f) (L : E ≃L[ℝ] F) : Trial fun x => f (L x) := h.comp (.equiv L)
theorem ltens {α β} [MeasureSpace α] [MeasureSpace β] [SFinite (volume : Measure β)] {f : α → ℝ} {g : β → ℝ} (hf : MemLp f 2) (hg : MemLp g 2) : MemLp (fun z : α × β => f z.1 * g z.2) 2 := …  -- left out, as it's much like another proof
def unL (n) : Config (n+1) ≃L[ℝ] Space × Config n := (Fin.consEquivL ℝ fun _ => Space).symm
theorem lt1 {a : Space → ℝ} (ha : MemLp a 2) (hf : MemLp f 2) : MemLp (fun x : Config (n+1) => a (x 0) * f (Fin.tail x)) 2 :=
  (ltens ha hf).comp_measurePreserving (uncons_mp n)
theorem lt2 {a : F2} (ha : MemLp a 2) (hf : MemLp f 2) : MemLp (fun x : Config (n+2) => a (x 0, Fin.tail x 0) * f (Fin.tail (Fin.tail x))) 2 :=
  (ltens ha hf).comp_measurePreserving (uncons2_mp n)
theorem cN1 (a : Space → ℝ) (f : Config n → ℝ) (k) : cN B (fun x : Config (n+1) => a (x 0) * f (Fin.tail x)) k = (∫ x, B.e (k 0) x * a x) * cN B f (Fin.tail k) := by
  unfold cN; rw [icons, ← integral_prod_mul]; /-> ⊢ ∫ (z : Space × Config n), eN B k (Fin.cons z.1 z.2) * (fun x => a (x 0) * f (Fin.tail x)) (Fin.cons z.1 z.2) = ∫ (z : Space × Config n), B.e (k 0) z.1 * a z.1 * (eN B (Fin.tail k) z.2 * f z.2) ∂volume.prod volume -/ exact icg fun z => by simp [eN_succ]; /-> z : Space × Config n  ⊢ B.e (k 0) z.1 * eN B (Fin.tail k) z.2 * (a z.1 * f z.2) = … -/ ring
theorem cN2 {a : F2} (ha : MemLp a 2) (hf : MemLp f 2) (k) : cN B (fun x : Config (n+2) => a (x 0, Fin.tail x 0) * f (Fin.tail (Fin.tail x))) k =
    c2 B a (k 0) (Fin.tail k 0) * cN B f (Fin.tail (Fin.tail k)) := by
  unfold cN c2; rw [← imp (cons2_mp n) (imul ((B.pow _).1 k) (lt2 ha hf)), ← integral_prod_mul]; /-> ⊢ ∫ (x : (Space × Space) × Config n), (fun k => eN B k) k (Fin.cons x.1.1 (Fin.cons x.1.2 x.2)) * (a (Fin.cons x.1.1 (Fin.cons x.1.2 x.2) 0, Fin.tail (Fin.cons x.1.1 (Fin.cons x.1.2 x.2)) 0) * f (Fin.tail (Fin.tail (Fin.cons x.1.1 (Fin.cons x.1.2 x.2))))) = ∫ (z : (Space × Space) × Config n), B.e (k 0) z.1.1 * B.e (Fin.tail k 0) z.1.2 * a z.1 * (eN B (Fin.tail (Fin.tail k)) z.2 * f z.2) ∂volume.prod volume -/ exact icg fun z => by simp [eN_succ]; /-> z : (Space × Space) × Config n  ⊢ B.e (k 0) z.1.1 * (B.e (Fin.tail k 0) z.1.2 * eN B (Fin.tail (Fin.tail k)) z.2) * (a z.1 * f z.2) = … -/ ring
theorem Act.t1 {a b} (k : Act1 a b) (h : Act f g) : Act (fun x : Config (n+1) => a (x 0) * f (Fin.tail x)) fun x => b (x 0) * f (Fin.tail x) + a (x 0) * g (Fin.tail x) :=
  ⟨Trial_of (k.1.tensor h.1) (unL n), ladd (lt1 k.2.1 h.1.memLp) (lt1 k.1.memLp h.2.1), fun x p q => by
    --> ⊢ ContDiffAt ℝ 2 (fun x => a (x 0) * f (Fin.tail x)) x ∧ ∑ i, h1 (fun y => (fun x => a (x 0) * f (Fin.tail x)) (Function.update x i y)) (x i) = (fun x => b (x 0) * f (Fin.tail x) + a (x 0) * g (Fin.tail x)) x
    obtain ⟨c, d⟩ := h.2.2 (Fin.tail x) (fun i => p _) (q.comp (Fin.succ_injective _))
    --> c : ContDiffAt ℝ 2 f (Fin.tail x)
    --> d : ∑ i, h1 (fun y => f (Function.update (Fin.tail x) i y)) (Fin.tail x i) = g (Fin.tail x)
    obtain ⟨c', d'⟩ := k.2.2 _ (p 0)
    --> c' : ContDiffAt ℝ 2 a (x 0);  d' : h1 a (x 0) = b (x 0)
    have u := (unL n).contDiff (n := 2) |>.contDiffAt (x := x)
    --> u : ContDiffAt ℝ 2 (⇑(unL n)) x
    refine ⟨(c'.comp x u.fst).mul (c.comp x u.snd), ?_⟩
    --> ⊢ ∑ i, h1 (fun y => (fun x => a (x 0) * f (Fin.tail x)) (Function.update x i y)) (x i) = (fun x => b (x 0) * f (Fin.tail x) + a (x 0) * g (Fin.tail x)) x
    simp only [Fin.sum_univ_succ, Function.update_self, Fin.tail_update_zero, Fin.tail_update_succ, Function.update_of_ne (Fin.succ_ne_zero _).symm, h1_smul, h1_mulc, ← mul_sum, ← d, d']; /-> ⊢ b (x 0) * f (Fin.tail x) + a (x 0) * ∑ i, h1 (fun y => f (Function.update (Fin.tail x) i y)) (x i.succ) = b (x 0) * f (Fin.tail x) + a (x 0) * ∑ i, h1 (fun y => f (Function.update (Fin.tail x) i y)) (Fin.tail x i) -/ rfl⟩
theorem Act.t2 {a b} (k : Act2 a b) (h : Act f g) : Act (fun x : Config (n+2) => a (x 0, Fin.tail x 0) * f (Fin.tail (Fin.tail x)))
    fun x => b (x 0, Fin.tail x 0) * f (Fin.tail (Fin.tail x)) + a (x 0, Fin.tail x 0) * g (Fin.tail (Fin.tail x)) := by
  let L := ((unL (n+1)).trans ((ContinuousLinearEquiv.refl ℝ Space).prodCongr (unL n))).trans (ContinuousLinearEquiv.prodAssoc ℝ _ _ _).symm
  refine ⟨Trial_of (k.1.tensor h.1) L, ladd (lt2 k.2.1 h.1.memLp) (lt2 k.1.memLp h.2.1), fun x p q => ?_⟩
  --> x : Config (n + 2);  p : ∀ (i : Fin (n + 2)), x i ≠ 0;  q : Function.Injective x
  --> ⊢ ContDiffAt ℝ 2 … x ∧ ∑ i, h1 (fun y => (fun x => a (x 0, Fin.tail x 0) * f (Fin.tail (Fin.tail x))) (Function.update x i y)) (x i) = (fun x => …) x
  obtain ⟨c, d⟩ := h.2.2 (Fin.tail (Fin.tail x)) (fun i => p _) ((q.comp (Fin.succ_injective _)).comp (Fin.succ_injective _))
  --> c : ContDiffAt ℝ 2 f (Fin.tail (Fin.tail x))
  --> d : ∑ i, h1 (fun y => f (Function.update (Fin.tail (Fin.tail x)) i y)) (Fin.tail (Fin.tail x) i) = g (Fin.tail (Fin.tail x))
  obtain ⟨c', d'⟩ := k.2.2 (x 0) (Fin.tail x 0) (p 0) (p _) (q.ne (Fin.succ_ne_zero _).symm)
  --> c' : ContDiffAt ℝ 2 a (x 0, Fin.tail x 0)
  --> d' : h1 (fun x_1 => a (x_1, Fin.tail x 0)) (x 0) + h1 (fun y => a (x 0, y)) (Fin.tail x 0) = b (x 0, Fin.tail x 0)
  have u := L.contDiff (n := 2) |>.contDiffAt (x := x)
  --> u : ContDiffAt ℝ 2 (⇑L) x
  refine ⟨(c'.comp x u.fst).mul (c.comp x u.snd), ?_⟩
  --> ⊢ ∑ i, h1 (fun y => (fun x => a (x 0, Fin.tail x 0) * f (Fin.tail (Fin.tail x))) (Function.update x i y)) (x i) = (fun x => b (x 0, Fin.tail x 0) * f (Fin.tail (Fin.tail x)) + a (x 0, Fin.tail x 0) * g (Fin.tail (Fin.tail x))) x
  simp only [Fin.sum_univ_succ, Function.update_self, Fin.tail_update_zero, Fin.tail_update_succ, Function.update_of_ne (Fin.succ_ne_zero _).symm, h1_smul, h1_mulc, ← mul_sum, ← d, ← d', add_mul, add_assoc]; rfl
variable {Z Z' W W' : (Fin n → ℕ) → ℝ}
theorem Rep.cg (h : Rep B Z Z') (a : ∀ k, Z k = W k) (b : ∀ k, Z' k = W' k) : Rep B W W' := funext a ▸ funext b ▸ h
theorem Rep.add (h : Rep B Z Z') (k : Rep B W W') : Rep B (fun k => Z k + W k) fun k => Z' k + W' k := by
  obtain ⟨f, g, a, b⟩ := h; obtain ⟨f', g', a', b'⟩ := k
  --> f g : Fam n;  a : ∀ (σ : Fin n → Fin 2), Act (f σ) (g σ)
  --> b : ∀ (k : Fin n → ℕ), co B f k = Z k ∧ co B g k = Z' k;  f' g' : Fam n
  --> a' : ∀ (σ : Fin n → Fin 2), Act (f' σ) (g' σ)
  --> b' : ∀ (k : Fin n → ℕ), co B f' k = W k ∧ co B g' k = W' k
  refine ⟨_, _, fun σ => (a σ).add (a' σ), fun k => ?_⟩
  --> k : Fin n → ℕ
  --> ⊢ co B (fun σ x => f σ x + f' σ x) k = (fun k => Z k + W k) k ∧ co B (fun σ x => g σ x + g' σ x) k = (fun k => Z' k + W' k) k
  simp only [← (b k).1, ← (b k).2, ← (b' k).1, ← (b' k).2]
  --> ⊢ co B (fun σ x => f σ x + f' σ x) k = co B f k + co B f' k ∧ co B (fun σ x => g σ x + g' σ x) k = co B g k + co B g' k
  exact ⟨cN_add (a _).1.memLp (a' _).1.memLp _, cN_add (a _).2.1 (a' _).2.1 _⟩
theorem Rep.wt (h : Rep B Z Z') (c : (Fin n → ℕ) → ℝ) : Rep B (fun k => c (fun i => k i % 2) * Z k) fun k => c (fun i => k i % 2) * Z' k := by
  obtain ⟨f, g, a, b⟩ := h
  --> f g : Fam n;  a : ∀ (σ : Fin n → Fin 2), Act (f σ) (g σ)
  --> b : ∀ (k : Fin n → ℕ), co B f k = Z k ∧ co B g k = Z' k
  refine ⟨_, _, fun σ => (a σ).smul (c fun i => σ i), fun k => ?_⟩
  --> k : Fin n → ℕ
  --> ⊢ co B (fun σ x => (c fun i => ↑(σ i)) * f σ x) k = … k ∧ co B (fun σ x => (c fun i => ↑(σ i)) * g σ x) k = (fun k => (c fun i => k i % 2) * Z' k) k
  simp only [← (b k).1, ← (b k).2]; /-> ⊢ … = (c fun i => k i % 2) * co B f k ∧ … = (c fun i => k i % 2) * co B g k -/ exact ⟨cN_smul _ _ _, cN_smul _ _ _⟩
theorem Rep.smul (h : Rep B Z Z') (c : ℝ) : Rep B (fun k => c * Z k) fun k => c * Z' k := h.wt fun _ => c
theorem Rep.sum {ι} (s : Finset ι) {Z Z' : ι → (Fin n → ℕ) → ℝ} (h : ∀ i ∈ s, Rep B (Z i) (Z' i)) : Rep B (fun k => ∑ i ∈ s, Z i k) fun k => ∑ i ∈ s, Z' i k := by
  induction s using Finset.cons_induction with
  --> h : ∀ i ∈ ∅, Rep B (Z i) (Z' i)  ⊢ Rep B (fun k => ∑ i ∈ ∅, Z i k) fun k => ∑ i ∈ ∅, Z' i k
  | empty => exact ⟨_, _, fun _ => Act.zero, by simp [co]⟩
  --> a : ι;  h✝ : a ∉ s
  --> ih : (∀ i ∈ s, Rep B (Z i) (Z' i)) → Rep B (fun k => ∑ i ∈ s, Z i k) fun k => ∑ i ∈ s, Z' i k
  --> h : ∀ i ∈ cons a s h✝, Rep B (Z i) (Z' i)
  --> ⊢ Rep B (fun k => ∑ i ∈ cons a s h✝, Z i k) fun k => ∑ i ∈ cons a s h✝, Z' i k
  | cons a s _ ih => simp only [sum_cons]; /-> ⊢ Rep B (fun k => Z a k + ∑ i ∈ s, Z i k) fun k => Z' a k + ∑ i ∈ s, Z' i k -/ exact (h a (by simp)).add (ih fun i hi => h i (by simp [hi]))
theorem Rep.perm (h : Rep B Z Z') (π : Fin n → Fin n) (hπ : π.Injective) : Rep B (fun k => Z (k ∘ π)) fun k => Z' (k ∘ π) := by
  obtain ⟨f, g, a, b⟩ := h
  --> f g : Fam n;  a : ∀ (σ : Fin n → Fin 2), Act (f σ) (g σ)
  --> b : ∀ (k : Fin n → ℕ), co B f k = Z k ∧ co B g k = Z' k
  refine ⟨_, _, fun σ => (a (σ ∘ π)).perm (.ofBijective π hπ.bijective_of_finite), fun k => ?_⟩
  --> k : Fin n → ℕ
  --> ⊢ co B (fun σ x => f (σ ∘ π) (x ∘ ⇑(Equiv.ofBijective π ⋯))) k = (fun k => Z (k ∘ π)) k ∧ co B (fun σ x => g (σ ∘ π) (x ∘ ⇑(Equiv.ofBijective π ⋯))) k = (fun k => Z' (k ∘ π)) k
  simp only [← (b _).1, ← (b _).2]; /-> ⊢ … = co B f (k ∘ π) ∧ … = co B g (k ∘ π) -/ exact ⟨cN_perm _ _ _, cN_perm _ _ _⟩
theorem Rep.t1 (h : Rep B Z Z') {u v} (k : Act1 u v) : Rep B (fun k : Fin (n+1) → ℕ => (∫ x, B.e (k 0 / 2) x * u x) * Z (Fin.tail k))
    fun k => (∫ x, B.e (k 0 / 2) x * v x) * Z (Fin.tail k) + (∫ x, B.e (k 0 / 2) x * u x) * Z' (Fin.tail k) := by
  obtain ⟨f, g, a, b⟩ := h
  --> f g : Fam n;  a : ∀ (σ : Fin n → Fin 2), Act (f σ) (g σ)
  --> b : ∀ (k : Fin n → ℕ), co B f k = Z k ∧ co B g k = Z' k
  refine ⟨_, _, fun σ => (a (Fin.tail σ)).t1 k, fun j => ?_⟩
  --> j : Fin (n + 1) → ℕ
  --> ⊢ co B (fun σ x => u (x 0) * f (Fin.tail σ) (Fin.tail x)) j = … j ∧ co B (fun σ x => v (x 0) * f (Fin.tail σ) (Fin.tail x) + u (x 0) * g (Fin.tail σ) (Fin.tail x)) j = (fun k => …) j
  simp only [← (b _).1, ← (b _).2, co_eq, cN_add (lt1 k.2.1 (a _).1.memLp) (lt1 k.1.memLp (a _).2.1), cN1]; exact ⟨rfl, rfl⟩
theorem Rep.t2 (h : Rep B Z Z') {T T'} (k : Rep2 B T T') : Rep B (fun k : Fin (n+2) → ℕ => T (k 0 / 2) (Fin.tail k 0 / 2) * Z (Fin.tail (Fin.tail k)))
    fun k => T' (k 0 / 2) (Fin.tail k 0 / 2) * Z (Fin.tail (Fin.tail k)) + T (k 0 / 2) (Fin.tail k 0 / 2) * Z' (Fin.tail (Fin.tail k)) := by
  obtain ⟨f, g, a, b⟩ := h; obtain ⟨u, v, k, rfl, rfl⟩ := k
  --> f g : Fam n;  a : ∀ (σ : Fin n → Fin 2), Act (f σ) (g σ)
  --> b : ∀ (k : Fin n → ℕ), co B f k = Z k ∧ co B g k = Z' k;  u v : F2;  k : Act2 u v
  --> ⊢ Rep B (fun k => c2 B u (k 0 / 2) (Fin.tail k 0 / 2) * Z (Fin.tail (Fin.tail k))) fun k => c2 B v (k 0 / 2) (Fin.tail k 0 / 2) * Z (Fin.tail (Fin.tail k)) + c2 B u (k 0 / 2) (Fin.tail k 0 / 2) * Z' (Fin.tail (Fin.tail k))
  refine ⟨_, _, fun σ => (a (Fin.tail (Fin.tail σ))).t2 k, fun j => ?_⟩
  --> j : Fin (n + 2) → ℕ
  --> ⊢ co B (fun σ x => u (x 0, Fin.tail x 0) * f (Fin.tail (Fin.tail σ)) (Fin.tail (Fin.tail x))) j = … j ∧ co B (fun σ x => v (x 0, Fin.tail x 0) * f (Fin.tail (Fin.tail σ)) (Fin.tail (Fin.tail x)) + u (x 0, Fin.tail x 0) * g (Fin.tail (Fin.tail σ)) (Fin.tail (Fin.tail x))) j = (fun k => …) j
  simp only [← (b _).1, ← (b _).2, co_eq, cN_add (lt2 k.2.1 (a _).1.memLp) (lt2 k.1.memLp (a _).2.1), cN2 k.2.1 (a _).1.memLp, cN2 k.1.memLp (a _).2.1, cN2 k.1.memLp (a _).1.memLp]; exact ⟨rfl, rfl⟩
theorem RepL.lc {k} (x : ℕ → ℝ) {Z Z' : ℕ → LF} (h : ∀ i < k, RepL B n (Z i) (Z' i)) :
    RepL B n (fun l => ∑ i ∈ range k, x i * Z i l) (fun l => ∑ i ∈ range k, x i * Z' i l) :=
  Rep.sum _ fun i hi => Rep.smul (h i (mem_range.1 hi)) _
theorem hop_cons (h) {c} (hc : Alt c) (a l) : hop h c (a :: l) =
    (∑ k ∈ range 10, (if a % 2 = k % 2 then h (a/2) (k/2) else 0) * c (k :: l)) + hop h (fun r => c (a :: r)) l := by
  simp only [hop, D]; rw [← D_mul]; congr 1; refine D_congr fun b r _ => ?_
  --> b : ℕ;  r : List ℕ;  x✝ : (b :: r).Perm l
  --> ⊢ -1 * ∑ k ∈ range 10, (if b % 2 = k % 2 then h (b / 2) (k / 2) else 0) * c (k :: a :: r) = ∑ x ∈ range 10, (if b % 2 = x % 2 then h (b / 2) (x / 2) else 0) * c (a :: x :: r)
  rw [mul_sum]; /-> ⊢ ∑ i ∈ range 10, -1 * ((if b % 2 = i % 2 then h (b / 2) (i / 2) else 0) * c (i :: a :: r)) = … -/ exact rc fun k _ => by rw [hc.swap k a]; /-> k : ℕ;  x✝ : k < 10  ⊢ -1 * ((if b % 2 = k % 2 then h (b / 2) (k / 2) else 0) * (-1 * c (a :: k :: r))) = (if b % 2 = k % 2 then h (b / 2) (k / 2) else 0) * c (a :: k :: r) -/ ring
theorem rep_hop {h} (hB : OneBody B h) (n) : ∀ c, Alt c → (∀ l, ∀ x ∈ l, 10 ≤ x → c l = 0) → RepL B n c (hop h c) := by
  induction n with
  --> ⊢ ∀ (c : LF), Alt c → (∀ (l : List ℕ), ∀ x ∈ l, 10 ≤ x → c l = 0) → RepL B 0 c (hop h c)
  | zero => exact fun c _ _ => ⟨fun _ _ => c [], fun _ _ => 0, fun _ => ⟨trial0 _, by simp, fun _ _ _ => ⟨contDiffAt_const, by simp⟩⟩, fun k => by simp only [co, izero]; /-> c : LF;  x✝¹ : Alt c;  x✝ : ∀ (l : List ℕ), ∀ x ∈ l, 10 ≤ x → c l = 0;  k : Fin 0 → ℕ  ⊢ eN B (fun i => k i / 2) default * c [] = c (List.ofFn k) ∧ eN B (fun i => k i / 2) default * 0 = hop h c (List.ofFn k) -/ simp [eN, hop, D]⟩
  | succ n ih =>
    --> ih : ∀ (c : LF), Alt c → (∀ (l : List ℕ), ∀ x ∈ l, 10 ≤ x → c l = 0) → RepL B n c (hop h c)
    --> ⊢ ∀ (c : LF), Alt c → (∀ (l : List ℕ), ∀ x ∈ l, 10 ≤ x → c l = 0) → RepL B (n + 1) c (hop h c)
    intro c hc h0
    --> c : LF;  hc : Alt c;  h0 : ∀ (l : List ℕ), ∀ x ∈ l, 10 ≤ x → c l = 0
    have := Rep.sum (B := B) (range 10) (Z := fun a (k : Fin (n+1) → ℕ) => if k 0 = a then c (a :: List.ofFn (Fin.tail k)) else 0)
      (Z' := fun a k => (if k 0 % 2 = a % 2 then h (k 0/2) (a/2) else 0) * c (a :: List.ofFn (Fin.tail k)) + if k 0 = a then hop h (fun r => c (a :: r)) (List.ofFn (Fin.tail k)) else 0) fun a ha => by
        --> a : ℕ;  ha : a ∈ range 10
        --> ⊢ Rep B (fun k => if k 0 = a then c (a :: List.ofFn (Fin.tail k)) else 0) fun k => (if k 0 % 2 = a % 2 then h (k 0 / 2) (a / 2) else 0) * c (a :: List.ofFn (Fin.tail k)) + if k 0 = a then hop h (fun r => c (a :: r)) (List.ofFn (Fin.tail k)) else 0
        have ha : a / 2 < 5 := by have := mem_range.1 ha; /-> this : a < 10 -/ omega
        obtain ⟨g, u, v⟩ := hB.2 _ ha
        --> g : Space → ℝ;  u : Act1 (B.e (a / 2)) g;  v : ∀ (p : ℕ), ∫ (x : Space), B.e p x * g x = h p (a / 2)
        refine ((Rep.t1 (ih _ (hc.cons a) fun l x hx => h0 _ x (by simp [hx])) u).wt fun σ => if σ 0 = a % 2 then 1 else 0).cg (fun k => ?_) fun k => ?_
        --> k : Fin (n + 1) → ℕ
        --> ⊢ (if (fun i => k i % 2) 0 = a % 2 then 1 else 0) * ((∫ (x : Space), B.e (k 0 / 2) x * B.e (a / 2) x) * c (a :: List.ofFn (Fin.tail k))) = …
        all_goals simp only [v, hB.1 _ _ ha]; split_ifs <;> first | omega | simp
    --> this : Rep B (fun k => ∑ i ∈ range 10, if k 0 = i then c (i :: List.ofFn (Fin.tail k)) else 0) fun k => ∑ i ∈ range 10, ((if k 0 % 2 = i % 2 then h (k 0 / 2) (i / 2) else 0) * c (i :: List.ofFn (Fin.tail k)) + if k 0 = i then hop h (fun r => c (i :: r)) (List.ofFn (Fin.tail k)) else 0)
    refine this.cg (fun k => ?_) fun k => ?_
    --> k : Fin (n + 1) → ℕ
    --> ⊢ (∑ i ∈ range 10, if k 0 = i then c (i :: List.ofFn (Fin.tail k)) else 0) = c (List.ofFn k)
    · rw [sum_ite_eq, List.ofFn_succ]; split_ifs with e
      --> e : k 0 ∈ range 10  ⊢ c (k 0 :: List.ofFn (Fin.tail k)) = c (k 0 :: List.ofFn fun i => k i.succ)
      · rfl
      --> e : k 0 ∉ range 10  ⊢ 0 = c (k 0 :: List.ofFn fun i => k i.succ)
      · exact (h0 _ (k 0) (by simp) (by simpa using e)).symm
    --> k : Fin (n + 1) → ℕ
    --> ⊢ ∑ i ∈ range 10, ((if k 0 % 2 = i % 2 then h (k 0 / 2) (i / 2) else 0) * c (i :: List.ofFn (Fin.tail k)) + if k 0 = i then hop h (fun r => c (i :: r)) (List.ofFn (Fin.tail k)) else 0) = hop h c (List.ofFn k)
    · rw [sum_add_distrib, sum_ite_eq, List.ofFn_succ, hop_cons h hc]; congr 1; split_ifs with e
      --> e : k 0 ∈ range 10
      --> ⊢ hop h (fun r => c (k 0 :: r)) (List.ofFn (Fin.tail k)) = hop h (fun r => c (k 0 :: r)) (List.ofFn fun i => k i.succ)
      · rfl
      --> e : k 0 ∉ range 10  ⊢ 0 = hop h (fun r => c (k 0 :: r)) (List.ofFn fun i => k i.succ)
      · simp [hop, fun l => h0 (k 0 :: l) (k 0) (by simp) (by simpa using e)]
theorem D_fn {ε} : ∀ (n) (φ : ℕ → LF) (k : Fin (n+1) → ℕ), D ε φ (List.ofFn k) = ∑ i : Fin (n+1), ε^i.1 * φ (k i) (List.ofFn fun j => k (i.succAbove j))
  | 0, φ, k => by simp [D]
  | n+1, φ, k => by
    --> ⊢ D ε φ (List.ofFn k) = ∑ i, ε ^ ↑i * φ (k i) (List.ofFn fun j => k (i.succAbove j))
    rw [List.ofFn_succ, D, D_fn n, Fin.sum_univ_succ (n := n+1), mul_sum]; congr 1
    --> ⊢ φ (k 0) (List.ofFn fun i => k i.succ) = ε ^ ↑0 * φ (k 0) (List.ofFn fun j => k (Fin.succAbove 0 j))
    · simp
    --> ⊢ ∑ i, ε * (ε ^ ↑i * φ (k i.succ) (k 0 :: List.ofFn fun j => k (i.succAbove j).succ)) = ∑ i, ε ^ ↑i.succ * φ (k i.succ) (List.ofFn fun j => k (i.succ.succAbove j))
    · refine sum_congr rfl fun i _ => ?_
      --> i : Fin (n + 1);  x✝ : i ∈ univ
      --> ⊢ ε * (ε ^ ↑i * φ (k i.succ) (k 0 :: List.ofFn fun j => k (i.succAbove j).succ)) = ε ^ ↑i.succ * φ (k i.succ) (List.ofFn fun j => k (i.succ.succAbove j))
      rw [List.ofFn_succ]; simp [pow_succ]; /-> ⊢ … = ε ^ ↑i * ε * φ (k i.succ) (k 0 :: List.ofFn fun j => k (i.succAbove j).succ) -/ ring
theorem rep_wd {h T T' c} (hB : OneBody B h) (hT : Rep2 B T T') (S : ℕ → Mat) (hc : Alt c) (h0 : ∀ l, ∀ x ∈ l, 10 ≤ x → c l = 0) :
    RepL B (n+2) (Wd fun r s t => c r * sp (S (sc r)) T s t) (Wd fun r s t => c r * sp (S (sc r)) T' s t + hop h c r * sp (S (sc r)) T s t) := by
  have key (X Y : Amp) (r : Rep B (fun k : Fin (n+2) → ℕ => X (List.ofFn fun j => k j.succ.succ) (k 0) (k (Fin.succ 0))) fun k => Y (List.ofFn fun j => k j.succ.succ) (k 0) (k (Fin.succ 0))) : RepL B (n+2) (Wd X) (Wd Y) := by
    have inj {m} (i : Fin (m+1)) (p : Fin m → Fin m) (hp : p.Injective) : Function.Injective (Fin.cons i (i.succAbove ∘ p) : Fin (m+1) → Fin (m+1)) :=
      Fin.cons_injective_iff.2 ⟨by simp, Fin.succAbove_right_injective.comp hp⟩
    refine ((Rep.sum univ fun (i : Fin (n+2)) _ => (Rep.sum univ fun (j : Fin (n+1)) _ =>
      (r.perm _ (inj i _ (inj j id Function.injective_id))).smul ((-1)^j.1)).smul ((-1)^i.1)).smul 2⁻¹).cg (fun k => ?_) fun k => ?_
    --> k : Fin (n + 2) → ℕ
    --> ⊢ 2⁻¹ * ∑ i, (-1) ^ ↑i * ∑ i_1, (-1) ^ ↑i_1 * X (List.ofFn fun j => (k ∘ Fin.cons i (i.succAbove ∘ Fin.cons i_1 (i_1.succAbove ∘ id))) j.succ.succ) ((k ∘ Fin.cons i (i.succAbove ∘ Fin.cons i_1 (i_1.succAbove ∘ id))) 0) ((k ∘ Fin.cons i (i.succAbove ∘ Fin.cons i_1 (i_1.succAbove ∘ id))) (Fin.succ 0)) = Wd X (List.ofFn k)
    all_goals simp only [Wd, D_fn, Function.comp, Fin.cons_succ, Fin.cons_zero, id, div_eq_inv_mul]
  have e (k : Fin n → ℕ) : sc (List.ofFn fun j => k j % 2) = sc (List.ofFn k) := by simp [sc, Function.comp_def]
  refine key _ _ (((Rep.t2 (rep_hop hB n c hc h0) hT).wt fun σ => S (sc (List.ofFn fun j : Fin n => σ j.succ.succ)) (σ 0) (σ (Fin.succ 0))).cg (fun k => ?_) fun k => ?_)
  --> k : Fin (n + 2) → ℕ
  --> ⊢ S (sc (List.ofFn fun j => (fun i => k i % 2) j.succ.succ)) ((fun i => k i % 2) 0) ((fun i => k i % 2) (Fin.succ 0)) * (T (k 0 / 2) (Fin.tail k 0 / 2) * c (List.ofFn (Fin.tail (Fin.tail k)))) = c (List.ofFn fun j => k j.succ.succ) * sp (S (sc (List.ofFn fun j => k j.succ.succ))) T (k 0) (k (Fin.succ 0))
  all_goals unfold Fin.tail; simp only [e, sp]; ring
end G
end
end

-- Module Jet
section
open Finset Filter Topology Numerics MeasureTheory QM
noncomputable section
namespace G
def Jet (f : Space → ℝ) (x g : Space) (L : ℝ) := ContDiffAt ℝ 2 f x ∧ (∀ v, pd v f x = inner ℝ g v) ∧ lap f x = L
section
variable {f k : Space → ℝ} {x g h : Space} {L M : ℝ}
theorem c2_near {E} [NormedAddCommGroup E] [NormedSpace ℝ E] {f : E → ℝ} {x} (h : ContDiffAt ℝ 2 f x) : ∀ᶠ y in 𝓝 x, DifferentiableAt ℝ f y :=
  (h.eventually (by simp)).mono fun _ h => h.differentiableAt (by simp)
theorem Jet.d (a : Jet f x g L) : DifferentiableAt ℝ f x := a.1.differentiableAt (by simp)
theorem Jet.dd (a : Jet f x g L) (v) : DifferentiableAt ℝ (pd v f) x :=
  ((a.1.fderiv_right (m := 1) le_rfl).differentiableAt (by simp)).clm_apply (differentiableAt_const v)
theorem pd_near (e : f =ᶠ[𝓝 x] k) (v) : pd v f x = pd v k x := by unfold pd; rw [e.fderiv_eq]
theorem inn3 (g h : Space) : inner ℝ g h = g 0 * h 0 + g 1 * h 1 + g 2 * h 2 := by
  simp [PiLp.inner_apply, Fin.sum_univ_three, mul_comm]
theorem innu (g : Space) (i) : inner ℝ g (unit i) = g i := by simp [unit, EuclideanSpace.inner_single_right]
theorem Jet.const (c : ℝ) (x) : Jet (fun _ => c) x 0 0 := by
  have e (v : Space) : pd v (fun _ : Space => c) = fun _ => 0 := by ext; /-> ⊢ pd v (fun x => c) x✝ = 0 -/ simp [pd]
  --> e : ∀ (v : Space), (pd v fun x => c) = fun x => 0
  exact ⟨contDiffAt_const, by simp [e], by simp only [lap, e]; /-> ⊢ ∑ x_1, pd (unit x_1) (fun x => 0) x = 0 -/ simp [pd]⟩
theorem Jet.add (a : Jet f x g L) (b : Jet k x h M) : Jet (fun y => f y + k y) x (g + h) (L + M) := by
  refine ⟨a.1.add b.1, fun v => by rw [pd_add a.d b.d, a.2.1, b.2.1, inner_add_left], ?_⟩
  --> ⊢ lap (fun y => f y + k y) x = L + M
  rw [← a.2.2, ← b.2.2]; simp only [lap, ← sum_add_distrib]; refine sum_congr rfl fun i _ => ?_
  --> i : Fin 3;  x✝ : i ∈ univ
  --> ⊢ pd (unit i) (pd (unit i) fun y => f y + k y) x = pd (unit i) (pd (unit i) f) x + pd (unit i) (pd (unit i) k) x
  rw [← pd_add (a.dd _) (b.dd _)]; apply pd_near
  --> ⊢ (pd (unit i) fun y => f y + k y) =ᶠ[𝓝 x] fun y => pd (unit i) f y + pd (unit i) k y
  filter_upwards [c2_near a.1, c2_near b.1] with y p q using pd_add p q
theorem Jet.mul (a : Jet f x g L) (b : Jet k x h M) : Jet (fun y => f y * k y) x (k x • g + f x • h) (L * k x + 2 * inner ℝ g h + f x * M) := by
  refine ⟨a.1.mul b.1, fun v => by rw [pd_mul a.d b.d, a.2.1, b.2.1, inner_add_left, real_inner_smul_left, real_inner_smul_left]; ring, ?_⟩
  --> ⊢ lap (fun y => f y * k y) x = L * k x + 2 * inner ℝ g h + f x * M
  have e (v : Space) : pd v (pd v fun y => f y * k y) x = pd v (pd v f) x * k x + 2 * pd v f x * pd v k x + f x * pd v (pd v k) x := by
    rw [pd_near (k := fun y => pd v f y * k y + f y * pd v k y) (by filter_upwards [c2_near a.1, c2_near b.1] with y p q using pd_mul p q),
      pd_add ((a.dd _).fun_mul b.d) (a.d.fun_mul (b.dd _)), pd_mul (a.dd _) b.d, pd_mul a.d (b.dd _)]; /-> ⊢ pd v (pd v f) x * k x + pd v f x * pd v k x + (pd v f x * pd v k x + f x * pd v (pd v k) x) = … -/ ring
  rw [← a.2.2, ← b.2.2, inn3]; simp only [lap, e, a.2.1, b.2.1, innu, Fin.sum_univ_three]; ring
theorem Jet.comp (a : Jet f x g L) {p p' : ℝ → ℝ} {q} (c : ContDiffAt ℝ 2 p (f x)) (d : ∀ᶠ t in 𝓝 (f x), HasDerivAt p (p' t) t)
    (dd : HasDerivAt p' q (f x)) : Jet (fun y => p (f y)) x (p' (f x) • g) (q * inner ℝ g g + p' (f x) * L) := by
  refine ⟨c.comp x a.1, fun v => by rw [pd_comp d.self_of_nhds a.d, a.2.1, real_inner_smul_left], ?_⟩
  --> ⊢ lap (fun y => p (f y)) x = q * inner ℝ g g + p' (f x) * L
  have e (v : Space) : pd v (pd v fun y => p (f y)) x = q * pd v f x * pd v f x + p' (f x) * pd v (pd v f) x := by
    rw [pd_near (k := fun y => p' (f y) * pd v f y) (by filter_upwards [c2_near a.1, a.d.continuousAt.eventually d] with y p q using pd_comp q p),
      pd_mul (f := fun y => p' (f y)) (dd.differentiableAt.comp x a.d) (a.dd _), pd_comp dd a.d]
  rw [← a.2.2, inn3]; simp only [lap, e, a.2.1, innu, Fin.sum_univ_three]; /-> ⊢ q * g.ofLp 0 * g.ofLp 0 + p' (f x) * pd (unit 0) (pd (unit 0) f) x + (q * g.ofLp 1 * g.ofLp 1 + p' (f x) * pd (unit 1) (pd (unit 1) f) x) + (q * g.ofLp 2 * g.ofLp 2 + p' (f x) * pd (unit 2) (pd (unit 2) f) x) = q * (g.ofLp 0 * g.ofLp 0 + g.ofLp 1 * g.ofLp 1 + g.ofLp 2 * g.ofLp 2) + p' (f x) * (pd (unit 0) (pd (unit 0) f) x + pd (unit 1) (pd (unit 1) f) x + pd (unit 2) (pd (unit 2) f) x) -/ ring
theorem Jet.to (a : Jet f x g L) (e : ∀ y, f y = k y) (e1 : g = h) (e2 : L = M) : Jet k x h M := by
  rwa [← funext e, ← e1, ← e2]
theorem Jet.lin (w x : Space) : Jet (fun y => inner ℝ w y) x w 0 := by
  have e (v : Space) : pd v (fun y : Space => inner ℝ w y) = fun _ => inner ℝ w v := by
    ext y; /-> y : Space  ⊢ pd v (fun y => inner ℝ w y) y = inner ℝ w v -/ exact congrArg (· v) (innerSL ℝ w).fderiv
  --> e : ∀ (v : Space), (pd v fun y => inner ℝ w y) = fun x => inner ℝ w v
  exact ⟨(innerSL ℝ w).contDiff.contDiffAt, by simp [e], by simp only [lap, e]; /-> ⊢ ∑ x_1, pd (unit x_1) (fun x => inner ℝ w (unit x_1)) x = 0 -/ simp [pd]⟩
theorem Jet.sq (c x : Space) : Jet (fun y => ‖y - c‖^2) x ((2:ℝ) • (x - c)) 6 := by
  have a (i : Fin 3) := (Jet.lin (unit i) x).add (Jet.const (-c i) x)
  --> a : ∀ (i : Fin 3), Jet (fun y => inner ℝ (unit i) y + -c.ofLp i) x (unit i + 0) (0 + 0)
  refine ((((a 0).mul (a 0)).add ((a 1).mul (a 1))).add ((a 2).mul (a 2))).to (fun y => ?_) ?_ ?_
  --> y : Space
  --> ⊢ (inner ℝ (unit 0) y + -c.ofLp 0) * (inner ℝ (unit 0) y + -c.ofLp 0) + (inner ℝ (unit 1) y + -c.ofLp 1) * (inner ℝ (unit 1) y + -c.ofLp 1) + (inner ℝ (unit 2) y + -c.ofLp 2) * (inner ℝ (unit 2) y + -c.ofLp 2) = ‖y - c‖ ^ 2
  · rw [Sphere.norm_sq]; simp [inn3, unit]; /-> ⊢ (y.ofLp 0 + -c.ofLp 0) * (y.ofLp 0 + -c.ofLp 0) + (y.ofLp 1 + -c.ofLp 1) * (y.ofLp 1 + -c.ofLp 1) + (y.ofLp 2 + -c.ofLp 2) * (y.ofLp 2 + -c.ofLp 2) = (y.ofLp 0 - c.ofLp 0) ^ 2 + (y.ofLp 1 - c.ofLp 1) ^ 2 + (y.ofLp 2 - c.ofLp 2) ^ 2 -/ ring
  --> ⊢ (inner ℝ (unit 0) x + -c.ofLp 0) • (unit 0 + 0) + (inner ℝ (unit 0) x + -c.ofLp 0) • (unit 0 + 0) + ((inner ℝ (unit 1) x + -c.ofLp 1) • (unit 1 + 0) + (inner ℝ (unit 1) x + -c.ofLp 1) • (unit 1 + 0)) + ((inner ℝ (unit 2) x + -c.ofLp 2) • (unit 2 + 0) + (inner ℝ (unit 2) x + -c.ofLp 2) • (unit 2 + 0)) = 2 • (x - c)
  · ext i; /-> i : Fin 3  ⊢ (… + …).ofLp i = (2 • (x - c)).ofLp i -/ fin_cases i <;> simp [inn3, unit] <;> ring
  --> ⊢ (0 + 0) * (inner ℝ (unit 0) x + -c.ofLp 0) + 2 * inner ℝ (unit 0 + 0) (unit 0 + 0) + (inner ℝ (unit 0) x + -c.ofLp 0) * (0 + 0) + ((0 + 0) * (inner ℝ (unit 1) x + -c.ofLp 1) + 2 * inner ℝ (unit 1 + 0) (unit 1 + 0) + (inner ℝ (unit 1) x + -c.ofLp 1) * (0 + 0)) + ((0 + 0) * (inner ℝ (unit 2) x + -c.ofLp 2) + 2 * inner ℝ (unit 2 + 0) (unit 2 + 0) + (inner ℝ (unit 2) x + -c.ofLp 2) * (0 + 0)) = 6
  · simp [unit]; /-> ⊢ 2 + 2 + 2 = 6 -/ norm_num
theorem Jet.norm {c : Space} (e : x ≠ c) : Jet (fun y => ‖y - c‖) x (‖x - c‖⁻¹ • (x - c)) (2 / ‖x - c‖) := by
  have p : 0 < ‖x - c‖ := by simpa [sub_eq_zero]
  have q : ‖x - c‖^2 ≠ 0 := by positivity
  refine ((Jet.sq c x).comp (Real.contDiffAt_sqrt q) ((eventually_ne_nhds q).mono fun t => Real.hasDerivAt_sqrt)
    ((hasDerivAt_const _ 1).fun_div ((Real.hasDerivAt_sqrt q).const_mul 2) (by positivity))).to (by simp) ?_ ?_
  --> ⊢ (1 / (2 * √(‖x - c‖ ^ 2))) • 2 • (x - c) = ‖x - c‖⁻¹ • (x - c)
  · rw [smul_smul, Real.sqrt_sq p.le]; congr 1; /-> ⊢ 1 / (2 * ‖x - c‖) * 2 = ‖x - c‖⁻¹ -/ field_simp
  --> ⊢ (0 * (2 * √(‖x - c‖ ^ 2)) - 1 * (2 * (1 / (2 * √(‖x - c‖ ^ 2))))) / (2 * √(‖x - c‖ ^ 2)) ^ 2 * inner ℝ (2 • (x - c)) (2 • (x - c)) + 1 / (2 * √(‖x - c‖ ^ 2)) * 6 = 2 / ‖x - c‖
  · rw [real_inner_smul_left, real_inner_smul_right, real_inner_self_eq_norm_sq, Real.sqrt_sq p.le]; field_simp; /-> ⊢ 2 * (0 * 2 * ‖x - c‖ ^ 2 - 1) + 6 = 2 ^ 2 -/ ring
theorem Jet.rad {c : Space} (e : x ≠ c) (n : ℕ) (a : ℝ) : Jet (fun y => ‖y - c‖^n * Real.exp (-a * ‖y - c‖)) x
    ((‖x - c‖^n * Real.exp (-a * ‖x - c‖) * (n / ‖x - c‖ - a) / ‖x - c‖) • (x - c))
    (‖x - c‖^n * Real.exp (-a * ‖x - c‖) * (n * (n+1) / ‖x - c‖^2 - 2 * a * (n+1) / ‖x - c‖ + a^2)) := by
  have p : ‖x - c‖ ≠ 0 := by simpa [sub_eq_zero]
  have d (t : ℝ) (ht : t ≠ 0) : HasDerivAt (fun t => t^n * Real.exp (-a * t)) (t^n * Real.exp (-a * t) * (n / t - a)) t := by
    refine ((hasDerivAt_pow n t).fun_mul ((hasDerivAt_id' t).const_mul (-a)).exp).congr_deriv ?_
    --> ⊢ ↑n * t ^ (n - 1) * Real.exp (-a * t) + t ^ n * (Real.exp (-a * t) * (-a * 1)) = t ^ n * Real.exp (-a * t) * (↑n / t - a)
    cases n; simp; simp only [Nat.add_sub_cancel]; field_simp; /-> ⊢ t * (↑(n✝ + 1) * t ^ n✝ + -(a * t ^ (n✝ + 1))) = t ^ (n✝ + 1) * (↑(n✝ + 1) - a * t) -/ ring
  refine ((Jet.norm e).comp (by fun_prop) ((eventually_ne_nhds p).mono d)
    ((d _ p).fun_mul (((hasDerivAt_const _ (n:ℝ)).fun_div (hasDerivAt_id' _) p).sub_const a))).to (fun _ => rfl) ?_ ?_
  --> ⊢ (… * (↑n / ‖x - c‖ - a)) • ‖x - c‖⁻¹ • (x - c) = (… * (↑n / ‖x - c‖ - a) / ‖x - c‖) • (x - c)
  · rw [smul_smul]; /-> ⊢ (… * ‖x - c‖⁻¹) • (x - c) = (‖x - c‖ ^ n * Real.exp (-a * ‖x - c‖) * (↑n / ‖x - c‖ - a) / ‖x - c‖) • (x - c) -/ rfl
  --> ⊢ (… * (↑n / ‖x - c‖ - a) + … * ((0 * ‖x - c‖ - ↑n * 1) / ‖x - c‖ ^ 2)) * inner ℝ (‖x - c‖⁻¹ • (x - c)) (‖x - c‖⁻¹ • (x - c)) + ‖x - c‖ ^ n * Real.exp (-a * ‖x - c‖) * (↑n / ‖x - c‖ - a) * (2 / ‖x - c‖) = ‖x - c‖ ^ n * Real.exp (-a * ‖x - c‖) * …
  · rw [real_inner_smul_left, real_inner_smul_right, real_inner_self_eq_norm_sq]; field_simp; /-> ⊢ (↑n - a * ‖x - c‖) ^ 2 + (‖x - c‖ * 0 - ↑n) + (↑n - a * ‖x - c‖) * 2 = (↑n + 1) * (↑n - a * ‖x - c‖ * 2) + a ^ 2 * ‖x - c‖ ^ 2 -/ ring
theorem Jet.smul (a : Jet f x g L) (c : ℝ) : Jet (fun y => c * f y) x (c • g) (c * L) := by
  simpa using (Jet.const c x).mul a
theorem Jet.sum {n} {f : ℕ → Space → ℝ} {L : ℕ → ℝ} (a : ∀ i < n, ∃ g, Jet (f i) x g (L i)) : ∃ g, Jet (fun y => ∑ i ∈ range n, f i y) x g (∑ i ∈ range n, L i) := by
  induction n with
  --> a : ∀ i < 0, ∃ g, Jet (f i) x g (L i)
  --> ⊢ ∃ g, Jet (fun y => ∑ i ∈ range 0, f i y) x g (∑ i ∈ range 0, L i)
  | zero => exact ⟨_, Jet.const 0 x⟩
  | succ n ih =>
    --> ih : (∀ i < n, ∃ g, Jet (f i) x g (L i)) → ∃ g, Jet (fun y => ∑ i ∈ range n, f i y) x g (∑ i ∈ range n, L i)
    --> a : ∀ i < n + 1, ∃ g, Jet (f i) x g (L i)
    --> ⊢ ∃ g, Jet (fun y => ∑ i ∈ range (n + 1), f i y) x g (∑ i ∈ range (n + 1), L i)
    obtain ⟨_, p⟩ := ih fun i _ => a i (by omega); obtain ⟨_, q⟩ := a n (by omega)
    --> p : Jet (fun y => ∑ i ∈ range n, f i y) x w✝¹ (∑ i ∈ range n, L i);  q : Jet (f n) x w✝ (L n)
    simp only [sum_range_succ]; /-> ⊢ ∃ g, Jet (fun y => ∑ i ∈ range n, f i y + f n y) x g (∑ i ∈ range n, L i + L n) -/ exact ⟨_, p.add q⟩
end
def Harm (l : ℕ) (P : Space → ℝ) := ContDiff ℝ (⊤ : ℕ∞) P ∧ ∀ x, lap P x = 0 ∧ pd x P x = l * P x
variable {l : ℕ} {P : Space → ℝ}
theorem Harm.jet (h : Harm l P) (x) : ∃ g, Jet P x g 0 ∧ inner ℝ g x = l * P x := by
  have e (v : Space) : pd v P x = inner ℝ (gradient P x) v := by simp [pd, gradient]
  exact ⟨_, ⟨(h.1.of_le (by norm_cast)).contDiffAt, e, (h.2 x).1⟩, by rw [← e, (h.2 x).2]⟩
theorem cd_pd (h : ContDiff ℝ (⊤ : ℕ∞) P) (v) : ContDiff ℝ (⊤ : ℕ∞) (pd v P) :=
  (h.fderiv_right (m := (⊤ : ℕ∞)) le_rfl).clm_apply contDiff_const
theorem cd_d (h : ContDiff ℝ (⊤ : ℕ∞) P) (x) : DifferentiableAt ℝ P x := h.differentiable (by simp) x
theorem Harm.der (h : Harm (l+1) P) (v) : Harm l (pd v P) := by
  have c (a b : Space) {P : Space → ℝ} (h : ContDiff ℝ (⊤ : ℕ∞) P) : pd a (pd b P) = pd b (pd a P) := funext fun x => pd_comm h _
  refine ⟨cd_pd h.1 v, fun x => ⟨?_, ?_⟩⟩
  --> x : Space  ⊢ lap (pd v P) x = 0
  · have : pd v (fun y => lap P y) x = 0 := by simp [fun x => (h.2 x).1, pd]
    unfold lap at *; rw [pd_sum _ fun i _ => cd_d (cd_pd (cd_pd h.1 _) _) _] at this
    --> this : ∑ i, pd v (pd (unit i) (pd (unit i) P)) x = 0  ⊢ ∑ k, pd (unit k) (pd (unit k) (pd v P)) x = 0
    rw [← this]; refine sum_congr rfl fun i _ => ?_
    --> i : Fin 3;  x✝ : i ∈ univ
    --> ⊢ pd (unit i) (pd (unit i) (pd v P)) x = pd v (pd (unit i) (pd (unit i) P)) x
    rw [c _ v h.1, c _ v (cd_pd h.1 _)]
  --> x : Space  ⊢ pd x (pd v P) x = ↑l * pd v P x
  · have : pd v (fun y => ∑ k, y k * pd (unit k) P y) x = (l+1 : ℕ) * pd v P x := by
      simp only [← Sphere.pd_eq_sum, fun x => (h.2 x).2, pd_const_mul]
    have d (k : Fin 3) : DifferentiableAt ℝ (fun y : Space => y k) x := by fun_prop
    have pc (k : Fin 3) : pd v (fun y : Space => y k) x = v k := pd_of_line (d k) (by simpa using ((hasDerivAt_id (0:ℝ)).mul_const (v k)))
    rw [pd_sum _ fun i _ => (d i).fun_mul (cd_d (cd_pd h.1 _) _)] at this
    --> this : ∑ i, pd v (fun i_1 => i_1.ofLp i * pd (unit i) P i_1) x = ↑(l + 1) * pd v P x
    simp only [pd_mul (d _) (cd_d (cd_pd h.1 _) _), pc, sum_add_distrib, fun k => c v (unit k) h.1, ← Sphere.pd_eq_sum] at this
    --> this : pd v P x + pd x (pd v P) x = ↑(l + 1) * pd v P x
    push_cast at this; /-> this : pd v P x + pd x (pd v P) x = (↑l + 1) * pd v P x -/ linarith
theorem Harm.zero (h : Harm 0 P) : ∃ c, P = fun _ => c := by
  refine ⟨P 0, funext fun x => ?_⟩
  --> x : Space  ⊢ P x = P 0
  have := h.1.continuous
  --> this : Continuous P
  obtain ⟨t, ht, e⟩ := exists_hasDerivAt_eq_slope (fun t : ℝ => P (t • x)) (fun t => fderiv ℝ P (t • x) ((1:ℝ) • x)) zero_lt_one (by fun_prop)
    fun t _ => (cd_d h.1 _).hasFDerivAt.comp_hasDerivAt t ((hasDerivAt_id' t).smul_const x)
  --> t : ℝ;  ht : t ∈ Set.Ioo 0 1;  e : (fderiv ℝ P (t • x)) (1 • x) = (P (1 • x) - P (0 • x)) / (1 - 0)
  have := (h.2 (t • x)).2
  --> this : pd (t • x) P (t • x) = ↑0 * P (t • x)
  simp [pd, ht.1.ne'] at this e; /-> this : (fderiv ℝ P (t • x)) x = 0;  e : (fderiv ℝ P (t • x)) x = P x - P 0 -/ linarith
theorem Harm.lin (w : Space) : Harm 1 fun y => inner ℝ w y :=
  ⟨(innerSL ℝ w).contDiff, fun x => ⟨(Jet.lin w x).2.2, by simp [(Jet.lin w x).2.1]⟩⟩
theorem Harm.up (h : Harm (l+1) P) (w : Space) : Harm (l+2) fun y => inner ℝ w y * P y + (-1 / (2*l+3)) * (‖y‖^2 * pd w P y) := by
  refine ⟨((Harm.lin w).1.mul h.1).add (contDiff_const.mul ((contDiff_norm_sq ℝ).mul (h.der w).1)), fun x => ?_⟩
  --> x : Space
  --> ⊢ lap (fun y => …) x = 0 ∧ pd x (fun y => inner ℝ w y * P y + -1 / (2 * ↑l + 3) * (‖y‖ ^ 2 * pd w P y)) x = ↑(l + 2) * (fun y => inner ℝ w y * P y + -1 / (2 * ↑l + 3) * (‖y‖ ^ 2 * pd w P y)) x
  obtain ⟨g, a, e⟩ := h.jet x; obtain ⟨k, b, f⟩ := (h.der w).jet x
  --> g : Space;  a : Jet P x g 0;  e : inner ℝ g x = ↑(l + 1) * P x;  k : Space;  b : Jet (pd w P) x k 0
  --> f : inner ℝ k x = ↑l * pd w P x
  have := ((Jet.lin w x).mul a).add (((Jet.sq 0 x).mul b).smul (-1 / (2*l+3)))
  --> this : Jet (fun y => inner ℝ w y * P y + -1 / (2 * ↑l + 3) * (‖y - 0‖ ^ 2 * pd w P y)) x (P x • w + inner ℝ w x • g + (-1 / (2 * ↑l + 3)) • (pd w P x • 2 • (x - 0) + ‖x - 0‖ ^ 2 • k)) (0 * P x + 2 * inner ℝ w g + inner ℝ w x * 0 + -1 / (2 * ↑l + 3) * (6 * pd w P x + 2 * inner ℝ (2 • (x - 0)) k + ‖x - 0‖ ^ 2 * 0))
  simp only [sub_zero] at this
  --> this : Jet (fun y => inner ℝ w y * P y + -1 / (2 * ↑l + 3) * (‖y‖ ^ 2 * pd w P y)) x (P x • w + inner ℝ w x • g + (-1 / (2 * ↑l + 3)) • (pd w P x • 2 • x + ‖x‖ ^ 2 • k)) (… + -1 / (2 * ↑l + 3) * (6 * pd w P x + 2 * inner ℝ (2 • x) k + ‖x‖ ^ 2 * 0))
  rw [this.2.2, this.2.1]
  --> ⊢ 0 * P x + 2 * inner ℝ w g + inner ℝ w x * 0 + -1 / (2 * ↑l + 3) * (6 * pd w P x + 2 * inner ℝ (2 • x) k + ‖x‖ ^ 2 * 0) = 0 ∧ inner ℝ (P x • w + inner ℝ w x • g + (-1 / (2 * ↑l + 3)) • (pd w P x • 2 • x + ‖x‖ ^ 2 • k)) x = …
  simp only [inner_add_left, real_inner_smul_left, e, f, real_inner_comm k x, real_inner_comm g w, ← a.2.1 w, real_inner_self_eq_norm_sq]
  --> ⊢ 0 * P x + 2 * pd w P x + inner ℝ w x * 0 + -1 / (2 * ↑l + 3) * (6 * pd w P x + 2 * (2 * (↑l * pd w P x)) + ‖x‖ ^ 2 * 0) = 0 ∧ P x * inner ℝ w x + inner ℝ w x * (↑(l + 1) * P x) + -1 / (2 * ↑l + 3) * (pd w P x * (2 * ‖x‖ ^ 2) + ‖x‖ ^ 2 * (↑l * pd w P x)) = ↑(l + 2) * (inner ℝ w x * P x + -1 / (2 * ↑l + 3) * (‖x‖ ^ 2 * pd w P x))
  push_cast; /-> ⊢ … ∧ P x * inner ℝ w x + inner ℝ w x * ((↑l + 1) * P x) + … = (↑l + 2) * … -/ constructor <;> field_simp <;> ring
end G
end
end

-- Module Evl
section
open Finset Filter Topology Numerics MeasureTheory QM
noncomputable section
namespace G
section
variable {α β : Type*} [MeasurableSpace α] [MeasurableSpace β] {μ : Measure α} {ν : Measure β} {f g : α → ℝ} {v w : ℝ}
def Ev (μ : Measure α) (f : α → ℝ) (v : ℝ) := Integrable f μ ∧ ∫ x, f x ∂μ = v
theorem Ev.zero : Ev μ (fun _ => 0) 0 := by simp [Ev]
theorem Ev.add (a : Ev μ f v) (b : Ev μ g w) : Ev μ (fun x => f x + g x) (v + w) := ⟨a.1.add b.1, by rw [integral_add a.1 b.1, a.2, b.2]⟩
theorem Ev.sub (a : Ev μ f v) (b : Ev μ g w) : Ev μ (fun x => f x - g x) (v - w) := ⟨a.1.sub b.1, by rw [integral_sub a.1 b.1, a.2, b.2]⟩
theorem Ev.mul (a : Ev μ f v) (c : ℝ) : Ev μ (fun x => c * f x) (c * v) := ⟨a.1.const_mul c, by rw [integral_const_mul, a.2]⟩
theorem Ev.sum {n} {f : ℕ → α → ℝ} {v : ℕ → ℝ} (a : ∀ i < n, Ev μ (f i) (v i)) : Ev μ (fun x => ∑ i ∈ range n, f i x) (∑ i ∈ range n, v i) := by
  induction n with
  | zero => exact Ev.zero
  | succ n ih => simp only [sum_range_succ]; exact (ih fun i _ => a i (by omega)).add (a n (by omega))
theorem Ev.ae (a : Ev μ f v) (e : ∀ᵐ x ∂μ, f x = g x) (e2 : v = w) : Ev μ g w := ⟨a.1.congr e, by rw [← integral_congr_ae e, a.2, e2]⟩
theorem Ev.to (a : Ev μ f v) (e : ∀ x, f x = g x) (e2 : v = w) : Ev μ g w := a.ae (.of_forall e) e2
theorem Ev.tonelli [SFinite μ] [SFinite ν] {F : α × β → ℝ} (m : Measurable F) (a : Ev μ f v)
    (b : ∀ᵐ x ∂μ, Ev ν (fun y => F (x, y)) (f x) ∧ ∀ᵐ y ∂ν, 0 ≤ F (x, y)) : Ev (μ.prod ν) F v := by
  have : Integrable F (μ.prod ν) := (integrable_prod_iff m.aestronglyMeasurable).2 ⟨b.mono fun _ h => h.1.1, a.1.congr (b.mono fun x h =>
    h.1.2.symm.trans (integral_congr_ae (h.2.mono fun y h => (abs_of_nonneg h).symm)))⟩
  exact ⟨this, by rw [integral_prod _ this, ← a.2]; /-> ⊢ ∫ (x : α), ∫ (y : β), F (x, y) ∂ν ∂μ = ∫ (x : α), f x ∂μ -/ exact integral_congr_ae (b.mono fun _ h => h.1.2)⟩
theorem Ev.swap [SFinite μ] [SFinite ν] {F : α × β → ℝ} (a : Ev (μ.prod ν) F v) : Ev (ν.prod μ) (fun z => F (z.2, z.1)) v :=
  ⟨a.1.swap, (integral_prod_swap F).trans a.2⟩
theorem Ev.fub [SFinite μ] [SFinite ν] {F : α × β → ℝ} (a : Ev (μ.prod ν) F v) : Ev μ (fun x => ∫ y, F (x, y) ∂ν) v :=
  ⟨a.1.integral_prod_left, (integral_prod _ a.1).symm.trans a.2⟩
end
abbrev Rp : Measure ℝ := volume.restrict (Set.Ioi 0)
theorem aeP {p : ℝ → Prop} (h : ∀ r, 0 < r → p r) : ∀ᵐ r ∂(Rp), p r := (ae_restrict_mem measurableSet_Ioi).mono h
theorem Ev.pos {f g v w} (a : Ev Rp f v) (e : ∀ r, 0 < r → f r = g r) (e2 : v = w) : Ev Rp g w := a.ae (aeP e) e2
theorem Ev.sph {f g v w} (a : Ev solidAngle f v) (e : ∀ r, ‖r‖ = 1 → f r = g r) (e2 : v = w) : Ev solidAngle g w := a.ae (Sphere.ae_norm.mono e) e2
theorem Ev.nz {f g : Space → ℝ} {v w} (a : Ev volume f v) (e : ∀ r, r ≠ 0 → f r = g r) (e2 : v = w) : Ev volume g w := a.ae ((volume.ae_ne 0).mono e) e2
theorem Ev.radial {f : Space → ℝ} {v} (a : Ev volume f v) : Ev Rp (fun r => r^2 * ∫ ω, f (r • ω) ∂solidAngle) v := by
  refine ⟨?_, (integral_radius_solidAngle a.1).symm.trans a.2⟩
  --> ⊢ Integrable (fun r => r ^ 2 * ∫ (ω : Space), f (r • ω) ∂solidAngle) Rp
  have hf := a.1
  --> hf : Integrable f volume
  rw [Sphere.volume_eq] at hf
  --> hf : Integrable f (Measure.map (fun p => p.1 • p.2) (Sphere.polar.withDensity fun p => ENNReal.ofReal (p.1 ^ 2)))
  have := ((integrable_withDensity_iff_integrable_smul' (by fun_prop) (by simp)).1 (hf.comp_measurable (by fun_prop))).integral_prod_left
  --> this : Integrable (fun x => ∫ (y : Space), (ENNReal.ofReal ((x, y).1 ^ 2)).toReal • (f ∘ fun p => p.1 • p.2) (x, y) ∂solidAngle) (volume.restrict (Set.Ioi 0))
  simpa [sq_nonneg, integral_const_mul] using this
def hat (x : Space) : Space := ‖x‖⁻¹ • x
theorem hat_norm {x : Space} (h : x ≠ 0) : ‖hat x‖ = 1 := norm_smul_inv_norm h
theorem hat_smul (x : Space) : ‖x‖ • hat x = x := by by_cases h : x = 0 <;> simp [hat, h]
theorem nsm {r : ℝ} {ω : Space} (h : 0 < r) (e : ‖ω‖ = 1) : ‖r • ω‖ = r := by simp [norm_smul, e, h.le]
theorem hsm {r : ℝ} {ω : Space} (h : 0 < r) (e : ‖ω‖ = 1) : hat (r • ω) = ω := by rw [hat, nsm h e, inv_smul_smul₀ h.ne']
@[fun_prop] theorem hat_meas : Measurable hat := by unfold hat; fun_prop
theorem hat_mem (x) : hat x ∈ Metric.closedBall 0 1 := by
  by_cases h : x = 0; simp [hat, h]; simp [hat_norm h]
theorem hat_int {A f : Space → ℝ} (c : Continuous A) (h : Integrable f) : Integrable fun x => A (hat x) * f x := by
  obtain ⟨C, b⟩ := (isCompact_closedBall (0 : Space) 1).exists_bound_of_continuousOn c.continuousOn
  exact h.bdd_mul (c.measurable.comp hat_meas).aestronglyMeasurable (.of_forall fun x => b _ (hat_mem x))
theorem Ev.sep {A : Space → ℝ} {φ a v} (c : Continuous A) (e : ∫ ω, A ω ∂solidAngle = a) (h : Ev Rp φ v) :
    Ev volume (fun x : Space => A (hat x) * (φ ‖x‖ / ‖x‖^2)) (a * v) := by
  have i : Integrable fun x : Space => A (hat x) * (φ ‖x‖ / ‖x‖^2) := hat_int c <|
    (integrable_fun_norm_addHaar volume (f := fun r => φ r / r^2)).2 (h.1.congr (aeP fun r hr => by simp; /-> r : ℝ;  hr : 0 < r  ⊢ φ r = r ^ 2 * (φ r / r ^ 2) -/ field_simp))
  refine ⟨i, ?_⟩
  --> ⊢ ∫ (x : Space), (fun x => A (hat x) * (φ ‖x‖ / ‖x‖ ^ 2)) x = a * v
  rw [integral_radius_solidAngle i]
  --> ⊢ ∫ (r : ℝ) in Set.Ioi 0, r ^ 2 * ∫ (ω : Space), A (hat (r • ω)) * (φ ‖r • ω‖ / ‖r • ω‖ ^ 2) ∂solidAngle = a * v
  refine ((h.mul a).pos (fun r hr => ?_) rfl).2
  --> r : ℝ;  hr : 0 < r
  --> ⊢ a * φ r = r ^ 2 * ∫ (ω : Space), A (hat (r • ω)) * (φ ‖r • ω‖ / ‖r • ω‖ ^ 2) ∂solidAngle
  rw [solidAngle_congr (g := fun ω => A ω * (φ r / r^2)) fun ω o => by rw [hsm hr o, nsm hr o], integral_mul_const, e]; /-> ⊢ a * φ r = r ^ 2 * (a * (φ r / r ^ 2)) -/ field_simp
theorem ev_exp (n : ℕ) {a : ℝ} (h : 0 < a) : Ev Rp (fun r => r^n * Real.exp (-a * r)) (n.factorial / a^(n+1)) :=
  ⟨(Evaluates.exp_moment n h).1, (Evaluates.exp_moment n h).2⟩
theorem ev_mom (n : ℕ) : Ev Rp (fun r => r^n * Real.exp (-56 * r)) (mom1 n) := ev_exp n (by norm_num)
end G
end
end

-- Module Funk
section
open Finset Filter Topology Numerics MeasureTheory QM
noncomputable section
namespace G
def Uu (s : ℝ) (ω η : Space) : ℝ := √(1 + s^2 - 2 * s * inner ℝ ω η)
def FH (s : ℝ) (ω : Space) (K : ℝ → ℝ) (l : ℕ) (c : ℝ) := ∀ P, Harm l P → Ev solidAngle (fun η => K (Uu s ω η) * P η) (4 * Real.pi * c * P ω)
theorem ev_one : Ev solidAngle (fun _ => 1) (4 * Real.pi) := by
  refine ⟨integrable_const _, ?_⟩
  --> ⊢ ∫ (x : Space), (fun x => 1) x ∂solidAngle = 4 * Real.pi
  rw [integral_solidAngle continuous_const]; simp; /-> ⊢ (Real.pi + Real.pi) * (1 + 1) = 4 * Real.pi -/ ring
theorem lamF_zero (n k a) (h : k + n < a) : lamF n k a = 0 := by
  induction n using Nat.strong_induction_on generalizing k a with | _ n ih
  --> ih : ∀ m < n, ∀ (k a : ℕ), k + m < a → lamF m k a = 0
  rw [lamF]
  --> ⊢ (if n = 0 then if a = k then 1 / (2 * ↑k + 1) else 0 else if n = 1 then if a = 0 ∧ k = 0 then 1 else 0 else (lamF (n - 2) k a + if 2 ≤ a then lamF (n - 2) k (a - 2) else 0) - if 1 ≤ a then 2 * ((↑k + 1) * lamF (n - 2) (k + 1) (a - 1) + ↑k * lamF (n - 2) (k - 1) (a - 1)) / (2 * ↑k + 1) else 0) = 0
  by_cases h0 : n = 0; /-> h0 : n = 0 -/ rw [if_pos h0, if_neg (by omega)]
  --> h0 : ¬n = 0
  by_cases h1 : n = 1; /-> h1 : n = 1 -/ rw [if_neg h0, if_pos h1, if_neg (by omega)]
  --> h1 : ¬n = 1
  rw [if_neg h0, if_neg h1, ih, ih, ih, ih]; /-> ⊢ ((0 + if 2 ≤ a then 0 else 0) - if 1 ≤ a then 2 * ((↑k + 1) * 0 + ↑k * 0) / (2 * ↑k + 1) else 0) = 0 -/ simp
  --> ⊢ n - 2 < n
  all_goals omega
section
variable {s : ℝ} {ω : Space} (s0 : 0 < s) (s1 : s < 1) (o : ‖ω‖ = 1)
include s0 s1 o
theorem Uu_pos {η : Space} (e : ‖η‖ = 1) : inner ℝ ω η ≤ 1 ∧ 0 < Uu s ω η ∧ inner ℝ ω η = (1 + s^2 - Uu s ω η^2) / (2*s) := by
  have := real_inner_le_norm ω η; rw [o, e, mul_one] at this
  --> this : inner ℝ ω η ≤ 1
  have p : 0 < 1 + s^2 - 2 * s * inner ℝ ω η := by nlinarith [sq_pos_of_pos (sub_pos.2 s1)]
  refine ⟨this, Real.sqrt_pos.2 p, ?_⟩
  --> ⊢ inner ℝ ω η = (1 + s ^ 2 - Uu s ω η ^ 2) / (2 * s)
  rw [Uu, Real.sq_sqrt p.le]; field_simp; /-> ⊢ inner ℝ ω η * s * 2 = 1 + s ^ 2 - (1 + s ^ 2 - inner ℝ ω η * s * 2) -/ ring
variable {K K' : ℝ → ℝ} {l : ℕ} {P : Space → ℝ}
theorem byp (hK : ∀ u, 0 < u → ContDiffAt ℝ (⊤ : ℕ∞) K u ∧ HasDerivAt K (K' u) u) (h : Harm l P) (v : Space) :
    Ev solidAngle (fun η => (-s * K' (Uu s ω η) / Uu s ω η * (inner ℝ ω v - inner ℝ v η * inner ℝ ω η) - inner ℝ v η * (l+2) * K (Uu s ω η)) * P η + K (Uu s ω η) * pd v P η) 0 := by
  have d0 : 0 < (1-s)^2 := sq_pos_of_pos (sub_pos.2 s1)
  let φ (z : ℝ) := z + (1 - z) * Real.smoothTransition (1 - 2 * z / (1-s)^2)
  have φp (z : ℝ) : 0 < φ z := by
    simp only [φ]
    --> ⊢ 0 < z + (1 - z) * (1 - 2 * z / (1 - s) ^ 2).smoothTransition
    rcases le_or_gt z 0 with h | h
    --> h : z ≤ 0
    · rw [Real.smoothTransition.one_of_one_le (by linarith [div_nonpos_of_nonpos_of_nonneg (by linarith : 2 * z ≤ 0) d0.le])]; /-> ⊢ 0 < z + (1 - z) * 1 -/ linarith
    --> h : 0 < z
    · have a := Real.smoothTransition.nonneg (1 - 2 * z / (1-s)^2); have b := Real.smoothTransition.le_one (1 - 2 * z / (1-s)^2)
      --> a : 0 ≤ (1 - 2 * z / (1 - s) ^ 2).smoothTransition
      --> b : (1 - 2 * z / (1 - s) ^ 2).smoothTransition ≤ 1
      rcases le_total z 1 with k | k <;> nlinarith
  have φc : ContDiff ℝ (⊤ : ℕ∞) φ := contDiff_id.add ((contDiff_const.sub contDiff_id).mul (Real.smoothTransition.contDiff.comp (by fun_prop)))
  let J (t : ℝ) := K √(φ (1 + s^2 - 2 * s * t))
  have Jc : ContDiff ℝ (⊤ : ℕ∞) J := contDiff_iff_contDiffAt.2 fun t => (hK _ (Real.sqrt_pos.2 (φp _))).1.comp t
    ((φc.comp (f := fun t => 1 + s^2 - 2 * s * t) (by fun_prop)).sqrt fun _ => (φp _).ne').contDiffAt
  have Je (t : ℝ) (ht : t ≤ 1) : J =ᶠ[𝓝 t] fun t => K √(1 + s^2 - 2 * s * t) := by
    filter_upwards [(show Continuous fun t => 2 * (1 + s^2 - 2 * s * t) by fun_prop).continuousAt.eventually (lt_mem_nhds (a := (1-s)^2) (by nlinarith))] with t ht
    --> ht✝ : t✝ ≤ 1;  ht : (1 - s) ^ 2 < 2 * (1 + s ^ 2 - 2 * s * t)  ⊢ J t = K √(1 + s ^ 2 - 2 * s * t)
    simp only [J, φ]; rw [Real.smoothTransition.zero_of_nonpos (by linarith [(one_lt_div d0).2 ht])]; /-> ⊢ K √(1 + s ^ 2 - 2 * s * t + (1 - (1 + s ^ 2 - 2 * s * t)) * 0) = K √(1 + s ^ 2 - 2 * s * t) -/ simp
  have Jd := Jc.comp (Harm.lin ω).1
  --> Jd : ContDiff ℝ (↑⊤) (J ∘ fun y => inner ℝ ω y)
  have c : ContDiff ℝ (⊤ : ℕ∞) fun η => J (inner ℝ ω η) * P η := Jd.mul h.1
  refine Ev.sph ⟨integrable_solidAngle ?_, solidAngle_by_parts c v⟩ (fun η e => ?_) rfl
  --> ⊢ Continuous fun x => pd v (fun η => J (inner ℝ ω η) * P η) x - inner ℝ v x * (pd x (fun η => J (inner ℝ ω η) * P η) x + 2 * (J (inner ℝ ω x) * P x))
  · have a := c.continuous_fderiv (by simp)
    --> a : Continuous (fderiv ℝ fun η => J (inner ℝ ω η) * P η)
    exact (a.clm_apply continuous_const).sub ((Harm.lin v).1.continuous.mul ((a.clm_apply continuous_id).add (continuous_const.mul c.continuous)))
  --> η : Space;  e : ‖η‖ = 1
  --> ⊢ pd v (fun η => J (inner ℝ ω η) * P η) η - inner ℝ v η * (pd η (fun η => J (inner ℝ ω η) * P η) η + 2 * (J (inner ℝ ω η) * P η)) = …
  obtain ⟨t1, u, -⟩ := Uu_pos s0 s1 o e
  --> t1 : inner ℝ ω η ≤ 1;  u : 0 < Uu s ω η
  have d := ((hK _ u).2.comp (inner ℝ ω η) ((((hasDerivAt_id' (inner ℝ ω η)).const_mul (2*s)).const_sub (1+s^2)).sqrt (Real.sqrt_pos.1 u).ne')).congr_of_eventuallyEq (Je _ t1)
  --> d : HasDerivAt J (K' (Uu s ω η) * (-(2 * s * 1) / (2 * √(1 + s ^ 2 - 2 * s * inner ℝ ω η)))) (inner ℝ ω η)
  simp only [pd_mul (f := fun η => J (inner ℝ ω η)) (cd_d Jd _) (cd_d h.1 _), pd_comp (f := fun η => inner ℝ ω η) d (Jet.lin ω η).d, (Jet.lin ω η).2.1, (h.2 η).2, (Je _ t1).eq_of_nhds, Uu]
  ring
theorem byp1 (hK : ∀ u, 0 < u → ContDiffAt ℝ (⊤ : ℕ∞) K u ∧ HasDerivAt K (K' u) u) (h : Harm (l+1) P) :
    Ev solidAngle (fun η => -s * K' (Uu s ω η) / Uu s ω η * pd ω P η - (-s * K' (Uu s ω η) / Uu s ω η * inner ℝ ω η + (l+2) * K (Uu s ω η)) * ((l+1 : ℕ) * P η)) 0 := by
  have a (k : Fin 3) := byp s0 s1 o hK (h.der (unit k)) (unit k)
  --> a : ∀ (k : Fin 3), Ev solidAngle (fun η => (-s * K' (Uu s ω η) / Uu s ω η * (inner ℝ ω (unit k) - inner ℝ (unit k) η * inner ℝ ω η) - inner ℝ (unit k) η * (↑l + 2) * K (Uu s ω η)) * pd (unit k) P η + K (Uu s ω η) * pd (unit k) (pd (unit k) P) η) 0
  refine (((a 0).add (a 1)).add (a 2)).to (fun η => ?_) (by simp)
  --> η : Space  ⊢ (long)
  have := (h.2 η).1
  --> this : lap P η = 0  ⊢ (long)
  rw [← (h.2 η).2, Sphere.pd_eq_sum η, Sphere.pd_eq_sum ω]
  simp only [lap, Fin.sum_univ_three, real_inner_comm η (unit _), innu] at this ⊢
  --> this : pd (unit 0) (pd (unit 0) P) η + pd (unit 1) (pd (unit 1) P) η + pd (unit 2) (pd (unit 2) P) η = 0
  --> ⊢ (long)
  linear_combination K (Uu s ω η) * this
theorem fh_inv (l) : FH s ω (·⁻¹) l (s^l / (2*l+1)) ∧ FH s ω (fun u => (u^3)⁻¹) l (s^l / (1 - s^2)) := by
  have q : 0 < 1 - s^2 := by nlinarith
  induction l with
  | zero =>
    --> ⊢ FH s ω (fun x => x⁻¹) 0 (s ^ 0 / (2 * ↑0 + 1)) ∧ FH s ω (fun u => (u ^ 3)⁻¹) 0 (s ^ 0 / (1 - s ^ 2))
    have one : Harm 0 fun _ => 1 := ⟨contDiff_const, fun x => ⟨(Jet.const 1 x).2.2, by simp [pd]⟩⟩
    --> one : Harm 0 fun x => 1
    have z (u : ℝ) (h : 0 < u) : (u+1)^2 - s^2 ≠ 0 := by nlinarith
    have d (u : ℝ) := (((hasDerivAt_id' u).add_const 1).fun_pow 2).sub_const (s^2)
    --> d : ∀ (u : ℝ), HasDerivAt (fun x => (x + 1) ^ 2 - s ^ 2) (↑2 * (u + 1) ^ (2 - 1) * 1) u
    have a := byp s0 s1 o (fun u h => ⟨ContDiffAt.div (n := (⊤ : ℕ∞)) (f := fun _ => (2:ℝ)) (g := fun u : ℝ => (u+1)^2 - s^2) contDiffAt_const (by fun_prop) (z u h), (hasDerivAt_const u (2:ℝ)).fun_div (d u) (z u h)⟩) one ω (K := fun u => 2 / ((u+1)^2 - s^2))
    --> a : Ev solidAngle (fun η => (-s * ((0 * ((Uu s ω η + 1) ^ 2 - s ^ 2) - 2 * (↑2 * (Uu s ω η + 1) ^ (2 - 1) * 1)) / ((Uu s ω η + 1) ^ 2 - s ^ 2) ^ 2) / Uu s ω η * (inner ℝ ω ω - inner ℝ ω η * inner ℝ ω η) - inner ℝ ω η * (↑0 + 2) * (2 / ((Uu s ω η + 1) ^ 2 - s ^ 2))) * 1 + 2 / ((Uu s ω η + 1) ^ 2 - s ^ 2) * pd ω (fun x => 1) η) 0
    have b := byp s0 s1 o (fun u h => ⟨ContDiffAt.div (n := (⊤ : ℕ∞)) (f := fun u : ℝ => u+2) (g := fun u : ℝ => u * ((u+1)^2 - s^2)) (by fun_prop) (by fun_prop) (mul_ne_zero h.ne' (z u h)), ((hasDerivAt_id' u).add_const 2).fun_div ((hasDerivAt_id' u).fun_mul (d u)) (mul_ne_zero h.ne' (z u h))⟩) one ω (K := fun u => (u+2) / (u * ((u+1)^2 - s^2)))
    constructor <;> intro P h <;> obtain ⟨c, rfl⟩ := h.zero
    --> c : ℝ;  h : Harm 0 fun x => c
    --> ⊢ Ev solidAngle (fun η => (fun x => x⁻¹) (Uu s ω η) * (fun x => c) η) (4 * Real.pi * (s ^ 0 / (2 * ↑0 + 1)) * (fun x => c) ω)
    on_goal 1 => refine ((ev_one.sub (a.mul s)).mul c).sph (fun η e => ?_) (by simp; /-> ⊢ c * (4 * Real.pi) = 4 * Real.pi * c -/ ring)
    on_goal 2 => refine ((ev_one.sub (b.mul (2*s))).mul (c / (1 - s^2))).sph (fun η e => ?_) (by ring)
    --> η : Space;  e : ‖η‖ = 1
    --> ⊢ c * (1 - s * ((-s * ((0 * ((Uu s ω η + 1) ^ 2 - s ^ 2) - 2 * (↑2 * (Uu s ω η + 1) ^ (2 - 1) * 1)) / ((Uu s ω η + 1) ^ 2 - s ^ 2) ^ 2) / Uu s ω η * (inner ℝ ω ω - inner ℝ ω η * inner ℝ ω η) - inner ℝ ω η * (↑0 + 2) * (2 / ((Uu s ω η + 1) ^ 2 - s ^ 2))) * 1 + 2 / ((Uu s ω η + 1) ^ 2 - s ^ 2) * pd ω (fun x => 1) η)) = …
    all_goals
      obtain ⟨-, u, t⟩ := Uu_pos s0 s1 o e
      have := z _ u
      simp only [t, real_inner_self_eq_norm_sq, o, (Jet.const 1 η).2.1, inner_zero_left]; push_cast; field_simp; ring
  | succ l ih =>
    --> ih : FH s ω (fun x => x⁻¹) l (s ^ l / (2 * ↑l + 1)) ∧ FH s ω (fun u => (u ^ 3)⁻¹) l (s ^ l / (1 - s ^ 2))
    --> ⊢ FH s ω (fun x => x⁻¹) (l + 1) (s ^ (l + 1) / (2 * ↑(l + 1) + 1)) ∧ FH s ω (fun u => (u ^ 3)⁻¹) (l + 1) (s ^ (l + 1) / (1 - s ^ 2))
    have k1 (u : ℝ) (h : 0 < u) : ContDiffAt ℝ (⊤ : ℕ∞) (·⁻¹) u ∧ HasDerivAt (·⁻¹) (-(u^2)⁻¹) u := ⟨contDiffAt_inv _ h.ne', hasDerivAt_inv h.ne'⟩
    have a1 {P} (h : Harm (l+1) P) := (byp1 s0 s1 o k1 h).mul (-2 / (l+1))
    --> a1 : ∀ {P : Space → ℝ}, Harm (l + 1) P → Ev solidAngle (fun x => -2 / (↑l + 1) * (-s * -(Uu s ω x ^ 2)⁻¹ / Uu s ω x * pd ω P x - (-s * -(Uu s ω x ^ 2)⁻¹ / Uu s ω x * inner ℝ ω x + (↑l + 2) * (Uu s ω x)⁻¹) * (↑(l + 1) * P x))) (-2 / (↑l + 1) * 0)
    have B : FH s ω (fun u => (u^3)⁻¹) (l+1) (s^(l+1) / (1 - s^2)) := fun P h => by
      --> P : Space → ℝ;  h : Harm (l + 1) P
      --> ⊢ Ev solidAngle (fun η => (fun u => (u ^ 3)⁻¹) (Uu s ω η) * P η) (4 * Real.pi * (s ^ (l + 1) / (1 - s ^ 2)) * P ω)
      have a3 := (byp1 s0 s1 o (K := fun u => u) (fun u _ => ⟨contDiffAt_id, hasDerivAt_id' u⟩) h).mul (-2 / (l+1))
      --> a3 : Ev solidAngle (fun x => -2 / (↑l + 1) * (-s * 1 / Uu s ω x * pd ω P x - (-s * 1 / Uu s ω x * inner ℝ ω x + (↑l + 2) * Uu s ω x) * (↑(l + 1) * P x))) (-2 / (↑l + 1) * 0)
      refine (((((((byp s0 s1 o k1 h ω).mul (4*s)).sub a3).add ((a1 h).mul (1+s^2))).sub ((ih.1 _ (h.der ω)).mul (4*s - 2*s/(l+1)))).add
        ((ih.2 _ (h.der ω)).mul (2*s*(1+s^2)/(l+1)))).mul (1/(4*s^2))).sph (fun η e => ?_) ?_
      --> η : Space;  e : ‖η‖ = 1  ⊢ (long)
      · obtain ⟨-, u, t⟩ := Uu_pos s0 s1 o e
        --> u : 0 < Uu s ω η;  t : inner ℝ ω η = (1 + s ^ 2 - Uu s ω η ^ 2) / (2 * s)  ⊢ (long)
        simp only [t, real_inner_self_eq_norm_sq, o]; push_cast; field_simp; ring
      --> ⊢ 1 / (4 * s ^ 2) * (4 * s * 0 - -2 / (↑l + 1) * 0 + (1 + s ^ 2) * (-2 / (↑l + 1) * 0) - (4 * s - 2 * s / (↑l + 1)) * (4 * Real.pi * (s ^ l / (2 * ↑l + 1)) * pd ω P ω) + 2 * s * (1 + s ^ 2) / (↑l + 1) * (4 * Real.pi * (s ^ l / (1 - s ^ 2)) * pd ω P ω)) = … * P ω
      · rw [(h.2 ω).2]; push_cast; field_simp; /-> ⊢ (0 * (4 * s * (↑l + 1) - -2 + -(2 * (1 + s ^ 2))) * (2 * ↑l + 1) - 4 * s * (↑l + 1) * (4 * (↑l + 1) - 2) * Real.pi * s ^ l * P ω) * (1 - s ^ 2) + 4 * s * 2 * (↑l + 1) * (1 + s ^ 2) * Real.pi * s ^ l * (2 * ↑l + 1) * P ω = 4 ^ 2 * s ^ 2 * (↑l + 1) * Real.pi * (2 * ↑l + 1) * P ω * s ^ (l + 1) -/ ring
    refine ⟨fun P h => ?_, B⟩
    --> P : Space → ℝ;  h : Harm (l + 1) P
    --> ⊢ Ev solidAngle (fun η => (fun x => x⁻¹) (Uu s ω η) * P η) (4 * Real.pi * (s ^ (l + 1) / (2 * ↑(l + 1) + 1)) * P ω)
    refine ((((a1 h).sub ((B P h).mul (1+s^2))).add ((ih.2 _ (h.der ω)).mul (2*s/(l+1)))).mul (1/(2*l+3))).sph (fun η e => ?_) ?_
    --> η : Space;  e : ‖η‖ = 1
    --> ⊢ 1 / (2 * ↑l + 3) * (-2 / (↑l + 1) * (-s * -(Uu s ω η ^ 2)⁻¹ / Uu s ω η * pd ω P η - (-s * -(Uu s ω η ^ 2)⁻¹ / Uu s ω η * inner ℝ ω η + (↑l + 2) * (Uu s ω η)⁻¹) * (↑(l + 1) * P η)) - (1 + s ^ 2) * ((fun u => (u ^ 3)⁻¹) (Uu s ω η) * P η) + 2 * s / (↑l + 1) * ((fun u => (u ^ 3)⁻¹) (Uu s ω η) * pd ω P η)) = (fun x => x⁻¹) (Uu s ω η) * P η
    · obtain ⟨-, u, t⟩ := Uu_pos s0 s1 o e
      --> u : 0 < Uu s ω η;  t : inner ℝ ω η = (1 + s ^ 2 - Uu s ω η ^ 2) / (2 * s)
      simp only [t]; push_cast; field_simp; /-> ⊢ -(2 * s * pd ω P η - (↑l + 1) * (1 + s ^ 2 - Uu s ω η ^ 2 + 2 * Uu s ω η ^ 2 * (↑l + 2)) * P η) - (↑l + 1) * (1 + s ^ 2) * P η + 2 * s * pd ω P η = (2 * ↑l + 3) * (↑l + 1) * Uu s ω η ^ 2 * P η -/ ring
    --> ⊢ 1 / (2 * ↑l + 3) * (-2 / (↑l + 1) * 0 - (1 + s ^ 2) * (4 * Real.pi * (s ^ (l + 1) / (1 - s ^ 2)) * P ω) + 2 * s / (↑l + 1) * (4 * Real.pi * (s ^ l / (1 - s ^ 2)) * pd ω P ω)) = … * P ω
    · rw [(h.2 ω).2]; push_cast; field_simp; /-> ⊢ (-(2 * 0 * (1 - s ^ 2)) - (↑l + 1) * (1 + s ^ 2) * 4 * Real.pi * s ^ (l + 1) * P ω + 2 * (↑l + 1) * s * 4 * Real.pi * P ω * s ^ l) * (2 * (↑l + 1) + 1) = (2 * ↑l + 3) * (↑l + 1) * 4 * Real.pi * s ^ (l + 1) * (1 - s ^ 2) * P ω -/ ring
theorem fh_mul {c : ℕ → ℝ} (h : ∀ k, FH s ω K k (c k)) (k : ℕ) :
    FH s ω (fun u => u^2 * K u) k ((1+s^2) * c k - 2 * s * ((k+1) * c (k+1) + k * c (k-1)) / (2*k+1)) := by
  intro P p
  --> P : Space → ℝ;  p : Harm k P
  --> ⊢ Ev solidAngle (fun η => (fun u => u ^ 2 * K u) (Uu s ω η) * P η) (4 * Real.pi * … * P ω)
  cases k with
  | zero =>
    --> p : Harm 0 P
    --> ⊢ Ev solidAngle … (4 * Real.pi * ((1 + s ^ 2) * c 0 - 2 * s * ((↑0 + 1) * c (0 + 1) + ↑0 * c (0 - 1)) / (2 * ↑0 + 1)) * P ω)
    obtain ⟨a, rfl⟩ := p.zero
    --> a : ℝ;  p : Harm 0 fun x => a
    --> ⊢ Ev solidAngle (fun η => (fun u => u ^ 2 * K u) (Uu s ω η) * (fun x => a) η) (… * (fun x => a) ω)
    refine (((h _ _ p).mul (1+s^2)).sub ((h _ _ (Harm.lin ω)).mul (2*s*a))).sph (fun η e => ?_) (by simp [o]; /-> ⊢ (1 + s ^ 2) * (4 * Real.pi * c 0 * a) - 2 * s * a * (4 * Real.pi * c 1) = 4 * Real.pi * ((1 + s ^ 2) * c 0 - 2 * s * c 1) * a -/ ring)
    --> η : Space;  e : ‖η‖ = 1
    --> ⊢ (1 + s ^ 2) * (K (Uu s ω η) * a) - 2 * s * a * (K (Uu s ω η) * inner ℝ ω η) = …
    simp only [(Uu_pos s0 s1 o e).2.2]; field_simp; /-> ⊢ K (Uu s ω η) * a * (1 + s ^ 2 - (1 + s ^ 2 - Uu s ω η ^ 2)) = K (Uu s ω η) * a * Uu s ω η ^ 2 -/ ring
  | succ l =>
    --> l : ℕ;  p : Harm (l + 1) P
    --> ⊢ Ev solidAngle … (4 * Real.pi * ((1 + s ^ 2) * c (l + 1) - 2 * s * ((↑(l + 1) + 1) * c (l + 1 + 1) + ↑(l + 1) * c (l + 1 - 1)) / (2 * ↑(l + 1) + 1)) * P ω)
    refine (((h _ _ p).mul (1+s^2)).sub (((h _ _ (p.up ω)).add ((h _ _ (p.der ω)).mul (1/(2*l+3)))).mul (2*s))).sph (fun η e => ?_) ?_
    --> η : Space;  e : ‖η‖ = 1
    --> ⊢ (1 + s ^ 2) * (K (Uu s ω η) * P η) - 2 * s * (K (Uu s ω η) * (inner ℝ ω η * P η + -1 / (2 * ↑l + 3) * (‖η‖ ^ 2 * pd ω P η)) + 1 / (2 * ↑l + 3) * (K (Uu s ω η) * pd ω P η)) = …
    · simp only [(Uu_pos s0 s1 o e).2.2, e]; field_simp; /-> ⊢ K (Uu s ω η) * ((1 + s ^ 2) * P η * (2 * ↑l + 3) - (P η * (1 + s ^ 2 - Uu s ω η ^ 2) * (2 * ↑l + 3) + -(s * 2 * pd ω P η) + s * 2 * pd ω P η)) = K (Uu s ω η) * P η * Uu s ω η ^ 2 * (2 * ↑l + 3) -/ ring
    --> ⊢ (1 + s ^ 2) * (4 * Real.pi * c (l + 1) * P ω) - 2 * s * (4 * Real.pi * c (l + 2) * (inner ℝ ω ω * P ω + -1 / (2 * ↑l + 3) * (‖ω‖ ^ 2 * pd ω P ω)) + 1 / (2 * ↑l + 3) * (4 * Real.pi * c l * pd ω P ω)) = … * P ω
    · simp only [real_inner_self_eq_norm_sq, o, (p.2 ω).2, Nat.add_sub_cancel]; push_cast; field_simp; /-> ⊢ P ω * ((1 + s ^ 2) * c (l + 1) * (2 * ↑l + 3) - s * 2 * (c (l + 2) * (2 * ↑l + 3 + -(↑l + 1)) + (↑l + 1) * c l)) * (2 * (↑l + 1) + 1) = P ω * (2 * ↑l + 3) * ((1 + s ^ 2) * c (l + 1) * (2 * (↑l + 1) + 1) - s * 2 * (c (l + 2) * (↑l + 1 + 1) + (↑l + 1) * c l)) -/ ring
theorem fh_pow (n k) : FH s ω (fun u => u^n / u) k (∑ a ∈ range (k+n+1), lamF n k a * s^a) := by
  have S (n k : ℕ) : HasSum (fun a => lamF n k a * s^a) (∑ a ∈ range (k+n+1), lamF n k a * s^a) :=
    hasSum_sum_of_ne_finset_zero fun a h => by rw [lamF_zero _ _ _ (by simpa using h), zero_mul]
  have T (m n k : ℕ) : HasSum (fun a => (if m ≤ a then lamF n k (a-m) else 0) * s^a) ((∑ a ∈ range (k+n+1), lamF n k a * s^a) * s^m) := by
    rw [← hasSum_nat_add_iff' m, rz (n := m) fun i h => by simp [h]]
    --> ⊢ HasSum (fun n_1 => (if m ≤ n_1 + m then lamF n k (n_1 + m - m) else 0) * s ^ (n_1 + m)) (… * s ^ m - 0)
    simpa [pow_add, mul_assoc] using (S n k).mul_right (s^m)
  induction n using Nat.twoStepInduction generalizing k with
  | zero =>
    --> ⊢ FH s ω (fun u => u ^ 0 / u) k (∑ a ∈ range (k + 0 + 1), lamF 0 k a * s ^ a)
    convert (fh_inv s0 s1 o k).1 using 1; /-> ⊢ (fun u => u ^ 0 / u) = fun x => x⁻¹ -/ simp
    --> ⊢ ∑ a ∈ range (k + 0 + 1), lamF 0 k a * s ^ a = s ^ k / (2 * ↑k + 1)
    simp [lamF.eq_def 0]; /-> ⊢ (2 * ↑k + 1)⁻¹ * s ^ k = s ^ k / (2 * ↑k + 1) -/ ring
  | one =>
    --> ⊢ FH s ω (fun u => u ^ 1 / u) k (∑ a ∈ range (k + 1 + 1), lamF 1 k a * s ^ a)
    intro P p
    --> P : Space → ℝ;  p : Harm k P
    --> ⊢ Ev solidAngle (fun η => (fun u => u ^ 1 / u) (Uu s ω η) * P η) ((4 * Real.pi * ∑ a ∈ range (k + 1 + 1), lamF 1 k a * s ^ a) * P ω)
    cases k with
    | zero =>
      --> p : Harm 0 P  ⊢ Ev solidAngle … ((4 * Real.pi * ∑ a ∈ range (0 + 1 + 1), lamF 1 0 a * s ^ a) * P ω)
      obtain ⟨a, rfl⟩ := p.zero
      --> a : ℝ;  p : Harm 0 fun x => a
      --> ⊢ Ev solidAngle (fun η => (fun u => u ^ 1 / u) (Uu s ω η) * (fun x => a) η) (… * (fun x => a) ω)
      exact (ev_one.mul a).sph (fun η e => by simp [(Uu_pos s0 s1 o e).2.1.ne']) (by simp [lamF.eq_def 1]; /-> ⊢ a * (4 * Real.pi) = 4 * Real.pi * a -/ ring)
    | succ l =>
      --> l : ℕ;  p : Harm (l + 1) P
      --> ⊢ Ev solidAngle … ((4 * Real.pi * ∑ a ∈ range (l + 1 + 1 + 1), lamF 1 (l + 1) a * s ^ a) * P ω)
      exact ((byp1 s0 s1 o (K := fun _ => 1) (fun u _ => ⟨contDiffAt_const, hasDerivAt_const u 1⟩) p).mul (-1/((l+1)*(l+2)))).sph
        (fun η e => by have := (Uu_pos s0 s1 o e).2.1; push_cast; field_simp; ring) (by simp [lamF.eq_def 1])
  | more n ih _ =>
    --> ih : ∀ (k : ℕ), FH s ω (fun u => u ^ n / u) k (∑ a ∈ range (k + n + 1), lamF n k a * s ^ a)
    --> a✝ : ∀ (k : ℕ), FH s ω (fun u => u ^ (n + 1) / u) k (∑ a ∈ range (k + (n + 1) + 1), lamF (n + 1) k a * s ^ a)
    --> ⊢ FH s ω (fun u => u ^ (n + 2) / u) k (∑ a ∈ range (k + (n + 2) + 1), lamF (n + 2) k a * s ^ a)
    convert fh_mul s0 s1 o ih k using 1; ext; /-> ⊢ x✝ ^ (n + 2) / x✝ = x✝ ^ 2 * (x✝ ^ n / x✝) -/ ring
    --> ⊢ ∑ a ∈ range (k + (n + 2) + 1), lamF (n + 2) k a * s ^ a = (1 + s ^ 2) * ∑ a ∈ range (k + n + 1), lamF n k a * s ^ a - 2 * s * ((↑k + 1) * ∑ a ∈ range (k + 1 + n + 1), lamF n (k + 1) a * s ^ a + ↑k * ∑ a ∈ range (k - 1 + n + 1), lamF n (k - 1) a * s ^ a) / (2 * ↑k + 1)
    refine ((S _ _).unique ((((S n k).add (T 2 n k)).sub ((((T 1 n (k+1)).mul_left (k+1 : ℝ)).add ((T 1 n (k-1)).mul_left (k:ℝ))).mul_left (2/(2*k+1) : ℝ))).congr_fun fun a => ?_)).trans (by ring)
    --> a : ℕ
    --> ⊢ lamF (n + 2) k a * s ^ a = lamF n k a * s ^ a + (if 2 ≤ a then lamF n k (a - 2) else 0) * s ^ a - 2 / (2 * ↑k + 1) * ((↑k + 1) * ((if 1 ≤ a then lamF n (k + 1) (a - 1) else 0) * s ^ a) + ↑k * ((if 1 ≤ a then lamF n (k - 1) (a - 1) else 0) * s ^ a))
    rw [lamF.eq_def (n+2), if_neg (by omega), if_neg (by omega), Nat.add_sub_cancel]; /-> ⊢ ((lamF n k a + if 2 ≤ a then lamF n k (a - 2) else 0) - if 1 ≤ a then 2 * ((↑k + 1) * lamF n (k + 1) (a - 1) + ↑k * lamF n (k - 1) (a - 1)) / (2 * ↑k + 1) else 0) * s ^ a = … -/ split_ifs <;> ring
end
def rho (n a : ℕ) (r s : ℝ) : ℝ := min r s ^ a * max r s ^ n / max r s ^ (a+1)
def lam (n k : ℕ) (r s : ℝ) : ℝ := ∑ a ∈ range (k+n+1), lamC n k a * rho n a r s
theorem funk {r s : ℝ} {ω : Space} {k P} (r0 : 0 < r) (s0 : 0 < s) (ne : r ≠ s) (o : ‖ω‖ = 1) (p : Harm k P) (n) :
    ∫ η, ‖r • ω - s • η‖^n / ‖r • ω - s • η‖ * P η ∂solidAngle = lam n k r s * P ω := by
  have a : 0 < min r s := by positivity
  have b : 0 < max r s := by positivity
  refine (((fh_pow (div_pos a b) ((div_lt_one b).2 (min_lt_max.2 ne)) o n k P p).mul (max r s ^ n / max r s)).sph (fun η e => ?_) ?_).2
  --> η : Space;  e : ‖η‖ = 1
  --> ⊢ max r s ^ n / max r s * ((fun u => u ^ n / u) (Uu (min r s / max r s) ω η) * P η) = …
  · have : ‖r • ω - s • η‖ = max r s * Uu (min r s / max r s) ω η := by
      rw [← Real.sqrt_sq (norm_nonneg _), Uu]; nth_rw 1 [← Real.sqrt_sq b.le]
      --> ⊢ √(‖r • ω - s • η‖ ^ 2) = √(max r s ^ 2) * √(1 + (min r s / max r s) ^ 2 - 2 * (min r s / max r s) * inner ℝ ω η)
      rw [← Real.sqrt_mul (sq_nonneg _), norm_sub_sq_real, nsm r0 o, nsm s0 e, real_inner_smul_left, real_inner_smul_right]; congr 1
      --> ⊢ r ^ 2 - 2 * (r * (s * inner ℝ ω η)) + s ^ 2 = max r s ^ 2 * …
      rcases le_total r s with h | h <;> simp only [min_eq_left, min_eq_right, max_eq_left, max_eq_right, h] <;> field_simp <;> ring
    rw [this]; /-> ⊢ … = (max r s * Uu (min r s / max r s) ω η) ^ n / (max r s * Uu (min r s / max r s) ω η) * P η -/ ring
  --> ⊢ max r s ^ n / max r s * ((4 * Real.pi * ∑ a ∈ range (k + n + 1), lamF n k a * (min r s / max r s) ^ a) * P ω) = lam n k r s * P ω
  · simp only [lam, mul_sum, sum_mul, lamC, rho]; /-> ⊢ ∑ i ∈ range (k + n + 1), max r s ^ n / max r s * (4 * Real.pi * (lamF n k i * (min r s / max r s) ^ i) * P ω) = ∑ i ∈ range (k + n + 1), 4 * Real.pi * lamF n k i * (min r s ^ i * max r s ^ n / max r s ^ (i + 1)) * P ω -/ exact rc fun a _ => by ring
end G
end
end

-- Module Rad
section
open Finset Filter Topology Numerics MeasureTheory QM
noncomputable section
namespace G
theorem ev_beta (a n : ℕ) : ∫ q in (0:ℝ)..1, q^a / (1+q)^n = betaQ a n := by
  have z {q : ℝ} (h : q ∈ Set.uIcc 0 1) : 1 + q ≠ 0 := by simp at h; /-> h : 0 ≤ q ∧ q ≤ 1 -/ linarith
  have I (a n : ℕ) : IntervalIntegrable (fun q : ℝ => q^a / (1+q)^n) volume 0 1 :=
    (ContinuousOn.div (by fun_prop) (by fun_prop) fun q h => pow_ne_zero _ (z h)).intervalIntegrable
  have P (a n : ℕ) : a * (∫ q in (0:ℝ)..1, q^(a-1) / (1+q)^(n+1)) - (n+1) * ∫ q in (0:ℝ)..1, q^a / (1+q)^(n+2) = 1 / 2^(n+1) - 0^a := by
    rw [← intervalIntegral.integral_const_mul, ← intervalIntegral.integral_const_mul, ← intervalIntegral.integral_sub ((I _ _).const_mul _) ((I _ _).const_mul _),
      intervalIntegral.integral_eq_sub_of_hasDerivAt (f := fun q : ℝ => q^a / (1+q)^(n+1)) _ (((I _ _).const_mul _).sub ((I _ _).const_mul _))]
    --> ⊢ 1 ^ a / (1 + 1) ^ (n + 1) - 0 ^ a / (1 + 0) ^ (n + 1) = 1 / 2 ^ (n + 1) - 0 ^ a
    · norm_num
    --> ⊢ ∀ x ∈ Set.uIcc 0 1, HasDerivAt (fun q => q ^ a / (1 + q) ^ (n + 1)) (↑a * (x ^ (a - 1) / (1 + x) ^ (n + 1)) - (↑n + 1) * (x ^ a / (1 + x) ^ (n + 2))) x
    intro q h; have := z h
    --> q : ℝ;  h : q ∈ Set.uIcc 0 1;  this : 1 + q ≠ 0
    --> ⊢ HasDerivAt … (↑a * (q ^ (a - 1) / (1 + q) ^ (n + 1)) - (↑n + 1) * (q ^ a / (1 + q) ^ (n + 2))) q
    refine ((hasDerivAt_pow a q).fun_div (((hasDerivAt_id' q).const_add 1).fun_pow (n+1)) (pow_ne_zero _ this)).congr_deriv ?_
    --> ⊢ (↑a * q ^ (a - 1) * (1 + q) ^ (n + 1) - q ^ a * (↑(n + 1) * (1 + q) ^ (n + 1 - 1) * 1)) / ((1 + q) ^ (n + 1)) ^ 2 = … - …
    simp only [Nat.add_sub_cancel]; push_cast; generalize 1 + q = w at *; field_simp; /-> w : ℝ;  this : w ≠ 0  ⊢ (↑a * q ^ (a - 1) * w ^ (n + 1) - q ^ a * (↑n + 1) * w ^ n) * w ^ (n + 2) = w ^ (n + 1) * (↑a * q ^ (a - 1) * w ^ (n + 2) - w ^ (n + 1) * q ^ a * (↑n + 1)) -/ ring
  induction a using Nat.strong_induction_on generalizing n with | _ a ih
  --> ih : ∀ m < a, ∀ (n : ℕ), ∫ (q : ℝ) in 0..1, q ^ m / (1 + q) ^ n = betaQ m n
  rw [betaQ]
  --> ⊢ … = if n = 0 then 1 / (↑a + 1) else if a = 0 then if n = 1 then Real.log 2 else (1 - 1 / 2 ^ (n - 1)) / (↑n - 1) else if n = 1 then 1 / ↑a - betaQ (a - 1) 1 else (↑a * betaQ (a - 1) (n - 1) - 1 / 2 ^ (n - 1)) / (↑n - 1)
  rcases n with _ | _ | n
  --> ⊢ ∫ (q : ℝ) in 0..1, q ^ a / (1 + q) ^ 0 = if 0 = 0 then 1 / (↑a + 1) else if a = 0 then if 0 = 1 then Real.log 2 else (1 - 1 / 2 ^ (0 - 1)) / (↑0 - 1) else if 0 = 1 then 1 / ↑a - betaQ (a - 1) 1 else (↑a * betaQ (a - 1) (0 - 1) - 1 / 2 ^ (0 - 1)) / (↑0 - 1)
  · simp
  --> ⊢ ∫ (q : ℝ) in 0..1, q ^ a / (1 + q) ^ (0 + 1) = if 0 + 1 = 0 then 1 / (↑a + 1) else if a = 0 then if 0 + 1 = 1 then Real.log 2 else (1 - 1 / 2 ^ (0 + 1 - 1)) / (↑(0 + 1) - 1) else if 0 + 1 = 1 then 1 / ↑a - betaQ (a - 1) 1 else (↑a * betaQ (a - 1) (0 + 1 - 1) - 1 / 2 ^ (0 + 1 - 1)) / (↑(0 + 1) - 1)
  · rcases a with _ | a
    --> ih : ∀ m < 0, ∀ (n : ℕ), ∫ (q : ℝ) in 0..1, q ^ m / (1 + q) ^ n = betaQ m n
    --> ⊢ ∫ (q : ℝ) in 0..1, q ^ 0 / (1 + q) ^ (0 + 1) = if 0 + 1 = 0 then 1 / (↑0 + 1) else if 0 = 0 then … else if 0 + 1 = 1 then 1 / ↑0 - betaQ (0 - 1) 1 else (↑0 * betaQ (0 - 1) (0 + 1 - 1) - 1 / 2 ^ (0 + 1 - 1)) / (↑(0 + 1) - 1)
    · simp [intervalIntegral.integral_comp_add_left (fun x : ℝ => x⁻¹)]; /-> ⊢ Real.log (1 + 1) = Real.log 2 -/ norm_num
    --> ih : ∀ m < a + 1, ∀ (n : ℕ), ∫ (q : ℝ) in 0..1, q ^ m / (1 + q) ^ n = betaQ m n
    --> ⊢ ∫ (q : ℝ) in 0..1, q ^ (a + 1) / (1 + q) ^ (0 + 1) = if 0 + 1 = 0 then 1 / (↑(a + 1) + 1) else if a + 1 = 0 then … else if 0 + 1 = 1 then 1 / ↑(a + 1) - betaQ (a + 1 - 1) 1 else (↑(a + 1) * betaQ (a + 1 - 1) (0 + 1 - 1) - 1 / 2 ^ (0 + 1 - 1)) / (↑(0 + 1) - 1)
    · have := intervalIntegral.integral_add (I (a+1) 1) (I a 1)
      --> this : ∫ (x : ℝ) in 0..1, x ^ (a + 1) / (1 + x) ^ 1 + x ^ a / (1 + x) ^ 1 = (∫ (x : ℝ) in 0..1, x ^ (a + 1) / (1 + x) ^ 1) + ∫ (x : ℝ) in 0..1, x ^ a / (1 + x) ^ 1
      rw [intervalIntegral.integral_congr (g := fun q => q^a) fun q h => by have := z h; beta_reduce; field_simp; ring, ih a (by omega)] at this
      --> this : ∫ (x : ℝ) in 0..1, x ^ a = (∫ (x : ℝ) in 0..1, x ^ (a + 1) / (1 + x) ^ 1) + betaQ a 1
      simp at this ⊢; /-> this : (↑a + 1)⁻¹ = (∫ (x : ℝ) in 0..1, x ^ (a + 1) / (1 + x)) + betaQ a 1  ⊢ ∫ (q : ℝ) in 0..1, q ^ (a + 1) / (1 + q) = (↑a + 1)⁻¹ - betaQ a 1 -/ linarith
  --> ⊢ ∫ (q : ℝ) in 0..1, q ^ a / (1 + q) ^ (n + 1 + 1) = if n + 1 + 1 = 0 then 1 / (↑a + 1) else if a = 0 then if n + 1 + 1 = 1 then Real.log 2 else (1 - 1 / 2 ^ (n + 1 + 1 - 1)) / (↑(n + 1 + 1) - 1) else if n + 1 + 1 = 1 then 1 / ↑a - betaQ (a - 1) 1 else (↑a * betaQ (a - 1) (n + 1 + 1 - 1) - 1 / 2 ^ (n + 1 + 1 - 1)) / (↑(n + 1 + 1) - 1)
  · have := P a n
    --> this : (↑a * ∫ (q : ℝ) in 0..1, q ^ (a - 1) / (1 + q) ^ (n + 1)) - (↑n + 1) * ∫ (q : ℝ) in 0..1, q ^ a / (1 + q) ^ (n + 2) = 1 / 2 ^ (n + 1) - 0 ^ a
    rcases a with _ | a
    --> ih : ∀ m < 0, ∀ (n : ℕ), ∫ (q : ℝ) in 0..1, q ^ m / (1 + q) ^ n = betaQ m n
    --> this : (↑0 * ∫ (q : ℝ) in 0..1, q ^ (0 - 1) / (1 + q) ^ (n + 1)) - (↑n + 1) * ∫ (q : ℝ) in 0..1, q ^ 0 / (1 + q) ^ (n + 2) = 1 / 2 ^ (n + 1) - 0 ^ 0
    --> ⊢ ∫ (q : ℝ) in 0..1, q ^ 0 / (1 + q) ^ (n + 1 + 1) = if n + 1 + 1 = 0 then 1 / (↑0 + 1) else if 0 = 0 then … else if n + 1 + 1 = 1 then 1 / ↑0 - betaQ (0 - 1) 1 else (↑0 * betaQ (0 - 1) (n + 1 + 1 - 1) - 1 / 2 ^ (n + 1 + 1 - 1)) / (↑(n + 1 + 1) - 1)
    · simp at this ⊢; rw [eq_div_iff (by positivity)]; /-> this : -((↑n + 1) * ∫ (q : ℝ) in 0..1, ((1 + q) ^ (n + 2))⁻¹) = (2 ^ (n + 1))⁻¹ - 1  ⊢ (∫ (q : ℝ) in 0..1, ((1 + q) ^ (n + 1 + 1))⁻¹) * (↑n + 1) = 1 - (2 ^ (n + 1))⁻¹ -/ linarith
    --> ih : ∀ m < a + 1, ∀ (n : ℕ), ∫ (q : ℝ) in 0..1, q ^ m / (1 + q) ^ n = betaQ m n
    --> this : (↑(a + 1) * ∫ (q : ℝ) in 0..1, q ^ (a + 1 - 1) / (1 + q) ^ (n + 1)) - (↑n + 1) * ∫ (q : ℝ) in 0..1, q ^ (a + 1) / (1 + q) ^ (n + 2) = 1 / 2 ^ (n + 1) - 0 ^ (a + 1)
    --> ⊢ ∫ (q : ℝ) in 0..1, q ^ (a + 1) / (1 + q) ^ (n + 1 + 1) = if n + 1 + 1 = 0 then 1 / (↑(a + 1) + 1) else if a + 1 = 0 then … else if n + 1 + 1 = 1 then 1 / ↑(a + 1) - betaQ (a + 1 - 1) 1 else (↑(a + 1) * betaQ (a + 1 - 1) (n + 1 + 1 - 1) - 1 / 2 ^ (n + 1 + 1 - 1)) / (↑(n + 1 + 1) - 1)
    · rw [Nat.add_sub_cancel, ih a (by omega)] at this; simp at this ⊢; rw [eq_div_iff (by positivity)]; /-> this : (↑a + 1) * betaQ a (n + 1) - (↑n + 1) * ∫ (q : ℝ) in 0..1, q ^ (a + 1) / (1 + q) ^ (n + 2) = (2 ^ (n + 1))⁻¹  ⊢ (∫ (q : ℝ) in 0..1, q ^ (a + 1) / (1 + q) ^ (n + 1 + 1)) * (↑n + 1) = (↑a + 1) * betaQ a (n + 1) - (2 ^ (n + 1))⁻¹ -/ linarith
theorem ev_io {f : ℝ → ℝ} {r} (h : 0 ≤ r) (c : ContinuousOn f (Set.Icc 0 r)) : Ev (volume.restrict (Set.Ioc 0 r)) f (∫ s in 0..r, f s) :=
  ⟨c.integrableOn_Icc.mono_set Set.Ioc_subset_Icc_self, (intervalIntegral.integral_of_le h).symm⟩
theorem Ev.low {f : ℝ → ℝ} {r v} (h : Ev (volume.restrict (Set.Ioc 0 r)) f v) : Ev Rp (fun s => if s ≤ r then f s else 0) v := by
  refine Ev.to (f := (Set.Iic r).indicator f) ?_ (by simp [Set.indicator]) rfl
  --> ⊢ Ev Rp ((Set.Iic r).indicator f) v
  rwa [Ev, integrable_indicator_iff measurableSet_Iic, integral_indicator measurableSet_Iic, IntegrableOn, Measure.restrict_restrict measurableSet_Iic, Set.Iic_inter_Ioi]
theorem ev_tri (n i a b : ℕ) : Ev (Rp.prod Rp) (fun z => if z.2 ≤ z.1 then z.1^(i+n) / z.1^(a+1) * z.2^(b+a) * (Real.exp (-56 * z.1) * Real.exp (-56 * z.2)) else 0)
    (mom1 (i+b+n) * betaQ (b+a) (i+b+n+1)) := by
  have A := (ev_io (f := fun q => q^(b+a) / (1+q)^(i+b+n+1)) zero_le_one (ContinuousOn.div (by fun_prop) (by fun_prop) fun q h => by have := h.1; positivity)).mul (mom1 (i+b+n))
  --> A : Ev (volume.restrict (Set.Ioc 0 1)) (fun x => mom1 (i + b + n) * (x ^ (b + a) / (1 + x) ^ (i + b + n + 1))) (mom1 (i + b + n) * ∫ (s : ℝ) in 0..1, s ^ (b + a) / (1 + s) ^ (i + b + n + 1))
  rw [ev_beta] at A
  --> A : Ev (volume.restrict (Set.Ioc 0 1)) … (mom1 (i + b + n) * betaQ (b + a) (i + b + n + 1))
  have B := (A.tonelli (ν := Rp) (F := fun z => z.1^(b+a) * (z.2^(i+b+n) * Real.exp (-(56 * (1 + z.1)) * z.2))) (by fun_prop) (by
    --> ⊢ ∀ᵐ (x : ℝ) ∂volume.restrict (Set.Ioc 0 1), Ev Rp (fun y => (x, y).1 ^ (b + a) * ((x, y).2 ^ (i + b + n) * Real.exp (-(56 * (1 + (x, y).1)) * (x, y).2))) (mom1 (i + b + n) * (x ^ (b + a) / (1 + x) ^ (i + b + n + 1))) ∧ ∀ᵐ (y : ℝ) ∂ Rp, 0 ≤ (x, y).1 ^ (b + a) * ((x, y).2 ^ (i + b + n) * Real.exp (-(56 * (1 + (x, y).1)) * (x, y).2))
    filter_upwards [ae_restrict_mem measurableSet_Ioc] with q ⟨h, _⟩
    --> q : ℝ;  h : 0 < q;  right✝ : q ≤ 1
    --> ⊢ Ev Rp (fun y => q ^ (b + a) * (y ^ (i + b + n) * Real.exp (-(56 * (1 + q)) * y))) (mom1 (i + b + n) * (q ^ (b + a) / (1 + q) ^ (i + b + n + 1))) ∧ ∀ᵐ (y : ℝ) ∂ Rp, 0 ≤ q ^ (b + a) * (y ^ (i + b + n) * Real.exp (-(56 * (1 + q)) * y))
    exact ⟨((ev_exp (i+b+n) (a := 56 * (1+q)) (by positivity)).mul (q^(b+a))).to (fun _ => rfl) (by unfold mom1; rw [mul_pow]; field_simp), aeP fun r h => by positivity⟩)).swap.fub
  --> B : Ev Rp (fun x => ∫ (y : ℝ) in Set.Ioc 0 1, ((x, y).2, (x, y).1).1 ^ (b + a) * (((x, y).2, (x, y).1).2 ^ (i + b + n) * Real.exp (-(56 * (1 + ((x, y).2, (x, y).1).1)) * ((x, y).2, (x, y).1).2))) (mom1 (i + b + n) * betaQ (b + a) (i + b + n + 1))
  refine B.tonelli (Measurable.ite (measurableSet_le measurable_snd measurable_fst) (by fun_prop) measurable_const) (aeP fun r h => ⟨?_, aeP fun s k => by dsimp only; /-> r : ℝ;  h : 0 < r;  s : ℝ;  k : 0 < s  ⊢ 0 ≤ if s ≤ r then r ^ (i + n) / r ^ (a + 1) * s ^ (b + a) * (Real.exp (-56 * r) * Real.exp (-56 * s)) else 0 -/ split_ifs <;> positivity⟩)
  --> r : ℝ;  h : 0 < r
  --> ⊢ Ev Rp (fun y => if (r, y).2 ≤ (r, y).1 then (r, y).1 ^ (i + n) / (r, y).1 ^ (a + 1) * (r, y).2 ^ (b + a) * (Real.exp (-56 * (r, y).1) * Real.exp (-56 * (r, y).2)) else 0) (∫ (y : ℝ) in Set.Ioc 0 1, ((r, y).2, (r, y).1).1 ^ (b + a) * (((r, y).2, (r, y).1).2 ^ (i + b + n) * Real.exp (-(56 * (1 + ((r, y).2, (r, y).1).1)) * ((r, y).2, (r, y).1).2)))
  refine Ev.low ((ev_io h.le (by dsimp only; fun_prop)).to (fun _ => rfl) ?_)
  --> ⊢ ∫ (s : ℝ) in 0..r, (r, s).1 ^ (i + n) / (r, s).1 ^ (a + 1) * (r, s).2 ^ (b + a) * (Real.exp (-56 * (r, s).1) * Real.exp (-56 * (r, s).2)) = ∫ (y : ℝ) in Set.Ioc 0 1, …
  rw [← intervalIntegral.integral_of_le zero_le_one]
  --> ⊢ … = ∫ (x : ℝ) in 0..1, ((r, x).2, (r, x).1).1 ^ (b + a) * (((r, x).2, (r, x).1).2 ^ (i + b + n) * Real.exp (-(56 * (1 + ((r, x).2, (r, x).1).1)) * ((r, x).2, (r, x).1).2))
  have e (f : ℝ → ℝ) : ∫ s in 0..r, f s = ∫ q in 0..1, r * f (r * q) := by simp [h.ne']
  rw [e]; congr 1; ext q; dsimp only
  --> q : ℝ
  --> ⊢ r * (r ^ (i + n) / r ^ (a + 1) * (r * q) ^ (b + a) * (Real.exp (-56 * r) * Real.exp (-56 * (r * q)))) = q ^ (b + a) * (r ^ (i + b + n) * Real.exp (-(56 * (1 + q)) * r))
  rw [← Real.exp_add, show -56 * r + -56 * (r*q) = -(56 * (1+q)) * r by ring]; generalize Real.exp _ = z; field_simp; /-> z : ℝ  ⊢ r * r ^ (i + n) * (r * q) ^ (b + a) * z = r ^ (a + 1) * z * q ^ (b + a) * r ^ (i + b + n) -/ ring
def re (i : ℕ) (r : ℝ) : ℝ := r^i * Real.exp (-56 * r)
theorem ev_rho (n a i j : ℕ) : Ev (Rp.prod Rp) (fun z => re i z.1 * (re j z.2 * (min z.1 z.2 ^ a * max z.1 z.2 ^ n / max z.1 z.2 ^ (a+1))))
    (mom1 (i+j+n) * (betaQ (j+a) (i+j+n+1) + betaQ (i+a) (i+j+n+1))) := by
  refine ((ev_tri n i a j).add (ev_tri n j a i).swap).ae ?_ (by rw [add_comm j i]; /-> ⊢ mom1 (i + j + n) * betaQ (j + a) (i + j + n + 1) + mom1 (i + j + n) * betaQ (i + a) (i + j + n + 1) = mom1 (i + j + n) * … -/ ring)
  have : ∀ᵐ z ∂(Rp.prod Rp), z.2 ≠ z.1 := (Measure.ae_prod_iff_ae_ae (measurableSet_eq_fun measurable_snd measurable_fst).compl).2 (.of_forall fun r => Rp.ae_ne r)
  filter_upwards [this] with z h
  --> z : ℝ × ℝ;  h : z.2 ≠ z.1
  --> ⊢ ((if z.2 ≤ z.1 then z.1 ^ (i + n) / z.1 ^ (a + 1) * z.2 ^ (j + a) * (Real.exp (-56 * z.1) * Real.exp (-56 * z.2)) else 0) + if z.1 ≤ z.2 then z.2 ^ (j + n) / z.2 ^ (a + 1) * z.1 ^ (i + a) * (Real.exp (-56 * z.2) * Real.exp (-56 * z.1)) else 0) = …
  rcases h.lt_or_gt with h | h <;> simp only [h.le, h.not_ge, if_true, if_false, min_eq_left, min_eq_right, max_eq_left, max_eq_right, re] <;> ring
theorem ev_hi (m : ℕ) {r : ℝ} (h : 0 < r) : Ev Rp (fun s => if r < s then re m s else 0) (Real.exp (-56 * r) * ∑ b ∈ range (m+1), gamI m b * r^b) := by
  have := Evaluates.exp_tail m (a := 56) (by norm_num) h.le
  --> this : Evaluates (Set.Ioi r) (fun r => r ^ m * Real.exp (-56 * r)) (qm_exp_tail m 56 r)
  refine Ev.to (f := (Set.Ioi r).indicator (re m)) (v := qm_exp_tail m 56 r) ?_ (by simp [Set.indicator]) ?_
  --> ⊢ Ev Rp ((Set.Ioi r).indicator (re m)) (qm_exp_tail m 56 r)
  · rw [Ev, integrable_indicator_iff measurableSet_Ioi, integral_indicator measurableSet_Ioi, IntegrableOn, Measure.restrict_restrict measurableSet_Ioi, Set.Ioi_inter_Ioi, max_eq_left h.le]
    --> ⊢ Integrable (re m) (volume.restrict (Set.Ioi r)) ∧ ∫ (x : ℝ) in Set.Ioi r, re m x ∂volume = qm_exp_tail m 56 r
    exact ⟨this.1, this.2⟩
  --> ⊢ qm_exp_tail m 56 r = Real.exp (-56 * r) * ∑ b ∈ range (m + 1), gamI m b * r ^ b
  simp only [qm_exp_tail, qm_exp_moment, mul_sum, gamI]; refine rc fun b hb => ?_
  --> b : ℕ;  hb : b < m + 1
  --> ⊢ ↑m.factorial / 56 ^ (m + 1) * (Real.exp (-56 * r) * ((56 * r) ^ b / ↑b.factorial)) = Real.exp (-56 * r) * (↑m.factorial / ↑b.factorial / 56 ^ (m + 1 - b) * r ^ b)
  rw [pow_sub₀ _ (by norm_num) hb.le, mul_pow]; /-> ⊢ ↑m.factorial / 56 ^ (m + 1) * (Real.exp (-56 * r) * (56 ^ b * r ^ b / ↑b.factorial)) = Real.exp (-56 * r) * (↑m.factorial / ↑b.factorial / (56 ^ (m + 1) * (56 ^ b)⁻¹) * r ^ b) -/ field_simp
theorem sum_at {N k : ℕ} (h : k < N) (c : ℝ) (f : ℕ → ℝ) : ∑ i ∈ range N, (if k = i then c else 0) * f i = c * f k := by simp [h]
theorem ev_pot {n k j : ℕ} (h1 : k + 1 ≤ j) (h2 : k ≤ 3) (h3 : j + n < 64) {r : ℝ} (h : 0 < r) :
    Ev Rp (fun s => re j s * ∑ a ∈ range (k+n+1), lamC n k a * (min r s ^ a * max r s ^ n / max r s ^ (a+1)))
      (∑ e ∈ range 2, ∑ i ∈ range 67, potC n k j e i * (r^i / r^4 * Real.exp (-56 * r)^e)) := by
  refine (Ev.sum fun a (_ : a < k+n+1) => ((((ev_mom (j+a)).sub (ev_hi (j+a) h)).mul (r^n / r^(a+1))).add ((ev_hi (j+n-1-a) h).mul (r^a))).mul (lamC n k a)).pos (fun s s0 => ?_) ?_
  --> s : ℝ;  s0 : 0 < s
  --> ⊢ ∑ i ∈ range (k + n + 1), lamC n k i * (r ^ n / r ^ (i + 1) * (s ^ (j + i) * Real.exp (-56 * s) - if r < s then re (j + i) s else 0) + r ^ i * if r < s then re (j + n - 1 - i) s else 0) = …
  · rw [mul_sum]; refine rc fun a ha => ?_
    --> a : ℕ;  ha : a < k + n + 1
    --> ⊢ lamC n k a * (r ^ n / r ^ (a + 1) * (s ^ (j + a) * Real.exp (-56 * s) - if r < s then re (j + a) s else 0) + r ^ a * if r < s then re (j + n - 1 - a) s else 0) = re j s * (lamC n k a * …)
    split_ifs with l
    --> l : r < s
    --> ⊢ lamC n k a * (r ^ n / r ^ (a + 1) * (s ^ (j + a) * Real.exp (-56 * s) - re (j + a) s) + r ^ a * re (j + n - 1 - a) s) = …
    · rw [min_eq_left l.le, max_eq_right l.le, Nat.sub_sub]; simp only [re]; rw [pow_sub₀ _ s0.ne' (by omega)]; /-> ⊢ lamC n k a * (r ^ n / r ^ (a + 1) * (s ^ (j + a) * Real.exp (-56 * s) - s ^ (j + a) * Real.exp (-56 * s)) + r ^ a * (s ^ (j + n) * (s ^ (1 + a))⁻¹ * Real.exp (-56 * s))) = s ^ j * Real.exp (-56 * s) * (lamC n k a * (r ^ a * s ^ n / s ^ (a + 1))) -/ ring
    --> l : ¬r < s
    --> ⊢ lamC n k a * (r ^ n / r ^ (a + 1) * (s ^ (j + a) * Real.exp (-56 * s) - 0) + r ^ a * 0) = …
    · rw [min_eq_right (not_lt.1 l), max_eq_left (not_lt.1 l), re]; /-> ⊢ … = s ^ j * Real.exp (-56 * s) * (lamC n k a * (s ^ a * r ^ n / r ^ (a + 1))) -/ ring
  --> ⊢ ∑ i ∈ range (k + n + 1), lamC n k i * (r ^ n / r ^ (i + 1) * (mom1 (j + i) - Real.exp (-56 * r) * ∑ b ∈ range (j + i + 1), gamI (j + i) b * r ^ b) + r ^ i * (Real.exp (-56 * r) * ∑ b ∈ range (j + n - 1 - i + 1), gamI (j + n - 1 - i) b * r ^ b)) = ∑ e ∈ range 2, …
  have sw (m : ℕ) (F : ℕ → ℕ → ℝ) (f : ℕ → ℝ) : ∑ i ∈ range 67, (∑ a ∈ range m, F a i) * f i = ∑ a ∈ range m, ∑ i ∈ range 67, F a i * f i := by
    simp only [sum_mul]; /-> ⊢ ∑ x ∈ range 67, ∑ i ∈ range m, F i x * f x = ∑ a ∈ range m, ∑ i ∈ range 67, F a i * f i -/ exact sum_comm
  rw [sum_range_succ _ 1, sum_range_one]; simp only [potC, sw, if_true, one_ne_zero, if_false]
  --> ⊢ … = ∑ a ∈ range (k + n + 1), ∑ i ∈ range 67, (lamC n k a * if n + 3 - a = i then gamI (j + a) 0 else 0) * (r ^ i / r ^ 4 * Real.exp (-56 * r) ^ 0) + ∑ a ∈ range (k + n + 1), ∑ i ∈ range 67, lamC n k a * ((∑ b ∈ range (j + n - 1 - a + 1), if a + b + 4 = i then gamI (j + n - 1 - a) b else 0) - ∑ b ∈ range (j + a + 1), if n + 3 - a + b = i then gamI (j + a) b else 0) * (r ^ i / r ^ 4 * Real.exp (-56 * r) ^ 1)
  rw [← sum_add_distrib]; refine rc fun a ha => ?_
  --> a : ℕ;  ha : a < k + n + 1
  --> ⊢ lamC n k a * (r ^ n / r ^ (a + 1) * (mom1 (j + a) - Real.exp (-56 * r) * ∑ b ∈ range (j + a + 1), gamI (j + a) b * r ^ b) + r ^ a * (Real.exp (-56 * r) * ∑ b ∈ range (j + n - 1 - a + 1), gamI (j + n - 1 - a) b * r ^ b)) = … + …
  simp only [mul_assoc (lamC _ _ _), ← mul_sum _ _ (lamC _ _ _), sub_mul, sum_sub_distrib, sw]
  --> ⊢ … = lamC n k a * ∑ i ∈ range 67, (if n + 3 - a = i then gamI (j + a) 0 else 0) * … + lamC n k a * (∑ a_1 ∈ range (j + n - 1 - a + 1), ∑ i ∈ range 67, (if a + a_1 + 4 = i then gamI (j + n - 1 - a) a_1 else 0) * … - ∑ a_1 ∈ range (j + a + 1), ∑ i ∈ range 67, (if n + 3 - a + a_1 = i then gamI (j + a) a_1 else 0) * (r ^ i / r ^ 4 * Real.exp (-56 * r) ^ 1))
  have e : r^(n+3-a) = r^n / r^(a+1) * r^4 := by rw [pow_sub₀ _ h.ne' (by omega)]; field_simp; /-> ⊢ r ^ (n + 3) * r ^ (a + 1) = r ^ a * r ^ n * r ^ 4 -/ ring
  rw [sum_at (by omega), ← mul_add]; congr 1
  --> ⊢ … + … = gamI (j + a) 0 * (r ^ (n + 3 - a) / r ^ 4 * Real.exp (-56 * r) ^ 0) + …
  rw [mul_sub, sub_add_eq_add_sub, add_sub_assoc]; simp only [mul_sum]; refine congrArg₂ _ ?_ (congrArg₂ _ (rc fun b hb => ?_) (rc fun b hb => ?_))
  --> ⊢ r ^ n / r ^ (a + 1) * mom1 (j + a) = gamI (j + a) 0 * (r ^ (n + 3 - a) / r ^ 4 * Real.exp (-56 * r) ^ 0)
  · rw [e]; simp [gamI, mom1]; /-> ⊢ r ^ n / r ^ (a + 1) * (↑(j + a).factorial / 56 ^ (j + a + 1)) = ↑(j + a).factorial / 56 ^ (j + a + 1) * (r ^ n / r ^ (a + 1) * r ^ 4 / r ^ 4) -/ field_simp
  --> b : ℕ;  hb : b < j + n - 1 - a + 1
  --> ⊢ r ^ a * (Real.exp (-56 * r) * (gamI (j + n - 1 - a) b * r ^ b)) = ∑ i ∈ range 67, (if a + b + 4 = i then gamI (j + n - 1 - a) b else 0) * …
  · rw [sum_at (by omega)]; field_simp; /-> ⊢ r ^ a * r ^ 4 * gamI (j + n - 1 - a) b * r ^ b = gamI (j + n - 1 - a) b * r ^ (a + b + 4) -/ ring
  --> b : ℕ;  hb : b < j + a + 1
  --> ⊢ r ^ n / r ^ (a + 1) * (Real.exp (-56 * r) * (gamI (j + a) b * r ^ b)) = ∑ i ∈ range 67, (if n + 3 - a + b = i then gamI (j + a) b else 0) * …
  · rw [sum_at (by omega), pow_add _ _ b, e]; /-> ⊢ … = gamI (j + a) b * (r ^ n / r ^ (a + 1) * r ^ 4 * r ^ b / r ^ 4 * Real.exp (-56 * r) ^ 1) -/ field_simp
section
variable {γ : ℝ} {F H f g : ℝ → ℝ} {v w : ℝ}
def FL (γ : ℝ) (F : ℝ → ℝ) (v : ℝ) := ∃ (p : Polynomial ℝ) (c : ℝ), Tendsto (fun r => F r - (r⁻¹ * p.eval r⁻¹ + c * (Real.log r - γ))) (𝓝[>] 0) (𝓝 v)
theorem FL.of (h : Tendsto F (𝓝[>] 0) (𝓝 v)) : FL γ F v := ⟨0, 0, by simpa⟩
theorem FL.lin (a : FL γ F v) (b : FL γ H w) (x y : ℝ) : FL γ (fun r => x * F r + y * H r) (x * v + y * w) := by
  obtain ⟨p, c, a⟩ := a; obtain ⟨q, d, b⟩ := b
  --> p : Polynomial ℝ;  c : ℝ
  --> a : Tendsto (fun r => F r - (r⁻¹ * Polynomial.eval r⁻¹ p + c * (Real.log r - γ))) (𝓝[>] 0) (𝓝 v)
  --> q : Polynomial ℝ;  d : ℝ
  --> b : Tendsto (fun r => H r - (r⁻¹ * Polynomial.eval r⁻¹ q + d * (Real.log r - γ))) (𝓝[>] 0) (𝓝 w)
  exact ⟨x • p + y • q, x * c + y * d, ((a.const_mul x).add (b.const_mul y)).congr fun r => by simp; /-> r : ℝ  ⊢ x * (F r - (r⁻¹ * Polynomial.eval r⁻¹ p + c * (Real.log r - γ))) + y * (H r - (r⁻¹ * Polynomial.eval r⁻¹ q + d * (Real.log r - γ))) = x * F r + y * H r - (r⁻¹ * (x * Polynomial.eval r⁻¹ p + y * Polynomial.eval r⁻¹ q) + (x * c + y * d) * (Real.log r - γ)) -/ ring⟩
theorem FL.eq (a : FL γ F v) (h : Tendsto F (𝓝[>] 0) (𝓝 w)) : w = v := by
  obtain ⟨p, c, a⟩ := a
  --> p : Polynomial ℝ;  c : ℝ
  --> a : Tendsto (fun r => F r - (r⁻¹ * Polynomial.eval r⁻¹ p + c * (Real.log r - γ))) (𝓝[>] 0) (𝓝 v)
  have t : Tendsto (fun z => z * p.eval z - c * (Real.log z + γ)) atTop (𝓝 (w - v)) := ((h.sub a).comp tendsto_inv_atTop_nhdsGT_zero).congr fun z => by simp; /-> z : ℝ  ⊢ z * Polynomial.eval z p + c * (-Real.log z - γ) = z * Polynomial.eval z p - c * (Real.log z + γ) -/ ring
  have l := Real.isLittleO_log_id_atTop.tendsto_div_nhds_zero
  --> l : Tendsto (fun x => Real.log x / id x) atTop (𝓝 0)
  have : Tendsto (fun z => p.eval z) atTop (𝓝 (0 + c * 0)) := (((t.add_const (c * γ)).div_atTop tendsto_id).add (l.const_mul c)).congr' (by
    --> ⊢ (fun x => (x * Polynomial.eval x p - c * (Real.log x + γ) + c * γ) / id x + c * (Real.log x / id x)) =ᶠ[atTop] fun z => Polynomial.eval z p
    filter_upwards [eventually_gt_atTop 0] with z hz; simp only [id]; field_simp; /-> z : ℝ;  hz : 0 < z  ⊢ z * Polynomial.eval z p - c * (Real.log z + γ) + c * γ + c * Real.log z = z * Polynomial.eval z p -/ ring)
  obtain rfl : p = 0 := by simpa using (p.tendsto_nhds_iff.1 this).1
  obtain rfl : c = 0 := by
    have : Tendsto (fun _ : ℝ => -c) atTop (𝓝 0) := ((t.add_const (c * γ)).div_atTop Real.tendsto_log_atTop).congr' (by
      --> ⊢ (fun x => (x * Polynomial.eval x 0 - c * (Real.log x + γ) + c * γ) / Real.log x) =ᶠ[atTop] fun x => -c
      filter_upwards [eventually_gt_atTop 1] with z hz; have := Real.log_pos hz; simp; field_simp; /-> z : ℝ;  hz : 1 < z;  this : 0 < Real.log z  ⊢ c * (-(Real.log z + γ) + γ) = -(c * Real.log z) -/ ring)
    --> this : Tendsto (fun x => -c) atTop (𝓝 0)
    simpa using this
  have : 0 = w - v := by simpa using t
  linarith
def FP (γ : ℝ) (f : ℝ → ℝ) (v : ℝ) := ∃ F, (∀ r, 0 < r → HasDerivAt F (-f r) r) ∧ Tendsto F atTop (𝓝 0) ∧ FL γ F v
theorem FP.lin (a : FP γ f v) (b : FP γ g w) (x y : ℝ) : FP γ (fun r => x * f r + y * g r) (x * v + y * w) := by
  obtain ⟨F, a1, a2, a3⟩ := a; obtain ⟨H, b1, b2, b3⟩ := b
  --> F : ℝ → ℝ;  a1 : ∀ (r : ℝ), 0 < r → HasDerivAt F (-f r) r;  a2 : Tendsto F atTop (𝓝 0);  a3 : FL γ F v
  --> H : ℝ → ℝ;  b1 : ∀ (r : ℝ), 0 < r → HasDerivAt H (-g r) r;  b2 : Tendsto H atTop (𝓝 0);  b3 : FL γ H w
  exact ⟨_, fun r h => (((a1 r h).const_mul x).fun_add ((b1 r h).const_mul y)).congr_deriv (by ring), by simpa using (a2.const_mul x).add (b2.const_mul y), a3.lin b3 x y⟩
theorem FP.to (a : FP γ f v) (e : ∀ r, 0 < r → f r = g r) (e2 : v = w) : FP γ g w := by
  obtain ⟨F, a1, a2, a3⟩ := a; /-> F : ℝ → ℝ;  a1 : ∀ (r : ℝ), 0 < r → HasDerivAt F (-f r) r;  a2 : Tendsto F atTop (𝓝 0);  a3 : FL γ F v -/ exact ⟨F, fun r h => e r h ▸ a1 r h, a2, e2 ▸ a3⟩
theorem FP.mul (a : FP γ f v) (x : ℝ) : FP γ (fun r => x * f r) (x * v) := by simpa using a.lin a x 0
theorem FP.sum {n} {f : ℕ → ℝ → ℝ} {v : ℕ → ℝ} (a : ∀ i < n, FP γ (f i) (v i)) : FP γ (fun x => ∑ i ∈ range n, f i x) (∑ i ∈ range n, v i) := by
  induction n with
  --> a : ∀ i < 0, FP γ (f i) (v i)  ⊢ FP γ (fun x => ∑ i ∈ range 0, f i x) (∑ i ∈ range 0, v i)
  | zero => exact ⟨fun _ => 0, fun r _ => by simpa using hasDerivAt_const r (0:ℝ), tendsto_const_nhds, .of tendsto_const_nhds⟩
  --> ih : (∀ i < n, FP γ (f i) (v i)) → FP γ (fun x => ∑ i ∈ range n, f i x) (∑ i ∈ range n, v i)
  --> a : ∀ i < n + 1, FP γ (f i) (v i)
  --> ⊢ FP γ (fun x => ∑ i ∈ range (n + 1), f i x) (∑ i ∈ range (n + 1), v i)
  | succ n ih => simpa [sum_range_succ] using (ih fun i _ => a i (by omega)).lin (a n (by omega)) 1 1
theorem FP.eq (a : FP γ f v) (h : Ev Rp f w) : w = v := by
  obtain ⟨F, a1, a2, a3⟩ := a
  --> F : ℝ → ℝ;  a1 : ∀ (r : ℝ), 0 < r → HasDerivAt F (-f r) r;  a2 : Tendsto F atTop (𝓝 0);  a3 : FL γ F v
  have c : AECover Rp (𝓝[>] (0:ℝ)) Set.Ioi := aecover_Ioi_of_Ioi (a := id) (tendsto_id.mono_left nhdsWithin_le_nhds)
  refine a3.eq (h.2 ▸ (c.integral_tendsto_of_countably_generated h.1).congr' (eventually_nhdsWithin_of_forall fun r (hr : 0 < r) => ?_))
  --> r : ℝ;  hr : 0 < r  ⊢ ∫ (x : ℝ) in Set.Ioi r, f x ∂ Rp = F r
  beta_reduce
  rw [Measure.restrict_restrict measurableSet_Ioi, Set.Ioi_inter_Ioi, max_eq_left hr.le]
  --> ⊢ ∫ (x : ℝ) in Set.Ioi r, f x ∂volume = F r
  have := integral_Ioi_of_hasDerivAt_of_tendsto' (fun x (hx : r ≤ x) => a1 x (by linarith)) (IntegrableOn.mono_set h.1.neg (Set.Ioi_subset_Ioi hr.le)) a2
  --> this : ∫ (x : ℝ) in Set.Ioi r, -f x = 0 - F r
  rw [integral_neg] at this; /-> this : -∫ (a : ℝ) in Set.Ioi r, f a = 0 - F r -/ linarith
theorem t_exp (n : ℕ) {a : ℝ} (h : 0 < a) : Tendsto (fun r : ℝ => r^n * Real.exp (-a * r)) atTop (𝓝 0) := by
  simpa using tendsto_rpow_mul_exp_neg_mul_atTop_nhds_zero n a h
theorem fp_pos (n : ℕ) {a : ℝ} (h : 0 < a) : FP γ (fun r => r^n * Real.exp (-a * r)) (n.factorial / a^(n+1)) := by
  have D (n : ℕ) : FP γ (fun r => (a * r^n - n * r^(n-1)) * Real.exp (-a * r)) (0^n * Real.exp (-a * 0)) :=
    ⟨_, fun r _ => ((hasDerivAt_pow n r).fun_mul ((hasDerivAt_id' r).const_mul (-a)).exp).congr_deriv (by ring), t_exp n h,
      .of (Continuous.continuousWithinAt (f := fun r : ℝ => r^n * Real.exp (-a * r)) (by fun_prop))⟩
  induction n with
  --> ⊢ FP γ (fun r => r ^ 0 * Real.exp (-a * r)) (↑(Nat.factorial 0) / a ^ (0 + 1))
  | zero => exact ((D 0).mul (1/a)).to (fun r _ => by simp [h.ne']) (by simp)
  --> ih : FP γ (fun r => r ^ n * Real.exp (-a * r)) (↑n.factorial / a ^ (n + 1))
  --> ⊢ FP γ (fun r => r ^ (n + 1) * Real.exp (-a * r)) (↑(n + 1).factorial / a ^ (n + 1 + 1))
  | succ n ih => exact ((D (n+1)).lin ih (1/a) ((n+1)/a)).to (fun r _ => by simp; field_simp; ring) (by simp [Nat.factorial_succ]; field_simp; /-> ⊢ a ^ (n + 1 + 1) = a * a ^ (n + 1) -/ ring)
theorem fp_neg : ∃ γ, ∀ (k : ℕ) (a : ℝ), 0 < a → FP γ (fun r => Real.exp (-a * r) / r^(k+1)) (fpNeg k a) := by
  have c : Continuous (dslope (fun t => Real.exp (-t)) 0) := continuousOn_univ.1 ((continuousOn_dslope univ_mem).2 ⟨by fun_prop, by fun_prop⟩)
  let J (r : ℝ) := ∫ t in 0..r, dslope (fun t => Real.exp (-t)) 0 t
  have dJ (r : ℝ) : HasDerivAt J _ r := (c.integral_hasStrictDerivAt 0 r).hasDerivAt
  --> dJ : ∀ (r : ℝ), HasDerivAt J (dslope (fun t => Real.exp (-t)) 0 r) r
  have cJ : Continuous J := continuous_iff_continuousAt.2 fun r => (dJ r).continuousAt
  have d (r : ℝ) (h : 0 < r) : HasDerivAt (fun r => Real.log r + J r) (Real.exp (-r) / r) r :=
    ((Real.hasDerivAt_log h.ne').fun_add (dJ r)).congr_deriv (by rw [dslope_of_ne _ h.ne']; simp [slope]; /-> r : ℝ;  h : 0 < r  ⊢ r⁻¹ + r⁻¹ * (Real.exp (-r) - 1) = Real.exp (-r) / r -/ ring)
  obtain ⟨γ, t⟩ : ∃ γ, Tendsto (fun r => Real.log r + J r) atTop (𝓝 γ) := ⟨_, tendsto_limUnder_of_hasDerivAt_of_integrableOn_Ioi (a := 1) (fun r (h : 1 < r) => d r (by linarith))
    ((integrableOn_exp_neg_Ioi 1).mono' (Measurable.aestronglyMeasurable (by fun_prop)) ((ae_restrict_mem measurableSet_Ioi).mono fun r (h : 1 < r) => by
      --> r : ℝ;  h : 1 < r  ⊢ ‖Real.exp (-r) / r‖ ≤ Real.exp (-r)
      rw [Real.norm_of_nonneg (by positivity)]; /-> ⊢ Real.exp (-r) / r ≤ Real.exp (-r) -/ exact div_le_self (by positivity) h.le))⟩
  refine ⟨γ, fun k a h => ?_⟩
  --> k : ℕ;  a : ℝ;  h : 0 < a
  induction k with
  | zero =>
    --> ⊢ FP γ (fun r => Real.exp (-a * r) / r ^ (0 + 1)) (fpNeg 0 a)
    refine ⟨fun r => γ - (Real.log (a * r) + J (a * r)), fun r hr => (((d _ (mul_pos h hr)).comp r ((hasDerivAt_id' r).const_mul a)).const_sub γ).congr_deriv (by simp; /-> r : ℝ;  hr : 0 < r  ⊢ Real.exp (-(a * r)) / (a * r) * a = Real.exp (-(a * r)) / r -/ field_simp),
      by simpa using (t.comp (tendsto_id.const_mul_atTop h)).const_sub γ, 0, -1, ?_⟩
    --> ⊢ Tendsto (fun r => (fun r => γ - (Real.log (a * r) + J (a * r))) r - (r⁻¹ * Polynomial.eval r⁻¹ 0 + -1 * (Real.log r - γ))) (𝓝[>] 0) (𝓝 (fpNeg 0 a))
    refine (((show Continuous fun r => -Real.log a - J (a * r) by fun_prop).tendsto' 0 _ (by rw [fpNeg]; simp [J])).mono_left nhdsWithin_le_nhds).congr' (eventually_nhdsWithin_of_forall fun r (hr : 0 < r) => ?_)
    --> r : ℝ;  hr : 0 < r  ⊢ -Real.log a - J (a * r) = … r
    simp [Real.log_mul h.ne' hr.ne']; /-> ⊢ -Real.log a - J (a * r) = Real.log r - (Real.log a + Real.log r + J (a * r)) -/ ring
  | succ k ih =>
    --> ih : FP γ (fun r => Real.exp (-a * r) / r ^ (k + 1)) (fpNeg k a)
    --> ⊢ FP γ (fun r => Real.exp (-a * r) / r ^ (k + 1 + 1)) (fpNeg (k + 1) a)
    have D : FP γ (fun r => (a * r + (k+1)) * Real.exp (-a * r) / r^(k+2)) ((-a)^(k+1) / (k+1).factorial) := by
      refine ⟨fun r => Real.exp (-a * r) / r^(k+1), fun r hr => (((hasDerivAt_id' r).const_mul (-a)).exp.fun_div (hasDerivAt_pow _ r) (by positivity)).congr_deriv (by simp; field_simp; /-> r : ℝ;  hr : 0 < r  ⊢ (-(a * r ^ (k + 1)) - (↑k + 1) * r ^ k) * r ^ (k + 2) = -((r ^ (k + 1)) ^ 2 * (a * r + (↑k + 1))) -/ ring),
        by simpa using (t_exp 0 h).div_atTop (tendsto_pow_atTop k.succ_ne_zero), ∑ i ∈ range (k+1), Polynomial.monomial (k-i) ((-a)^i / i.factorial), 0, ?_⟩
      --> ⊢ Tendsto (fun r => (fun r => Real.exp (-a * r) / r ^ (k + 1)) r - (r⁻¹ * Polynomial.eval r⁻¹ (∑ i ∈ range (k + 1), (Polynomial.monomial (k - i)) ((-a) ^ i / ↑i.factorial)) + 0 * (Real.log r - γ))) (𝓝[>] 0) (𝓝 …)
      have := ((((Real.exp_sub_sum_range_succ_isLittleO_pow (k+1)).tendsto_div_nhds_zero.comp (((continuous_const_mul (-a)).tendsto' 0 0 (by simp)).mono_left (nhdsWithin_le_nhds (s := Set.Ioi 0)))).add_const (1 / (k+1).factorial : ℝ)).const_mul ((-a)^(k+1)))
      --> this : Tendsto (fun x => (-a) ^ (k + 1) * (((fun x => (Real.exp x - ∑ i ∈ range (k + 1 + 1), x ^ i / ↑i.factorial) / x ^ (k + 1)) ∘ fun x => -a * x) x + 1 / ↑(k + 1).factorial)) (𝓝[>] 0) (𝓝 ((-a) ^ (k + 1) * (0 + 1 / ↑(k + 1).factorial)))
      rw [zero_add, mul_one_div] at this
      --> this : Tendsto … (𝓝[>] 0) (𝓝 ((-a) ^ (k + 1) / ↑(k + 1).factorial))
      refine this.congr' (eventually_nhdsWithin_of_forall fun r (hr : 0 < r) => ?_)
      --> r : ℝ;  hr : 0 < r
      --> ⊢ (-a) ^ (k + 1) * (((fun x => (Real.exp x - ∑ i ∈ range (k + 1 + 1), x ^ i / ↑i.factorial) / x ^ (k + 1)) ∘ fun x => -a * x) r + 1 / ↑(k + 1).factorial) = … r
      have : ∑ i ∈ range (k+1), (-a)^i / i.factorial * r⁻¹^(k-i) = (∑ i ∈ range (k+1), (-a * r)^i / i.factorial) / r^k := by
        rw [sum_div]; refine rc fun i hi => ?_; rw [inv_pow, pow_sub₀ _ hr.ne' (by omega), mul_pow]; /-> i : ℕ;  hi : i < k + 1  ⊢ (-a) ^ i / ↑i.factorial * (r ^ k * (r ^ i)⁻¹)⁻¹ = (-a) ^ i * r ^ i / ↑i.factorial / r ^ k -/ field_simp
      simp only [Function.comp, Polynomial.eval_finset_sum, Polynomial.eval_monomial]
      --> ⊢ (-a) ^ (k + 1) * ((Real.exp (-a * r) - ∑ x ∈ range (k + 1 + 1), (-a * r) ^ x / ↑x.factorial) / (-a * r) ^ (k + 1) + 1 / ↑(k + 1).factorial) = Real.exp (-a * r) / r ^ (k + 1) - (r⁻¹ * ∑ x ∈ range (k + 1), (-a) ^ x / ↑x.factorial * r⁻¹ ^ (k - x) + 0 * (Real.log r - γ))
      rw [this, sum_range_succ _ (k+1), mul_pow _ _ (k+1)]
      --> ⊢ (-a) ^ (k + 1) * ((Real.exp (-a * r) - (∑ x ∈ range (k + 1), (-a * r) ^ x / ↑x.factorial + (-a) ^ (k + 1) * r ^ (k + 1) / ↑(k + 1).factorial)) / ((-a) ^ (k + 1) * r ^ (k + 1)) + 1 / ↑(k + 1).factorial) = Real.exp (-a * r) / r ^ (k + 1) - (r⁻¹ * ((∑ i ∈ range (k + 1), (-a * r) ^ i / ↑i.factorial) / r ^ k) + 0 * (Real.log r - γ))
      have : (-a)^(k+1) ≠ 0 := by simp [h.ne']
      generalize (-a)^(k+1) = z at *; generalize ∑ i ∈ range (k+1), (-a * r)^i / i.factorial = S; field_simp; ring
    exact (D.lin ih (1/(k+1)) (-a/(k+1))).to (fun r hr => by field_simp; ring) (by rw [fpNeg.eq_def (k+1)]; simp; /-> ⊢ (↑k + 1)⁻¹ * ((-a) ^ (k + 1) / ↑(k + 1).factorial) + -a / (↑k + 1) * fpNeg k a = ((-a) ^ (k + 1) / ↑(k + 1).factorial - a * fpNeg k a) / (↑k + 1) -/ ring)
theorem fp_T : ∃ γ, ∀ e i, FP γ (fun r => r^i / r^8 * Real.exp (-56 * r)^(e+1)) (fpT e i) := by
  obtain ⟨γ, h⟩ := fp_neg
  --> γ : ℝ;  h : ∀ (k : ℕ) (a : ℝ), 0 < a → FP γ (fun r => Real.exp (-a * r) / r ^ (k + 1)) (fpNeg k a)
  refine ⟨γ, fun e i => ?_⟩
  --> e i : ℕ
  have E (r : ℝ) : Real.exp (-56 * r)^(e+1) = Real.exp (-(56 * (e+1)) * r) := by rw [← Real.exp_nat_mul]; push_cast; /-> ⊢ Real.exp ((↑e + 1) * (-56 * r)) = Real.exp (-(56 * (↑e + 1)) * r) -/ ring_nf
  unfold fpT; split_ifs with l
  --> l : i < 8
  --> ⊢ FP γ (fun r => r ^ i / r ^ 8 * Real.exp (-56 * r) ^ (e + 1)) (fpNeg (7 - i) (56 * (↑e + 1)))
  · refine (h _ _ (by positivity)).to (fun r hr => ?_) rfl
    --> r : ℝ;  hr : 0 < r
    --> ⊢ Real.exp (-(56 * (↑e + 1)) * r) / r ^ (7 - i + 1) = r ^ i / r ^ 8 * Real.exp (-56 * r) ^ (e + 1)
    rw [E, show 7 - i + 1 = 8 - i by omega, pow_sub₀ _ hr.ne' l.le]; /-> ⊢ Real.exp (-(56 * (↑e + 1)) * r) / (r ^ 8 * (r ^ i)⁻¹) = r ^ i / r ^ 8 * Real.exp (-(56 * (↑e + 1)) * r) -/ field_simp
  --> l : ¬i < 8  ⊢ FP γ … (↑(i - 8).factorial / (56 * (↑e + 1)) ^ (i - 8 + 1))
  · refine (fp_pos _ (by positivity)).to (fun r hr => ?_) rfl
    --> r : ℝ;  hr : 0 < r
    --> ⊢ r ^ (i - 8) * Real.exp (-(56 * (↑e + 1)) * r) = r ^ i / r ^ 8 * Real.exp (-56 * r) ^ (e + 1)
    rw [E, pow_sub₀ _ hr.ne' (not_lt.1 l)]; /-> ⊢ r ^ i * (r ^ 8)⁻¹ * Real.exp (-(56 * (↑e + 1)) * r) = r ^ i / r ^ 8 * Real.exp (-(56 * (↑e + 1)) * r) -/ rfl
end
end G
end
end

-- Module Ang
section
open Finset Filter Topology Numerics MeasureTheory QM
noncomputable section
namespace G
set_option maxHeartbeats 200000
theorem lOf_spec : ∀ μ < 289, lOf μ ≤ 16 ∧ lOf μ * lOf μ ≤ μ ∧ μ ≤ lOf μ * lOf μ + 2 * lOf μ ∧ (μ < 81 ↔ lOf μ < 9) ∧ (μ < 16 ↔ lOf μ < 4) ∧ (μ < 9 ↔ lOf μ < 3) ∧ (μ < 4 ↔ lOf μ < 2) := by decide +kernel
theorem l9 {μ} (h : μ < 81) : lOf μ < 9 := (lOf_spec μ (by omega)).2.2.2.1.1 h
def mI (μ : ℕ) : ℤ := μ - lOf μ * (lOf μ + 1)
theorem mI_spec {μ} (h : μ < 289) : mI μ ∈ Icc (-(lOf μ : ℤ)) (lOf μ) ∧ (mI μ).natAbs = hAbs μ ∧ (0 ≤ mI μ ↔ hSin μ = 0) ∧ (mI μ = 0 ↔ hAbs μ = 0) ∧ hAbs μ ≤ lOf μ ∧ hSin μ < 2 := by
  obtain ⟨-, a, b, -⟩ := lOf_spec μ h
  --> a : lOf μ * lOf μ ≤ μ;  b : μ ≤ lOf μ * lOf μ + 2 * lOf μ
  have e : mI μ = μ - ((lOf μ * lOf μ : ℕ) + lOf μ) := by unfold mI; push_cast; /-> ⊢ ↑μ - ↑(lOf μ) * (↑(lOf μ) + 1) = ↑μ - (↑(lOf μ) * ↑(lOf μ) + ↑(lOf μ)) -/ ring
  simp only [e, hAbs, hSin, mem_Icc, mul_add, mul_one]; generalize lOf μ * lOf μ = q at *
  --> q : ℕ;  a : q ≤ μ;  b : μ ≤ q + 2 * lOf μ;  e : mI μ = ↑μ - (↑q + ↑(lOf μ))
  --> ⊢ (-↑(lOf μ) ≤ ↑μ - (↑q + ↑(lOf μ)) ∧ ↑μ - (↑q + ↑(lOf μ)) ≤ ↑(lOf μ)) ∧ (↑μ - (↑q + ↑(lOf μ))).natAbs = μ - (q + lOf μ) + (q + lOf μ - μ) ∧ (0 ≤ ↑μ - (↑q + ↑(lOf μ)) ↔ (if μ < q + lOf μ then 1 else 0) = 0) ∧ (↑μ - (↑q + ↑(lOf μ)) = 0 ↔ μ - (q + lOf μ) + (q + lOf μ - μ) = 0) ∧ μ - (q + lOf μ) + (q + lOf μ - μ) ≤ lOf μ ∧ (if μ < q + lOf μ then 1 else 0) < 2
  split_ifs <;> simp only [iff_false, iff_true] <;> omega
def Y (μ : ℕ) : Space → ℝ := solidHarmonic (lOf μ) (mI μ)
@[fun_prop] theorem Y_cont (μ) : Continuous (Y μ) := continuous_solidHarmonic _ _
@[fun_prop] theorem Y_temp (μ) : Tempered (Y μ) := tempered_solidHarmonic _ _
theorem Y_cd (μ) : ContDiff ℝ (⊤ : ℕ∞) (Y μ) := contDiff_solidHarmonic _ _
theorem Y_smul {μ} (h : μ < 289) (t : ℝ) (x) : Y μ (t • x) = t ^ lOf μ * Y μ x := solidHarmonic_smul (mI_spec h).1 t x
theorem Y_harm {μ} (h : μ < 289) : Harm (lOf μ) (Y μ) := ⟨Y_cd μ, fun x => ⟨lap_solidHarmonic _ _ x, (Sphere.pd_eq_sum _ _ _).trans (pd_solidHarmonic (mI_spec h).1 x)⟩⟩
theorem Y_orth {μ ν} (h : μ < 289) (k : ν < 289) : ∫ ω, Y μ ω * Y ν ω ∂solidAngle = if μ = ν then 1 else 0 := by
  refine (solidHarmonic_orthonormal (mI_spec h).1 (mI_spec k).1).trans (if_congr ⟨fun ⟨a, b⟩ => ?_, fun e => by simp [e]⟩ rfl rfl)
  --> x✝ : lOf μ = lOf ν ∧ mI μ = mI ν;  a : lOf μ = lOf ν;  b : mI μ = mI ν  ⊢ μ = ν
  unfold mI at b; rw [a] at b; /-> b : ↑μ - ↑(lOf ν) * (↑(lOf ν) + 1) = ↑ν - ↑(lOf ν) * (↑(lOf ν) + 1) -/ omega
def Pt (w : ℂ) (m s : ℕ) : ℝ := if s = 0 then (w^m).re else (w^m).im
theorem yN_pos (μ) : 0 < yN μ := by 
  unfold yN; generalize lOf μ = l; generalize hAbs μ = m
  --> l m : ℕ
  --> ⊢ 0 < √((2 * ↑l + 1) * ↑(l - m).factorial / ((if m = 0 then 4 else 2) * Real.pi * ↑(l + m).factorial))
  have a : (0:ℝ) < (l-m).factorial := Nat.cast_pos.2 (Nat.factorial_pos _)
  have b : (0:ℝ) < (l+m).factorial := Nat.cast_pos.2 (Nat.factorial_pos _)
  exact Real.sqrt_pos.2 (div_pos (mul_pos (by positivity) a) (mul_pos (mul_pos (by split_ifs <;> norm_num) Real.pi_pos) b))
def UU (μ : ℕ) (x : Space) : ℝ := legendreFactor (hAbs μ) (x 2) (‖x‖^2) (lOf μ - hAbs μ) * Pt (x 0 + x 1 * Complex.I) (hAbs μ) (hSin μ)
theorem Y_eq {μ} (h : μ < 289) (x) : Y μ x = yN μ * UU μ x := by
  obtain ⟨-, a, b, c, -⟩ := mI_spec h
  --> a : (mI μ).natAbs = hAbs μ;  b : 0 ≤ mI μ ↔ hSin μ = 0;  c : mI μ = 0 ↔ hAbs μ = 0
  unfold Y solidHarmonic yN UU Pt
  rw [a, if_congr c rfl rfl, if_congr b rfl rfl]
  refine congrArg _ (congrArg _ ?_)
  --> ⊢ ((if hSin μ = 0 then 1 else -Complex.I) * (↑(x.ofLp 0) + ↑(x.ofLp 1) * Complex.I) ^ hAbs μ).re = if hSin μ = 0 then ((↑(x.ofLp 0) + ↑(x.ofLp 1) * Complex.I) ^ hAbs μ).re else ((↑(x.ofLp 0) + ↑(x.ofLp 1) * Complex.I) ^ hAbs μ).im
  generalize ((x 0 : ℂ) + x 1 * Complex.I) ^ hAbs μ = w
  --> w : ℂ  ⊢ ((if hSin μ = 0 then 1 else -Complex.I) * w).re = if hSin μ = 0 then w.re else w.im
  split_ifs <;> simp
theorem legC_zero (m j : ℕ) : ∀ i, j < i → legC m j i = 0 := by
  induction j using Nat.strong_induction_on with | _ j ih =>
  --> ih : ∀ m_1 < j, ∀ (i : ℕ), m_1 < i → legC m m_1 i = 0
  intro i h; rw [legC.eq_def]
  --> i : ℕ;  h : j < i
  --> ⊢ (if j = 0 then if i = 0 then ∏ k ∈ range m, (2 * ↑k + 1) else 0 else ((if i = 0 then 0 else (2 * ↑j + 2 * ↑m - 1) * legC m (j - 1) (i - 1)) - if j = 1 then 0 else (↑j + 2 * ↑m - 1) * legC m (j - 2) i) / ↑j) = 0
  by_cases z : j = 0
  --> z : j = 0
  · simp [z, show i ≠ 0 by omega]
  --> z : ¬j = 0
  · simp [z, ih (j-1) (by omega) (i-1) (by omega), ih (j-2) (by omega) i (by omega)]
theorem legC_sum (m : ℕ) (z : ℝ) (j : ℕ) : ∀ N, j < N → ∑ i ∈ range N, legC m j i * z^i = legendreFactor m z 1 j := by
  induction j using Nat.strong_induction_on with | _ j ih =>
  --> ih : ∀ m_1 < j, ∀ (N : ℕ), m_1 < N → ∑ i ∈ range N, legC m m_1 i * z ^ i = legendreFactor m z 1 m_1
  rintro (_|N) h; /-> h : j < 0  ⊢ ∑ i ∈ range 0, legC m j i * z ^ i = legendreFactor m z 1 j -/ omega
  --> N : ℕ;  h : j < N + 1  ⊢ ∑ i ∈ range (N + 1), legC m j i * z ^ i = legendreFactor m z 1 j
  rcases j with _|j
  --> ih : ∀ m_1 < 0, ∀ (N : ℕ), m_1 < N → ∑ i ∈ range N, legC m m_1 i * z ^ i = legendreFactor m z 1 m_1
  --> h : 0 < N + 1  ⊢ ∑ i ∈ range (N + 1), legC m 0 i * z ^ i = legendreFactor m z 1 0
  · rw [sum_range_succ']; simp [legC_zero m 0 _ (Nat.succ_pos _), legendreFactor]; rw [legC.eq_def]; /-> ⊢ (if 0 = 0 then if 0 = 0 then ∏ k ∈ range m, (2 * ↑k + 1) else 0 else ((if 0 = 0 then 0 else (2 * ↑0 + 2 * ↑m - 1) * legC m (0 - 1) (0 - 1)) - if 0 = 1 then 0 else (↑0 + 2 * ↑m - 1) * legC m (0 - 2) 0) / ↑0) = ∏ i ∈ range m, (2 * ↑i + 1) -/ simp
  --> ih : ∀ m_1 < j + 1, ∀ (N : ℕ), m_1 < N → ∑ i ∈ range N, legC m m_1 i * z ^ i = legendreFactor m z 1 m_1
  --> h : j + 1 < N + 1  ⊢ ∑ i ∈ range (N + 1), legC m (j + 1) i * z ^ i = legendreFactor m z 1 (j + 1)
  have e (i) : legC m (j+1) i * z^i = ((if i = 0 then 0 else (2*j+2*m+1) * z * (legC m j (i-1) * z^(i-1))) - (if j = 0 then 0 else (j + 2*m : ℝ)) * (legC m (j-1) i * z^i)) / (j+1) := by
    rw [legC.eq_def]; /-> ⊢ (if j + 1 = 0 then if i = 0 then ∏ k ∈ range m, (2 * ↑k + 1) else 0 else ((if i = 0 then 0 else (2 * ↑(j + 1) + 2 * ↑m - 1) * legC m (j + 1 - 1) (i - 1)) - if j + 1 = 1 then 0 else (↑(j + 1) + 2 * ↑m - 1) * legC m (j + 1 - 2) i) / ↑(j + 1)) * z ^ i = … -/ rcases i with _|i <;> by_cases z : j = 0 <;> simp [z] <;> ring
  simp only [e, ← sum_div, sum_sub_distrib, ← mul_sum, ih (j-1) (by omega) (N+1) (by omega)]
  --> ⊢ ((∑ x ∈ range (N + 1), if x = 0 then 0 else (2 * ↑j + 2 * ↑m + 1) * z * (legC m j (x - 1) * z ^ (x - 1))) - (if j = 0 then 0 else ↑j + 2 * ↑m) * legendreFactor m z 1 (j - 1)) / (↑j + 1) = legendreFactor m z 1 (j + 1)
  rw [sum_range_succ']; simp only [Nat.succ_ne_zero, if_false, Nat.add_sub_cancel, ← mul_sum, ih j (by omega) N (by omega)]
  --> ⊢ (((2 * ↑j + 2 * ↑m + 1) * z * legendreFactor m z 1 j + if True then 0 else (2 * ↑j + 2 * ↑m + 1) * z * (legC m j (0 - 1) * z ^ (0 - 1))) - …) / (↑j + 1) = legendreFactor m z 1 (j + 1)
  rcases j with _|j <;> simp [legendreFactor]; ring
theorem trig (w : ℂ) {s t} (hs : s < 2) (ht : t < 2) (m n) : 2 * (Pt w m s * Pt w n t) = trigP s t * Pt w (m+n) ((s+t)%2) + trigM m s n t * Complex.normSq w ^ min m n * Pt w (m-n+(n-m)) ((s+t)%2) := by
  rw [← map_pow, Complex.normSq_apply]
  --> ⊢ 2 * (Pt w m s * Pt w n t) = … + trigM m s n t * ((w ^ min m n).re * (w ^ min m n).re + (w ^ min m n).im * (w ^ min m n).im) * …
  rcases lt_trichotomy m n with h|rfl|h
  --> h : m < n
  · obtain ⟨d, rfl⟩ := Nat.exists_eq_add_of_le h.le
    --> d : ℕ;  h : m < m + d
    --> ⊢ 2 * (Pt w m s * Pt w (m + d) t) = trigP s t * Pt w (m + (m + d)) ((s + t) % 2) + trigM m s (m + d) t * ((w ^ min m (m + d)).re * (w ^ min m (m + d)).re + (w ^ min m (m + d)).im * (w ^ min m (m + d)).im) * Pt w (m - (m + d) + (m + d - m)) ((s + t) % 2)
    have : d ≠ 0 := by omega
    interval_cases s <;> interval_cases t <;> simp [Pt, trigP, trigM, alt, pow_add, this] <;> ring
  --> ⊢ 2 * (Pt w m s * Pt w m t) = trigP s t * Pt w (m + m) ((s + t) % 2) + trigM m s m t * ((w ^ min m m).re * (w ^ min m m).re + (w ^ min m m).im * (w ^ min m m).im) * Pt w (m - m + (m - m)) ((s + t) % 2)
  · interval_cases s <;> interval_cases t <;> simp [Pt, trigP, trigM, alt, pow_add] <;> ring
  --> h : n < m
  · obtain ⟨d, rfl⟩ := Nat.exists_eq_add_of_le h.le
    --> d : ℕ;  h : n < n + d
    --> ⊢ 2 * (Pt w (n + d) s * Pt w n t) = trigP s t * Pt w (n + d + n) ((s + t) % 2) + trigM (n + d) s n t * ((w ^ min (n + d) n).re * (w ^ min (n + d) n).re + (w ^ min (n + d) n).im * (w ^ min (n + d) n).im) * Pt w (n + d - n + (n - (n + d))) ((s + t) % 2)
    have : 0 < d := by omega
    interval_cases s <;> interval_cases t <;> simp [Pt, trigP, trigM, alt, pow_add, this, this.ne'] <;> ring
theorem legPP_sum {μ ν e} (h : μ < 81) (k : ν < 81) (he : e < 9) (z : ℝ) : ∑ i ∈ range 33, legPP μ ν e i * z^i =
    legendreFactor (hAbs μ) z 1 (lOf μ - hAbs μ) * legendreFactor (hAbs ν) z 1 (lOf ν - hAbs ν) * (-z^2+1)^e := by
  have := l9 h; have := l9 k
  --> this✝ : lOf μ < 9;  this : lOf ν < 9
  rw [← legC_sum _ z _ 9 (by omega), ← legC_sum _ z _ 9 (by omega), add_pow, sum_mul_sum]
  --> ⊢ … = (∑ i ∈ range 9, ∑ j ∈ range 9, legC (hAbs μ) (lOf μ - hAbs μ) i * z ^ i * (legC (hAbs ν) (lOf ν - hAbs ν) j * z ^ j)) * ∑ m ∈ range (e + 1), (-z ^ 2) ^ m * 1 ^ (e - m) * ↑(e.choose m)
  simp only [legPP, sum_mul]
  --> ⊢ ∑ i ∈ range 33, ∑ x ∈ range 9, ∑ x_1 ∈ range 9, ∑ i_1 ∈ range (e + 1), (if x + x_1 + 2 * i_1 = i then legH μ x * legH ν x_1 * (alt i_1 * ↑(e.choose i_1)) else 0) * z ^ i = ∑ x ∈ range 9, ∑ i ∈ range 9, legC (hAbs μ) (lOf μ - hAbs μ) x * z ^ x * (legC (hAbs ν) (lOf ν - hAbs ν) i * z ^ i) * …
  rw [sum_comm]; refine sum_congr rfl fun a ha => ?_
  --> a : ℕ;  ha : a ∈ range 9
  --> ⊢ ∑ x ∈ range 33, ∑ x_1 ∈ range 9, ∑ i ∈ range (e + 1), (if a + x_1 + 2 * i = x then legH μ a * legH ν x_1 * (alt i * ↑(e.choose i)) else 0) * z ^ x = ∑ i ∈ range 9, legC (hAbs μ) (lOf μ - hAbs μ) a * z ^ a * … * …
  rw [sum_comm]; refine sum_congr rfl fun b hb => ?_
  --> b : ℕ;  hb : b ∈ range 9
  --> ⊢ ∑ x ∈ range 33, ∑ i ∈ range (e + 1), (if a + b + 2 * i = x then legH μ a * legH ν b * (alt i * ↑(e.choose i)) else 0) * z ^ x = … * (legC (hAbs ν) (lOf ν - hAbs ν) b * z ^ b) * …
  rw [sum_comm, mul_sum]; refine sum_congr rfl fun c hc => ?_
  --> c : ℕ;  hc : c ∈ range (e + 1)
  --> ⊢ ∑ x ∈ range 33, (if a + b + 2 * c = x then legH μ a * legH ν b * (alt c * ↑(e.choose c)) else 0) * z ^ x = … * ((-z ^ 2) ^ c * 1 ^ (e - c) * ↑(e.choose c))
  rw [mem_range] at *
  --> ha : a < 9;  hb : b < 9;  hc : c < e + 1
  simp only [ite_mul, zero_mul, sum_ite_eq, mem_range, if_pos (show a+b+2*c < 33 by omega), legH, alt_pow, neg_pow (z^2)]; /-> ⊢ legC (hAbs μ) (lOf μ - hAbs μ) a * legC (hAbs ν) (lOf ν - hAbs ν) b * ((-1) ^ c * ↑(e.choose c)) * z ^ (a + b + 2 * c) = … * ((-1) ^ c * (z ^ 2) ^ c * 1 ^ (e - c) * ↑(e.choose c)) -/ ring
def yLab (μ : ℕ) := (hAbs μ + hSin μ) % 2 + 2 * hSin μ + 4 * ((lOf μ - hAbs μ) % 2)
theorem leg_neg (m z s) : ∀ j, legendreFactor m (-z) s j = (-1)^j * legendreFactor m z s j
  | 0 => by simp [legendreFactor]
  | 1 => by simp [legendreFactor]
  | j+2 => by simp only [legendreFactor, leg_neg m z s j, leg_neg m z s (j+1)]; /-> ⊢ ((2 * ↑j + 2 * ↑m + 3) * -z * ((-1) ^ (j + 1) * legendreFactor m z s (j + 1)) - (↑j + 2 * ↑m + 1) * s * ((-1) ^ j * legendreFactor m z s j)) / (↑j + 2) = (-1) ^ (j + 2) * (((2 * ↑j + 2 * ↑m + 3) * z * legendreFactor m z s (j + 1) - (↑j + 2 * ↑m + 1) * s * legendreFactor m z s j) / (↑j + 2)) -/ ring
variable (C : Com.Facts)
include C
theorem gT_ok {μ ν n} (h : μ < 81) (k : ν < 81) (hn : n < gN μ ν) : gT μ ν n < 289 ∧ lOf (gT μ ν n) ≤ lOf μ + lOf ν ∧ lOf ν ≤ lOf (gT μ ν n) + lOf μ ∧ (lOf (gT μ ν n) + lOf μ + lOf ν) % 2 = 0 :=
  ⟨(C.2.1 μ h ν k n hn).1, (C.2.1 μ h ν k n hn).2.2⟩
theorem gaunt {μ ν} (h : μ < 81) (k : ν < 81) {ω : Space} (o : ‖ω‖ = 1) : Y μ ω * Y ν ω = ∑ n ∈ range (gN μ ν), gC μ ν n * Y (gT μ ν n) ω := by
  obtain ⟨p, f⟩ := C.1 μ h ν k
  --> p : 0 < gNum μ ν 18
  --> f : ∀ m < 17, ∀ i < 33, gNum μ ν 18 * ((if hAbs μ + hAbs ν = m then trigP (hSin μ) (hSin ν) * legPP μ ν 0 i else 0) + if hAbs μ - hAbs ν + (hAbs ν - hAbs μ) = m then trigM (hAbs μ) (hSin μ) (hAbs ν) (hSin ν) * legPP μ ν (min (hAbs μ) (hAbs ν)) i else 0) = 2 * ∑ n ∈ range (gN μ ν), if hAbs (gT μ ν n) = m then gNum μ ν n * legH (gT μ ν n) i else 0
  have g := C.2.1 μ h ν k
  --> g : ∀ n < gN μ ν, gT μ ν n < 289 ∧ hSin (gT μ ν n) = (hSin μ + hSin ν) % 2 ∧ lOf (gT μ ν n) ≤ lOf μ + lOf ν ∧ lOf ν ≤ lOf (gT μ ν n) + lOf μ ∧ (lOf (gT μ ν n) + lOf μ + lOf ν) % 2 = 0
  have := l9 h; have := l9 k
  --> this✝ : lOf μ < 9;  this : lOf ν < 9
  obtain ⟨-, -, -, -, a1, a2⟩ := mI_spec (μ := μ) (by omega)
  --> a1 : hAbs μ ≤ lOf μ;  a2 : hSin μ < 2
  obtain ⟨-, -, -, -, b1, b2⟩ := mI_spec (μ := ν) (by omega)
  --> b1 : hAbs ν ≤ lOf ν;  b2 : hSin ν < 2
  let w : ℂ := ω 0 + ω 1 * Complex.I
  have nw : Complex.normSq w = -ω 2 ^ 2 + 1 := by
    have := EuclideanSpace.real_norm_sq_eq ω; rw [o, Fin.sum_univ_three] at this
    --> this : 1 ^ 2 = ω.ofLp 0 ^ 2 + ω.ofLp 1 ^ 2 + ω.ofLp 2 ^ 2
    rw [Complex.normSq_add_mul_I]; /-> ⊢ ω.ofLp 0 ^ 2 + ω.ofLp 1 ^ 2 = -ω.ofLp 2 ^ 2 + 1 -/ linarith
  have e := sum_congr rfl fun m hm => congrArg (· * Pt w m ((hSin μ + hSin ν) % 2)) (sum_congr rfl fun i hi => congrArg (· * ω 2 ^ i) (f m (mem_range.1 hm) i (mem_range.1 hi)))
  have key : gNum μ ν 18 * (2 * (UU μ ω * UU ν ω)) = 2 * ∑ n ∈ range (gN μ ν), gNum μ ν n * UU (gT μ ν n) ω := by
    refine Eq.trans ?_ (e.trans ?_)
    --> ⊢ … = ∑ m ∈ range 17, (∑ i ∈ range 33, gNum μ ν 18 * ((if hAbs μ + hAbs ν = m then trigP (hSin μ) (hSin ν) * legPP μ ν 0 i else 0) + if hAbs μ - hAbs ν + (hAbs ν - hAbs μ) = m then trigM (hAbs μ) (hSin μ) (hAbs ν) (hSin ν) * legPP μ ν (min (hAbs μ) (hAbs ν)) i else 0) * ω.ofLp 2 ^ i) * Pt w m ((hSin μ + hSin ν) % 2)
    · simp only [mul_assoc, ← mul_sum]; congr 1
      --> ⊢ 2 * (UU μ ω * UU ν ω) = ∑ i ∈ range 17, (∑ i_1 ∈ range 33, ((if hAbs μ + hAbs ν = i then trigP (hSin μ) (hSin ν) * legPP μ ν 0 i_1 else 0) + if hAbs μ - hAbs ν + (hAbs ν - hAbs μ) = i then … * legPP μ ν (min (hAbs μ) (hAbs ν)) i_1 else 0) * ω.ofLp 2 ^ i_1) * Pt w i ((hSin μ + hSin ν) % 2)
      simp only [add_mul, ite_mul, zero_mul, sum_add_distrib, sum_ite_irrel, sum_const_zero, mul_assoc, ← mul_sum, sum_ite_eq, mem_range]
      --> ⊢ 2 * (UU μ ω * UU ν ω) = (if hAbs μ + hAbs ν < 17 then trigP (hSin μ) (hSin ν) * ((∑ i ∈ range 33, legPP μ ν 0 i * ω.ofLp 2 ^ i) * Pt w (hAbs μ + hAbs ν) ((hSin μ + hSin ν) % 2)) else 0) + if hAbs μ - hAbs ν + (hAbs ν - hAbs μ) < 17 then … * ((∑ i ∈ range 33, legPP μ ν (min (hAbs μ) (hAbs ν)) i * ω.ofLp 2 ^ i) * Pt w (hAbs μ - hAbs ν + (hAbs ν - hAbs μ)) ((hSin μ + hSin ν) % 2)) else 0
      rw [if_pos (by omega), if_pos (by omega), legPP_sum h k (by omega), legPP_sum h k (by omega)]
      --> ⊢ 2 * (UU μ ω * UU ν ω) = trigP (hSin μ) (hSin ν) * (legendreFactor (hAbs μ) (ω.ofLp 2) 1 (lOf μ - hAbs μ) * legendreFactor (hAbs ν) (ω.ofLp 2) 1 (lOf ν - hAbs ν) * (-ω.ofLp 2 ^ 2 + 1) ^ 0 * …) + … * (legendreFactor (hAbs μ) (ω.ofLp 2) 1 (lOf μ - hAbs μ) * legendreFactor (hAbs ν) (ω.ofLp 2) 1 (lOf ν - hAbs ν) * (-ω.ofLp 2 ^ 2 + 1) ^ min (hAbs μ) (hAbs ν) * …)
      have t := trig w a2 b2 (hAbs μ) (hAbs ν); rw [nw] at t
      --> t : 2 * (Pt w (hAbs μ) (hSin μ) * Pt w (hAbs ν) (hSin ν)) = trigP (hSin μ) (hSin ν) * Pt w (hAbs μ + hAbs ν) ((hSin μ + hSin ν) % 2) + trigM (hAbs μ) (hSin μ) (hAbs ν) (hSin ν) * (-ω.ofLp 2 ^ 2 + 1) ^ min (hAbs μ) (hAbs ν) * Pt w (hAbs μ - hAbs ν + (hAbs ν - hAbs μ)) ((hSin μ + hSin ν) % 2)
      simp only [UU, o, one_pow]
      --> ⊢ 2 * (… * Pt (↑(ω.ofLp 0) + ↑(ω.ofLp 1) * Complex.I) (hAbs μ) (hSin μ) * (… * Pt (↑(ω.ofLp 0) + ↑(ω.ofLp 1) * Complex.I) (hAbs ν) (hSin ν))) = trigP (hSin μ) (hSin ν) * (… * (-ω.ofLp 2 ^ 2 + 1) ^ 0 * Pt w (hAbs μ + hAbs ν) ((hSin μ + hSin ν) % 2)) + trigM (hAbs μ) (hSin μ) (hAbs ν) (hSin ν) * (legendreFactor (hAbs μ) (ω.ofLp 2) 1 (lOf μ - hAbs μ) * legendreFactor (hAbs ν) (ω.ofLp 2) 1 (lOf ν - hAbs ν) * … * …)
      linear_combination (legendreFactor (hAbs μ) (ω 2) 1 (lOf μ - hAbs μ) * legendreFactor (hAbs ν) (ω 2) 1 (lOf ν - hAbs ν)) * t
    --> ⊢ ∑ m ∈ range 17, (∑ i ∈ range 33, (2 * ∑ n ∈ range (gN μ ν), if hAbs (gT μ ν n) = m then gNum μ ν n * legH (gT μ ν n) i else 0) * ω.ofLp 2 ^ i) * Pt w m ((hSin μ + hSin ν) % 2) = …
    · simp only [mul_assoc (2:ℝ), ← mul_sum]; congr 1
      --> ⊢ ∑ i ∈ range 17, (∑ i_1 ∈ range 33, (∑ n ∈ range (gN μ ν), if hAbs (gT μ ν n) = i then gNum μ ν n * legH (gT μ ν n) i_1 else 0) * ω.ofLp 2 ^ i_1) * Pt w i ((hSin μ + hSin ν) % 2) = …
      simp only [sum_mul]
      --> ⊢ ∑ x ∈ range 17, ∑ x_1 ∈ range 33, ∑ i ∈ range (gN μ ν), (if hAbs (gT μ ν i) = x then gNum μ ν i * legH (gT μ ν i) x_1 else 0) * ω.ofLp 2 ^ x_1 * Pt w x ((hSin μ + hSin ν) % 2) = …
      rw [sum_congr rfl fun _ _ => sum_comm, sum_comm]; refine sum_congr rfl fun n hn => ?_
      --> n : ℕ;  hn : n ∈ range (gN μ ν)
      --> ⊢ ∑ x ∈ range 17, ∑ x_1 ∈ range 33, (if hAbs (gT μ ν n) = x then gNum μ ν n * legH (gT μ ν n) x_1 else 0) * ω.ofLp 2 ^ x_1 * Pt w x ((hSin μ + hSin ν) % 2) = gNum μ ν n * UU (gT μ ν n) ω
      obtain ⟨g1, g2, g3, -⟩ := g n (mem_range.1 hn)
      --> g1 : gT μ ν n < 289;  g2 : hSin (gT μ ν n) = (hSin μ + hSin ν) % 2
      --> g3 : lOf (gT μ ν n) ≤ lOf μ + lOf ν
      have := (mI_spec g1).2.2.2.2.1
      --> this : hAbs (gT μ ν n) ≤ lOf (gT μ ν n)
      simp only [ite_mul, zero_mul, sum_ite_irrel, sum_const_zero, sum_ite_eq, mem_range]
      --> ⊢ (if hAbs (gT μ ν n) < 17 then ∑ x ∈ range 33, gNum μ ν n * legH (gT μ ν n) x * ω.ofLp 2 ^ x * Pt w (hAbs (gT μ ν n)) ((hSin μ + hSin ν) % 2) else 0) = gNum μ ν n * UU (gT μ ν n) ω
      rw [if_pos (by omega), UU, o, one_pow, ← legC_sum _ _ _ 33 (by omega), g2, sum_mul, mul_sum]
      --> ⊢ … = ∑ i ∈ range 33, gNum μ ν n * (legC (hAbs (gT μ ν n)) (lOf (gT μ ν n) - hAbs (gT μ ν n)) i * ω.ofLp 2 ^ i * Pt (↑(ω.ofLp 0) + ↑(ω.ofLp 1) * Complex.I) (hAbs (gT μ ν n)) ((hSin μ + hSin ν) % 2))
      exact sum_congr rfl fun i _ => by unfold legH; /-> i : ℕ;  x✝ : i ∈ range 33  ⊢ gNum μ ν n * … * ω.ofLp 2 ^ i * Pt w (hAbs (gT μ ν n)) ((hSin μ + hSin ν) % 2) = gNum μ ν n * (legC (hAbs (gT μ ν n)) (lOf (gT μ ν n) - hAbs (gT μ ν n)) i * ω.ofLp 2 ^ i * …) -/ ring
  rw [Y_eq (by omega), Y_eq (by omega), show yN μ * UU μ ω * (yN ν * UU ν ω) = yN μ * yN ν / gNum μ ν 18 / 2 * (gNum μ ν 18 * (2 * (UU μ ω * UU ν ω))) by field_simp, key, mul_sum, mul_sum]
  --> ⊢ ∑ i ∈ range (gN μ ν), yN μ * yN ν / gNum μ ν 18 / 2 * (2 * (gNum μ ν i * UU (gT μ ν i) ω)) = …
  refine sum_congr rfl fun n hn => ?_
  --> n : ℕ;  hn : n ∈ range (gN μ ν)
  --> ⊢ yN μ * yN ν / gNum μ ν 18 / 2 * (2 * (gNum μ ν n * UU (gT μ ν n) ω)) = gC μ ν n * Y (gT μ ν n) ω
  have := yN_pos (gT μ ν n)
  --> this : 0 < yN (gT μ ν n)
  rw [Y_eq (g n (mem_range.1 hn)).1, gC]; /-> ⊢ … = yN μ * yN ν / yN (gT μ ν n) * gNum μ ν n / gNum μ ν 18 * (yN (gT μ ν n) * UU (gT μ ν n) ω) -/ field_simp
end G
end
end

-- Module Pot
section
open Finset Filter Topology Numerics MeasureTheory QM
noncomputable section
namespace G
set_option maxHeartbeats 300000
def Ku (n : ℕ) (u : Space) : ℝ := ‖u‖^n / ‖u‖
def ro (i : ℕ) (r : ℝ) : ℝ := r^i / r * Real.exp (-28 * r)
def rd (i : ℕ) (x : Space) : ℝ := re i ‖x‖ / ‖x‖^2
def pot (n k j : ℕ) (r : ℝ) : ℝ := ∫ s, re j s * lam n k r s ∂(Rp)
theorem Ku_mul {n m} (h : 1 ≤ n + m) (u) : Ku n u * Ku m u = Ku (n+m-1) u := by
  unfold Ku; by_cases z : ‖u‖ = 0; /-> z : ‖u‖ = 0  ⊢ ‖u‖ ^ n / ‖u‖ * (‖u‖ ^ m / ‖u‖) = ‖u‖ ^ (n + m - 1) / ‖u‖ -/ simp [z]
  --> z : ¬‖u‖ = 0  ⊢ ‖u‖ ^ n / ‖u‖ * (‖u‖ ^ m / ‖u‖) = ‖u‖ ^ (n + m - 1) / ‖u‖
  rw [pow_sub₀ _ z h]; field_simp; /-> ⊢ ‖u‖ ^ n * ‖u‖ ^ m = ‖u‖ ^ (n + m) -/ ring
theorem Ku_rev (n x y) : Ku n (x - y) = Ku n (y - x) := by rw [Ku, Ku, norm_sub_rev]
theorem e56 (r : ℝ) : Real.exp (-56 * r) = Real.exp (-28 * r) * Real.exp (-28 * r) := by rw [← Real.exp_add]; congr 1; /-> ⊢ -56 * r = -28 * r + -28 * r -/ ring
theorem ro_mul (i j) (x : Space) : ro i ‖x‖ * ro j ‖x‖ = rd (i+j) x := by unfold ro rd re; rw [e56]; /-> ⊢ ‖x‖ ^ i / ‖x‖ * Real.exp (-28 * ‖x‖) * (‖x‖ ^ j / ‖x‖ * Real.exp (-28 * ‖x‖)) = ‖x‖ ^ (i + j) * (Real.exp (-28 * ‖x‖) * Real.exp (-28 * ‖x‖)) / ‖x‖ ^ 2 -/ ring
theorem in0 {x : Space} (h : x ≠ 0) (j n) : Integrable fun y => rd j y * Ku n (x - y) := by
  have r := norm_pos_iff.2 h
  --> r : 0 < ‖x‖
  have a : Weight₂ fun y : Space => ‖y‖⁻¹ := by fun_prop
  have b : Weight₂ fun y : Space => ‖y - x‖⁻¹ := by fun_prop
  have c := a.mul a; have d := a.mul b
  --> c : Weight fun x => ‖x‖⁻¹ * ‖x‖⁻¹;  d : Weight fun x_1 => ‖x_1‖⁻¹ * ‖x_1 - x‖⁻¹
  have w : Weight fun y : Space => ‖y‖⁻¹ * ‖y‖⁻¹ * ‖y - x‖⁻¹ := by
    refine Weight.mono (g := fun y => ‖x‖⁻¹ * (‖y‖⁻¹ * ‖y‖⁻¹ + ‖y‖⁻¹ * ‖y - x‖⁻¹)) (by fun_prop) (Measurable.aestronglyMeasurable (by fun_prop)) fun y => ?_
    --> y : Space  ⊢ |‖y‖⁻¹ * ‖y‖⁻¹ * ‖y - x‖⁻¹| ≤ ‖x‖⁻¹ * (‖y‖⁻¹ * ‖y‖⁻¹ + ‖y‖⁻¹ * ‖y - x‖⁻¹)
    rw [abs_of_nonneg (by positivity)]
    --> ⊢ ‖y‖⁻¹ * ‖y‖⁻¹ * ‖y - x‖⁻¹ ≤ ‖x‖⁻¹ * (‖y‖⁻¹ * ‖y‖⁻¹ + ‖y‖⁻¹ * ‖y - x‖⁻¹)
    rcases (norm_nonneg y).eq_or_lt with s | s; /-> s : 0 = ‖y‖ -/ simp [← s]
    --> s : 0 < ‖y‖
    rcases (norm_nonneg (y - x)).eq_or_lt with u | u; rw [← u, inv_zero, mul_zero]; /-> u : 0 = ‖y - x‖  ⊢ 0 ≤ ‖x‖⁻¹ * (‖y‖⁻¹ * ‖y‖⁻¹ + ‖y‖⁻¹ * 0) -/ positivity
    --> u : 0 < ‖y - x‖
    have := norm_sub_le y (y - x); rw [sub_sub_cancel] at this
    --> this : ‖x‖ ≤ ‖y‖ + ‖y - x‖
    field_simp; /-> ⊢ ‖x‖ ≤ ‖y - x‖ + ‖y‖ -/ linarith
  have e : Trial fun y : Space => Real.exp (-56 * ‖y‖) := by fun_prop (disch := positivity)
  have t : Trial fun y : Space => Real.exp (-56 * ‖y‖) * (‖y‖^j * ‖y - x‖^n) := e.mul_tempered (by fun_prop)
  refine (w.mul_rapid t.rapid).integrable.congr (.of_forall fun y => ?_)
  --> y : Space
  --> ⊢ (fun x_1 => ‖x_1‖⁻¹ * ‖x_1‖⁻¹ * ‖x_1 - x‖⁻¹ * (Real.exp (-56 * ‖x_1‖) * (‖x_1‖ ^ j * ‖x_1 - x‖ ^ n))) y = (fun y => rd j y * Ku n (x - y)) y
  simp only [rd, re, Ku, norm_sub_rev x]; /-> ⊢ ‖y‖⁻¹ * ‖y‖⁻¹ * ‖y - x‖⁻¹ * (Real.exp (-56 * ‖y‖) * (‖y‖ ^ j * ‖y - x‖ ^ n)) = ‖y‖ ^ j * Real.exp (-56 * ‖y‖) / ‖y‖ ^ 2 * (‖y - x‖ ^ n / ‖y - x‖) -/ ring
theorem in1 {x : Space} (h : x ≠ 0) {k P} (p : Harm k P) (j n) : Ev volume (fun y => P (hat y) * (rd j y * Ku n (x - y))) (pot n k j ‖x‖ * P (hat x)) := by
  have i := hat_int p.1.continuous (in0 h j n)
  --> i : Integrable (fun x_1 => P (hat x_1) * (rd j x_1 * Ku n (x - x_1))) volume
  refine ⟨i, ?_⟩
  --> ⊢ ∫ (x_1 : Space), (fun y => P (hat y) * (rd j y * Ku n (x - y))) x_1 = pot n k j ‖x‖ * P (hat x)
  rw [← (Ev.radial ⟨i, rfl⟩).2, pot, ← integral_mul_const]
  --> ⊢ ∫ (x_1 : ℝ), (fun r => r ^ 2 * ∫ (ω : Space), P (hat (r • ω)) * (rd j (r • ω) * Ku n (x - r • ω)) ∂solidAngle) x_1 ∂ Rp = ∫ (a : ℝ), re j a * lam n k ‖x‖ a * P (hat x) ∂ Rp
  refine integral_congr_ae ?_
  --> ⊢ … =ᵐ[Rp] fun a => re j a * lam n k ‖x‖ a * P (hat x)
  filter_upwards [aeP fun _ h => h, Measure.ae_ne Rp ‖x‖] with s s0 ne
  --> s : ℝ;  s0 : 0 < s;  ne : s ≠ ‖x‖
  --> ⊢ s ^ 2 * ∫ (ω : Space), P (hat (s • ω)) * (rd j (s • ω) * Ku n (x - s • ω)) ∂solidAngle = re j s * lam n k ‖x‖ s * P (hat x)
  rw [mul_assoc, ← funk (norm_pos_iff.2 h) s0 ne.symm (hat_norm h) p, hat_smul, ← integral_const_mul, ← integral_const_mul]
  --> ⊢ ∫ (a : Space), s ^ 2 * (P (hat (s • a)) * (rd j (s • a) * Ku n (x - s • a))) ∂solidAngle = ∫ (a : Space), re j s * (‖x - s • a‖ ^ n / ‖x - s • a‖ * P a) ∂solidAngle
  refine integral_congr_ae ?_
  --> ⊢ (fun a => …) =ᵐ[solidAngle] fun a => …
  filter_upwards [Sphere.ae_norm] with ω o
  --> ω : Space;  o : ‖ω‖ = 1
  --> ⊢ s ^ 2 * (P (hat (s • ω)) * (rd j (s • ω) * Ku n (x - s • ω))) = re j s * (‖x - s • ω‖ ^ n / ‖x - s • ω‖ * P ω)
  simp only [rd, Ku, nsm s0 o, hsm s0 o]; /-> ⊢ s ^ 2 * (P ω * (re j s / s ^ 2 * (‖x - s • ω‖ ^ n / ‖x - s • ω‖))) = … -/ field_simp
theorem mo (n k i j) : Ev Rp (fun r => re i r * pot n k j r) (mom2 n k i j) := by
  refine (Ev.sum (n := k+n+1) fun a _ => (ev_rho n a i j).mul (lamC n k a)).fub.to (fun r => ?_) ?_
  --> r : ℝ
  --> ⊢ ∫ (y : ℝ), ∑ i_1 ∈ range (k + n + 1), lamC n k i_1 * (re i (r, y).1 * (re j (r, y).2 * (min (r, y).1 (r, y).2 ^ i_1 * max (r, y).1 (r, y).2 ^ n / max (r, y).1 (r, y).2 ^ (i_1 + 1)))) ∂ Rp = re i r * pot n k j r
  · rw [pot, ← integral_const_mul]; congr 1; funext s; simp only [lam, rho, mul_sum]; /-> s : ℝ  ⊢ ∑ x ∈ range (k + n + 1), lamC n k x * (re i r * (re j s * (min r s ^ x * max r s ^ n / max r s ^ (x + 1)))) = ∑ i_1 ∈ range (k + n + 1), re i r * (re j s * (lamC n k i_1 * (min r s ^ i_1 * max r s ^ n / max r s ^ (i_1 + 1)))) -/ exact rc fun _ _ => by ring
  --> ⊢ ∑ i_1 ∈ range (k + n + 1), lamC n k i_1 * (mom1 (i + j + n) * (betaQ (j + i_1) (i + j + n + 1) + betaQ (i + i_1) (i + j + n + 1))) = mom2 n k i j
  · rw [mom2, mul_sum]; /-> ⊢ … = ∑ i_1 ∈ range (k + n + 1), mom1 (i + j + n) * (lamC n k i_1 * (betaQ (j + i_1) (i + j + n + 1) + betaQ (i + i_1) (i + j + n + 1))) -/ exact rc fun _ _ => by ring
theorem mom2_sy (n k i j) : mom2 n k i j = mom2 n k j i := by
  rw [mom2, mom2, add_comm i j]; congr 1; /-> ⊢ ∑ a ∈ range (k + n + 1), lamC n k a * (betaQ (j + a) (j + i + n + 1) + betaQ (i + a) (j + i + n + 1)) = ∑ a ∈ range (k + n + 1), lamC n k a * (betaQ (i + a) (j + i + n + 1) + betaQ (j + a) (j + i + n + 1)) -/ exact rc fun _ _ => by ring
def WW (i j n : ℕ) (z : Space × Space) : ℝ := rd i z.1 * (rd j z.2 * Ku n (z.1 - z.2))
theorem WW_int (i j n) : Integrable (WW i j n) := by
  have p : Harm 0 fun _ => 1 := ⟨contDiff_const, fun x => ⟨(Jet.const 1 x).2.2, by rw [(Jet.const 1 x).2.1]; /-> x : Space  ⊢ inner ℝ 0 x = ↑0 * (fun x => 1) x -/ simp⟩⟩
  --> p : Harm 0 fun x => 1
  refine (Ev.tonelli (ν := volume) (F := WW i j n) (by unfold WW rd re Ku; fun_prop) (Ev.sep continuous_const ev_one.2 (mo n 0 i j)) ?_).1
  --> ⊢ ∀ᵐ (x : Space), Ev volume (fun y => WW i j n (x, y)) (1 * (re i ‖x‖ * pot n 0 j ‖x‖ / ‖x‖ ^ 2)) ∧ ∀ᵐ (y : Space), 0 ≤ WW i j n (x, y)
  filter_upwards [Measure.ae_ne volume (0 : Space)] with x h
  --> x : Space;  h : x ≠ 0
  exact ⟨((in1 h p j n).mul (rd i x)).to (fun y => by simp [WW]) (by unfold rd; ring), .of_forall fun y => by unfold WW rd re Ku; /-> y : Space  ⊢ 0 ≤ ‖(x, y).1‖ ^ i * Real.exp (-56 * ‖(x, y).1‖) / ‖(x, y).1‖ ^ 2 * (‖(x, y).2‖ ^ j * Real.exp (-56 * ‖(x, y).2‖) / ‖(x, y).2‖ ^ 2 * (‖(x, y).1 - (x, y).2‖ ^ n / ‖(x, y).1 - (x, y).2‖)) -/ positivity⟩
theorem hat_i2 {A : Space → ℝ} {f : Space × Space → ℝ} {π : Space × Space → Space} (m : Measurable π) (c : Continuous A) (h : Integrable f) : Integrable fun z => A (hat (π z)) * f z := by
  obtain ⟨b, hb⟩ := (isCompact_closedBall (0 : Space) 1).exists_bound_of_continuousOn c.continuousOn
  --> b : ℝ;  hb : ∀ x ∈ Metric.closedBall 0 1, ‖A x‖ ≤ b
  exact h.bdd_mul (c.measurable.comp (hat_meas.comp m)).aestronglyMeasurable (.of_forall fun z => hb _ (hat_mem _))
theorem in2 {A : Space → ℝ} {k P a} (c : Continuous A) (p : Harm k P) (e : ∫ ω, A ω * P ω ∂solidAngle = a) (i j n) :
    Ev volume (fun z : Space × Space => A (hat z.1) * (P (hat z.2) * WW i j n z)) (a * mom2 n k i j) := by
  have I := hat_i2 measurable_fst c (hat_i2 measurable_snd p.1.continuous (WW_int i j n))
  --> I : Integrable (fun z => A (hat z.1) * (P (hat z.2) * WW i j n z)) volume
  refine ⟨I, (integral_prod _ I).trans ((Ev.sep (A := fun ω => A ω * P ω) (c.mul p.1.continuous) e (mo n k i j)).nz (fun x h => ?_) rfl).2⟩
  --> x : Space;  h : x ≠ 0
  --> ⊢ A (hat x) * P (hat x) * (re i ‖x‖ * pot n k j ‖x‖ / ‖x‖ ^ 2) = ∫ (y : Space), A (hat (x, y).1) * (P (hat (x, y).2) * WW i j n (x, y))
  refine Eq.symm (((in1 h p j n).mul (A (hat x) * rd i x)).to (fun y => ?_) ?_).2
  --> y : Space  ⊢ A (hat x) * rd i x * (P (hat y) * (rd j y * Ku n (x - y))) = …
  · simp only [WW]; /-> ⊢ … = A (hat x) * (P (hat y) * (rd i x * (rd j y * Ku n (x - y)))) -/ ring
  --> ⊢ A (hat x) * rd i x * (pot n k j ‖x‖ * P (hat x)) = …
  · unfold rd; /-> ⊢ A (hat x) * (re i ‖x‖ / ‖x‖ ^ 2) * (pot n k j ‖x‖ * P (hat x)) = … -/ ring
def yo (μ i : ℕ) (x : Space) : ℝ := Y μ (hat x) * ro i ‖x‖
theorem yo_eq {μ} (h : μ < 289) (i x) : yo μ (i + lOf μ) x = Y μ x * ro i ‖x‖ := by
  have := Y_smul h ‖x‖ (hat x); rw [hat_smul] at this
  --> this : Y μ x = ‖x‖ ^ lOf μ * Y μ (hat x)
  rw [this, yo, ro, ro]; /-> ⊢ Y μ (hat x) * (‖x‖ ^ (i + lOf μ) / ‖x‖ * Real.exp (-28 * ‖x‖)) = ‖x‖ ^ lOf μ * Y μ (hat x) * (‖x‖ ^ i / ‖x‖ * Real.exp (-28 * ‖x‖)) -/ ring
variable (C : Com.Facts)
include C
theorem gD_eq {μ ν τ} (h : μ < 81) (k : ν < 81) (t : τ < 289) : ∫ ω, Y μ ω * Y ν ω * Y τ ω ∂solidAngle = gD μ ν τ := by
  refine ((Ev.sum (n := gN μ ν) fun n hn => Ev.mul ⟨integrable_solidAngle (f := fun ω => Y (gT μ ν n) ω * Y τ ω) (by fun_prop), Y_orth (gT_ok C h k hn).1 t⟩ (gC μ ν n)).sph (fun ω o => ?_) ?_).2
  --> ω : Space;  o : ‖ω‖ = 1
  --> ⊢ ∑ i ∈ range (gN μ ν), gC μ ν i * (Y (gT μ ν i) ω * Y τ ω) = Y μ ω * Y ν ω * Y τ ω
  · rw [gaunt C h k o]; /-> ⊢ … = (∑ n ∈ range (gN μ ν), gC μ ν n * Y (gT μ ν n) ω) * Y τ ω -/ simp only [sum_mul, mul_assoc]
  --> ⊢ (∑ i ∈ range (gN μ ν), gC μ ν i * if gT μ ν i = τ then 1 else 0) = gD μ ν τ
  · simp only [gD, mul_ite, mul_one, mul_zero]
theorem lv2 {μ ν μ' ν'} (a : μ < 81) (b : ν < 81) (c : μ' < 81) (d : ν' < 81) (i j i' j' n) :
    Ev volume (fun z : Space × Space => yo μ i z.1 * yo ν j z.2 * (yo μ' i' z.1 * yo ν' j' z.2) * Ku n (z.1 - z.2))
      (∑ m ∈ range (gN μ μ'), gC μ μ' m * gD ν ν' (gT μ μ' m) * mom2 n (lOf (gT μ μ' m)) (i+i') (j+j')) := by
  refine (Ev.sum (n := gN μ μ') fun m hm => (Ev.swap (μ := volume) (ν := volume) (in2 (A := fun ω => Y ν ω * Y ν' ω) (by fun_prop) (Y_harm (gT_ok C a c hm).1) (gD_eq C b d (gT_ok C a c hm).1) (j+j') (i+i') n)).mul (gC μ μ' m)).to (fun z => ?_) (rc fun m _ => by rw [mom2_sy, mul_assoc])
  --> z : Space × Space
  --> ⊢ ∑ i_1 ∈ range (gN μ μ'), gC μ μ' i_1 * (Y ν (hat (z.2, z.1).1) * Y ν' (hat (z.2, z.1).1) * (Y (gT μ μ' i_1) (hat (z.2, z.1).2) * WW (j + j') (i + i') n (z.2, z.1))) = …
  simp only [WW, ← ro_mul, yo, Ku_rev n z.2]
  --> ⊢ ∑ x ∈ range (gN μ μ'), gC μ μ' x * (Y ν (hat z.2) * Y ν' (hat z.2) * (Y (gT μ μ' x) (hat z.1) * (ro j ‖z.2‖ * ro j' ‖z.2‖ * (ro i ‖z.1‖ * ro i' ‖z.1‖ * Ku n (z.1 - z.2))))) = Y μ (hat z.1) * ro i ‖z.1‖ * (Y ν (hat z.2) * ro j ‖z.2‖) * (Y μ' (hat z.1) * ro i' ‖z.1‖ * (Y ν' (hat z.2) * ro j' ‖z.2‖)) * Ku n (z.1 - z.2)
  by_cases h : z.1 = 0; /-> h : z.1 = 0 -/ simp [h, ro]
  --> h : ¬z.1 = 0
  calc _ = (Y μ (hat z.1) * Y μ' (hat z.1)) * (Y ν (hat z.2) * Y ν' (hat z.2) * (ro j ‖z.2‖ * ro j' ‖z.2‖ * (ro i ‖z.1‖ * ro i' ‖z.1‖ * Ku n (z.1 - z.2)))) := by
        rw [gaunt C a c (hat_norm h), sum_mul]; /-> ⊢ … = ∑ i_1 ∈ range (gN μ μ'), gC μ μ' i_1 * Y (gT μ μ' i_1) (hat z.1) * … -/ exact rc fun _ _ => by ring
    _ = _ := by ring
theorem gaunt' {μ ν} (h : μ < 81) (k : ν < 81) {ω : Space} (o : ‖ω‖ = 1) : Y μ ω * Y ν ω = ∑ X ∈ range 289, gD μ ν X * Y X ω := by
  simp only [gD, sum_mul, ite_mul, zero_mul]; rw [gaunt C h k o, sum_comm]
  --> ⊢ ∑ n ∈ range (gN μ ν), gC μ ν n * Y (gT μ ν n) ω = ∑ y ∈ range (gN μ ν), ∑ x ∈ range 289, if gT μ ν y = x then gC μ ν y * Y x ω else 0
  exact rc fun n hn => by rw [sum_ite_eq, if_pos (mem_range.2 (gT_ok C h k hn).1)]
end G
end
end

-- Module Tab
section
open Finset Filter Topology Numerics MeasureTheory QM
noncomputable section
namespace G
set_option maxHeartbeats 300000
theorem a_ok : ∀ h < 25, aD1 h ≤ 2 ∧ aD2 h ≤ 2 ∧ ∀ b < aN h, aMu h b < 9 ∧ aNu h b < 9 ∧ lOf (aMu h b) = aD1 h ∧ lOf (aNu h b) = aD2 h := by decide +kernel
def Ab (h : ℕ) (x y : Space) : ℝ := ∑ b ∈ range (aN h), aY h b * (Y (aMu h b) x * Y (aNu h b) y)
def U9 (μ : ℕ) (x y z : ℝ) : ℝ := if μ = 0 then 1 else if μ = 1 then y else if μ = 2 then z else if μ = 3 then x else if μ = 4 then 6*x*y else if μ = 5 then 3*y*z else if μ = 6 then (2*z^2-x^2-y^2)/2 else if μ = 7 then 3*x*z else 3*(x^2-y^2)
theorem UU9 {μ} (h : μ < 9) (x : Space) : UU μ x = U9 μ (x 0) (x 1) (x 2) := by
  have t : ∀ μ < 9, lOf μ = [0,1,1,1,2,2,2,2,2].getD μ 0 ∧ hAbs μ = [0,1,0,1,2,1,0,1,2].getD μ 0 ∧ hSin μ = [0,1,0,0,1,1,0,0,0].getD μ 0 := by decide +kernel
  obtain ⟨a, b, c⟩ := t μ h
  --> a : lOf μ = [0, 1, 1, 1, 2, 2, 2, 2, 2].getD μ 0;  b : hAbs μ = [0, 1, 0, 1, 2, 1, 0, 1, 2].getD μ 0
  --> c : hSin μ = [0, 1, 0, 0, 1, 1, 0, 0, 0].getD μ 0
  have n : ‖x‖^2 = x 0^2 + x 1^2 + x 2^2 := by simp [EuclideanSpace.norm_sq_eq, Fin.sum_univ_three]
  rw [UU, a, b, c, n]; clear a b c t n
  --> ⊢ legendreFactor ([0, 1, 0, 1, 2, 1, 0, 1, 2].getD μ 0) (x.ofLp 2) (x.ofLp 0 ^ 2 + x.ofLp 1 ^ 2 + x.ofLp 2 ^ 2) ([0, 1, 1, 1, 2, 2, 2, 2, 2].getD μ 0 - [0, 1, 0, 1, 2, 1, 0, 1, 2].getD μ 0) * Pt (↑(x.ofLp 0) + ↑(x.ofLp 1) * Complex.I) ([0, 1, 0, 1, 2, 1, 0, 1, 2].getD μ 0) ([0, 1, 0, 0, 1, 1, 0, 0, 0].getD μ 0) = …
  interval_cases μ <;> norm_num [U9, Pt, legendreFactor, prod_range_succ, pow_two] <;> ring
theorem Ab_eq {h} (k : h < 25) (x y) : Ab h x y = ∑ b ∈ range (aN h), aW h b * (U9 (aMu h b) (x 0) (x 1) (x 2) * U9 (aNu h b) (y 0) (y 1) (y 2)) := rc fun b hb => by
  --> ⊢ aY h b * (Y (aMu h b) x * Y (aNu h b) y) = aW h b * (U9 (aMu h b) (x.ofLp 0) (x.ofLp 1) (x.ofLp 2) * U9 (aNu h b) (y.ofLp 0) (y.ofLp 1) (y.ofLp 2))
  obtain ⟨p, q, -⟩ := (a_ok h k).2.2 b hb
  --> p : aMu h b < 9;  q : aNu h b < 9
  have := yN_pos (aMu h b); have := yN_pos (aNu h b)
  --> this✝ : 0 < yN (aMu h b);  this : 0 < yN (aNu h b)
  rw [Y_eq (by omega), Y_eq (by omega), UU9 p, UU9 q, aY]; /-> ⊢ aW h b / (yN (aMu h b) * yN (aNu h b)) * (yN (aMu h b) * … * (yN (aNu h b) * …)) = aW h b * (U9 (aMu h b) (x.ofLp 0) (x.ofLp 1) (x.ofLp 2) * U9 (aNu h b) (y.ofLp 0) (y.ofLp 1) (y.ofLp 2)) -/ field_simp
theorem Ab_swap {h} (k : h < 25) (x y) : Ab (aSw h) y x = alt (aSg h) * Ab h x y := by
  rw [Ab_eq k, Ab_eq ((by decide +kernel : ∀ h < 25, aSw h < 25) h k)]
  --> ⊢ ∑ b ∈ range (aN (aSw h)), aW (aSw h) b * (U9 (aMu (aSw h) b) (y.ofLp 0) (y.ofLp 1) (y.ofLp 2) * U9 (aNu (aSw h) b) (x.ofLp 0) (x.ofLp 1) (x.ofLp 2)) = alt (aSg h) * ∑ b ∈ range (aN h), aW h b * (U9 (aMu h b) (x.ofLp 0) (x.ofLp 1) (x.ofLp 2) * U9 (aNu h b) (y.ofLp 0) (y.ofLp 1) (y.ofLp 2))
  generalize x 0 = a, x 1 = b, x 2 = c, y 0 = d, y 1 = e, y 2 = f
  --> a b c d e f : ℝ
  --> ⊢ ∑ b_1 ∈ range (aN (aSw h)), aW (aSw h) b_1 * (U9 (aMu (aSw h) b_1) d e f * U9 (aNu (aSw h) b_1) a b c) = alt (aSg h) * ∑ b_1 ∈ range (aN h), aW h b_1 * (U9 (aMu h b_1) a b c * U9 (aNu h b_1) d e f)
  interval_cases h <;> simp only [aSw, aSg, ↓reduceIte, Nat.reduceEqDiff] <;> simp only [aN, ↓reduceIte, Nat.reduceEqDiff, sum_range_succ, sum_range_zero] <;>
    simp only [aW, aMu, aNu, ↓reduceIte, Nat.reduceEqDiff] <;> simp only [U9, alt, Nat.reduceMod, ↓reduceIte, Nat.reduceEqDiff] <;> push_cast <;> ring
set_option maxHeartbeats 1000000 in
theorem Ab_line {h} (k : h < 25) (x y : Space) (t : ℝ) : Ab h (x + t • y) y = Ab h x y + t * (aB h * Ab (h+1) x y) + t^2 * (if aB h = 2 then Ab h y y else 0) := by
  have e : aB h * Ab (h+1) x y = aB h * Ab ((h+1)%25) x y := by
    rcases (by decide +kernel : ∀ h < 25, aB h = 0 ∨ (h+1)%25 = h+1) h k with q | q <;> rw [q]; /-> q : aB h = 0  ⊢ ↑0 * Ab (h + 1) x y = ↑0 * Ab ((h + 1) % 25) x y -/ simp
  rw [e, Ab_eq k, Ab_eq k, Ab_eq k, Ab_eq (by omega)]; clear e
  simp only [PiLp.add_apply, PiLp.smul_apply, smul_eq_mul]
  generalize x 0 = a, x 1 = b, x 2 = c, y 0 = d, y 1 = e, y 2 = f
  --> a b c d e f : ℝ  ⊢ (long)
  interval_cases h <;> simp only [aB, ↓reduceIte, Nat.reduceEqDiff, Nat.reduceAdd, Nat.reduceMod] <;> simp only [aN, ↓reduceIte, Nat.reduceEqDiff, sum_range_succ, sum_range_zero] <;>
    simp only [aW, aMu, aNu, ↓reduceIte, Nat.reduceEqDiff] <;> simp only [U9, ↓reduceIte, Nat.reduceEqDiff] <;> push_cast <;> ring
theorem Jet.sum' {n x} {f : ℕ → Space → ℝ} {g : ℕ → Space} {L : ℕ → ℝ} (a : ∀ i < n, Jet (f i) x (g i) (L i)) : Jet (fun y => ∑ i ∈ range n, f i y) x (∑ i ∈ range n, g i) (∑ i ∈ range n, L i) := by
  induction n with
  --> a : ∀ i < 0, Jet (f i) x (g i) (L i)
  --> ⊢ Jet (fun y => ∑ i ∈ range 0, f i y) x (∑ i ∈ range 0, g i) (∑ i ∈ range 0, L i)
  | zero => simpa using Jet.const 0 x
  --> ih : (∀ i < n, Jet (f i) x (g i) (L i)) → Jet (fun y => ∑ i ∈ range n, f i y) x (∑ i ∈ range n, g i) (∑ i ∈ range n, L i)
  --> a : ∀ i < n + 1, Jet (f i) x (g i) (L i)
  --> ⊢ Jet (fun y => ∑ i ∈ range (n + 1), f i y) x (∑ i ∈ range (n + 1), g i) (∑ i ∈ range (n + 1), L i)
  | succ n ih => simpa only [sum_range_succ] using (ih fun i h => a i (by omega)).add (a n (by omega))
theorem Ab_jet {h} (k : h < 25) (x y : Space) : ∃ g, Jet (fun x => Ab h x y) x g 0 ∧ inner ℝ g x = aD1 h * Ab h x y ∧ inner ℝ g y = aB h * Ab (h+1) x y := by
  have a := (a_ok h k).2.2
  --> a : ∀ b < aN h, aMu h b < 9 ∧ aNu h b < 9 ∧ lOf (aMu h b) = aD1 h ∧ lOf (aNu h b) = aD2 h
  choose! g j e using fun b (hb : b < aN h) => (Y_harm (μ := aMu h b) (by have := a b hb; omega)).jet x
  --> g : ℕ → Space;  j : ∀ b < aN h, Jet (Y (aMu h b)) x (g b) 0
  --> e : ∀ b < aN h, inner ℝ (g b) x = ↑(lOf (aMu h b)) * Y (aMu h b) x
  have J : Jet (fun x => Ab h x y) x (∑ b ∈ range (aN h), (aY h b * Y (aNu h b) y) • g b) 0 := by
    have := Jet.sum' fun b hb => (j b hb).smul (aY h b * Y (aNu h b) y)
    --> this : Jet (fun y_1 => ∑ i ∈ range (aN h), aY h i * Y (aNu h i) y * Y (aMu h i) y_1) x (∑ i ∈ range (aN h), (aY h i * Y (aNu h i) y) • g i) (∑ i ∈ range (aN h), aY h i * Y (aNu h i) y * 0)
    simpa only [Ab, mul_zero, sum_const_zero, mul_assoc, mul_comm (Y _ y)] using this
  refine ⟨_, J, ?_, ?_⟩
  --> ⊢ inner ℝ (∑ b ∈ range (aN h), (aY h b * Y (aNu h b) y) • g b) x = ↑(aD1 h) * Ab h x y
  · rw [sum_inner, Ab, mul_sum]; refine rc fun b hb => ?_
    --> b : ℕ;  hb : b < aN h
    --> ⊢ inner ℝ ((aY h b * Y (aNu h b) y) • g b) x = ↑(aD1 h) * (aY h b * (Y (aMu h b) x * Y (aNu h b) y))
    rw [real_inner_smul_left, e b hb, (a b hb).2.2.1]; /-> ⊢ aY h b * Y (aNu h b) y * (↑(aD1 h) * Y (aMu h b) x) = ↑(aD1 h) * (aY h b * (Y (aMu h b) x * Y (aNu h b) y)) -/ ring
  --> ⊢ inner ℝ (∑ b ∈ range (aN h), (aY h b * Y (aNu h b) y) • g b) y = ↑(aB h) * Ab (h + 1) x y
  · rw [← J.2.1]; refine pd_of_line J.d ?_
    --> ⊢ HasDerivAt (fun t => Ab h (x + t • y) y) (↑(aB h) * Ab (h + 1) x y) 0
    simp only [Ab_line k]
    --> ⊢ HasDerivAt (fun t => Ab h x y + t * (↑(aB h) * Ab (h + 1) x y) + t ^ 2 * if aB h = 2 then Ab h y y else 0) (↑(aB h) * Ab (h + 1) x y) 0
    exact ((((hasDerivAt_id' (0:ℝ)).mul_const _).const_add _).fun_add (((hasDerivAt_id' (0:ℝ)).fun_pow 2).mul_const _)).congr_deriv (by simp)
theorem refl_norm (k x) : ‖refl k x‖ = ‖x‖ := by
  simp only [EuclideanSpace.norm_eq, refl]; congr 1; refine sum_congr rfl fun i _ => ?_; /-> i : Fin 3;  x✝ : i ∈ univ  ⊢ ‖if i = k then -x.ofLp i else x.ofLp i‖ ^ 2 = ‖x.ofLp i‖ ^ 2 -/ split_ifs <;> simp
theorem Y_refl {μ} (h : μ < 289) (k : Fin 3) (x) : Y μ (refl k x) = (-1)^(yLab μ / 2^k.1) * Y μ x := by
  rw [Y_eq h, Y_eq h, UU, UU, refl_norm, yLab]
  --> ⊢ yN μ * (legendreFactor (hAbs μ) ((refl k x).ofLp 2) (‖x‖ ^ 2) (lOf μ - hAbs μ) * Pt (↑((refl k x).ofLp 0) + ↑((refl k x).ofLp 1) * Complex.I) (hAbs μ) (hSin μ)) = (-1) ^ (((hAbs μ + hSin μ) % 2 + 2 * hSin μ + 4 * ((lOf μ - hAbs μ) % 2)) / 2 ^ ↑k) * (yN μ * (legendreFactor (hAbs μ) (x.ofLp 2) (‖x‖ ^ 2) (lOf μ - hAbs μ) * Pt (↑(x.ofLp 0) + ↑(x.ofLp 1) * Complex.I) (hAbs μ) (hSin μ)))
  have s : hSin μ < 2 := by unfold hSin; /-> ⊢ (if μ < lOf μ * (lOf μ + 1) then 1 else 0) < 2 -/ split_ifs <;> omega
  generalize lOf μ - hAbs μ = j; generalize hAbs μ = m; generalize hSin μ = t at *
  --> j m t : ℕ;  s : t < 2
  --> ⊢ yN μ * (legendreFactor m ((refl k x).ofLp 2) (‖x‖ ^ 2) j * Pt … m t) = (-1) ^ (((m + t) % 2 + 2 * t + 4 * (j % 2)) / 2 ^ ↑k) * (yN μ * (legendreFactor m (x.ofLp 2) (‖x‖ ^ 2) j * Pt … m t))
  have c (w) : Pt ((starRingEnd ℂ) w) m t = (-1)^t * Pt w m t := by
    unfold Pt; rw [← map_pow, Complex.conj_re, Complex.conj_im]; /-> ⊢ (if t = 0 then (w ^ m).re else -(w ^ m).im) = (-1) ^ t * if t = 0 then (w ^ m).re else (w ^ m).im -/ interval_cases t <;> simp
  have n (w) : Pt (-w) m t = (-1)^m * Pt w m t := by
    rcases Nat.even_or_odd m with e | e <;> unfold Pt <;> split_ifs <;> simp [e.neg_pow]
  have p {a : ℕ} (b : ℕ) (h : a % 2 = b % 2) : (-1:ℝ)^a = (-1)^b := by rw [neg_one_pow_eq_pow_mod_two, h, ← neg_one_pow_eq_pow_mod_two]
  obtain rfl | rfl | rfl : k = 0 ∨ k = 1 ∨ k = 2 := by omega
  --> ⊢ yN μ * (legendreFactor m ((refl 0 x).ofLp 2) (‖x‖ ^ 2) j * Pt (↑((refl 0 x).ofLp 0) + ↑((refl 0 x).ofLp 1) * Complex.I) m t) = (-1) ^ (((m + t) % 2 + 2 * t + 4 * (j % 2)) / 2 ^ ↑0) * …
  · rw [show (refl 0 x 0 + refl 0 x 1 * Complex.I : ℂ) = -(starRingEnd ℂ) (x 0 + x 1 * Complex.I) by simp [refl]; ring, n, c, p (a := _ / _) (m+t) (by simp; omega), show refl 0 x 2 = x 2 by simp [refl]]; /-> ⊢ yN μ * (… * ((-1) ^ m * ((-1) ^ t * …))) = (-1) ^ (m + t) * (yN μ * (legendreFactor m (x.ofLp 2) (‖x‖ ^ 2) j * Pt (↑(x.ofLp 0) + ↑(x.ofLp 1) * Complex.I) m t)) -/ ring
  --> ⊢ yN μ * (legendreFactor m ((refl 1 x).ofLp 2) (‖x‖ ^ 2) j * Pt (↑((refl 1 x).ofLp 0) + ↑((refl 1 x).ofLp 1) * Complex.I) m t) = (-1) ^ (((m + t) % 2 + 2 * t + 4 * (j % 2)) / 2 ^ ↑1) * …
  · rw [show (refl 1 x 0 + refl 1 x 1 * Complex.I : ℂ) = (starRingEnd ℂ) (x 0 + x 1 * Complex.I) by simp [refl], c, p (a := _ / _) t (by simp; omega), show refl 1 x 2 = x 2 by simp [refl]]; /-> ⊢ yN μ * (… * ((-1) ^ t * …)) = (-1) ^ t * (yN μ * (legendreFactor m (x.ofLp 2) (‖x‖ ^ 2) j * Pt (↑(x.ofLp 0) + ↑(x.ofLp 1) * Complex.I) m t)) -/ ring
  --> ⊢ yN μ * (legendreFactor m ((refl 2 x).ofLp 2) (‖x‖ ^ 2) j * Pt (↑((refl 2 x).ofLp 0) + ↑((refl 2 x).ofLp 1) * Complex.I) m t) = (-1) ^ (((m + t) % 2 + 2 * t + 4 * (j % 2)) / 2 ^ ↑2) * …
  · rw [p (a := _ / _) j (by simp; omega), show refl 2 x 2 = -x 2 by simp [refl], leg_neg, show refl 2 x 0 = x 0 by simp [refl], show refl 2 x 1 = x 1 by simp [refl]]; /-> ⊢ yN μ * ((-1) ^ j * … * …) = (-1) ^ j * (yN μ * (legendreFactor m (x.ofLp 2) (‖x‖ ^ 2) j * Pt (↑(x.ofLp 0) + ↑(x.ofLp 1) * Complex.I) m t)) -/ ring
end G
end
end

-- Module Trm
section
open Finset Filter Topology Numerics MeasureTheory QM
noncomputable section
namespace G
set_option maxHeartbeats 300000
def tm (h i j n : ℕ) : F2 := fun z => Ab h z.1 z.2 * ro i ‖z.1‖ * ro j ‖z.2‖ * Ku n (z.1 - z.2)
theorem tm_eq {h} (k : h < 25) (i j n z) : tm h i j n z = ∑ b ∈ range (aN h), aY h b * (yo (aMu h b) (i + aD1 h) z.1 * yo (aNu h b) (j + aD2 h) z.2) * Ku n (z.1 - z.2) := by
  simp only [tm, Ab, sum_mul]; refine rc fun b hb => ?_
  --> b : ℕ;  hb : b < aN h
  --> ⊢ aY h b * (Y (aMu h b) z.1 * Y (aNu h b) z.2) * ro i ‖z.1‖ * ro j ‖z.2‖ * Ku n (z.1 - z.2) = …
  obtain ⟨p, q, r, s⟩ := (a_ok h k).2.2 b hb
  --> p : aMu h b < 9;  q : aNu h b < 9;  r : lOf (aMu h b) = aD1 h;  s : lOf (aNu h b) = aD2 h
  rw [← r, ← s, yo_eq (by omega), yo_eq (by omega)]; /-> ⊢ … = aY h b * (Y (aMu h b) z.1 * ro i ‖z.1‖ * (Y (aNu h b) z.2 * ro j ‖z.2‖)) * Ku n (z.1 - z.2) -/ ring
theorem zs {n m} (a A : ℕ → ℝ) (V : ℕ → ℕ → ℝ) : ∑ v ∈ range n, a v * ∑ z ∈ range m, A z * V v z = ∑ z ∈ range m, A z * ∑ v ∈ range n, a v * V v z := by
  simp only [mul_sum]; rw [sum_comm]; exact rc fun _ _ => rc fun _ _ => by ring
theorem Ev.zs {α} [MeasurableSpace α] {μ : Measure α} {m} {f : ℕ → α → ℝ} {A : ℕ → ℝ} {V : ℕ → ℕ → ℝ} (n) (a : ℕ → ℝ) (h : ∀ v < n, Ev μ (f v) (∑ z ∈ range m, A z * V v z)) :
    Ev μ (fun x => ∑ v ∈ range n, a v * f v x) (∑ z ∈ range m, A z * ∑ v ∈ range n, a v * V v z) := G.zs a A V ▸ Ev.sum fun v k => (h v k).mul _
theorem pick {n k} (h : k < n) (f : ℕ → ℝ) : ∑ z ∈ range n, (if k = z then f z else 0) = f k := by rw [sum_ite_eq, if_pos (mem_range.2 h)]
theorem ae3 : ∀ᵐ z : Space × Space, z.1 ≠ 0 ∧ z.2 ≠ 0 ∧ z.1 ≠ z.2 :=
  ((Measure.quasiMeasurePreserving_fst (ν := volume)).ae (Measure.ae_ne volume (0 : Space))).and (((Measure.quasiMeasurePreserving_snd (μ := volume)).ae (Measure.ae_ne volume (0 : Space))).and ae_ne2)
theorem l2a {g : F2} (hg : Tempered g) (i j n) : MemLp (fun z : Space × Space => g z * ro i ‖z.1‖ * ro (j+1) ‖z.2‖ * Ku n (z.1 - z.2)) 2 := by
  have e : Trial fun y : Space => Real.exp (-1 * ‖y‖) := by fun_prop (disch := positivity)
  have w := (Weight₂.mul_rapid (f := fun y : Space => ‖y‖⁻¹) (by fun_prop) e.rapid).memLp
  --> w : MemLp (fun x => ‖x‖⁻¹ * Real.exp (-1 * ‖x‖)) 2 volume
  have w2 := (ltens w w).comp_measurePreserving (measurePreserving_prod_sub (volume : Measure Space) volume)
  --> w2 : MemLp ((fun z => ‖z.1‖⁻¹ * Real.exp (-1 * ‖z.1‖) * (‖z.2‖⁻¹ * Real.exp (-1 * ‖z.2‖))) ∘ fun z => (z.1, z.2 - z.1)) 2 (volume.prod volume)
  have t : Trial fun z : Space × Space => Real.exp (-28 * ‖z.1‖ + -28 * ‖z.2‖ - -1 * ‖z.1‖ - -1 * ‖z.2 - z.1‖) := Trial.exp (by fun_prop) one_pos 0 fun z => by
    --> z : Space × Space  ⊢ -28 * ‖z.1‖ + -28 * ‖z.2‖ - -1 * ‖z.1‖ - -1 * ‖z.2 - z.1‖ ≤ 0 - 1 * ‖z‖
    have : ‖z‖ ≤ ‖z.1‖ + ‖z.2‖ := by simp [Prod.norm_def]
    linarith [norm_sub_le z.2 z.1, norm_nonneg z.1, norm_nonneg z.2]
  refine ((Weight₂.of_memLp (E := Space × Space) w2).mul_rapid (t.mul_tempered (g := fun z => g z * (‖z.1‖^i * ‖z.2‖^j * ‖z.2 - z.1‖^n)) (Tempered.mul ‹Tempered g› (by fun_prop))).rapid).memLp.ae_eq ?_
  --> ⊢ (fun x => ((fun z => ‖z.1‖⁻¹ * Real.exp (-1 * ‖z.1‖) * (‖z.2‖⁻¹ * Real.exp (-1 * ‖z.2‖))) ∘ fun z => (z.1, z.2 - z.1)) x * (Real.exp (-28 * ‖x.1‖ + -28 * ‖x.2‖ - -1 * ‖x.1‖ - -1 * ‖x.2 - x.1‖) * (g x * (‖x.1‖ ^ i * ‖x.2‖ ^ j * ‖x.2 - x.1‖ ^ n)))) =ᵐ[volume] fun z => …
  filter_upwards [ae3] with z ⟨a, b, c⟩
  --> z : Space × Space;  a : z.1 ≠ 0;  b : z.2 ≠ 0;  c : z.1 ≠ z.2
  --> ⊢ … z * (Real.exp (-28 * ‖z.1‖ + -28 * ‖z.2‖ - -1 * ‖z.1‖ - -1 * ‖z.2 - z.1‖) * (g z * (‖z.1‖ ^ i * ‖z.2‖ ^ j * ‖z.2 - z.1‖ ^ n))) = …
  have := norm_ne_zero_iff.2 b
  --> this : ‖z.2‖ ≠ 0
  simp only [Function.comp, ro, Ku, Real.exp_sub, Real.exp_add, norm_sub_rev z.1]; field_simp; /-> ⊢ ‖z.2‖ * g z * ‖z.2‖ ^ j * ‖z.2 - z.1‖ ^ n / ‖z.2 - z.1‖ = g z * ‖z.2 - z.1‖ ^ n * ‖z.2‖ ^ (j + 1) / ‖z.2 - z.1‖ -/ ring
theorem tm_l2 {i j} (k : 1 ≤ i + j) (h n) : MemLp (tm h i j n) 2 := by
  rcases j with _ | j
  --> k : 1 ≤ i + 0  ⊢ MemLp (tm h i 0 n) 2 volume
  · obtain ⟨i, rfl⟩ : ∃ m, i = m + 1 := ⟨i-1, by omega⟩
    --> ⊢ MemLp (tm h (i + 1) 0 n) 2 volume
    refine (lswap (l2a (g := fun z => Ab h z.2 z.1) (by unfold Ab; fun_prop) 0 i n)).ae_eq (.of_forall fun z => ?_)
    --> z : Space × Space
    --> ⊢ Ab h z.swap.2 z.swap.1 * ro 0 ‖z.swap.1‖ * ro (i + 1) ‖z.swap.2‖ * Ku n (z.swap.1 - z.swap.2) = tm h (i + 1) 0 n z
    simp only [tm, Function.comp, Prod.swap, Ku_rev n z.2]; /-> ⊢ Ab h z.1 z.2 * ro 0 ‖z.2‖ * ro (i + 1) ‖z.1‖ * Ku n (z.1 - z.2) = Ab h z.1 z.2 * ro (i + 1) ‖z.1‖ * ro 0 ‖z.2‖ * Ku n (z.1 - z.2) -/ ring
  --> k : 1 ≤ i + (j + 1)  ⊢ MemLp (tm h i (j + 1) n) 2 volume
  · exact l2a (by unfold Ab; fun_prop) i j n
def ph (e i : ℕ) (r : ℝ) : ℝ := ro i r / r^4 * Real.exp (-56 * r)^e
def Px (c : ℕ → ℕ → ℝ) (r : ℝ) : ℝ := ∑ e ∈ range 2, ∑ i ∈ range 90, c e i * ph e i r
theorem Px_sum {n} (a : ℕ → ℝ) (c : ℕ → ℕ → ℕ → ℝ) (r) : ∑ v ∈ range n, a v * Px (c v) r = Px (fun e i => ∑ v ∈ range n, a v * c v e i) r := by
  simp only [Px, mul_sum, sum_mul, mul_assoc]; rw [sum_comm]; /-> ⊢ ∑ y ∈ range 2, ∑ x ∈ range n, ∑ i ∈ range 90, a x * (c x y i * ph y i r) = ∑ x ∈ range 2, ∑ x_1 ∈ range 90, ∑ x_2 ∈ range n, a x_2 * (c x_2 x x_1 * ph x x_1 r) -/ exact rc fun _ _ => sum_comm
def shf (I : ℕ) (c : ℕ → ℝ) (i : ℕ) : ℝ := if I ≤ i ∧ i < I + 67 then c (i - I) else 0
theorem pot_eqT {n k j I : ℕ} (h1 : k + 1 ≤ j) (h2 : k ≤ 3) (h3 : j + n < 64) (h4 : I ≤ 23) {r : ℝ} (h : 0 < r) : ro I r * pot n k j r = Px (fun e => shf I (potC n k j e)) r := by
  rw [show pot n k j r = _ from (ev_pot h1 h2 h3 h).2, Px, mul_sum]; refine rc fun e _ => ?_
  --> e : ℕ;  x✝ : e < 2
  --> ⊢ ro I r * ∑ i ∈ range 67, potC n k j e i * (r ^ i / r ^ 4 * Real.exp (-56 * r) ^ e) = ∑ i ∈ range 90, shf I (potC n k j e) i * ph e i r
  simp only [shf, ite_mul, zero_mul]
  --> ⊢ … = ∑ i ∈ range 90, if I ≤ i ∧ i < I + 67 then potC n k j e (i - I) * ph e i r else 0
  rw [← sum_filter, show (range 90).filter (fun i => I ≤ i ∧ i < I + 67) = Ico I (I+67) by ext; simp only [mem_filter, mem_range, mem_Ico]; omega, sum_Ico_eq_sum_range, mul_sum]
  --> ⊢ ∑ i ∈ range 67, ro I r * (potC n k j e i * …) = ∑ k_1 ∈ range (I + 67 - I), potC n k j e (I + k_1 - I) * ph e (I + k_1) r
  simp only [Nat.add_sub_cancel_left]; /-> ⊢ … = ∑ x ∈ range 67, potC n k j e x * ph e (I + x) r -/ exact rc fun i _ => by unfold ph ro; /-> i : ℕ;  x✝ : i < 67  ⊢ r ^ I / r * Real.exp (-28 * r) * … = potC n k j e i * (r ^ (I + i) / r * Real.exp (-28 * r) / r ^ 4 * Real.exp (-56 * r) ^ e) -/ ring
theorem chain {W V : Space → ℝ} {c d : ℕ → ℕ → ℕ → ℝ} (I : Integrable fun x => W x * V x) (a : ∀ x ≠ 0, W x = ∑ X ∈ range 16, Y X (hat x) * Px (c X) ‖x‖) (b : ∀ x ≠ 0, V x = ∑ X ∈ range 16, Y X (hat x) * Px (d X) ‖x‖) :
    ∫ x, W x * V x = ∑ X ∈ range 16, ∑ e ∈ range 2, ∑ i ∈ range 90, d X e i * ∑ f ∈ range 2, ∑ j ∈ range 90, c X f j * fpT (f+e) (j+i) := by
  obtain ⟨γ, p⟩ := fp_T
  --> γ : ℝ;  p : ∀ (e i : ℕ), FP γ (fun r => r ^ i / r ^ 8 * Real.exp (-56 * r) ^ (e + 1)) (fpT e i)
  refine FP.eq (γ := γ) (FP.to (FP.sum fun X _ => FP.sum fun e _ => FP.sum fun i _ => (FP.sum fun f _ => FP.sum fun j _ => (p (f+e) (j+i)).mul (c X f j)).mul (d X e i)) (fun r r0 => ?_) rfl) (Ev.radial ⟨I, rfl⟩)
  --> r : ℝ;  r0 : 0 < r
  --> ⊢ ∑ i ∈ range 16, ∑ i_1 ∈ range 2, ∑ i_2 ∈ range 90, d i i_1 i_2 * ∑ i_3 ∈ range 2, ∑ i_4 ∈ range 90, c i i_3 i_4 * (r ^ (i_4 + i_2) / r ^ 8 * Real.exp (-56 * r) ^ (i_3 + i_1 + 1)) = r ^ 2 * ∫ (ω : Space), W (r • ω) * V (r • ω) ∂solidAngle
  have : ∫ ω, W (r • ω) * V (r • ω) ∂solidAngle = ∑ X ∈ range 16, Px (d X) r * Px (c X) r := by
    refine ((Ev.sum (n := 16) fun X h => Ev.sum (n := 16) fun Z k => Ev.mul ⟨integrable_solidAngle (f := fun ω => Y X ω * Y Z ω) (by fun_prop), Y_orth (by omega) (by omega)⟩ (Px (d Z) r * Px (c X) r)).sph (fun ω o => ?_) (rc fun X h => ?_)).2
    --> ω : Space;  o : ‖ω‖ = 1
    --> ⊢ ∑ i ∈ range 16, ∑ i_1 ∈ range 16, Px (d i_1) r * Px (c i) r * (Y i ω * Y i_1 ω) = W (r • ω) * V (r • ω)
    · have z : r • ω ≠ 0 := norm_pos_iff.1 (by rwa [nsm r0 o])
      rw [a _ z, b _ z, nsm r0 o, hsm r0 o, sum_mul_sum]; /-> ⊢ … = ∑ i ∈ range 16, ∑ j ∈ range 16, Y i ω * Px (c i) r * (Y j ω * Px (d j) r) -/ exact rc fun _ _ => rc fun _ _ => by ring
    --> X : ℕ;  h : X < 16
    --> ⊢ (∑ i ∈ range 16, Px (d i) r * Px (c X) r * if X = i then 1 else 0) = Px (d X) r * Px (c X) r
    · simp only [mul_ite, mul_one, mul_zero, pick h]
  rw [this, mul_sum]; refine rc fun X _ => ?_
  --> X : ℕ;  x✝ : X < 16
  --> ⊢ ∑ i ∈ range 2, ∑ i_1 ∈ range 90, d X i i_1 * ∑ i_2 ∈ range 2, ∑ i_3 ∈ range 90, c X i_2 i_3 * (r ^ (i_3 + i_1) / r ^ 8 * Real.exp (-56 * r) ^ (i_2 + i + 1)) = r ^ 2 * (Px (d X) r * Px (c X) r)
  rw [mul_left_comm, Px, sum_mul]; refine rc fun e _ => ?_
  --> e : ℕ;  x✝ : e < 2
  --> ⊢ ∑ i ∈ range 90, d X e i * ∑ i_1 ∈ range 2, ∑ i_2 ∈ range 90, c X i_1 i_2 * (r ^ (i_2 + i) / r ^ 8 * Real.exp (-56 * r) ^ (i_1 + e + 1)) = (∑ i ∈ range 90, d X e i * ph e i r) * (r ^ 2 * Px (c X) r)
  rw [sum_mul]; refine rc fun i _ => ?_
  --> i : ℕ;  x✝ : i < 90  ⊢ … = d X e i * ph e i r * (r ^ 2 * Px (c X) r)
  simp only [Px, mul_sum]; refine rc fun f _ => rc fun j _ => ?_
  --> f : ℕ;  x✝¹ : f < 2;  j : ℕ;  x✝ : j < 90
  --> ⊢ d X e i * (c X f j * (r ^ (j + i) / r ^ 8 * Real.exp (-56 * r) ^ (f + e + 1))) = d X e i * ph e i r * (r ^ 2 * (c X f j * ph f j r))
  simp only [ph, ro, e56]; generalize Real.exp (-28 * r) = E; field_simp; /-> E : ℝ  ⊢ d X e i * c X f j * r ^ (j + i) * (E ^ 2) ^ (f + e + 1) = d X e i * c X f j * E ^ 2 * r ^ i * (E ^ 2) ^ e * r ^ j * (E ^ 2) ^ f -/ ring
theorem slc {F : F2} {g : Space → ℝ} (a : MemLp F 2) (b : MemLp g 2) : MemLp (fun x => ∫ y, F (x, y) * g y) 2 := by
  have m : AEStronglyMeasurable fun x => ∫ y, F (x, y) * g y := AEStronglyMeasurable.integral_prod_right' (f := fun z => F z * g z.2) (a.1.mul b.1.comp_snd)
  have i : Integrable (fun z => F z ^ 2) (volume.prod volume) := a.integrable_sq
  refine (memLp_two_iff_integrable_sq m).2 ((i.integral_prod_left.mul_const (∫ y, g y ^ 2)).mono' (m.pow 2) ?_)
  --> ⊢ ∀ᵐ (a : Space), ‖(∫ (y : Space), F (a, y) * g y) ^ 2‖ ≤ (∫ (y : Space), F (a, y) ^ 2) * ∫ (y : Space), g y ^ 2
  filter_upwards [i.prod_right_ae, AEStronglyMeasurable.prodMk_left (μ := volume) (ν := volume) a.1] with x p q
  --> x : Space;  p : Integrable (fun y => F (x, y) ^ 2) volume
  --> q : AEStronglyMeasurable (fun y => F (x, y)) volume
  --> ⊢ ‖(∫ (y : Space), F (x, y) * g y) ^ 2‖ ≤ (∫ (y : Space), F (x, y) ^ 2) * ∫ (y : Space), g y ^ 2
  rw [Real.norm_of_nonneg (sq_nonneg _)]; /-> ⊢ (∫ (y : Space), F (x, y) * g y) ^ 2 ≤ (∫ (y : Space), F (x, y) ^ 2) * ∫ (y : Space), g y ^ 2 -/ exact cauchy_schwarz ((memLp_two_iff_integrable_sq q).2 p) b
theorem slc2 (B : Frame) {F : F2} (a : MemLp F 2) (p q) : c2 B F p q = ∫ x, B.e p x * ∫ y, F (x, y) * B.e q y := by
  refine (integral_prod _ ((ltens (B.ok.1 p) (B.ok.1 q)).integrable_mul a)).trans ?_
  --> ⊢ ∫ (x : Space) (y : Space), ((fun z => B.e p z.1 * B.e q z.2) * F) (x, y) = …
  simp only [← integral_const_mul, Pi.mul_apply, mul_assoc, mul_comm (B.e q _)]
variable (C : Com.Facts)
include C
theorem l3a {h μ ν} (k : h < 25) (c : μ < 81) (d : ν < 81) (i j n a b) : Ev volume (fun z => tm h i j n z * (yo μ a z.1 * yo ν b z.2))
    (∑ z ∈ range (aD1 h + 1), angA h μ ν z * mom2 n (lOf μ + (2*z+2 - aD1 h) - 2) (i + aD1 h + a) (j + aD2 h + b)) := by
  obtain ⟨d1, -, o⟩ := a_ok h k
  --> d1 : aD1 h ≤ 2
  --> o : ∀ b < aN h, aMu h b < 9 ∧ aNu h b < 9 ∧ lOf (aMu h b) = aD1 h ∧ lOf (aNu h b) = aD2 h
  refine (Ev.sum (n := aN h) fun s hs => (lv2 C (μ := aMu h s) (ν := aNu h s) (by have := o s hs; omega) (by have := o s hs; omega) c d (i + aD1 h) (j + aD2 h) a b n).mul (aY h s)).to (fun z => ?_) ?_
  --> z : Space × Space
  --> ⊢ ∑ i_1 ∈ range (aN h), aY h i_1 * (yo (aMu h i_1) (i + aD1 h) z.1 * yo (aNu h i_1) (j + aD2 h) z.2 * (yo μ a z.1 * yo ν b z.2) * Ku n (z.1 - z.2)) = …
  · rw [tm_eq k, sum_mul]; /-> ⊢ … = ∑ i_1 ∈ range (aN h), aY h i_1 * (yo (aMu h i_1) (i + aD1 h) z.1 * yo (aNu h i_1) (j + aD2 h) z.2) * Ku n (z.1 - z.2) * (yo μ a z.1 * yo ν b z.2) -/ exact rc fun _ _ => by ring
  --> ⊢ ∑ i_1 ∈ range (aN h), aY h i_1 * ∑ m ∈ range (gN (aMu h i_1) μ), gC (aMu h i_1) μ m * gD (aNu h i_1) ν (gT (aMu h i_1) μ m) * mom2 n (lOf (gT (aMu h i_1) μ m)) (i + aD1 h + a) (j + aD2 h + b) = ∑ z ∈ range (aD1 h + 1), …
  simp only [angA, sum_mul, mul_sum, ite_mul, zero_mul]; symm; rw [sum_comm]; refine rc fun s hs => ?_
  --> s : ℕ;  hs : s < aN h  ⊢ (long)
  rw [sum_comm]; refine rc fun m hm => ?_
  --> m : ℕ;  hm : m < gN (aMu h s) μ
  --> ⊢ (∑ x ∈ range (aD1 h + 1), if (lOf (gT (aMu h s) μ m) + aD1 h - lOf μ) / 2 = x then aY h s * (gC (aMu h s) μ m * gD (aNu h s) ν (gT (aMu h s) μ m)) * mom2 n (lOf μ + (2 * x + 2 - aD1 h) - 2) (i + aD1 h + a) (j + aD2 h + b) else 0) = aY h s * (gC (aMu h s) μ m * gD (aNu h s) ν (gT (aMu h s) μ m) * mom2 n (lOf (gT (aMu h s) μ m)) (i + aD1 h + a) (j + aD2 h + b))
  have := o s hs; have := gT_ok C (by omega) c hm
  --> this✝ : aMu h s < 9 ∧ aNu h s < 9 ∧ lOf (aMu h s) = aD1 h ∧ lOf (aNu h s) = aD2 h
  --> this : gT (aMu h s) μ m < 289 ∧ lOf (gT (aMu h s) μ m) ≤ lOf (aMu h s) + lOf μ ∧ lOf μ ≤ lOf (gT (aMu h s) μ m) + lOf (aMu h s) ∧ (lOf (gT (aMu h s) μ m) + lOf (aMu h s) + lOf μ) % 2 = 0
  rw [pick (by omega), ← mul_assoc (aY h s) (_ * _)]; congr 2; /-> ⊢ lOf μ + (2 * ((lOf (gT (aMu h s) μ m) + aD1 h - lOf μ) / 2) + 2 - aD1 h) - 2 = lOf (gT (aMu h s) μ m) -/ omega
theorem l3b {h g n n'} (k : h < 25) (k' : g < 25) (hn : 1 ≤ n + n') (i j i' j') : Ev volume (fun z => tm h i j n z * tm g i' j' n' z)
    (∑ z ∈ range 5, angH h g z * mom2 (n+n'-1) z (i + aD1 h + (i' + aD1 g)) (j + aD2 h + (j' + aD2 g))) := by
  obtain ⟨d1, -, o⟩ := a_ok h k; obtain ⟨d2, -, p⟩ := a_ok g k'
  --> d1 : aD1 h ≤ 2
  --> o : ∀ b < aN h, aMu h b < 9 ∧ aNu h b < 9 ∧ lOf (aMu h b) = aD1 h ∧ lOf (aNu h b) = aD2 h
  --> d2 : aD1 g ≤ 2
  --> p : ∀ b < aN g, aMu g b < 9 ∧ aNu g b < 9 ∧ lOf (aMu g b) = aD1 g ∧ lOf (aNu g b) = aD2 g
  refine (Ev.sum (n := aN h) fun s hs => Ev.sum (n := aN g) fun t ht => (lv2 C (μ := aMu h s) (ν := aNu h s) (μ' := aMu g t) (ν' := aNu g t) (by have := o s hs; omega) (by have := o s hs; omega) (by have := p t ht; omega) (by have := p t ht; omega) (i + aD1 h) (j + aD2 h) (i' + aD1 g) (j' + aD2 g) (n+n'-1)).mul (aY h s * aY g t)).to (fun z => ?_) ?_
  --> z : Space × Space
  --> ⊢ ∑ i_1 ∈ range (aN h), ∑ i_2 ∈ range (aN g), aY h i_1 * aY g i_2 * (yo (aMu h i_1) (i + aD1 h) z.1 * yo (aNu h i_1) (j + aD2 h) z.2 * (yo (aMu g i_2) (i' + aD1 g) z.1 * yo (aNu g i_2) (j' + aD2 g) z.2) * Ku (n + n' - 1) (z.1 - z.2)) = tm h i j n z * tm g i' j' n' z
  · rw [tm_eq k, tm_eq k', sum_mul_sum, ← Ku_mul hn]; /-> ⊢ ∑ i_1 ∈ range (aN h), ∑ i_2 ∈ range (aN g), aY h i_1 * aY g i_2 * (… * (Ku n (z.1 - z.2) * Ku n' (z.1 - z.2))) = ∑ i_1 ∈ range (aN h), ∑ j_1 ∈ range (aN g), aY h i_1 * (yo (aMu h i_1) (i + aD1 h) z.1 * yo (aNu h i_1) (j + aD2 h) z.2) * Ku n (z.1 - z.2) * (aY g j_1 * (yo (aMu g j_1) (i' + aD1 g) z.1 * yo (aNu g j_1) (j' + aD2 g) z.2) * Ku n' (z.1 - z.2)) -/ exact rc fun _ _ => rc fun _ _ => by ring
  --> ⊢ ∑ i_1 ∈ range (aN h), ∑ i_2 ∈ range (aN g), aY h i_1 * aY g i_2 * ∑ m ∈ range (gN (aMu h i_1) (aMu g i_2)), gC (aMu h i_1) (aMu g i_2) m * gD (aNu h i_1) (aNu g i_2) (gT (aMu h i_1) (aMu g i_2) m) * mom2 (n + n' - 1) (lOf (gT (aMu h i_1) (aMu g i_2) m)) (i + aD1 h + (i' + aD1 g)) (j + aD2 h + (j' + aD2 g)) = ∑ z ∈ range 5, …
  simp only [angH, sum_mul, mul_sum, ite_mul, zero_mul]; symm; rw [sum_comm]; refine rc fun s hs => ?_
  --> s : ℕ;  hs : s < aN h  ⊢ (long)
  rw [sum_comm]; refine rc fun t ht => ?_
  --> t : ℕ;  ht : t < aN g  ⊢ (long)
  rw [sum_comm]; refine rc fun m hm => ?_
  --> m : ℕ;  hm : m < gN (aMu h s) (aMu g t)  ⊢ (long)
  have := o s hs; have := p t ht; have := gT_ok C (by omega) (by omega) hm
  --> this✝¹ : aMu h s < 9 ∧ aNu h s < 9 ∧ lOf (aMu h s) = aD1 h ∧ lOf (aNu h s) = aD2 h
  --> this✝ : aMu g t < 9 ∧ aNu g t < 9 ∧ lOf (aMu g t) = aD1 g ∧ lOf (aNu g t) = aD2 g
  --> this : gT (aMu h s) (aMu g t) m < 289 ∧ lOf (gT (aMu h s) (aMu g t) m) ≤ lOf (aMu h s) + lOf (aMu g t) ∧ lOf (aMu g t) ≤ lOf (gT (aMu h s) (aMu g t) m) + lOf (aMu h s) ∧ (lOf (gT (aMu h s) (aMu g t) m) + lOf (aMu h s) + lOf (aMu g t)) % 2 = 0
  --> ⊢ (long)
  rw [pick (by omega)]; /-> ⊢ aY h s * aY g t * (gC (aMu h s) (aMu g t) m * gD (aNu h s) (aNu g t) (gT (aMu h s) (aMu g t) m)) * mom2 (n + n' - 1) (lOf (gT (aMu h s) (aMu g t) m)) (i + aD1 h + (i' + aD1 g)) (j + aD2 h + (j' + aD2 g)) = aY h s * aY g t * (gC (aMu h s) (aMu g t) m * gD (aNu h s) (aNu g t) (gT (aMu h s) (aMu g t) m) * mom2 (n + n' - 1) (lOf (gT (aMu h s) (aMu g t) m)) (i + aD1 h + (i' + aD1 g)) (j + aD2 h + (j' + aD2 g))) -/ ring
theorem angP0 {h ν k X} (a : h < 25) (b : ν < 4) (c : k < 4) (d : X < 289) : (angPZ h ν k X ≠ 0 ∧ X < 16 ∧ k ≤ aD2 h + lOf ν) ∨ angP h ν k X = 0 :=
  (C.2.2.2.1 h a ν b k c X d).imp (by omega) id
theorem l3c {h ν i j n b} (k : h < 25) (d : ν < 4) (hi : i < 22) (hj : j < 22) (hn : n < 6) (hb : lOf ν < b ∧ b ≤ 35) {x : Space} (x0 : x ≠ 0) : Ev volume (fun y => tm h i j n (x, y) * yo ν b y)
    (∑ z ∈ range 4, (∑ X ∈ range 16, angP h ν z X * Y X (hat x)) * Px (fun e => shf (i + aD1 h) (potC n z (j + aD2 h + b) e)) ‖x‖) := by
  obtain ⟨d1, d2, o⟩ := a_ok h k
  --> d1 : aD1 h ≤ 2;  d2 : aD2 h ≤ 2
  --> o : ∀ b < aN h, aMu h b < 9 ∧ aNu h b < 9 ∧ lOf (aMu h b) = aD1 h ∧ lOf (aNu h b) = aD2 h
  have l := (lOf_spec ν (by omega)); have d' : ν < 81 := by omega
  --> l : lOf ν ≤ 16 ∧ lOf ν * lOf ν ≤ ν ∧ ν ≤ lOf ν * lOf ν + 2 * lOf ν ∧ (ν < 81 ↔ lOf ν < 9) ∧ (ν < 16 ↔ lOf ν < 4) ∧ (ν < 9 ↔ lOf ν < 3) ∧ (ν < 4 ↔ lOf ν < 2)
  have o' (s : ℕ) (hs : s < aN h) : aNu h s < 81 := by have := o s hs; /-> this : aMu h s < 9 ∧ aNu h s < 9 ∧ lOf (aMu h s) = aD1 h ∧ lOf (aNu h s) = aD2 h -/ omega
  refine (Ev.sum (n := aN h) fun s hs => Ev.sum (n := gN (aNu h s) ν) fun m hm => (in1 x0 (Y_harm (gT_ok C (o' s hs) d' hm).1) (j + aD2 h + b) n).mul (aY h s * yo (aMu h s) (i + aD1 h) x * gC (aNu h s) ν m)).nz (fun y y0 => ?_) ?_
  --> y : Space;  y0 : y ≠ 0
  --> ⊢ ∑ i_1 ∈ range (aN h), ∑ i_2 ∈ range (gN (aNu h i_1) ν), aY h i_1 * yo (aMu h i_1) (i + aD1 h) x * gC (aNu h i_1) ν i_2 * (Y (gT (aNu h i_1) ν i_2) (hat y) * (rd (j + aD2 h + b) y * Ku n (x - y))) = tm h i j n (x, y) * yo ν b y
  · rw [tm_eq k, sum_mul]; refine rc fun s hs => ?_
    --> s : ℕ;  hs : s < aN h
    --> ⊢ ∑ i_1 ∈ range (gN (aNu h s) ν), aY h s * yo (aMu h s) (i + aD1 h) x * gC (aNu h s) ν i_1 * (Y (gT (aNu h s) ν i_1) (hat y) * …) = aY h s * (yo (aMu h s) (i + aD1 h) (x, y).1 * yo (aNu h s) (j + aD2 h) (x, y).2) * Ku n ((x, y).1 - (x, y).2) * yo ν b y
    calc _ = (Y (aNu h s) (hat y) * Y ν (hat y)) * (aY h s * yo (aMu h s) (i + aD1 h) x * (rd (j + aD2 h + b) y * Ku n (x - y))) := by
          rw [gaunt C (o' s hs) d' (hat_norm y0), sum_mul]; /-> ⊢ … = ∑ i_1 ∈ range (gN (aNu h s) ν), gC (aNu h s) ν i_1 * Y (gT (aNu h s) ν i_1) (hat y) * … -/ exact rc fun _ _ => by ring
      _ = _ := by rw [← ro_mul]; simp only [yo]; /-> ⊢ Y (aNu h s) (hat y) * Y ν (hat y) * (aY h s * (Y (aMu h s) (hat x) * ro (i + aD1 h) ‖x‖) * (ro (j + aD2 h) ‖y‖ * ro b ‖y‖ * Ku n (x - y))) = aY h s * (Y (aMu h s) (hat x) * ro (i + aD1 h) ‖x‖ * (Y (aNu h s) (hat y) * ro (j + aD2 h) ‖y‖)) * Ku n (x - y) * (Y ν (hat y) * ro b ‖y‖) -/ ring
  --> ⊢ ∑ i_1 ∈ range (aN h), ∑ i_2 ∈ range (gN (aNu h i_1) ν), aY h i_1 * yo (aMu h i_1) (i + aD1 h) x * gC (aNu h i_1) ν i_2 * (pot n (lOf (gT (aNu h i_1) ν i_2)) (j + aD2 h + b) ‖x‖ * Y (gT (aNu h i_1) ν i_2) (hat x)) = ∑ z ∈ range 4, …
  trans ∑ z ∈ range 4, (∑ X ∈ range 289, angP h ν z X * Y X (hat x)) * (ro (i + aD1 h) ‖x‖ * pot n z (j + aD2 h + b) ‖x‖)
  --> ⊢ … = ∑ z ∈ range 4, (∑ X ∈ range 289, angP h ν z X * Y X (hat x)) * (ro (i + aD1 h) ‖x‖ * pot n z (j + aD2 h + b) ‖x‖)
  · simp only [angP, sum_mul, ite_mul, zero_mul]; symm
    --> ⊢ (∑ x_1 ∈ range 4, ∑ x_2 ∈ range 289, ∑ x_3 ∈ range (aN h), ∑ x_4 ∈ range (gN (aNu h x_3) ν), if lOf (gT (aNu h x_3) ν x_4) = x_1 then aY h x_3 * (gC (aNu h x_3) ν x_4 * gD (aMu h x_3) (gT (aNu h x_3) ν x_4) x_2) * Y x_2 (hat x) * (ro (i + aD1 h) ‖x‖ * pot n x_1 (j + aD2 h + b) ‖x‖) else 0) = …
    rw [← sum_product', sum_comm]; refine rc fun s hs => ?_
    --> s : ℕ;  hs : s < aN h  ⊢ (long)
    rw [sum_comm]; refine rc fun m hm => ?_
    --> m : ℕ;  hm : m < gN (aNu h s) ν
    --> ⊢ (∑ x_1 ∈ range 4 ×ˢ range 289, if lOf (gT (aNu h s) ν m) = x_1.1 then aY h s * (gC (aNu h s) ν m * gD (aMu h s) (gT (aNu h s) ν m) x_1.2) * Y x_1.2 (hat x) * (ro (i + aD1 h) ‖x‖ * pot n x_1.1 (j + aD2 h + b) ‖x‖) else 0) = aY h s * yo (aMu h s) (i + aD1 h) x * gC (aNu h s) ν m * (pot n (lOf (gT (aNu h s) ν m)) (j + aD2 h + b) ‖x‖ * Y (gT (aNu h s) ν m) (hat x))
    have := o s hs; have g := gT_ok C (o' s hs) d' hm
    --> this : aMu h s < 9 ∧ aNu h s < 9 ∧ lOf (aMu h s) = aD1 h ∧ lOf (aNu h s) = aD2 h
    --> g : gT (aNu h s) ν m < 289 ∧ lOf (gT (aNu h s) ν m) ≤ lOf (aNu h s) + lOf ν ∧ lOf ν ≤ lOf (gT (aNu h s) ν m) + lOf (aNu h s) ∧ (lOf (gT (aNu h s) ν m) + lOf (aNu h s) + lOf ν) % 2 = 0
    have l4 : lOf (gT (aNu h s) ν m) < 4 := by have := l.2.2.2.2.2.2.1 d; /-> this : lOf ν < 2 -/ omega
    rw [sum_product_right]; simp only [pick l4]
    --> ⊢ ∑ x_1 ∈ range 289, aY h s * (gC (aNu h s) ν m * gD (aMu h s) (gT (aNu h s) ν m) x_1) * Y x_1 (hat x) * (ro (i + aD1 h) ‖x‖ * …) = aY h s * yo (aMu h s) (i + aD1 h) x * gC (aNu h s) ν m * (pot n (lOf (gT (aNu h s) ν m)) (j + aD2 h + b) ‖x‖ * Y (gT (aNu h s) ν m) (hat x))
    calc _ = (Y (aMu h s) (hat x) * Y (gT (aNu h s) ν m) (hat x)) * (aY h s * gC (aNu h s) ν m * (ro (i + aD1 h) ‖x‖ * pot n (lOf (gT (aNu h s) ν m)) (j + aD2 h + b) ‖x‖)) := by
          rw [gaunt' C (by omega) ((lOf_spec _ g.1).2.2.2.1.2 (by omega)) (hat_norm x0), sum_mul]; /-> ⊢ … = ∑ i_1 ∈ range 289, gD (aMu h s) (gT (aNu h s) ν m) i_1 * Y i_1 (hat x) * … -/ exact rc fun _ _ => by ring
      _ = _ := by rw [yo]; /-> ⊢ … = aY h s * (Y (aMu h s) (hat x) * ro (i + aD1 h) ‖x‖) * gC (aNu h s) ν m * … -/ ring
  --> ⊢ ∑ z ∈ range 4, (∑ X ∈ range 289, angP h ν z X * Y X (hat x)) * (ro (i + aD1 h) ‖x‖ * pot n z (j + aD2 h + b) ‖x‖) = …
  refine rc fun z hz => ?_
  --> z : ℕ;  hz : z < 4
  --> ⊢ (∑ X ∈ range 289, angP h ν z X * Y X (hat x)) * (ro (i + aD1 h) ‖x‖ * pot n z (j + aD2 h + b) ‖x‖) = (∑ X ∈ range 16, angP h ν z X * Y X (hat x)) * Px (fun e => shf (i + aD1 h) (potC n z (j + aD2 h + b) e)) ‖x‖
  rw [← sum_subset (range_mono (by omega : 16 ≤ 289)) fun X a b => by rw [(angP0 C k d hz (mem_range.1 a)).resolve_left fun q => b (mem_range.2 q.2.1), zero_mul], sum_mul, sum_mul]
  --> ⊢ ∑ i_1 ∈ range 16, angP h ν z i_1 * Y i_1 (hat x) * … = ∑ i_1 ∈ range 16, angP h ν z i_1 * Y i_1 (hat x) * …
  refine rc fun X hX => ?_; clear l
  --> X : ℕ;  hX : X < 16  ⊢ angP h ν z X * Y X (hat x) * … = angP h ν z X * Y X (hat x) * …
  rcases angP0 C k d hz (by omega : X < 289) with q | q
  --> q : angPZ h ν z X ≠ 0 ∧ X < 16 ∧ z ≤ aD2 h + lOf ν
  · rw [pot_eqT (by omega) (by omega) (by omega) (by omega) (norm_pos_iff.2 x0)]
  --> q : angP h ν z X = 0
  · simp only [q, zero_mul]
end G
end
end

-- Module Sums
section
open Finset Filter Topology Numerics MeasureTheory QM
noncomputable section
namespace G
variable {B : Frame} {n : ℕ}
def Len (n : ℕ) (F : LF) := ∀ l : List ℕ, l.length ≠ n → F l = 0
theorem tuple_SL (m) : ∀ n (F : LF), Sy 1 F → Len n F → ∑ k ∈ Fintype.piFinset fun _ : Fin n => range m, F (List.ofFn k) = n.factorial * ∑ l ∈ SL m, F l
  | 0, F, _, z => by
    --> ⊢ ∑ k ∈ Fintype.piFinset fun x => range m, F (List.ofFn k) = ↑(Nat.factorial 0) * ∑ l ∈ SL m, F l
    rw [sum_eq_single_of_mem (s := SL m) [] (SL_mono (Nat.zero_le m) (by simp [SL])) fun l _ h => z l (by simpa)]; /-> ⊢ ∑ k ∈ Fintype.piFinset fun x => range m, F (List.ofFn k) = ↑(Nat.factorial 0) * F [] -/ simp
  | n+1, F, h, z => by
    --> ⊢ ∑ k ∈ Fintype.piFinset fun x => range m, F (List.ofFn k) = ↑(n + 1).factorial * ∑ l ∈ SL m, F l
    have e := h.adj (fun _ _ => 1) m
    --> e : ∑ l ∈ SL m, F l * D 1 (fun x x_1 => 1) l = ∑ a ∈ range m, ∑ r ∈ SL m, F (a :: r) * 1
    have e1 (l : List ℕ) : F l * D 1 (fun _ _ => 1) l = (n+1) * F l := by
      rw [D_ls fun _ => 1]; by_cases a : l.length = n+1
      --> a : l.length = n + 1  ⊢ F l * ls (fun x => 1) l = (↑n + 1) * F l
      · simp [ls, a, mul_comm]
      --> a : ¬l.length = n + 1  ⊢ F l * ls (fun x => 1) l = (↑n + 1) * F l
      · simp [z l a]
    --> e1 : ∀ (l : List ℕ), F l * D 1 (fun x x_1 => 1) l = (↑n + 1) * F l
    simp only [e1, ← mul_sum, mul_one] at e
    --> e : (↑n + 1) * ∑ i ∈ SL m, F i = ∑ x ∈ range m, ∑ x_1 ∈ SL m, F (x :: x_1)
    rw [Nat.factorial_succ, Nat.cast_mul, mul_comm ((n+1:ℕ):ℝ), mul_assoc, Nat.cast_succ, e, mul_sum]
    --> ⊢ … = ∑ i ∈ range m, ↑n.factorial * ∑ x ∈ SL m, F (i :: x)
    rw [← rc fun a _ => tuple_SL m n _ (h.cons a) fun l k => z _ (by simpa), ← sum_product']
    --> ⊢ … = ∑ x ∈ range m ×ˢ Fintype.piFinset fun x => range m, F (x.1 :: List.ofFn x.2)
    exact (sum_equiv (Fin.consEquiv fun _ => ℕ) (by simp [Fin.forall_fin_succ]) (by simp)).symm
theorem lim_tuple {F : LF} {v} (s : HasSum (fun k : Fin n → ℕ => F (List.ofFn k)) v) (h : Sy 1 F) (z : Len n F) :
    Lim (fun k => ∑ l ∈ SL (2*k), F l) (v / n.factorial) := by
  have t : Tendsto (fun m => Fintype.piFinset fun _ : Fin n => range (2*m)) atTop atTop :=
    tendsto_atTop_finset_of_monotone (fun a b h => Fintype.piFinset_subset _ _ fun _ => range_mono (by omega)) fun k =>
      ⟨univ.sup k + 1, Fintype.mem_piFinset.2 fun i => by have := le_sup (f := k) (mem_univ i); rw [mem_range]; /-> k : Fin n → ℕ;  i : Fin n;  this : k i ≤ univ.sup k  ⊢ k i < 2 * (univ.sup k + 1) -/ omega⟩
  --> t : Tendsto (fun m => Fintype.piFinset fun x => range (2 * m)) atTop atTop
  exact ((Tendsto.comp s t).div_const _).congr fun m => by simp only [Function.comp, tuple_SL _ _ _ h z]; /-> m : ℕ  ⊢ (↑n.factorial * ∑ l ∈ SL (2 * m), F l) / ↑n.factorial = ∑ l ∈ SL (2 * m), F l -/ field_simp
theorem St.len {F} (h : St n F) (hn : n ≤ 6) : Len n F := fun l a => h.2 l (by have := sc_len l; /-> this : 16 * l.length ≤ sc l ∧ sc l ≤ 17 * l.length  ⊢ sc l ≠ 16 * n + n / 2 -/ omega)
theorem spin_up (j : ℕ) (s : Fin 2) : G.spin (2*j+s) = s := by ext; simp only [G.spin]; omega
theorem div_up (j : ℕ) (s : Fin 2) : (2*j+s)/2 = j := by omega
theorem hs_spin {a : (Fin n → Fin 2) → (Fin n → ℕ) → ℝ} {v : _ → ℝ} (h : ∀ σ, HasSum (a σ) (v σ)) :
    HasSum (fun k : Fin n → ℕ => a (fun i => G.spin (k i)) fun i => k i / 2) (∑ σ, v σ) := by
  have e (σ : Fin n → Fin 2) : HasSum (fun k : Fin n → ℕ => if (fun i => G.spin (k i)) = σ then a σ fun i => k i / 2 else 0) (v σ) := by
    have i : Function.Injective fun (j : Fin n → ℕ) i => 2 * j i + σ i := fun a b h => funext fun i => by simpa using congrFun h i
    refine (i.hasSum_iff fun k hk => if_neg fun e => hk ⟨fun i => k i / 2, ?_⟩).1 ?_
    --> k : Fin n → ℕ;  hk : k ∉ Set.range fun j i => 2 * j i + ↑(σ i);  e : (fun i => spin (k i)) = σ
    --> ⊢ ((fun j i => 2 * j i + ↑(σ i)) fun i => k i / 2) = k
    · subst e; ext i; simp only [G.spin]; /-> i✝ : Function.Injective fun j i => 2 * j i + ↑((fun i => spin (k i)) i);  hk : k ∉ Set.range fun j i => 2 * j i + ↑((fun i => spin (k i)) i);  i : Fin n  ⊢ 2 * (k i / 2) + k i % 2 = k i -/ omega
    --> ⊢ HasSum (… ∘ fun j i => 2 * j i + ↑(σ i)) (v σ)
    · simpa only [Function.comp_def, spin_up, div_up, if_true] using h σ
  simpa using hasSum_sum (s := univ) fun σ _ => e σ
theorem hs_co {Φ Ψ : Fam n} (a : ∀ σ, MemLp (Φ σ) 2) (b : ∀ σ, MemLp (Ψ σ) 2) :
    HasSum (fun k => co B Φ k * co B Ψ k) (∑ σ, ∫ x, Φ σ x * Ψ σ x) := hs_spin fun σ => (B.pow n).inner (a σ) (b σ)
theorem wint {V ψ : Config n → ℝ} (hV : Weight V) (h : Trial ψ) : Integrable fun x => V x * ψ x ^ 2 :=
  Decays.integrable (by fun_prop)
theorem pint {ψ : Config n → ℝ} (h : Trial ψ) (i j) : Integrable fun x : Config n => 1 / ‖x i - x j‖ * ψ x ^ 2 := wint (by fun_prop) h
theorem pot_of {Φ : Fam (n+2)} {F : LF} (t : ∀ σ, Trial (Φ σ)) (a : Alt F) (z : Len (n+2) F) (e : ∀ k, co B Φ k = F (List.ofFn k)) :
    ∃ V : LF, (∀ r, HasPot B (sl F r) (V r)) ∧ Lim (fun k => ∑ l ∈ SL (2*k), V l) ((∑ σ, ∫ x, 1 / ‖x 0 - x 1‖ * Φ σ x ^ 2) / n.factorial) := by
  let T (w : Config n × (Space × Space)) : Config (n+2) := Fin.cons w.2.1 (Fin.cons w.2.2 w.1)
  have mp : MeasurePreserving T := (cons2_mp n).comp Measure.measurePreserving_swap
  have m1 (σ) : MemLp (fun w => Φ σ (T w)) 2 := (t σ).memLp.comp_measurePreserving mp
  have q (σ w) : (wu w.2 * Φ σ (T w))^2 = 1 / ‖T w 0 - T w 1‖ * Φ σ (T w) ^ 2 := by simp [mul_pow, wu_sq, T]
  have m2 (σ) : MemLp (fun w => wu w.2 * Φ σ (T w)) 2 := (memLp_two_iff_integrable_sq (AEStronglyMeasurable.fun_mul (by unfold wu; exact Measurable.aestronglyMeasurable (by fun_prop)) (m1 σ).1)).2 (by
    --> σ : Fin (n + 2) → Fin 2  ⊢ Integrable (fun x => (wu x.2 * Φ σ (T x)) ^ 2) volume
    simp only [q]; /-> ⊢ Integrable (fun x => 1 / ‖T x 0 - T x 1‖ * Φ σ (T x) ^ 2) volume -/ exact mp.integrable_comp_of_integrable (pint (t σ) 0 1))
  let W (σ) (k : Fin n → ℕ) := ∫ z, (∫ y, eN B k y * (wu z * Φ σ (T (y, z))))^2
  have hW (σ) : HasSum (W σ) (∫ x, 1 / ‖x 0 - x 1‖ * Φ σ x ^ 2) := by
    rw [← imp mp (pint (t σ) 0 1)]; simp only [← q]; /-> ⊢ HasSum (W σ) (∫ (x : Config n × Space × Space), (wu x.2 * Φ σ (T x)) ^ 2) -/ exact (B.pow n).slice (B.ok.prod B.ok) (m2 σ)
  have hp (k : Fin n → ℕ) : HasPot B (sl F (List.ofFn k)) (∑ s : Fin 2, ∑ u : Fin 2, W (Fin.cons s (Fin.cons u fun i => G.spin (k i))) fun i => k i / 2) := by
    have r (σ z) : wu z * ∫ y, eN B (fun i => k i / 2) y * Φ σ (T (y, z)) = ∫ y, eN B (fun i => k i / 2) y * (wu z * Φ σ (T (y, z))) := (ismul _).symm
    refine ⟨fun s u z => ∫ y, eN B (fun i => k i / 2) y * Φ (Fin.cons (G.spin s) (Fin.cons (G.spin u) fun i => G.spin (k i))) (T (y, z)),
      ⟨fun s u => Modes.memLp_partial (B.pow n).par (m1 _) _, fun s u => ?_⟩, fun s u => ?_, ?_⟩
    --> s u : ℕ
    --> ⊢ sl F (List.ofFn k) s u = c2 B ((fun s u z => ∫ (y : Config n), eN B (fun i => k i / 2) y * Φ (Fin.cons (spin s) (Fin.cons (spin u) fun i => spin (k i))) (T (y, z))) (s % 2) (u % 2)) (s / 2) (u / 2)
    · have := e (Fin.cons s (Fin.cons u k))
      --> this : co B Φ (Fin.cons s (Fin.cons u k)) = F (List.ofFn (Fin.cons s (Fin.cons u k)))
      simp only [List.ofFn_cons] at this
      --> this : co B Φ (Fin.cons s (Fin.cons u k)) = F (s :: u :: List.ofFn k)
      have f : (fun i => G.spin ((Fin.cons s (Fin.cons u k) : Fin (n+2) → ℕ) i)) = Fin.cons (G.spin s) (Fin.cons (G.spin u) fun i => G.spin (k i)) := by
        simp [funext_iff, Fin.forall_fin_succ]
      rw [sl, ← this, co, f, ← imp mp (imul ((B.pow _).1 _) (t _).memLp)]
      --> ⊢ ∫ (x : Config n × Space × Space), (fun k => eN B k) (fun i => Fin.cons s (Fin.cons u k) i / 2) (T x) * Φ … (T x) = c2 B ((fun s u z => ∫ (y : Config n), eN B (fun i => k i / 2) y * Φ (Fin.cons (spin s) (Fin.cons (spin u) fun i => spin (k i))) (T (y, z))) (s % 2) (u % 2)) (s / 2) (u / 2)
      refine (integral_prod_symm _ (mp.integrable_comp_of_integrable (imul ((B.pow _).1 _) (t _).memLp))).trans (icg fun z => ?_)
      --> z : Space × Space
      --> ⊢ ∫ (x : Config n), ((fun x => (fun k => eN B k) … x * Φ … x) ∘ T) (x, z) = B.e (s / 2) z.1 * B.e (u / 2) z.2 * … (s % 2) (u % 2) z
      rw [← integral_const_mul]; refine icg fun y => ?_
      --> y : Config n
      --> ⊢ … (y, z) = B.e (s / 2) z.1 * B.e (u / 2) z.2 * (eN B (fun i => k i / 2) y * Φ (Fin.cons (spin (s % 2)) (Fin.cons (spin (u % 2)) fun i => spin (k i))) (T (y, z)))
      simp only [Function.comp, eN, Fin.prod_univ_succ, T, Fin.cons_zero, Fin.cons_succ, G.spin, Nat.mod_mod]; /-> ⊢ B.e (s / 2) z.1 * (B.e (u / 2) z.2 * ∏ x, B.e (k x / 2) (y x)) * Φ (Fin.cons ⟨s % 2, ⋯⟩ (Fin.cons ⟨u % 2, ⋯⟩ fun i => ⟨k i % 2, ⋯⟩)) (Fin.cons z.1 (Fin.cons z.2 y)) = B.e (s / 2) z.1 * B.e (u / 2) z.2 * ((∏ x, B.e (k x / 2) (y x)) * Φ (Fin.cons ⟨s % 2, ⋯⟩ (Fin.cons ⟨u % 2, ⋯⟩ fun i => ⟨k i % 2, ⋯⟩)) (Fin.cons z.1 (Fin.cons z.2 y))) -/ ring
    --> s u : ℕ
    --> ⊢ MemLp (fun z => wu z * (fun s u z => ∫ (y : Config n), eN B (fun i => k i / 2) y * Φ (Fin.cons (spin s) (Fin.cons (spin u) fun i => spin (k i))) (T (y, z))) s u z) 2 volume
    · simp only [r]; /-> ⊢ MemLp (fun z => ∫ (y : Config n), eN B (fun i => k i / 2) y * (wu z * …)) 2 volume -/ exact Modes.memLp_partial (B.pow n).par (m2 _) _
    --> ⊢ … = ∑ σ ∈ range 2, ∑ τ ∈ range 2, ∫ (z : Space × Space), (wu z * (fun s u z => ∫ (y : Config n), eN B (fun i => k i / 2) y * Φ (Fin.cons (spin s) (Fin.cons (spin u) fun i => spin (k i))) (T (y, z))) σ τ z) ^ 2
    · simp only [r, sum_range, Fin.sum_univ_two]; rfl
  have ex (r) : ∃ v, HasPot B (sl F r) v := by
    by_cases h : r.length = n
    --> h : r.length = n
    · subst h; exact ⟨_, List.ofFn_get r ▸ hp r.get⟩
    --> h : ¬r.length = n
    · exact ⟨_, fun _ _ _ => 0, ⟨by simp, fun s t => by simpa [c2, sl] using z _ (by simpa)⟩, by simp, rfl⟩
  choose V hV using ex
  --> V : List ℕ → ℝ;  hV : ∀ (r : List ℕ), HasPot B (sl F r) (V r)
  refine ⟨V, hV, lim_tuple ?_ ⟨fun p x y l => ?_, fun p x l => ?_⟩ fun l h => ?_⟩
  --> ⊢ HasSum (fun k => V (List.ofFn k)) (∑ σ, ∫ (x : Config (n + 2)), 1 / ‖x 0 - x 1‖ * Φ σ x ^ 2)
  · have := hs_spin fun σ : Fin n → Fin 2 => hasSum_sum (s := univ) fun s _ => hasSum_sum (s := univ) fun u _ => hW (Fin.cons s (Fin.cons u σ))
    --> this : HasSum (fun k => ∑ i, ∑ i_1, W (Fin.cons i (Fin.cons i_1 fun i => spin (k i))) fun i => k i / 2) (∑ σ, ∑ i, ∑ i_1, ∫ (x : Config (n + 2)), 1 / ‖x 0 - x 1‖ * Φ (Fin.cons i (Fin.cons i_1 σ)) x ^ 2)
    have c {m} (f : (Fin (m+1) → Fin 2) → ℝ) : ∑ σ, f σ = ∑ σ, ∑ s, f (Fin.cons s σ) := by
      rw [← (Fin.consEquiv _).sum_comp, Fintype.sum_prod_type_right]; /-> ⊢ ∑ y, ∑ x, f ((Fin.consEquiv fun i => Fin 2) (x, y)) = ∑ σ, ∑ s, f (Fin.cons s σ) -/ rfl
    rw [c, c, sum_congr rfl fun _ _ => sum_comm]
    --> ⊢ HasSum (fun k => V (List.ofFn k)) (∑ x, ∑ y, ∑ x_1, ∫ (x_2 : Config (n + 2)), 1 / ‖x_2 0 - x_2 1‖ * Φ (Fin.cons y (Fin.cons x_1 x)) x_2 ^ 2)
    exact this.congr_fun fun k => by rw [(hV _).unique (hp k) 1 (by simp), one_pow, one_mul]
  --> p : List ℕ;  x y : ℕ;  l : List ℕ  ⊢ V (p ++ x :: y :: l) = 1 * V (p ++ y :: x :: l)
  · simpa using (hV _).unique (hV _) (-1) fun s t => a.sw (s :: t :: p) x y l
  --> p : List ℕ;  x : ℕ;  l : List ℕ  ⊢ V (p ++ x :: x :: l) = 0
  · simpa using (hV (p ++ x :: x :: l)).unique (hV l) 0 fun s t => (a.dup (s :: t :: p) x l).trans (by simp)
  --> l : List ℕ;  h : l.length ≠ n  ⊢ V l = 0
  · simpa using (hV l).unique (hV l) 0 fun s t => (z _ (by simpa)).trans (by simp)
theorem hup (x : Config n) (i y) : HasFDerivAt (Function.update x i) (ContinuousLinearMap.single ℝ (fun _ => Space) i) y := by
  refine (hasFDerivAt_update x y).congr_fderiv (ContinuousLinearMap.ext fun v => funext fun j => ?_)
  --> v : Space;  j : Fin n
  --> ⊢ (ContinuousLinearMap.pi (Pi.single i (ContinuousLinearMap.id ℝ Space))) v j = … v j
  by_cases h : j = i <;> simp [h]
def qI (i : Fin n) (ψ : Config n → ℝ) (x : Config n) := ∑ k, pd (unitOf i k) ψ x * pd (unitOf i k) ψ x / 2 + -31 / ‖x i‖ * (ψ x * ψ x)
theorem qI_int {ψ : Config n → ℝ} (h : Trial ψ) (i) : Integrable (qI i ψ) := by unfold qI; /-> ⊢ Integrable (fun x => ∑ k, pd (unitOf i k) ψ x * pd (unitOf i k) ψ x / 2 + -31 / ‖x i‖ * (ψ x * ψ x)) volume -/ exact Decays.integrable (by fun_prop)
theorem eps_one {m ε} (he : EpsBound B m ε) {ψ : Config (n+1) → ℝ} (t : Trial ψ) (i) :
    ∃ v ≤ ∫ x, qI i ψ x, HasSum (fun k => ε (k i) * cN B ψ k ^ 2) v := by
  let T (w : Config n × Space) : Config (n+1) := i.insertNth w.2 w.1
  have mp : MeasurePreserving T := (volume_preserving_piFinSuccAbove (fun _ => Space) i).symm.comp Measure.measurePreserving_swap
  have fu {f : Config (n+1) → ℝ} (h : Integrable f) : ∫ x, f x = ∫ y, ∫ x, f (T (y, x)) := (imp mp h).symm.trans (integral_prod _ (mp.integrable_comp_of_integrable h))
  have fi {f : Config (n+1) → ℝ} (h : Integrable f) : Integrable fun y => ∫ x, f (T (y, x)) := (mp.integrable_comp_of_integrable h).integral_prod_left
  let P (p y) := ∫ x, B.e p x * ψ (T (y, x))
  have mP (p) : MemLp (P p) 2 := Modes.memLp_partial B.ok.par (t.memLp.comp_measurePreserving (mp.comp Measure.measurePreserving_swap)) p
  have hP (p) : HasSum (fun k => if k i = p then cN B ψ k ^ 2 else 0) (∫ y, P p y ^ 2) := by
    refine ((Fin.insertNth_right_injective (α := fun _ => ℕ) (p := i) p).hasSum_iff fun k hk => if_neg fun e => hk ⟨i.removeNth k, by simp [← e]⟩).1 (((B.pow n).2 _ (mP p)).congr_fun fun k => ?_)
    --> k : Fin n → ℕ  ⊢ (… ∘ i.insertNth p) k = (∫ (x : Config n), (fun k => eN B k) k x * P p x) ^ 2
    simp only [Function.comp, Fin.insertNth_apply_same, if_true, cN, fu (imul ((B.pow _).1 _) t.memLp), P, ← integral_const_mul]
    --> ⊢ (∫ (y : Config n) (x : Space), eN B (i.insertNth p k) (T (y, x)) * ψ (T (y, x))) ^ 2 = (∫ (x : Config n) (a : Space), eN B k x * (B.e p a * ψ (T (x, a)))) ^ 2
    congr 1; refine icg fun y => icg fun x => ?_
    --> y : Config n;  x : Space
    --> ⊢ eN B (i.insertNth p k) (T (y, x)) * ψ (T (y, x)) = eN B k y * (B.e p x * ψ (T (y, x)))
    simp only [eN, Fin.prod_univ_succAbove _ i, T, Fin.insertNth_apply_same, Fin.insertNth_apply_succAbove]; /-> ⊢ (B.e p x * ∏ x, B.e (k x) (y x)) * ψ (i.insertNth x y) = (∏ x, B.e (k x) (y x)) * (B.e p x * ψ (i.insertNth x y)) -/ ring
  refine ⟨_, ?_, ((((B.pow _).2 _ t.memLp).mul_left (ε m)).add (hasSum_sum (s := range m) fun p _ => (hP p).mul_left (ε p - ε m))).congr_fun fun k => ?_⟩
  --> ⊢ (ε m * ∫ (x : Config (n + 1)), ψ x ^ 2) + ∑ i ∈ range m, (ε i - ε m) * ∫ (y : Config n), P i y ^ 2 ≤ ∫ (x : Config (n + 1)), qI i ψ x
  · have i1 := (fi t.memLp.integrable_sq).const_mul (ε m)
    --> i1 : Integrable (fun x => ε m * ∫ (x_1 : Space), ψ (T (x, x_1)) ^ 2) volume
    have i2 (p) (_ : p ∈ range m) := (mP p).integrable_sq.const_mul (ε p - ε m)
    --> i2 : ∀ p ∈ range m, Integrable (fun x => (ε p - ε m) * P p x ^ 2) volume
    rw [fu t.memLp.integrable_sq, fu (qI_int t i), ← integral_const_mul, rc fun _ _ => (integral_const_mul ..).symm, ← integral_finsetSum _ i2, ← integral_add i1 (integrable_finsetSum _ i2)]
    --> ⊢ ∫ (a : Config n), (ε m * ∫ (x : Space), ψ (T (a, x)) ^ 2) + ∑ i ∈ range m, (ε i - ε m) * P i a ^ 2 ≤ ∫ (y : Config n) (x : Space), qI i ψ (T (y, x))
    refine integral_mono_ae (i1.add (integrable_finsetSum _ i2)) (fi (qI_int t i)) ?_
    --> ⊢ (fun a => …) ≤ᵐ[volume] fun y => ∫ (x : Space), qI i ψ (T (y, x))
    filter_upwards [Measure.ae_ae_of_ae_prod (mp.quasiMeasurePreserving.ae t.ae_differentiableAt)] with y hy
    --> y : Config n;  hy : ∀ᵐ (y_1 : Space), DifferentiableAt ℝ ψ (T (y, y_1))
    --> ⊢ (ε m * ∫ (x : Space), ψ (T (y, x)) ^ 2) + ∑ i ∈ range m, (ε i - ε m) * P i y ^ 2 ≤ ∫ (x : Space), qI i ψ (T (y, x))
    have d (x) : HasFDerivAt (fun x => T (y, x)) (ContinuousLinearMap.single ℝ (fun _ => Space) i) x :=
      (hup (T (y, 0)) i x).congr_of_eventuallyEq (.of_forall fun _ => by simp [T])
    --> d : ∀ (x : Space), HasFDerivAt (fun x => T (y, x)) (ContinuousLinearMap.single ℝ (fun x => Space) i) x
    have pr : Proper fun x => T (y, x) := .of_leftInverse (.of_lipschitz (lipschitzWith_of_nnnorm_fderiv_le (𝕜 := ℝ) (C := ‖ContinuousLinearMap.single ℝ (fun _ : Fin (n+1) => Space) i‖₊) (fun x => (d x).differentiableAt) fun x => by rw [(d x).fderiv])) (LipschitzWith.eval i) (by simp [T])
    refine (he.2 _ (t.comp pr)).trans_eq (integral_congr_ae (hy.mono fun x h => ?_))
    --> x : Space;  h : DifferentiableAt ℝ ψ (T (y, x))
    --> ⊢ (fun x => ∑ k, pd (unit k) (fun x => ψ (T (y, x))) x * pd (unit k) (fun x => ψ (T (y, x))) x / 2 + (fun x => -31 / ‖x‖) x * ((fun x => ψ (T (y, x))) x * (fun x => ψ (T (y, x))) x)) x = (fun x => qI i ψ (T (y, x))) x
    simp only [pd_aff (d x) h, qI]; /-> ⊢ ∑ x_1, pd ((ContinuousLinearMap.single ℝ (fun x => Space) i) (unit x_1)) ψ (T (y, x)) * pd ((ContinuousLinearMap.single ℝ (fun x => Space) i) (unit x_1)) ψ (T (y, x)) / 2 + -31 / ‖x‖ * (ψ (T (y, x)) * ψ (T (y, x))) = ∑ k, pd (unitOf i k) ψ (T (y, x)) * pd (unitOf i k) ψ (T (y, x)) / 2 + -31 / ‖T (y, x) i‖ * (ψ (T (y, x)) * ψ (T (y, x))) -/ simp [T, unitOf]
  --> k : Fin (n + 1) → ℕ
  --> ⊢ ε (k i) * cN B ψ k ^ 2 = ε m * (∫ (x : Config (n + 1)), (fun k => eN B k) k x * ψ x) ^ 2 + ∑ i_1 ∈ range m, (ε i_1 - ε m) * if k i = i_1 then cN B ψ k ^ 2 else 0
  · simp only [mul_ite, mul_zero, sum_ite_eq, mem_range, cN]; split_ifs with h
    --> h : k i < m
    --> ⊢ ε (k i) * (∫ (x : Config (n + 1)), eN B k x * ψ x) ^ 2 = ε m * (∫ (x : Config (n + 1)), eN B k x * ψ x) ^ 2 + (ε (k i) - ε m) * (∫ (x : Config (n + 1)), eN B k x * ψ x) ^ 2
    · ring
    --> h : ¬k i < m
    --> ⊢ ε (k i) * (∫ (x : Config (n + 1)), eN B k x * ψ x) ^ 2 = ε m * (∫ (x : Config (n + 1)), eN B k x * ψ x) ^ 2 + 0
    · rw [he.1 _ (not_lt.1 h), add_zero]
def S0 (n) : Particles n := ⟨fun _ => 1, fun x => ∑ i, -31 / ‖x i‖, fun _ => True⟩
theorem S0w : Weight (S0 n).potential := by simp only [S0]; /-> ⊢ Weight fun x => ∑ i, -31 / ‖x i‖ -/ fun_prop
theorem eps_all {m ε} (he : EpsBound B m ε) {ψ : Config (n+1) → ℝ} (t : Trial ψ) :
    ∃ v ≤ form (S0 _) ψ ψ, HasSum (fun k => (∑ i, ε (k i)) * cN B ψ k ^ 2) v := by
  choose v a b using eps_one he t
  --> v : Fin (n + 1) → ℝ;  a : ∀ (i : Fin (n + 1)), v i ≤ ∫ (x : Config (n + 1)), qI i ψ x
  --> b : ∀ (i : Fin (n + 1)), HasSum (fun k => ε (k i) * cN B ψ k ^ 2) (v i)
  refine ⟨∑ i, v i, (sum_le_sum fun i _ => a i).trans_eq ?_, by simpa only [sum_mul] using hasSum_sum fun i _ => b i⟩
  --> ⊢ ∑ i, ∫ (x : Config (n + 1)), qI i ψ x = form (S0 (n + 1)) ψ ψ
  rw [← integral_finsetSum _ fun i _ => qI_int t i]
  --> ⊢ ∫ (a : Config (n + 1)), ∑ i, qI i ψ a = form (S0 (n + 1)) ψ ψ
  exact icg fun x => by simp only [qI, S0, sum_add_distrib, sum_mul, mul_one]
theorem Act.green {f g ψ : Config n → ℝ} (h : Act f g) (t : Trial ψ) : form (S0 n) f ψ = ∫ x, g x * ψ x := by
  have k (x) (a : Apart [0] x) := h.2.2 x (fun i => a.1 i 0 (by simp)) fun i j e => by_contra fun c => a.2 i j c e
  --> k : ∀ (x : Config n), Apart [0] x → ContDiffAt ℝ 2 f x ∧ ∑ i, h1 (fun y => f (Function.update x i y)) (x i) = g x
  have w := Weight₂.of_memLp h.2.1
  --> w : Weight₂ g
  refine QM.green [0] S0w h.1 t (by fun_prop) (fun x a => (k x a).1) fun x a => ?_
  --> x : Config n;  a : Apart [0] x
  --> ⊢ -∑ i, lapOf i f x / (2 * (S0 n).mass i) + (S0 n).potential x * f x = g x
  rw [← (k x a).2]; simp only [S0, sum_mul, ← sum_neg_distrib, ← sum_add_distrib]
  --> ⊢ ∑ x_1, (-(lapOf x_1 f x / (2 * 1)) + -31 / ‖x x_1‖ * f x) = ∑ i, h1 (fun y => f (Function.update x i y)) (x i)
  refine sum_congr rfl fun i _ => ?_
  --> i : Fin n;  x✝ : i ∈ univ
  --> ⊢ -(lapOf i f x / (2 * 1)) + -31 / ‖x i‖ * f x = h1 (fun y => f (Function.update x i y)) (x i)
  simp only [h1, lap, pd2_aff (hup x i) (y := x i) (f := f) (by simpa using (k x a).1)]
  --> ⊢ … = (-∑ x_1, pd ((ContinuousLinearMap.single ℝ (fun x => Space) i) (unit x_1)) (pd ((ContinuousLinearMap.single ℝ (fun x => Space) i) (unit x_1)) f) (Function.update x i (x i))) / 2 - 31 / ‖x i‖ * f (Function.update x i (x i))
  simp [lapOf, unitOf, neg_div, sub_eq_add_neg]
theorem pot_eq (up) (x : Config n) : (molecule n up nuclei).potential x = (S0 n).potential x + ∑ i, ∑ j ∈ Iio i, 1 / ‖x i - x j‖ := by
  have : (!₂[0,0,0] : Space) = 0 := by ext i; /-> i : Fin 3  ⊢ !₂[0, 0, 0].ofLp i = WithLp.ofLp 0 i -/ fin_cases i <;> rfl
  simp [molecule, coulomb, nuclei, nuclearRepulsion, S0, this, neg_div]; /-> ⊢ ∑ x_1, ∑ x_2 < x_1, ‖x x_1 - x x_2‖⁻¹ - ∑ x_1, 31 / ‖x x_1‖ = -∑ x_1, 31 / ‖x x_1‖ + ∑ x_1, ∑ x_2 < x_1, ‖x x_1 - x x_2‖⁻¹ -/ ring
theorem en_split (up) {ψ : Config n → ℝ} (t : Trial ψ) : (molecule n up nuclei).energy ψ = form (S0 n) ψ ψ + ∑ i, ∑ j ∈ Iio i, ∫ x, 1 / ‖x i - x j‖ * ψ x ^ 2 := by
  rw [form_self, QM.energy_eq (Weight.molecule ..) t, QM.energy_eq S0w t, add_assoc]
  --> ⊢ ∑ i, (∫ (x : Config n), gradSqOf i ψ x) / (2 * (molecule n up nuclei).mass i) + ∫ (x : Fin n → Space), (molecule n up nuclei).potential x * ψ x ^ 2 = ∑ i, (∫ (x : Config n), gradSqOf i ψ x) / (2 * (S0 n).mass i) + ((∫ (x : Fin n → Space), (S0 n).potential x * ψ x ^ 2) + …)
  congr 1
  --> ⊢ ∫ (x : Fin n → Space), (molecule n up nuclei).potential x * ψ x ^ 2 = (∫ (x : Fin n → Space), (S0 n).potential x * ψ x ^ 2) + ∑ i, ∑ j < i, ∫ (x : Config n), 1 / ‖x i - x j‖ * ψ x ^ 2
  have a (i : Fin n) := integrable_finsetSum (Iio i) fun j _ => pint t i j
  --> a : ∀ (i : Fin n), Integrable (fun a => ∑ i_1 < i, 1 / ‖a i - a i_1‖ * ψ a ^ 2) volume
  simp only [← integral_finsetSum _ fun j _ => pint t _ j]
  --> ⊢ … = … + ∑ x, ∫ (a : Config n), ∑ i < x, 1 / ‖a x - a i‖ * ψ a ^ 2
  rw [← integral_finsetSum _ fun i _ => a i, ← integral_add (wint S0w t) (integrable_finsetSum _ fun i _ => a i)]
  --> ⊢ … = ∫ (a : Config n), (S0 n).potential a * ψ a ^ 2 + ∑ i, ∑ i_1 < i, 1 / ‖a i - a i_1‖ * ψ a ^ 2
  simp only [pot_eq, add_mul, sum_mul]
theorem form_lin {S : Particles n} (w : Weight S.potential) {f g} (a : Trial f) (b : Trial g) (c : ℝ) :
    form S (fun x => f x + c * g x) (fun x => f x + c * g x) = form S f f + 2 * c * form S g f + c^2 * form S g g := by
  have e {h} (t : Trial h) : form S (fun x => f x + c * g x) h = form S h f + c * form S h g := by
    rw [form_add w a (b.const_mul c) t, form_const_mul, form_comm, form_comm (φ := g)]
  rw [e (a.add (b.const_mul c)), e a, e b, form_comm (φ := f) (ψ := g)]; /-> ⊢ form S f f + c * form S g f + c * (form S g f + c * form S g g) = … -/ ring
end G
end
end

-- Module Frm
section
open Finset Filter Topology Numerics MeasureTheory QM
noncomputable section
namespace G
set_option maxHeartbeats 300000
theorem exists_frame : ∃ b : ℕ → Space → ℝ, IsFrame b := by
  obtain ⟨σ⟩ : Nonempty (ℕ ≃ (Fin 3 → ℕ)) := nonempty_equiv_of_countable
  have := Modes.parseval_comp (Modes.parseval_pi (D := 3) fun _ => parseval_oscillatorMode one_pos 0) (EuclideanSpace.volume_preserving_symm_measurableEquiv_toLp (Fin 3)) σ
  --> this : Parseval volume fun m x => ∏ k, oscillatorMode 1 0 (σ m k) ((MeasurableEquiv.toLp 2 (Fin 3 → ℝ)).symm x k)
  exact ⟨_, this.memLp, this.hasSum⟩
theorem ev2 {α} [MeasureSpace α] {f g : α → ℝ} (a : MemLp f 2) (b : MemLp g 2) : Ev volume (fun x => f x * g x) (∫ x, f x * g x) := ⟨a.integrable_mul b, rfl⟩
theorem icomm {α} [MeasureSpace α] (f g : α → ℝ) : ∫ x, f x * g x = ∫ x, g x * f x := by simp only [mul_comm]
theorem frame_ext (m) (o : ℕ → Space → ℝ) (L : ∀ p, MemLp (o p) 2) (h : ∀ p < m, ∀ q < m, ∫ x, o p x * o q x = if p = q then 1 else 0) :
    ∃ B : Frame, (∀ p < m, B.e p = o p) ∧ Orth B m := by
  obtain ⟨b, hb⟩ := exists_frame
  --> b : ℕ → Space → ℝ;  hb : IsFrame b
  let Q (f : Space → ℝ) (x : Space) := f x - ∑ p ∈ range m, (∫ y, o p y * f y) * o p x
  have QL {f} (a : MemLp f 2) : MemLp (Q f) 2 := a.sub (memLp_finset_sum _ fun p _ => (L p).const_mul _)
  have K {f g : Space → ℝ} (a : MemLp f 2) (c : MemLp g 2) : ∫ x, Q f x * g x = (∫ x, f x * g x) - ∑ p ∈ range m, (∫ y, o p y * f y) * ∫ y, o p y * g y :=
    (((ev2 a c).sub (Ev.sum fun p _ => (ev2 (L p) c).mul _)).to (fun x => by simp only [Q, sub_mul, sum_mul, mul_assoc]) rfl).2
  have Z {f} (a : MemLp f 2) {q} (hq : q < m) : ∫ x, Q f x * o q x = 0 := by
    rw [K a (L q), sum_congr rfl fun p hp => by rw [h p (mem_range.1 hp) q hq]]; /-> ⊢ ((∫ (x : Space), f x * o q x) - ∑ p ∈ range m, (∫ (y : Space), o p y * f y) * if p = q then 1 else 0) = 0 -/ simp [hq, icomm f]
  clear_value Q
  refine ⟨⟨fun n => if n < m then o n else Q (b (n - m)), fun n => ?_, fun f a => ?_⟩, fun p hp => if_pos hp, fun p q hq => ?_⟩
  --> n : ℕ  ⊢ MemLp ((fun n => if n < m then o n else Q (b (n - m))) n) 2 volume
  · dsimp only; split_ifs; /-> h✝ : n < m  ⊢ MemLp (o n) 2 volume -/ exacts [L n, QL (hb.1 _)]
  --> f : Space → ℝ;  a : MemLp f 2 volume
  --> ⊢ HasSum (fun i => (∫ (x : Space), (fun n => if n < m then o n else Q (b (n - m))) i x * f x) ^ 2) (∫ (x : Space), f x ^ 2)
  · rw [← hasSum_nat_add_iff' m]; refine (congrArg₂ (fun (f : ℕ → ℝ) a => HasSum f a) ?_ ?_).mpr (hb.2 _ (QL a))
    --> ⊢ (fun n => (∫ (x : Space), … (n + m) x * f x) ^ 2) = fun i => (∫ (x : Space), b i x * Q f x) ^ 2
    · funext n; simp only [show ¬ n + m < m by omega, if_false, Nat.add_sub_cancel]
      --> n : ℕ  ⊢ (∫ (x : Space), Q (b n) x * f x) ^ 2 = (∫ (x : Space), b n x * Q f x) ^ 2
      rw [K (hb.1 n) a, icomm _ (Q f), K a (hb.1 n), icomm f]; congr 2; /-> ⊢ ∑ p ∈ range m, (∫ (y : Space), o p y * b n y) * ∫ (y : Space), o p y * f y = ∑ p ∈ range m, (∫ (y : Space), o p y * f y) * ∫ (y : Space), o p y * b n y -/ exact rc fun _ _ => mul_comm _ _
    --> ⊢ (∫ (x : Space), f x ^ 2) - ∑ i ∈ range m, … = ∫ (x : Space), Q f x ^ 2
    · simp only [sq]; rw [K a (QL a), icomm f (Q f), K a a, sub_sub, ← sum_add_distrib]; congr 1
      --> ⊢ ∑ x ∈ range m, (∫ (x_1 : Space), (if x < m then o x else Q (b (x - m))) x_1 * f x_1) * ∫ (x_1 : Space), (if x < m then o x else Q (b (x - m))) x_1 * f x_1 = ∑ x ∈ range m, (((∫ (y : Space), o x y * f y) * ∫ (y : Space), o x y * f y) + (∫ (y : Space), o x y * f y) * ∫ (y : Space), o x y * Q f y)
      refine rc fun p hp => ?_; rw [if_pos hp, icomm _ (Q f), Z a hp]; /-> p : ℕ;  hp : p < m  ⊢ (∫ (x : Space), o p x * f x) * ∫ (x : Space), o p x * f x = ((∫ (y : Space), o p y * f y) * ∫ (y : Space), o p y * f y) + (∫ (y : Space), o p y * f y) * 0 -/ ring
  --> p q : ℕ;  hq : q < m
  --> ⊢ ∫ (x : Space), { e := fun n => if n < m then o n else Q (b (n - m)), ok := ⋯ }.e p x * { e := fun n => if n < m then o n else Q (b (n - m)), ok := ⋯ }.e q x = if p = q then 1 else 0
  · dsimp only; rw [if_pos hq]; by_cases k : p < m
    --> k : p < m  ⊢ ∫ (x : Space), (if p < m then o p else Q (b (p - m))) x * o q x = if p = q then 1 else 0
    · rw [if_pos k, h p k q hq]
    --> k : ¬p < m
    --> ⊢ ∫ (x : Space), (if p < m then o p else Q (b (p - m))) x * o q x = if p = q then 1 else 0
    · rw [if_neg k, Z (hb.1 _) hq, if_neg (by omega)]
def bf (n : ℕ) (S : Mat) (x y : ℕ → ℝ) : ℝ := ∑ a ∈ range n, ∑ b ∈ range n, x a * y b * S a b
theorem bf_sym {S : Mat} (h : ∀ a b, S a b = S b a) (n x y) : bf n S x y = bf n S y x := by
  rw [bf, sum_comm]; /-> ⊢ ∑ y_1 ∈ range n, ∑ x_1 ∈ range n, x x_1 * y y_1 * S x_1 y_1 = bf n S y x -/ exact rc fun a _ => rc fun b _ => by rw [h b a]; /-> a : ℕ;  x✝¹ : a < n;  b : ℕ;  x✝ : b < n  ⊢ x b * y a * S a b = y a * x b * S a b -/ ring
theorem bf_l (n S k y) (c : ℕ → ℝ) (M : Mat) : bf n S (fun j => ∑ m ∈ range k, c m * M m j) y = ∑ m ∈ range k, c m * bf n S (M m) y := by
  simp only [bf, sum_mul, mul_sum, mul_assoc]; symm; rw [sum_comm]; /-> ⊢ ∑ y_1 ∈ range n, ∑ x ∈ range k, ∑ i ∈ range n, c x * (M x y_1 * (y i * S y_1 i)) = ∑ x ∈ range n, ∑ x_1 ∈ range n, ∑ x_2 ∈ range k, c x_2 * (M x_2 x * (y x_1 * S x x_1)) -/ exact rc fun _ _ => sum_comm
theorem bf_comp {S : Mat} (h : ∀ a b, S a b = S b a) (n k) (x y : ℕ → ℝ) (M : Mat) :
    bf n S (fun j => ∑ m ∈ range k, x m * M m j) (fun j => ∑ m ∈ range k, y m * M m j) = bf k (fun a b => bf n S (M a) (M b)) x y := by
  rw [bf_l]; refine rc fun a _ => ?_; rw [bf_sym h, bf_l, mul_sum]; refine rc fun b _ => ?_; rw [bf_sym h]; /-> a : ℕ;  x✝¹ : a < k;  b : ℕ;  x✝ : b < k  ⊢ x a * (y b * bf n S (M a) (M b)) = x a * y b * (fun a b => bf n S (M a) (M b)) a b -/ ring
theorem gs_orth {S E G : Mat} {N} (h : ∀ a b, S a b = S b a) (e : ∀ n j, G n j = E n j - ∑ m ∈ range n, bf N S (E n) (G m) / bf N S (G m) (G m) * G m j)
    (P : ∀ n < N, 0 < bf N S (G n) (G n)) {a b} (ha : a < N) (hb : b < N) :
    bf N S (fun j => G a j / √(bf N S (G a) (G a))) (fun j => G b j / √(bf N S (G b) (G b))) = if a = b then 1 else 0 := by
  have sb (x y z : ℕ → ℝ) : bf N S (fun j => x j - y j) z = bf N S x z - bf N S y z := by simp only [bf, sub_mul, sum_sub_distrib]
  have o (n) : n < N → ∀ m < n, bf N S (G n) (G m) = 0 := by
    induction n using Nat.strong_induction_on with | _ n ih => ?_
    --> ih : ∀ m < n, m < N → ∀ m_1 < m, bf N S (G m) (G m_1) = 0
    intro hn m hm
    --> hn : n < N;  m : ℕ;  hm : m < n
    rw [show G n = _ from funext (e n), sb, bf_l, sum_eq_single_of_mem m (mem_range.2 hm), div_mul_cancel₀ _ (P m (by omega)).ne', sub_self]
    --> ⊢ ∀ b ∈ range n, b ≠ m → bf N S (E n) (G b) / bf N S (G b) (G b) * bf N S (G b) (G m) = 0
    intro k hk ne; have hk := mem_range.1 hk
    --> k : ℕ;  hk✝ : k ∈ range n;  ne : k ≠ m;  hk : k < n
    --> ⊢ bf N S (E n) (G k) / bf N S (G k) (G k) * bf N S (G k) (G m) = 0
    rcases ne.lt_or_gt with c | c
    --> c : k < m
    · rw [bf_sym h N (G k) (G m), ih m hm (by omega) k c, mul_zero]
    --> c : m < k
    · rw [ih k hk (by omega) m c, mul_zero]
  have dv (x y : ℕ → ℝ) (s t : ℝ) : bf N S (fun j => x j / s) (fun j => y j / t) = bf N S x y / (s * t) := by
    simp only [bf, sum_div]; /-> ⊢ ∑ x_1 ∈ range N, ∑ x_2 ∈ range N, x x_1 / s * (y x_2 / t) * S x_1 x_2 = ∑ x_1 ∈ range N, ∑ i ∈ range N, x x_1 * y i * S x_1 i / (s * t) -/ exact rc fun _ _ => rc fun _ _ => by ring
  rw [dv]; rcases lt_trichotomy a b with c | rfl | c
  --> c : a < b
  --> ⊢ bf N S (G a) (G b) / (√(bf N S (G a) (G a)) * √(bf N S (G b) (G b))) = if a = b then 1 else 0
  · rw [bf_sym h N (G a) (G b), o b hb a c, if_neg c.ne, zero_div]
  --> hb : a < N
  --> ⊢ bf N S (G a) (G a) / (√(bf N S (G a) (G a)) * √(bf N S (G a) (G a))) = if a = a then 1 else 0
  · rw [Real.mul_self_sqrt (P a ha).le, div_self (P a ha).ne', if_pos rfl]
  --> c : b < a
  --> ⊢ bf N S (G a) (G b) / (√(bf N S (G a) (G a)) * √(bf N S (G b) (G b))) = if a = b then 1 else 0
  · rw [o a ha b c, if_neg c.ne', zero_div]
theorem bf_ker {S C : Mat} {N} {v : ℕ → ℝ} (h : ∀ a < N, ∀ b < N, bf N S (C a) (C b) = if a = b then 1 else 0)
    (z : ∀ a < N, ∑ j ∈ range N, C a j * v j = 0) {j} (hj : j < N) : v j = 0 := by
  let A : Matrix (Fin N) (Fin N) ℝ := .of fun a j => C a j
  let D : Matrix (Fin N) (Fin N) ℝ := .of fun j b => ∑ k ∈ range N, C b k * S j k
  have e : D * A = 1 := mul_eq_one_comm.1 (by
    --> ⊢ A * D = 1
    ext a b; simp only [Matrix.one_apply, Fin.ext_iff]; rw [← h a a.2 b b.2, bf, sum_range]
    --> a b : Fin N  ⊢ (A * D) a b = ∑ i, ∑ b_1 ∈ range N, C ↑a ↑i * C (↑b) b_1 * S (↑i) b_1
    simp only [Matrix.mul_apply, A, D, Matrix.of_apply, mul_sum, mul_assoc])
  have k : A.mulVec (fun j => v j) = 0 := by funext a; have := z a a.2; /-> a : Fin N;  this : ∑ j ∈ range N, C (↑a) j * v j = 0  ⊢ A.mulVec (fun j => v ↑j) a = 0 a -/ rwa [sum_range] at this
  have := congrArg D.mulVec k
  --> this : D.mulVec (A.mulVec fun j => v ↑j) = D.mulVec 0
  rw [Matrix.mulVec_mulVec, e, Matrix.one_mulVec, Matrix.mulVec_zero] at this; /-> this : (fun j => v ↑j) = 0 -/ exact congrFun this ⟨j, hj⟩
theorem bf_psd {n A} (h : Numerics.psd n A) (x) : 0 ≤ bf n A x x := (h x).trans_eq (rc fun _ _ => rc fun _ _ => by ring)
theorem bf_sub (n x) (A C : Mat) : bf n (fun i j => A i j - C i j) x x = bf n A x x - bf n C x x := by simp only [bf, mul_sub, sum_sub_distrib]
theorem bf_add (n x) (A C : Mat) : bf n (fun i j => A i j + C i j) x x = bf n A x x + bf n C x x := by simp only [bf, mul_add, sum_add_distrib]
theorem bf_mul (n x) (c : ℝ) (A : Mat) : bf n (fun i j => c * A i j) x x = c * bf n A x x := by simp only [bf, mul_sum]; /-> ⊢ ∑ x_1 ∈ range n, ∑ x_2 ∈ range n, x x_1 * x x_2 * (c * A x_1 x_2) = ∑ x_1 ∈ range n, ∑ i ∈ range n, c * (x x_1 * x i * A x_1 i) -/ exact rc fun _ _ => rc fun _ _ => by ring
theorem bf_div (n x) (c : ℝ) (A : Mat) : bf n (fun i j => A i j / c) x x = bf n A x x / c := by simp only [bf, sum_div, mul_div_assoc]
theorem bf_dg (n x) (d : ℕ → ℝ) : bf n (fun i j => if i = j then d i else 0) x x = ∑ i ∈ range n, d i * x i ^ 2 := rc fun i h => by simp [h]; ring
theorem bf_cg {n x} {A C : Mat} (h : ∀ i < n, ∀ j < n, A i j = C i j) : bf n A x x = bf n C x x := rc fun i a => rc fun j b => by rw [h i a j b]
theorem baz {n} {E : ℕ → F2} {f : F2} (a : ∀ i, MemLp (E i) 2) (b : ∀ i, MemLp (fun z => ‖z.1 - z.2‖ * E i z) 2) (c : MemLp f 2) (d : MemLp (fun z => wu z * f z) 2)
    {β : ℕ → ℝ} {U : Mat} (hU : ∀ i < n, ∀ j < n, ∫ z, E j z * (‖z.1 - z.2‖ * E i z) = U i j)
    (P : Numerics.psd n fun i j => (if i = j then if β i = 0 then 1 else β i else 0) - β i * β j * U i j) :
    ∑ i ∈ range n, β i * (∫ z, E i z * f z)^2 ≤ ∫ z, (wu z * f z)^2 := by
  let x (i) := ∫ z, E i z * f z
  have p := bf_psd P fun i => if β i = 0 then 0 else x i
  --> p : 0 ≤ bf n (fun i j => (if i = j then if β i = 0 then 1 else β i else 0) - β i * β j * U i j) (fun i => if β i = 0 then 0 else x i) fun i => if β i = 0 then 0 else x i
  rw [bf_sub, bf_dg] at p
  --> p : 0 ≤ ∑ i ∈ range n, (if β i = 0 then 1 else β i) * (if β i = 0 then 0 else x i) ^ 2 - bf n (fun i j => β i * β j * U i j) … fun i => if β i = 0 then 0 else x i
  have e : Ev volume (fun z => 2 * ((∑ i ∈ range n, β i * x i * E i z) * f z) - ‖z.1 - z.2‖ * (∑ i ∈ range n, β i * x i * E i z)^2) _ :=
    (((Ev.sum (n := n) fun i _ => (ev2 (a i) c).mul (β i * x i)).mul 2).sub (Ev.sum (n := n) fun i _ => Ev.sum (n := n) fun j _ => (ev2 (a j) (b i)).mul (β i * x i * (β j * x j)))).to (fun z => by
      --> z : Space × Space
      --> ⊢ 2 * ∑ i ∈ range n, β i * x i * (E i z * f z) - ∑ i ∈ range n, ∑ i_1 ∈ range n, β i * x i * (β i_1 * x i_1) * (E i_1 z * (‖z.1 - z.2‖ * E i z)) = 2 * ((∑ i ∈ range n, β i * x i * E i z) * f z) - ‖z.1 - z.2‖ * (∑ i ∈ range n, β i * x i * E i z) ^ 2
      rw [sq, sum_mul_sum, sum_mul, mul_sum _ _ ‖_‖]; congr 1
      --> ⊢ 2 * ∑ i ∈ range n, β i * x i * (E i z * f z) = 2 * ∑ i ∈ range n, β i * x i * E i z * f z
      · simp only [mul_assoc]
      --> ⊢ … = ∑ i ∈ range n, ‖z.1 - z.2‖ * ∑ j ∈ range n, β i * x i * E i z * (β j * x j * E j z)
      · refine rc fun i _ => ?_; rw [mul_sum]; exact rc fun j _ => by ring) rfl
  --> e : Ev volume (fun z => 2 * ((∑ i ∈ range n, β i * x i * E i z) * f z) - ‖z.1 - z.2‖ * (∑ i ∈ range n, β i * x i * E i z) ^ 2) ((2 * ∑ i ∈ range n, β i * x i * ∫ (x : Space × Space), E i x * f x) - ∑ i ∈ range n, ∑ i_1 ∈ range n, β i * x i * (β i_1 * x i_1) * ∫ (x : Space × Space), E i_1 x * (‖x.1 - x.2‖ * E i x))
  have l := integral_mono_ae e.1 d.integrable_sq (by
    --> ⊢ (fun z => 2 * ((∑ i ∈ range n, β i * x i * E i z) * f z) - ‖z.1 - z.2‖ * (∑ i ∈ range n, β i * x i * E i z) ^ 2) ≤ᵐ[volume] fun x => (wu x * f x) ^ 2
    filter_upwards [ae_ne2] with z hz
    --> z : Space × Space;  hz : z.1 ≠ z.2  ⊢ … ≤ (wu z * f z) ^ 2
    have u := norm_pos_iff.2 (sub_ne_zero.2 hz)
    --> u : 0 < ‖z.1 - z.2‖
    rw [mul_pow, wu_sq, le_inv_mul_iff₀ u]; generalize ∑ i ∈ range n, β i * x i * E i z = t
    --> t : ℝ  ⊢ ‖z.1 - z.2‖ * (2 * (t * f z) - ‖z.1 - z.2‖ * t ^ 2) ≤ f z ^ 2
    nlinarith [sq_nonneg (f z - ‖z.1 - z.2‖ * t)])
  --> l : ∫ (x_1 : Space × Space), 2 * ((∑ i ∈ range n, β i * x i * E i x_1) * f x_1) - ‖x_1.1 - x_1.2‖ * (∑ i ∈ range n, β i * x i * E i x_1) ^ 2 ≤ ∫ (x : Space × Space), (wu x * f x) ^ 2
  rw [e.2] at l
  --> l : (2 * ∑ i ∈ range n, β i * x i * ∫ (x : Space × Space), E i x * f x) - ∑ i ∈ range n, ∑ i_1 ∈ range n, β i * x i * (β i_1 * x i_1) * ∫ (x : Space × Space), E i_1 x * (‖x.1 - x.2‖ * E i x) ≤ …
  have k (A A' A'' C C' V : ℝ) (p : 0 ≤ A' - C') (l : 2 * A'' - C ≤ V) (_ : A' = A) (_ : A'' = A) (_ : C' = C) : A ≤ V := by linarith
  refine k _ _ _ _ _ _ p l (rc fun i _ => ?_) (rc fun i _ => by ring) (rc fun i hi => rc fun j hj => ?_)
  --> i : ℕ;  x✝ : i < n  ⊢ (if β i = 0 then 1 else β i) * (if β i = 0 then 0 else x i) ^ 2 = …
  · split_ifs with h <;> simp [h, x]
  --> i : ℕ;  hi : i < n;  j : ℕ;  hj : j < n
  --> ⊢ (fun i => if β i = 0 then 0 else x i) i * (fun i => if β i = 0 then 0 else x i) j * (fun i j => β i * β j * U i j) i j = β i * x i * (β j * x j) * ∫ (x : Space × Space), E j x * (‖x.1 - x.2‖ * E i x)
  · rw [hU i hi j hj]; dsimp only; by_cases h : β i = 0; simp [h]; by_cases g : β j = 0; /-> h : ¬β i = 0;  g : β j = 0  ⊢ ((if β i = 0 then 0 else x i) * if β j = 0 then 0 else x j) * (β i * β j * U i j) = β i * x i * (β j * x j) * U i j -/ simp [g]
    --> h : ¬β i = 0;  g : ¬β j = 0
    --> ⊢ ((if β i = 0 then 0 else x i) * if β j = 0 then 0 else x j) * (β i * β j * U i j) = β i * x i * (β j * x j) * U i j
    rw [if_neg h, if_neg g]; /-> ⊢ x i * x j * (β i * β j * U i j) = β i * x i * (β j * x j) * U i j -/ ring
theorem bf_dom {n} {E : Mat} {a : ℕ → ℝ} (h : ∀ i < n, ∀ j < n, |E i j| ≤ a i * a j) (x) : 0 ≤ bf n (fun i j => E i j + if i = j then n * a i ^ 2 else 0) x x := by
  have : ∑ i ∈ range n, ∑ j ∈ range n, -((a i * x i)^2 + (a j * x j)^2) / 2 ≤ bf n E x x := rle fun i hi => rle fun j hj => by
    --> i : ℕ;  hi : i < n;  j : ℕ;  hj : j < n
    --> ⊢ -((a i * x i) ^ 2 + (a j * x j) ^ 2) / 2 ≤ x i * x j * E i j
    obtain ⟨p, q⟩ := abs_le.1 (h i hi j hj)
    --> p : -(a i * a j) ≤ E i j;  q : E i j ≤ a i * a j
    rcases le_total 0 (x i * x j) with c | c
    --> c : 0 ≤ x i * x j
    · nlinarith [mul_le_mul_of_nonneg_left p c, sq_nonneg (a i * x i - a j * x j)]
    --> c : x i * x j ≤ 0
    · nlinarith [mul_le_mul_of_nonpos_left q c, sq_nonneg (a i * x i + a j * x j)]
  rw [bf_add, bf_dg]
  --> ⊢ 0 ≤ bf n E x x + ∑ i ∈ range n, ↑n * a i ^ 2 * x i ^ 2
  simp only [← sum_div, sum_neg_distrib, sum_add_distrib, sum_const, card_range, nsmul_eq_mul, ← mul_sum, mul_pow, mul_assoc] at this ⊢; /-> this : -(↑n * ∑ x_1 ∈ range n, a x_1 ^ 2 * x x_1 ^ 2 + ↑n * ∑ x_1 ∈ range n, a x_1 ^ 2 * x x_1 ^ 2) / 2 ≤ bf n E x x  ⊢ 0 ≤ bf n E x x + ↑n * ∑ i ∈ range n, a i ^ 2 * x i ^ 2 -/ linarith
end G
end
end

-- Module Misc
section
open Finset Filter Topology Numerics MeasureTheory QM
noncomputable section
namespace G
set_option maxHeartbeats 300000
theorem mu_l2 {f : Space × Space → ℝ} (t : Trial f) : MemLp (fun z : Space × Space => ‖z.1 - z.2‖ * f z) 2 := Trial.memLp (by fun_prop)
theorem mv_l2 {f : Space × Space → ℝ} (t : Trial f) : MemLp (fun z : Space × Space => f z * Ku (2*0) (z.1 - z.2)) 2 := by
  simpa [Ku, mul_comm] using ((Weight₂.inv_norm Onto.fst_sub_snd).mul_rapid t.rapid).memLp
theorem four_sum (n1 n2 n3 n4) (a b c d A B C D : ℕ → ℝ) (k : ℝ) :
    ∑ j ∈ range n2, b j * ∑ j' ∈ range n4, d j' * ∑ i ∈ range n1, a i * ∑ i' ∈ range n3, c i' * (A i * B j * (C i' * D j') * k) =
    (∑ i ∈ range n1, a i * A i) * (∑ i ∈ range n2, b i * B i) * k * ((∑ i ∈ range n3, c i * C i) * ∑ i ∈ range n4, d i * D i) := by
  trans (∑ i ∈ range n2, b i * B i) * ((∑ i ∈ range n4, d i * D i) * ((∑ i ∈ range n1, a i * A i) * ((∑ i ∈ range n3, c i * C i) * k))); swap; /-> ⊢ (∑ i ∈ range n2, b i * B i) * ((∑ i ∈ range n4, d i * D i) * ((∑ i ∈ range n1, a i * A i) * ((∑ i ∈ range n3, c i * C i) * k))) = … -/ ring
  --> ⊢ … = (∑ i ∈ range n2, b i * B i) * ((∑ i ∈ range n4, d i * D i) * ((∑ i ∈ range n1, a i * A i) * ((∑ i ∈ range n3, c i * C i) * k)))
  simp only [sum_mul]; simp only [mul_sum]; /-> ⊢ ∑ x ∈ range n2, ∑ x_1 ∈ range n4, ∑ x_2 ∈ range n1, ∑ i ∈ range n3, b x * (d x_1 * (a x_2 * (c i * (A x_2 * B x * (C i * D x_1) * k)))) = ∑ x ∈ range n2, ∑ x_1 ∈ range n4, ∑ x_2 ∈ range n1, ∑ i ∈ range n3, b x * B x * (d x_1 * D x_1 * (a x_2 * A x_2 * (c i * C i * k))) -/ exact rc fun _ _ => rc fun _ _ => rc fun _ _ => rc fun _ _ => by ring
theorem two_zs (n k) (a b c : ℕ → ℝ) (M : ℕ → Mat) : ∑ j ∈ range n, b j * ∑ i ∈ range n, a i * ∑ m ∈ range k, c m * M m i j = ∑ m ∈ range k, c m * ∑ j ∈ range n, b j * ∑ i ∈ range n, a i * M m i j := by
  simp only [mul_sum]; symm; rw [sum_comm]; refine rc fun _ _ => ?_; rw [sum_comm]; /-> x✝ : x✝¹ < n  ⊢ ∑ y ∈ range n, ∑ x ∈ range k, c x * (b x✝¹ * (a y * M x y x✝¹)) = ∑ x ∈ range n, ∑ i ∈ range k, b x✝¹ * (a x * (c i * M i x x✝¹)) -/ exact rc fun _ _ => rc fun _ _ => by ring
theorem sum_dm (n m) (g : Mat) : ∑ i ∈ range (n*m), g (i/m) (i%m) = ∑ p ∈ range n, ∑ q ∈ range m, g p q := by
  induction n with
  | zero => simp
  | succ n ih =>
    rw [Nat.succ_mul, sum_range_add, ih, sum_range_succ]; refine congrArg _ (rc fun q h => ?_)
    rw [add_comm, Nat.add_mul_div_right _ _ (by omega), Nat.add_mul_mod_self_right, Nat.div_eq_of_lt h, Nat.mod_eq_of_lt h, zero_add]
theorem sum18 (g : ℕ → ℕ → Mat) : ∑ s ∈ range 18, ∑ t ∈ range 18, g (s%2) (t%2) (s/2) (t/2) = ∑ σ ∈ range 2, ∑ τ ∈ range 2, ∑ i ∈ range 81, g σ τ (i/9) (i%9) := by
  rw [sum_dm 9 2 fun p σ => ∑ t ∈ range 18, g σ (t%2) p (t/2), sum_comm]; refine rc fun σ _ => ?_
  --> σ : ℕ;  x✝ : σ < 2
  --> ⊢ ∑ x ∈ range 9, ∑ t ∈ range 18, g σ (t % 2) x (t / 2) = ∑ τ ∈ range 2, ∑ i ∈ range 81, g σ τ (i / 9) (i % 9)
  rw [rc fun τ _ => sum_dm 9 9 (g σ τ), sum_comm (s := range 2)]; refine rc fun p _ => ?_
  --> p : ℕ;  x✝ : p < 9  ⊢ ∑ t ∈ range 18, g σ (t % 2) p (t / 2) = ∑ x ∈ range 2, ∑ q ∈ range 9, g σ x p q
  rw [sum_dm 9 2 fun q τ => g σ τ p q, sum_comm]
theorem c2_prod (B : Frame) (f g : Space → ℝ) (r s) : c2 B (fun z => f z.1 * g z.2) r s = (∫ x, B.e r x * f x) * ∫ x, B.e s x * g x := by
  rw [← integral_prod_mul]; /-> ⊢ c2 B (fun z => f z.1 * g z.2) r s = ∫ (z : Space × Space), B.e r z.1 * f z.1 * (B.e s z.2 * g z.2) ∂volume.prod volume -/ exact congrArg (integral _) (funext fun z => by ring)
theorem mask_ok (C : Com.Facts) : MaskOK := by
  unfold Com.Facts at C; casesm* _ ∧ _; constructor <;> with_reducible assumption
end G
end
end

-- Module Orb4
def Orb4.Facts : Prop :=
  (∀ «l» : ℕ, «l» < (9 : ℕ) → (∀ «n» : ℕ, «n» < (Numerics.«oNr_4» «l») → ((0 : ℝ) < (Numerics.«oGN_4» «l» «n»)))) ∧
  (∀ «l» : ℕ, «l» < (2 : ℕ) → ((((2 : ℕ) * ((2 : ℕ) - «l»)) ≤ (Numerics.«oNr_4» «l»)) ∧ (∀ «n» : ℕ, «n» < ((2 : ℕ) - «l») → (∀ «j» : ℕ, «j» < … (the rest restates the numerics in Lean)
section

end

-- Module Kin
section
open Finset Filter Topology Numerics MeasureTheory QM
noncomputable section
namespace G
set_option maxHeartbeats 300000
def HJ (f : Space → ℝ) (x : Space) (v : ℝ) := ∃ g L, Jet f x g L ∧ -L / 2 - 31 / ‖x‖ * f x = v
theorem HJ.eq {f x v} (h : HJ f x v) : h1 f x = v := by obtain ⟨g, L, j, rfl⟩ := h; /-> g : Space;  L : ℝ;  j : Jet f x g L  ⊢ h1 f x = -L / 2 - 31 / ‖x‖ * f x -/ rw [h1, j.2.2]
theorem HJ.cd {f x v} (h : HJ f x v) : ContDiffAt ℝ 2 f x := by obtain ⟨g, L, j, rfl⟩ := h; /-> g : Space;  L : ℝ;  j : Jet f x g L -/ exact j.1
theorem HJ.mul {f x v} (h : HJ f x v) (c : ℝ) : HJ (fun x => c * f x) x (c * v) := by
  obtain ⟨g, L, j, rfl⟩ := h; /-> g : Space;  L : ℝ;  j : Jet f x g L  ⊢ HJ (fun x => c * f x) x (c * (-L / 2 - 31 / ‖x‖ * f x)) -/ exact ⟨_, _, j.smul c, by ring⟩
theorem HJ.sum {n x} {f : ℕ → Space → ℝ} {v : ℕ → ℝ} (a : ∀ i < n, HJ (f i) x (v i)) : HJ (fun y => ∑ i ∈ range n, f i y) x (∑ i ∈ range n, v i) := by
  choose! g L j e using a
  --> g : ℕ → Space;  L : ℕ → ℝ;  j : ∀ i < n, Jet (f i) x (g i) (L i)
  --> e : ∀ i < n, -L i / 2 - 31 / ‖x‖ * f i x = v i
  exact ⟨_, _, Jet.sum' j, by rw [← rc e, sum_sub_distrib, ← sum_div, sum_neg_distrib, mul_sum]⟩
def pe (a : ℕ) (x : Space) : ℝ := ‖x‖^a * Real.exp (-28 * ‖x‖)
theorem pe_tr (a) : Trial (pe a) := Trial.tempered_mul (by fun_prop (disch := positivity)) (by fun_prop (disch := positivity))
def bt (h a b c : ℕ) : F2 := fun z => Ab h z.1 z.2 * pe a z.1 * pe b z.2 * ‖z.1 - z.2‖^c
theorem bt_tr (h a b c) : Trial (bt h a b c) := by
  have := ((pe_tr a).tensor (pe_tr b)).mul_tempered (g := fun z => Ab h z.1 z.2 * ‖z.1 - z.2‖^c) (by unfold Ab; /-> ⊢ Tempered fun z => (∑ b ∈ range (aN h), aY h b * (Y (aMu h b) z.1 * Y (aNu h b) z.2)) * ‖z.1 - z.2‖ ^ c -/ fun_prop)
  --> this : Trial fun x => pe a x.1 * pe b x.2 * (Ab h x.1 x.2 * ‖x.1 - x.2‖ ^ c)
  convert this using 1; funext z; unfold bt; /-> z : Space × Space  ⊢ Ab h z.1 z.2 * pe a z.1 * pe b z.2 * ‖z.1 - z.2‖ ^ c = pe a z.1 * pe b z.2 * (Ab h z.1 z.2 * ‖z.1 - z.2‖ ^ c) -/ ring
theorem bt_cd (h a b c) {z : Space × Space} (p : z.1 ≠ 0) (q : z.2 ≠ 0) (r : z.1 ≠ z.2) : ContDiffAt ℝ 2 (bt h a b c) z := by
  have y (μ) : ContDiff ℝ 2 (Y μ) := (Y_cd μ).of_le (by norm_cast)
  have e (a) {x : Space} (h : x ≠ 0) : ContDiffAt ℝ 2 (pe a) x := ((contDiffAt_norm ℝ h).pow a).mul (contDiffAt_const.mul (contDiffAt_norm ℝ h)).exp
  exact (((ContDiffAt.sum fun b _ => contDiffAt_const.mul (((y _).comp contDiff_fst).mul ((y _).comp contDiff_snd)).contDiffAt).mul ((e a p).comp z contDiffAt_fst)).mul ((e b q).comp z contDiffAt_snd)).mul (((contDiffAt_fst.sub contDiffAt_snd).norm ℝ (sub_ne_zero.2 r)).pow c)
theorem bt_tm (h a b c) {z : Space × Space} (p : z.1 ≠ 0) (q : z.2 ≠ 0) (r : z.1 ≠ z.2) : tm h (a+1) (b+1) (c+1) z = bt h a b c z := by
  have := norm_ne_zero_iff.2 p; have := norm_ne_zero_iff.2 q; have := norm_ne_zero_iff.2 (sub_ne_zero.2 r)
  --> this✝¹ : ‖z.1‖ ≠ 0;  this✝ : ‖z.2‖ ≠ 0;  this : ‖z.1 - z.2‖ ≠ 0
  unfold tm bt pe ro Ku; field_simp; /-> ⊢ Ab h z.1 z.2 * ‖z.1‖ ^ (a + 1) * ‖z.2‖ ^ (b + 1) * ‖z.1 - z.2‖ ^ (c + 1) = Ab h z.1 z.2 * ‖z.1‖ * ‖z.2‖ * ‖z.1 - z.2‖ * ‖z.1‖ ^ a * ‖z.2‖ ^ b * ‖z.1 - z.2‖ ^ c -/ ring
theorem bt_h {h} (k : h < 25) (a b c : ℕ) {x y : Space} (p : x ≠ 0) (q : y ≠ 0) (r : x ≠ y) : HJ (fun x => bt h a b c (x, y)) x
    (∑ e ∈ range 8, opC e (aD1 h) (aB h) a c * tm (h + e/7) (a + opI e - 1) (b + opJ e) (c + opN e - 1) (x, y)) := by
  obtain ⟨g, j, g1, g2⟩ := Ab_jet k x y
  --> g : Space;  j : Jet (fun x => Ab h x y) x g 0;  g1 : inner ℝ g x = ↑(aD1 h) * Ab h x y
  --> g2 : inner ℝ g y = ↑(aB h) * Ab (h + 1) x y
  refine ⟨_, _, (((j.mul (Jet.rad p a 28)).mul (Jet.rad r c 0)).smul (pe b y)).to (fun x => by simp only [bt, pe, sub_zero, neg_zero, zero_mul, Real.exp_zero]; ring) rfl rfl, ?_⟩
  have i : inner ℝ x y = (‖x‖^2 + ‖y‖^2 - ‖x - y‖^2) / 2 := by rw [norm_sub_sq_real]; /-> ⊢ inner ℝ x y = (‖x‖ ^ 2 + ‖y‖ ^ 2 - (‖x‖ ^ 2 - 2 * inner ℝ x y + ‖y‖ ^ 2)) / 2 -/ ring
  have p := norm_ne_zero_iff.2 p; have q := norm_ne_zero_iff.2 q; have r := norm_ne_zero_iff.2 (sub_ne_zero.2 r)
  --> p : ‖x‖ ≠ 0;  q : ‖y‖ ≠ 0;  r : ‖x - y‖ ≠ 0  ⊢ (long)
  simp only [sub_zero, neg_zero, zero_mul, Real.exp_zero, inner_add_left, real_inner_smul_left, real_inner_smul_right, inner_sub_right, g1, g2, i, real_inner_self_eq_norm_sq,
    sum_range_succ, sum_range_zero, opC, opI, opJ, opN, ↓reduceIte, Nat.reduceEqDiff, Nat.reduceLT, Nat.reduceDiv, or_true, true_or, or_false, add_zero, tm, bt, pe, ro, Ku, Nat.add_succ_sub_one]
  generalize ‖x‖ = R at p; generalize ‖y‖ = S at q; generalize ‖x - y‖ = U at r
  --> R : ℝ;  p : R ≠ 0;  S : ℝ;  q : S ≠ 0;  U : ℝ;  r : U ≠ 0  ⊢ (long)
  generalize Real.exp (-28 * R) = E; generalize Real.exp (-28 * S) = F; generalize Ab h x y = A; generalize Ab (h+1) x y = A'; generalize aB h = β; generalize aD1 h = d
  --> E F A A' : ℝ;  β d : ℕ  ⊢ (long)
  rcases a with _ | a <;> rcases c with _ | c <;> simp only [Nat.add_sub_cancel, Nat.zero_sub] <;> push_cast <;> field_simp <;> ring
theorem tm_sw {h} (k : h < 25) (i j n) (z : Space × Space) : tm (aSw h) j i n z = alt (aSg h) * tm h i j n z.swap := by
  simp only [tm, Ab_swap k, Prod.swap, Ku_rev n z.1]; /-> ⊢ alt (aSg h) * Ab h z.2 z.1 * ro j ‖z.1‖ * ro i ‖z.2‖ * Ku n (z.2 - z.1) = alt (aSg h) * (Ab h z.2 z.1 * ro i ‖z.2‖ * ro j ‖z.1‖ * Ku n (z.2 - z.1)) -/ ring
theorem bt_sw {h} (k : h < 25) (i j n) (z : Space × Space) : bt (aSw h) j i n z = alt (aSg h) * bt h i j n z.swap := by
  simp only [bt, Ab_swap k, Prod.swap, norm_sub_rev z.1]; /-> ⊢ alt (aSg h) * Ab h z.2 z.1 * pe j z.1 * pe i z.2 * ‖z.2 - z.1‖ ^ n = alt (aSg h) * (Ab h z.2 z.1 * pe i z.2 * pe j z.1 * ‖z.2 - z.1‖ ^ n) -/ ring
def B3 (m k : ℕ) (f : ℕ → ℕ → ℕ → ℝ) : ℝ := ∑ i ∈ range m, ∑ j ∈ range m, ∑ n ∈ range k, f i j n
theorem B3_sum (m k N) (f : ℕ → ℕ → ℕ → ℕ → ℝ) : B3 m k (fun i j n => ∑ v ∈ range N, f i j n v) = ∑ v ∈ range N, B3 m k fun i j n => f i j n v := by
  unfold B3; symm; rw [sum_comm]; refine rc fun _ _ => ?_; rw [sum_comm]; /-> x✝ : x✝¹ < m  ⊢ ∑ y ∈ range m, ∑ x ∈ range N, ∑ n ∈ range k, (fun i j n => f i j n x) x✝¹ y n = ∑ j ∈ range m, ∑ n ∈ range k, (fun i j n => ∑ v ∈ range N, f i j n v) x✝¹ j n -/ exact rc fun _ _ => sum_comm
theorem B3_dl {m k I J N} (a : I < m) (b : J < m) (c : N < k) (f : ℕ → ℕ → ℕ → ℝ) : B3 m k (fun i j n => if I = i then if J = j then if N = n then f i j n else 0 else 0 else 0) = f I J N := by
  simp [B3, a, b, c]
theorem B3_list {m k M} {I J N : ℕ → ℕ} (a : ∀ v < M, I v < m ∧ J v < m ∧ N v < k) (f : ℕ → ℕ → ℕ → ℝ)
    (b : ∀ i < m, ∀ j < m, ∀ n < k, (∑ v ∈ range M, if I v = i ∧ J v = j ∧ N v = n then 1 else 0 : ℕ) = 1 ∨ f i j n = 0) : ∑ v ∈ range M, f (I v) (J v) (N v) = B3 m k f := by
  rw [← rc fun v h => B3_dl (a v h).1 (a v h).2.1 (a v h).2.2 f, ← B3_sum]
  --> ⊢ (B3 m k fun i j n => ∑ v ∈ range M, if I v = i then if J v = j then if N v = n then f i j n else 0 else 0 else 0) = B3 m k f
  refine rc fun i hi => rc fun j hj => rc fun n hn => ?_
  --> i : ℕ;  hi : i < m;  j : ℕ;  hj : j < m;  n : ℕ;  hn : n < k  ⊢ (fun i j n => …) i j n = f i j n
  rcases b i hi j hj n hn with q | q
  --> q : (∑ v ∈ range M, if I v = i ∧ J v = j ∧ N v = n then 1 else 0) = 1
  · have := congrArg (fun x : ℕ => x * f i j n) q
    --> this : ↑(∑ v ∈ range M, if I v = i ∧ J v = j ∧ N v = n then 1 else 0) * f i j n = ↑1 * f i j n
    simpa only [Nat.cast_sum, Nat.cast_ite, Nat.cast_one, Nat.cast_zero, sum_mul, ite_and, ite_mul, zero_mul, one_mul] using this
  --> q : f i j n = 0
  · simp only [q, ite_self, sum_const_zero]
def Bx (τ : ℕ → ℕ → ℕ → ℕ → F2) (m k h N : ℕ) (φ : ℕ → ℕ → ℕ → ℕ → ℝ) : F2 := fun z => ∑ t ∈ range N, B3 m k fun i j n => φ t i j n * τ (h+t) i j n z
theorem Bx_sy {τ : ℕ → ℕ → ℕ → ℕ → F2} (sw : ∀ {h}, h < 25 → ∀ i j n z, τ (aSw h) j i n z = alt (aSg h) * τ h i j n z.swap) {h N s S}
    (o : ∀ t < N, h + t < 25 ∧ aSw (h+t) = h + (N-1-t) ∧ (aSg (h+t) + s) % 2 = S % 2) (m k φ z) :
    Bx τ m k h N (fun t i j n => φ t i j n + alt s * φ (N-1-t) j i n) z = Bx τ m k h N φ z + alt S * Bx τ m k h N φ z.swap := by
  simp only [Bx, B3, add_mul, sum_add_distrib, mul_sum, add_right_inj]
  --> ⊢ ∑ x ∈ range N, ∑ x_1 ∈ range m, ∑ x_2 ∈ range m, ∑ x_3 ∈ range k, alt s * φ (N - 1 - x) x_2 x_1 x_3 * τ (h + x) x_1 x_2 x_3 z = ∑ x ∈ range N, ∑ x_1 ∈ range m, ∑ x_2 ∈ range m, ∑ i ∈ range k, alt S * (φ x x_1 x_2 i * τ (h + x) x_1 x_2 i z.swap)
  rw [← sum_range_reflect]; refine rc fun t ht => ?_; rw [sum_comm]; refine rc fun i _ => rc fun j _ => rc fun n _ => ?_
  --> t : ℕ;  ht : t < N;  i : ℕ;  x✝² : i < m;  j : ℕ;  x✝¹ : j < m;  n : ℕ;  x✝ : n < k
  --> ⊢ alt s * φ (N - 1 - (N - 1 - t)) i j n * τ (h + (N - 1 - t)) j i n z = alt S * (φ t i j n * τ (h + t) i j n z.swap)
  obtain ⟨a, b, c⟩ := o t ht
  --> a : h + t < 25;  b : aSw (h + t) = h + (N - 1 - t);  c : (aSg (h + t) + s) % 2 = S % 2
  rw [← b, sw a, show N-1-(N-1-t) = t by omega, show alt S = alt (aSg (h+t) + s) by rw [alt, alt, c]]; simp only [alt_pow]; /-> ⊢ (-1) ^ s * φ t i j n * ((-1) ^ aSg (h + t) * τ (h + t) i j n z.swap) = (-1) ^ (aSg (h + t) + s) * … -/ ring
def Op (h N : ℕ) (φ : ℕ → ℕ → ℕ → ℕ → ℕ → ℝ) (t i j n : ℕ) : ℝ := ∑ e ∈ range 8, ∑ s ∈ range N, if s + e/7 = t then ∑ a ∈ range 19, if a + opI e - 1 = i then ∑ b ∈ range 19, if b + opJ e = j then
  ∑ c ∈ range 5, if c + opN e - 1 = n then φ e s a b c else 0 else 0 else 0 else 0
theorem Bx_op {h N φ} (o : ∀ s < N, ∀ a b c, s + 1 < N ∨ φ 7 s a b c = 0) (z) : Bx tm 22 6 h N (Op h N φ) z =
    ∑ s ∈ range N, B3 19 5 fun a b c => ∑ e ∈ range 8, φ e s a b c * tm (h + s + e/7) (a + opI e - 1) (b + opJ e) (c + opN e - 1) z := by
  have k (p : Prop) [Decidable p] (n) (f : ℕ → ℝ) : (if p then ∑ i ∈ range n, f i else 0) = ∑ i ∈ range n, if p then f i else 0 := by split_ifs <;> simp
  simp only [Bx, Op, k, sum_mul, B3_sum, ite_mul, zero_mul]
  rw [sum_comm]; conv_rhs => rw [sum_comm]
  refine rc fun e he => ?_
  --> e : ℕ;  he : e < 8
  --> ⊢ (∑ x ∈ range N, ∑ x_1 ∈ range N, ∑ x_2 ∈ range 19, ∑ x_3 ∈ range 19, ∑ v ∈ range 5, B3 22 6 fun i j n => if x_1 + e / 7 = x then if x_2 + opI e - 1 = i then if x_3 + opJ e = j then if v + opN e - 1 = n then φ e x_1 x_2 x_3 v * tm (h + x) i j n z else 0 else 0 else 0 else 0) = ∑ x ∈ range N, B3 19 5 fun i j n => φ e x i j n * tm (h + x + e / 7) (i + opI e - 1) (j + opJ e) (n + opN e - 1) z
  rw [sum_comm]; refine rc fun s hs => ?_
  --> s : ℕ;  hs : s < N
  --> ⊢ (∑ x ∈ range N, ∑ x_1 ∈ range 19, ∑ x_2 ∈ range 19, ∑ v ∈ range 5, B3 22 6 fun i j n => if s + e / 7 = x then if x_1 + opI e - 1 = i then if x_2 + opJ e = j then if v + opN e - 1 = n then φ e s x_1 x_2 v * tm (h + x) i j n z else 0 else 0 else 0 else 0) = B3 19 5 fun i j n => φ e s i j n * tm (h + s + e / 7) (i + opI e - 1) (j + opJ e) (n + opN e - 1) z
  rw [sum_comm]; refine rc fun a ha => ?_
  --> a : ℕ;  ha : a < 19
  --> ⊢ (∑ x ∈ range N, ∑ x_1 ∈ range 19, ∑ v ∈ range 5, B3 22 6 fun i j n => if s + e / 7 = x then if a + opI e - 1 = i then if x_1 + opJ e = j then if v + opN e - 1 = n then φ e s a x_1 v * tm (h + x) i j n z else 0 else 0 else 0 else 0) = ∑ j ∈ range 19, ∑ n ∈ range 5, (fun i j n => …) a j n
  rw [sum_comm]; refine rc fun b hb => ?_
  --> b : ℕ;  hb : b < 19
  --> ⊢ (∑ x ∈ range N, ∑ v ∈ range 5, B3 22 6 fun i j n => if s + e / 7 = x then if a + opI e - 1 = i then if b + opJ e = j then if v + opN e - 1 = n then φ e s a b v * tm (h + x) i j n z else 0 else 0 else 0 else 0) = ∑ n ∈ range 5, … a b n
  rw [sum_comm]; refine rc fun c hc => ?_
  --> c : ℕ;  hc : c < 5
  --> ⊢ (∑ x ∈ range N, B3 22 6 fun i j n => if s + e / 7 = x then if a + opI e - 1 = i then if b + opJ e = j then if c + opN e - 1 = n then φ e s a b c * tm (h + x) i j n z else 0 else 0 else 0 else 0) = … a b c
  have := (by decide : ∀ e < 8, opI e ≤ 3 ∧ opJ e ≤ 3 ∧ opN e ≤ 2) e he
  --> this : opI e ≤ 3 ∧ opJ e ≤ 3 ∧ opN e ≤ 2
  trans ∑ t ∈ range N, if s + e/7 = t then φ e s a b c * tm (h + t) (a + opI e - 1) (b + opJ e) (c + opN e - 1) z else 0
  --> ⊢ … = ∑ t ∈ range N, if s + e / 7 = t then φ e s a b c * tm (h + t) (a + opI e - 1) (b + opJ e) (c + opN e - 1) z else 0
  · refine rc fun t _ => ?_; split_ifs
    --> t : ℕ;  x✝ : t < N;  h✝ : s + e / 7 = t
    --> ⊢ (B3 22 6 fun i j n => if a + opI e - 1 = i then if b + opJ e = j then if c + opN e - 1 = n then φ e s a b c * tm (h + t) i j n z else 0 else 0 else 0) = …
    · exact B3_dl (by omega) (by omega) (by omega) _
    --> t : ℕ;  x✝ : t < N;  h✝ : ¬s + e / 7 = t  ⊢ (B3 22 6 fun i j n => 0) = 0
    · simp only [B3, sum_const_zero]
  --> ⊢ (∑ t ∈ range N, if s + e / 7 = t then φ e s a b c * tm (h + t) (a + opI e - 1) (b + opJ e) (c + opN e - 1) z else 0) = …
  by_cases q : s + e/7 < N
  --> q : s + e / 7 < N
  · rw [pick q, add_assoc]
  --> q : ¬s + e / 7 < N
  · obtain rfl : e = 7 := by omega
    --> ⊢ (∑ t ∈ range N, if s + 7 / 7 = t then φ 7 s a b c * tm (h + t) (a + opI 7 - 1) (b + opJ 7) (c + opN 7 - 1) z else 0) = (fun i j n => φ 7 s i j n * tm (h + s + 7 / 7) (i + opI 7 - 1) (j + opJ 7) (n + opN 7 - 1) z) a b c
    simp only [(o s hs a b c).resolve_left q, zero_mul, ite_self, sum_const_zero]
theorem c2_ae (B : Frame) {f g : F2} (h : ∀ z : Space × Space, z.1 ≠ 0 → z.2 ≠ 0 → z.1 ≠ z.2 → f z = g z) : c2 B f = c2 B g := by
  funext p q; refine integral_congr_ae ?_; filter_upwards [ae3] with z k; /-> p q : ℕ;  z : Space × Space;  k : z.1 ≠ 0 ∧ z.2 ≠ 0 ∧ z.1 ≠ z.2  ⊢ B.e p z.1 * B.e q z.2 * f z = B.e p z.1 * B.e q z.2 * g z -/ rw [h z k.1 k.2.1 k.2.2]
theorem mulU_of (B : Frame) {f g : F2} (a : MemLp f 2) (b : MemLp g 2) (h : ∀ z : Space × Space, z.1 ≠ z.2 → g z = ‖z.1 - z.2‖ * f z) (S : Mat) : MulU B (sp S (c2 B f)) (sp S (c2 B g)) :=
  ⟨fun s t z => S s t * f z, fun s t z => S s t * g z, ⟨fun _ _ => a.const_mul _, fun s t => by simp only [c2_smul, sp]⟩, ⟨fun _ _ => b.const_mul _, fun s t => by simp only [c2_smul, sp]⟩, fun s t z k => by simp only [h z k]; /-> ⊢ S s t * (‖z.1 - z.2‖ * f z) = ‖z.1 - z.2‖ * (S s t * f z) -/ ring⟩
end G
end
end

-- Module Ob4
section
open Finset Filter Topology Numerics G MeasureTheory QM
noncomputable section
namespace I4
def oh (p : ℕ) (x : Space) : ℝ := ∑ a ∈ range (35 - rL_4 (oP_4 p)), oR_4 (rL_4 (oP_4 p)) (rN_4 (oP_4 p)) a * yo (oMu_4 p) (a + rL_4 (oP_4 p) + 1) x
structure Base where
  B : Frame
  com : Com.Facts
  orb : Orb4.Facts
  he : ∀ p < nM_4, ∀ x ≠ 0, B.e p x = oh p x
theorem Base.mu (O : Base) {p} (h : p < nM_4) : oMu_4 p < 81 ∧ rL_4 (oP_4 p) = lOf (oMu_4 p) ∧ (p < nQ_4 → oMu_4 p < 4) := by
  obtain ⟨a, b, -, -, c⟩ := O.orb.2.2.1 p h; /-> a : oMu_4 p < 81;  b : rL_4 (oP_4 p) = lOf (oMu_4 p);  c : if p < nQ_4 then oMu_4 p < 4 else 4 ≤ oMu_4 p -/ exact ⟨a, b, fun k => by rwa [if_pos k] at c⟩
theorem Base.sz (O : Base) : 9 ≤ nQ_4 ∧ nQ_4 ≤ nM_4 := ⟨O.orb.2.2.2.2.1.1, O.orb.2.2.2.2.1.2.1⟩
theorem Base.cc (O : Base) {p q} (a : p < nM_4) (b : q < nM_4) (f : F2) : c2 O.B f p q = ∫ z, f z * (oh p z.1 * oh q z.2) := by
  refine integral_congr_ae ?_; filter_upwards [ae3] with z k; /-> z : Space × Space;  k : z.1 ≠ 0 ∧ z.2 ≠ 0 ∧ z.1 ≠ z.2  ⊢ O.B.e p z.1 * O.B.e q z.2 * f z = f z * (oh p z.1 * oh q z.2) -/ rw [O.he p a _ k.1, O.he q b _ k.2.1, mul_comm]
end I4
end
end

-- Module Hyl4
def Hyl4.Facts : Prop :=
  (∀ «a» : ℕ, «a» < Numerics.«nAl_4» → (((Numerics.«alF_4» «a») < Numerics.«nF_4») ∧ (∀ «t» : ℕ, «t» < (Numerics.«fNt_4» (Numerics.«alF_4» «a»)) → ((((Numerics.«alH_4» «a») + «t») < (25 : ℕ)) ∧ (((Numerics.«aD1» ((Numerics.«alH_4» «a») + «t»)) = (Numerics.«aD1» … (the rest restates the numerics in Lean)
section

end

-- Module Fun4
section
open Finset Filter Topology Numerics G MeasureTheory QM
noncomputable section
namespace I4
def Ft (c u t : ℕ) : F2 := fun z => ∑ v ∈ range (tN_4 (uF_4 u)), fC_4 (uF_4 u) t v * tm (alH_4 (u/2) + t) (tI_4 (uF_4 u) v) (tJ_4 (uF_4 u) v) (tU_4 (uF_4 u) v + c - 1) z
def FF (c u : ℕ) : F2 := fun z => ∑ t ∈ range (fNt_4 (alF_4 (u/2))), Ft c u t z
theorem hwq_eq (u q x e i) : hWQ_4 u q x e i = hWP_4 u q x e i := by
  rw [hWQ_4]; split_ifs with y z
  --> y : u % 2 = 0  ⊢ hWPT_4 (u / 2) (q + 5) x e i = hWP_4 u q x e i
  · rw [hWPT_4, if_neg (by omega), Nat.add_sub_cancel, show 2*(u/2) = u by omega]
  --> y : ¬u % 2 = 0;  z : q < 5  ⊢ hWPT_4 (u / 2) q x e i = hWP_4 u q x e i
  · rw [hWPT_4, if_pos z, show 2*(u/2)+1 = u by omega]
  --> y : ¬u % 2 = 0;  z : ¬q < 5  ⊢ hWP_4 u q x e i = hWP_4 u q x e i
  · rfl
theorem uF2 (u) : uF_4 u / 2 = alF_4 (u/2) ∧ uF_4 u % 2 = u % 2 := by unfold uF_4; /-> ⊢ (2 * alF_4 (u / 2) + u % 2) / 2 = alF_4 (u / 2) ∧ (2 * alF_4 (u / 2) + u % 2) % 2 = u % 2 -/ omega
variable (O : Base) (F : Hyl4.Facts) {c u v : ℕ}
include F
theorem uF_lt (h : u < 2*nAl_4) : uF_4 u < 2*nF_4 := by have := (F.1 (u/2) (by omega)).1; unfold uF_4; /-> this : alF_4 (u / 2) < nF_4  ⊢ 2 * alF_4 (u / 2) + u % 2 < 2 * nF_4 -/ omega
theorem t_ok (h : u < 2*nAl_4) {v} (k : v < tN_4 (uF_4 u)) : tI_4 (uF_4 u) v < 22 ∧ tJ_4 (uF_4 u) v < 22 ∧ tU_4 (uF_4 u) v < 6 ∧ 1 ≤ tU_4 (uF_4 u) v + u % 2 := (uF2 u).2 ▸ F.2.1 _ (uF_lt F h) v k
theorem h_ok (h : u < 2*nAl_4) {t} (k : t < fNt_4 (alF_4 (u/2))) : alH_4 (u/2) + t < 25 ∧ fD1_4 (uF_4 u) t = aD1 (alH_4 (u/2) + t) ∧ fD2_4 (uF_4 u) t = aD2 (alH_4 (u/2) + t) := by
  obtain ⟨a, b, c, -⟩ := (F.1 (u/2) (by omega)).2 t k
  --> a : alH_4 (u / 2) + t < 25;  b : aD1 (alH_4 (u / 2) + t) = aD1 (fH_4 (alF_4 (u / 2)) + t)
  --> c : aD2 (alH_4 (u / 2) + t) = aD2 (fH_4 (alF_4 (u / 2)) + t)
  rw [fD1_4, fD2_4, (uF2 u).1]; /-> ⊢ alH_4 (u / 2) + t < 25 ∧ aD1 (fH_4 (alF_4 (u / 2)) + t) = aD1 (alH_4 (u / 2) + t) ∧ aD2 (fH_4 (alF_4 (u / 2)) + t) = aD2 (alH_4 (u / 2) + t) -/ exact ⟨a, b.symm, c.symm⟩
theorem FF_l2 (h : u < 2*nAl_4) (c) : MemLp (FF c u) 2 := memLp_finsetSum _ fun t _ => memLp_finsetSum _ fun v k => (tm_l2 (F.2.2.2.2.1 _ (uF_lt F h) v (mem_range.1 k)) _ _).const_mul _
theorem FF_c (h : u < 2*nAl_4) (k : u % 2 ≤ c) (z) : FF c u z = Ku c (z.1 - z.2) * FF 1 u z := by
  simp only [FF, Ft, mul_sum]; refine rc fun t _ => rc fun v hv => ?_
  --> t : ℕ;  x✝ : t < fNt_4 (alF_4 (u / 2));  v : ℕ;  hv : v < tN_4 (uF_4 u)
  --> ⊢ fC_4 (uF_4 u) t v * tm (alH_4 (u / 2) + t) (tI_4 (uF_4 u) v) (tJ_4 (uF_4 u) v) (tU_4 (uF_4 u) v + c - 1) z = Ku c (z.1 - z.2) * (fC_4 (uF_4 u) t v * tm (alH_4 (u / 2) + t) (tI_4 (uF_4 u) v) (tJ_4 (uF_4 u) v) (tU_4 (uF_4 u) v + 1 - 1) z)
  have := t_ok F h hv; rw [tm, tm, Nat.add_sub_cancel, ← Ku_mul (by omega)]; ring
theorem f_tU (h : u < 2*nAl_4) (k : u % 2 ≤ c) (S) : MulU O.B (sp S (c2 O.B (FF c u))) (sp S (c2 O.B (FF (c+1) u))) :=
  mulU_of _ (FF_l2 F h _) (FF_l2 F h _) (fun z _ => by rw [FF_c F h k, FF_c F h (c := c+1) (by omega), Ku, Ku]; ring) S
theorem f_IF (h : u < 2*nAl_4) (k : u % 2 ≤ c) {p q} (hp : p < nM_4) (hq : q < nM_4) : c2 O.B (FF c u) p q = hIF_4 c u p q := by
  rw [O.cc hp hq]; simp only [FF, sum_mul]; refine (Ev.sum fun t ht => ?_).2
  --> t : ℕ;  ht : t < fNt_4 (alF_4 (u / 2))
  --> ⊢ Ev volume (fun z => Ft c u t z * (oh p z.1 * oh q z.2)) (∑ z ∈ range (fD1_4 (uF_4 u) t + 1), angA (alH_4 (u / 2) + t) (oMu_4 p) (oMu_4 q) z * hX3_4 (oP_4 p) (oP_4 q) (uF_4 u) t c z)
  obtain ⟨a, d1, d2⟩ := h_ok F h ht
  --> a : alH_4 (u / 2) + t < 25;  d1 : fD1_4 (uF_4 u) t = aD1 (alH_4 (u / 2) + t)
  --> d2 : fD2_4 (uF_4 u) t = aD2 (alH_4 (u / 2) + t)
  refine (Ev.zs (35 - rL_4 (oP_4 q)) (oR_4 (rL_4 (oP_4 q)) (rN_4 (oP_4 q))) fun j _ => Ev.zs (tN_4 (uF_4 u)) (fC_4 (uF_4 u) t) fun v _ => Ev.zs (35 - rL_4 (oP_4 p)) (oR_4 (rL_4 (oP_4 p)) (rN_4 (oP_4 p))) fun i _ =>
    l3a O.com a (O.mu hp).1 (O.mu hq).1 (tI_4 (uF_4 u) v) (tJ_4 (uF_4 u) v) (tU_4 (uF_4 u) v + c - 1) (i + rL_4 (oP_4 p) + 1) (j + rL_4 (oP_4 q) + 1)).to (fun z => ?_) ?_
  --> z : Space × Space  ⊢ (long)
  · rw [← mul_assoc, oh.eq_1 q, mul_sum]; refine rc fun j _ => ?_
    --> j : ℕ;  x✝ : j < 35 - rL_4 (oP_4 q)  ⊢ (long)
    simp only [Ft, sum_mul]; rw [mul_sum]; refine rc fun v _ => ?_
    --> v : ℕ;  x✝ : v < tN_4 (uF_4 u)  ⊢ (long)
    simp only [oh, mul_sum, sum_mul]; exact rc fun _ _ => by ring
  · rw [d1]; refine rc fun z hz => ?_
    --> z : ℕ;  hz : z < aD1 (alH_4 (u / 2) + t) + 1  ⊢ (long)
    simp only [hX3_4, hX2_4, hX1_4, d1, d2, (uF2 u).1, (uF2 u).2, ht, k, Nat.le_of_lt_succ hz, and_self, if_true, (O.mu hp).2.1]
theorem f_I (hc : c < 3) (h : u < 2*nAl_4) (k : u % 2 ≤ c) {p q} (hp : p < nM_4) (hq : q < nM_4) : c2 O.B (FF c u) p q = hI_4 c u p q := by
  rw [f_IF O F h k hp hq, hI_4]; split_ifs with a b
  --> a : pLab_4 p q = alLab_4 (u / 2);  b : c = 0  ⊢ hIF_4 c u p q = hIF_4 0 u p q
  · rw [b]
  --> a : pLab_4 p q = alLab_4 (u / 2);  b : ¬c = 0  ⊢ hIF_4 c u p q = hIT_4 (c - 1) u (pIx_4 p q)
  · obtain ⟨-, x, y⟩ := O.orb.2.2.2.2.2.2.2.2.1 p hp q hq
    --> x : pP_4 (pLab_4 p q) (pIx_4 p q) = p;  y : pQ_4 (pLab_4 p q) (pIx_4 p q) = q
    rw [hIT_4, ← a, x, y, Nat.sub_add_cancel (by omega)]
  --> a : ¬pLab_4 p q = alLab_4 (u / 2)  ⊢ hIF_4 c u p q = 0
  · exact (F.2.2.2.1 u h c hc p hp q hq).resolve_left a
include O in
theorem f_HT (h : u < 2*nAl_4) (h' : v < 2*nAl_4) (k : u % 2 + v % 2 ≤ c) (le : u ≤ v) : ∫ z, FF c u z * FF 1 v z = hHT_4 c u v := by
  have D (g t k n i j) : hDu_4 g t k n i j = hDF_4 g t k n i j := by unfold hDu_4 hDT_4; /-> ⊢ (if hDK_4 g t k n i j = 1 then if hDK_4 g t k n i j = 1 then hDF_4 g t k n i j else 0 else hDF_4 g t k n i j) = hDF_4 g t k n i j -/ split_ifs <;> rfl
  rw [hHT_4, if_pos ⟨le, k⟩]; simp only [FF, sum_mul_sum]; refine (Ev.sum fun t ht => Ev.sum fun s hs => ?_).2
  --> t : ℕ;  ht : t < fNt_4 (alF_4 (u / 2));  s : ℕ;  hs : s < fNt_4 (alF_4 (v / 2))
  --> ⊢ Ev volume (fun z => Ft c u t z * Ft 1 v s z) (∑ k ∈ range 5, if angHZ (alH_4 (u / 2) + t) (alH_4 (v / 2) + s) k = 0 then 0 else angH (alH_4 (u / 2) + t) (alH_4 (v / 2) + s) k * ∑ x ∈ range (tN_4 (uF_4 v)), fC_4 (uF_4 v) s x * hDu_4 (uF_4 u) t k (tU_4 (uF_4 v) x + c) (tI_4 (uF_4 v) x + fD1_4 (uF_4 v) s) (tJ_4 (uF_4 v) x + fD2_4 (uF_4 v) s))
  obtain ⟨a, d1, d2⟩ := h_ok F h ht; obtain ⟨b, e1, e2⟩ := h_ok F h' hs
  --> a : alH_4 (u / 2) + t < 25;  d1 : fD1_4 (uF_4 u) t = aD1 (alH_4 (u / 2) + t)
  --> d2 : fD2_4 (uF_4 u) t = aD2 (alH_4 (u / 2) + t);  b : alH_4 (v / 2) + s < 25
  --> e1 : fD1_4 (uF_4 v) s = aD1 (alH_4 (v / 2) + s);  e2 : fD2_4 (uF_4 v) s = aD2 (alH_4 (v / 2) + s)
  refine (Ev.zs (tN_4 (uF_4 v)) (fC_4 (uF_4 v) s) fun y hy => Ev.zs (tN_4 (uF_4 u)) (fC_4 (uF_4 u) t) fun x hx =>
    l3b O.com (n := tU_4 (uF_4 u) x + c - 1) (n' := tU_4 (uF_4 v) y + 1 - 1) a b (by have := t_ok F h hx; have := t_ok F h' hy; omega) (tI_4 (uF_4 u) x) (tJ_4 (uF_4 u) x) (tI_4 (uF_4 v) y) (tJ_4 (uF_4 v) y)).to (fun z => ?_) (rc fun z hz => ?_)
  --> z : Space × Space
  --> ⊢ ∑ v_1 ∈ range (tN_4 (uF_4 v)), fC_4 (uF_4 v) s v_1 * ∑ v_2 ∈ range (tN_4 (uF_4 u)), fC_4 (uF_4 u) t v_2 * (tm (alH_4 (u / 2) + t) (tI_4 (uF_4 u) v_2) (tJ_4 (uF_4 u) v_2) (tU_4 (uF_4 u) v_2 + c - 1) z * tm (alH_4 (v / 2) + s) (tI_4 (uF_4 v) v_1) (tJ_4 (uF_4 v) v_1) (tU_4 (uF_4 v) v_1 + 1 - 1) z) = Ft c u t z * Ft 1 v s z
  · rw [Ft.eq_1 1 v, mul_sum]; refine rc fun _ _ => ?_; rw [Ft, sum_mul, mul_sum]; /-> x✝ : x✝¹ < tN_4 (uF_4 v)  ⊢ (long) -/ exact rc fun _ _ => by ring
  --> z : ℕ;  hz : z < 5  ⊢ (long)
  split_ifs with q
  --> q : angHZ (alH_4 (u / 2) + t) (alH_4 (v / 2) + s) z = 0
  --> ⊢ angH (alH_4 (u / 2) + t) (alH_4 (v / 2) + s) z * ∑ v_1 ∈ range (tN_4 (uF_4 v)), fC_4 (uF_4 v) s v_1 * ∑ v_2 ∈ range (tN_4 (uF_4 u)), fC_4 (uF_4 u) t v_2 * mom2 (tU_4 (uF_4 u) v_2 + c - 1 + (tU_4 (uF_4 v) v_1 + 1 - 1) - 1) z (tI_4 (uF_4 u) v_2 + aD1 (alH_4 (u / 2) + t) + (tI_4 (uF_4 v) v_1 + aD1 (alH_4 (v / 2) + s))) (tJ_4 (uF_4 u) v_2 + aD2 (alH_4 (u / 2) + t) + (tJ_4 (uF_4 v) v_1 + aD2 (alH_4 (v / 2) + s))) = 0
  · rw [(O.com.2.2.1 _ a _ b z hz).resolve_left (not_not.2 q), zero_mul]
  --> q : ¬angHZ (alH_4 (u / 2) + t) (alH_4 (v / 2) + s) z = 0  ⊢ (long)
  refine congrArg _ (rc fun y hy => congrArg _ ?_); rw [D]; refine rc fun x hx => ?_
  --> y : ℕ;  hy : y < tN_4 (uF_4 v);  x : ℕ;  hx : x < tN_4 (uF_4 u)  ⊢ (long)
  have := t_ok F h hx
  --> this : tI_4 (uF_4 u) x < 22 ∧ tJ_4 (uF_4 u) x < 22 ∧ tU_4 (uF_4 u) x < 6 ∧ 1 ≤ tU_4 (uF_4 u) x + u % 2
  --> ⊢ (long)
  rw [d1, d2, e1, e2, show tU_4 (uF_4 u) x + c - 1 + (tU_4 (uF_4 v) y + 1 - 1) - 1 = tU_4 (uF_4 u) x + (tU_4 (uF_4 v) y + c) - 2 by omega]
theorem f_H (h : u < 2*nAl_4) (h' : v < 2*nAl_4) (k : u % 2 + v % 2 ≤ c) : Lim (fun n => ∑ p ∈ range n, ∑ q ∈ range n, c2 O.B (FF c u) p q * c2 O.B (FF 1 v) p q) (hH_4 c u v) := by
  suffices e : ∫ z, FF c u z * FF 1 v z = hH_4 c u v from e ▸ lim_c2 O.B (FF_l2 F h c) (FF_l2 F h' 1)
  unfold hH_4; split_ifs with q; /-> q : u ≤ v  ⊢ ∫ (z : Space × Space), FF c u z * FF 1 v z = hHT_4 c u v -/ exact f_HT O F h h' k q
  --> q : ¬u ≤ v  ⊢ ∫ (z : Space × Space), FF c u z * FF 1 v z = hHT_4 c v u
  rw [← f_HT O F h' h (by omega) (by omega)]; refine integral_congr_ae (.of_forall fun z => ?_)
  --> z : Space × Space  ⊢ (fun z => FF c u z * FF 1 v z) z = (fun z => FF c v z * FF 1 u z) z
  dsimp only; rw [FF_c F h (c := c) (by omega), FF_c F h' (c := c) (by omega)]; /-> ⊢ Ku c (z.1 - z.2) * FF 1 u z * FF 1 v z = Ku c (z.1 - z.2) * FF 1 v z * FF 1 u z -/ ring
theorem f_W (h : u < 2*nAl_4) {q} (hq : q < nQ_4) (x : Space) (x0 : x ≠ 0) : ∫ y, FF 1 u (x, y) * O.B.e q y = ∑ X ∈ range 16, Y X (hat x) * Px (hWP_4 u q X) ‖x‖ := by
  have hm := hq.trans_le O.sz.2; obtain ⟨-, l, m⟩ := O.mu hm; replace m := m hq
  --> hm : q < nM_4;  l : rL_4 (oP_4 q) = lOf (oMu_4 q);  m : oMu_4 q < 4
  have D (g t k n i j) : hW_4 g t k n i j = hWF_4 g t k n i j := by unfold hW_4 hWT_4; /-> ⊢ (if hWK_4 g t k n = 1 then if hWK_4 g t k n = 1 then hWF_4 g t k n i j else 0 else hWF_4 g t k n i j) = hWF_4 g t k n i j -/ split_ifs <;> rfl
  refine ((Ev.sum (n := fNt_4 (alF_4 (u/2))) fun t ht => Ev.zs (tN_4 (uF_4 u)) (fC_4 (uF_4 u) t) fun v hv => Ev.zs (35 - rL_4 (oP_4 q)) (oR_4 (rL_4 (oP_4 q)) (rN_4 (oP_4 q))) fun b hb =>
    l3c O.com (b := b + rL_4 (oP_4 q) + 1) (h_ok F h ht).1 m (t_ok F h hv).1 (t_ok F h hv).2.1 (t_ok F h hv).2.2.1 (by omega) x0).nz (fun y y0 => ?_) ?_).2
  --> y : Space;  y0 : y ≠ 0
  --> ⊢ ∑ i ∈ range (fNt_4 (alF_4 (u / 2))), ∑ v ∈ range (tN_4 (uF_4 u)), fC_4 (uF_4 u) i v * ∑ v_1 ∈ range (35 - rL_4 (oP_4 q)), oR_4 (rL_4 (oP_4 q)) (rN_4 (oP_4 q)) v_1 * (tm (alH_4 (u / 2) + i) (tI_4 (uF_4 u) v) (tJ_4 (uF_4 u) v) (tU_4 (uF_4 u) v) (x, y) * yo (oMu_4 q) (v_1 + rL_4 (oP_4 q) + 1) y) = FF 1 u (x, y) * O.B.e q y
  · simp only [FF, Ft, sum_mul]; refine rc fun t _ => rc fun v _ => ?_
    --> t : ℕ;  x✝¹ : t < fNt_4 (alF_4 (u / 2));  v : ℕ;  x✝ : v < tN_4 (uF_4 u)
    --> ⊢ fC_4 (uF_4 u) t v * ∑ v_1 ∈ range (35 - rL_4 (oP_4 q)), … * (tm (alH_4 (u / 2) + t) (tI_4 (uF_4 u) v) (tJ_4 (uF_4 u) v) (tU_4 (uF_4 u) v) (x, y) * …) = fC_4 (uF_4 u) t v * tm (alH_4 (u / 2) + t) (tI_4 (uF_4 u) v) (tJ_4 (uF_4 u) v) (tU_4 (uF_4 u) v + 1 - 1) (x, y) * O.B.e q y
    rw [O.he q hm y y0, oh, mul_sum, mul_sum, Nat.add_sub_cancel]; /-> ⊢ ∑ i ∈ range (35 - rL_4 (oP_4 q)), fC_4 (uF_4 u) t v * (oR_4 (rL_4 (oP_4 q)) (rN_4 (oP_4 q)) i * (… * yo (oMu_4 q) (i + rL_4 (oP_4 q) + 1) y)) = ∑ i ∈ range (35 - rL_4 (oP_4 q)), fC_4 (uF_4 u) t v * tm (alH_4 (u / 2) + t) (tI_4 (uF_4 u) v) (tJ_4 (uF_4 u) v) (tU_4 (uF_4 u) v) (x, y) * (oR_4 (rL_4 (oP_4 q)) (rN_4 (oP_4 q)) i * yo (oMu_4 q) (i + rL_4 (oP_4 q) + 1) y) -/ exact rc fun _ _ => by ring
  trans ∑ t ∈ range (fNt_4 (alF_4 (u/2))), ∑ k ∈ range 4, (∑ X ∈ range 16, angP (alH_4 (u/2) + t) (oMu_4 q) k X * Y X (hat x)) * Px (hWF_4 (oP_4 q) (uF_4 u) t k) ‖x‖
  · refine rc fun t ht => rc fun k _ => congrArg _ ?_
    --> t : ℕ;  ht : t < fNt_4 (alF_4 (u / 2));  k : ℕ;  x✝ : k < 4
    --> ⊢ ∑ v ∈ range (tN_4 (uF_4 u)), fC_4 (uF_4 u) t v * ∑ v_1 ∈ range (35 - rL_4 (oP_4 q)), oR_4 (rL_4 (oP_4 q)) (rN_4 (oP_4 q)) v_1 * Px (fun e => shf (tI_4 (uF_4 u) v + aD1 (alH_4 (u / 2) + t)) (potC (tU_4 (uF_4 u) v) k (tJ_4 (uF_4 u) v + aD2 (alH_4 (u / 2) + t) + (v_1 + rL_4 (oP_4 q) + 1)) e)) ‖x‖ = Px (hWF_4 (oP_4 q) (uF_4 u) t k) ‖x‖
    obtain ⟨a, d1, d2⟩ := h_ok F h ht
    --> a : alH_4 (u / 2) + t < 25;  d1 : fD1_4 (uF_4 u) t = aD1 (alH_4 (u / 2) + t)
    --> d2 : fD2_4 (uF_4 u) t = aD2 (alH_4 (u / 2) + t)
    simp only [Px_sum]; refine congrArg (Px · _) (funext₂ fun e i => rc fun v _ => ?_)
    --> e i v : ℕ;  x✝ : v < tN_4 (uF_4 u)
    --> ⊢ fC_4 (uF_4 u) t v * ∑ v_1 ∈ range (35 - rL_4 (oP_4 q)), … * shf … … i = if tI_4 (uF_4 u) v + fD1_4 (uF_4 u) t ≤ i ∧ i < tI_4 (uF_4 u) v + fD1_4 (uF_4 u) t + 67 then fC_4 (uF_4 u) t v * hPot_4 (oP_4 q) k e (tU_4 (uF_4 u) v) (tJ_4 (uF_4 u) v + fD2_4 (uF_4 u) t) (i - (tI_4 (uF_4 u) v + fD1_4 (uF_4 u) t)) else 0
    simp only [shf, d1, d2, hPot_4]; split_ifs; rfl; /-> h✝ : ¬(tI_4 (uF_4 u) v + aD1 (alH_4 (u / 2) + t) ≤ i ∧ i < tI_4 (uF_4 u) v + aD1 (alH_4 (u / 2) + t) + 67)  ⊢ fC_4 (uF_4 u) t v * ∑ x ∈ range (35 - rL_4 (oP_4 q)), oR_4 (rL_4 (oP_4 q)) (rN_4 (oP_4 q)) x * 0 = 0 -/ simp only [mul_zero, sum_const_zero]
  --> ⊢ ∑ t ∈ range (fNt_4 (alF_4 (u / 2))), ∑ k ∈ range 4, (∑ X ∈ range 16, angP (alH_4 (u / 2) + t) (oMu_4 q) k X * Y X (hat x)) * Px (hWF_4 (oP_4 q) (uF_4 u) t k) ‖x‖ = …
  have e (X) (hX : X < 16) : hWP_4 u q X = fun e i => ∑ t ∈ range (fNt_4 (alF_4 (u/2))), 1 * ∑ k ∈ range 4, angP (alH_4 (u/2) + t) (oMu_4 q) k X * hWF_4 (oP_4 q) (uF_4 u) t k e i := by
    refine funext₂ fun e i => rc fun t ht => ?_; rw [one_mul]; refine rc fun k hk => ?_
    --> e i t : ℕ;  ht : t < fNt_4 (alF_4 (u / 2));  k : ℕ;  hk : k < 4
    --> ⊢ (if angPZ (alH_4 (u / 2) + t) (oMu_4 q) k X = 0 then 0 else … * hW_4 (oP_4 q) (uF_4 u) t k e i) = angP (alH_4 (u / 2) + t) (oMu_4 q) k X * hWF_4 (oP_4 q) (uF_4 u) t k e i
    split_ifs with z; swap; /-> z : ¬angPZ (alH_4 (u / 2) + t) (oMu_4 q) k X = 0  ⊢ angP (alH_4 (u / 2) + t) (oMu_4 q) k X * hW_4 (oP_4 q) (uF_4 u) t k e i = angP (alH_4 (u / 2) + t) (oMu_4 q) k X * hWF_4 (oP_4 q) (uF_4 u) t k e i -/ rw [D]
    --> z : angPZ (alH_4 (u / 2) + t) (oMu_4 q) k X = 0
    --> ⊢ 0 = angP (alH_4 (u / 2) + t) (oMu_4 q) k X * hWF_4 (oP_4 q) (uF_4 u) t k e i
    rw [(angP0 O.com (h_ok F h ht).1 m hk (by omega)).resolve_left fun a => a.1 z, zero_mul]
  simp only [sum_mul]; rw [rc fun t _ => sum_comm, sum_comm]; refine rc fun X hX => ?_
  --> X : ℕ;  hX : X < 16
  --> ⊢ ∑ x_1 ∈ range (fNt_4 (alF_4 (u / 2))), ∑ x_2 ∈ range 4, angP (alH_4 (u / 2) + x_1) (oMu_4 q) x_2 X * Y X (hat x) * Px (hWF_4 (oP_4 q) (uF_4 u) x_1 x_2) ‖x‖ = Y X (hat x) * Px (hWP_4 u q X) ‖x‖
  rw [e X hX, ← Px_sum, mul_sum]; refine rc fun t _ => ?_
  --> t : ℕ;  x✝ : t < fNt_4 (alF_4 (u / 2))
  --> ⊢ ∑ x_1 ∈ range 4, angP (alH_4 (u / 2) + t) (oMu_4 q) x_1 X * Y X (hat x) * Px (hWF_4 (oP_4 q) (uF_4 u) t x_1) ‖x‖ = Y X (hat x) * (1 * Px (fun e i => ∑ k ∈ range 4, angP (alH_4 (u / 2) + t) (oMu_4 q) k X * hWF_4 (oP_4 q) (uF_4 u) t k e i) ‖x‖)
  rw [← Px_sum, one_mul, mul_sum]; /-> ⊢ … = ∑ i ∈ range 4, Y X (hat x) * (angP (alH_4 (u / 2) + t) (oMu_4 q) i X * Px (hWF_4 (oP_4 q) (uF_4 u) t i) ‖x‖) -/ exact rc fun _ _ => by ring
theorem f_ch (h : u < 2*nAl_4) (h' : v < 2*nAl_4) {m t x} (hm : m ≤ nM_4) (ht : t < nQ_4) (hx : x < nQ_4) :
    Lim (fun n => ∑ p ∈ range n, if m ≤ p then c2 O.B (FF 1 u) p t * c2 O.B (FF 1 v) p x else 0) (hChF_4 m u t v x) := by
  have a := slc (FF_l2 F h 1) (O.B.ok.1 t); have b := slc (FF_l2 F h' 1) (O.B.ok.1 x); have := O.sz
  --> a : MemLp (fun x => ∫ (y : Space), FF 1 u (x, y) * O.B.e t y) 2 volume
  --> b : MemLp (fun x_1 => ∫ (y : Space), FF 1 v (x_1, y) * O.B.e x y) 2 volume
  --> this : 9 ≤ nQ_4 ∧ nQ_4 ≤ nM_4
  have s := O.B.ok.inner a b
  --> s : HasSum (fun i => (∫ (x : Space), O.B.e i x * ∫ (y : Space), FF 1 u (x, y) * O.B.e t y) * ∫ (x_1 : Space), O.B.e i x_1 * ∫ (y : Space), FF 1 v (x_1, y) * O.B.e x y) (∫ (x_1 : Space), (∫ (y : Space), FF 1 u (x_1, y) * O.B.e t y) * ∫ (y : Space), FF 1 v (x_1, y) * O.B.e x y)
  rw [chain (imul a b) (f_W O F h ht) (f_W O F h' hx)] at s
  --> s : HasSum … (∑ X ∈ range 16, ∑ e ∈ range 2, ∑ i ∈ range 90, hWP_4 v x X e i * ∑ f ∈ range 2, ∑ j ∈ range 90, hWP_4 u t X f j * fpT (f + e) (j + i))
  simp only [← slc2 O.B (FF_l2 F h 1), ← slc2 O.B (FF_l2 F h' 1)] at s
  --> s : HasSum (fun i => c2 O.B (FF 1 u) i t * c2 O.B (FF 1 v) i x) …
  have Z {u q X} (z : hWZ_4 u q X = 0) (e i) : hWP_4 u q X e i = 0 := sum_eq_zero fun t a => sum_eq_zero fun k b => if_pos (sum_eq_zero_iff.1 (sum_eq_zero_iff.1 z t a) k b)
  refine lim_of (s.tendsto_sum_nat.sub_const (∑ r ∈ range m, c2 O.B (FF 1 u) r t * c2 O.B (FF 1 v) r x)) m (fun n hn => ?_) ?_
  --> n : ℕ;  hn : m ≤ n
  --> ⊢ (∑ p ∈ range n, …) = ∑ i ∈ range n, c2 O.B (FF 1 u) i t * c2 O.B (FF 1 v) i x - ∑ r ∈ range m, c2 O.B (FF 1 u) r t * c2 O.B (FF 1 v) r x
  · rw [← sum_filter, show (range n).filter (m ≤ ·) = Ico m n by ext; simp [and_comm], sum_Ico_eq_sub _ hn]
  --> ⊢ ∑ X ∈ range 16, ∑ e ∈ range 2, ∑ i ∈ range 90, hWP_4 v x X e i * ∑ f ∈ range 2, ∑ j ∈ range 90, hWP_4 u t X f j * fpT (f + e) (j + i) - ∑ r ∈ range m, c2 O.B (FF 1 u) r t * c2 O.B (FF 1 v) r x = hChF_4 m u t v x
  refine congrArg₂ (· - ·) (rc fun X _ => ?_) (rc fun r hr => by rw [f_I O F _ h, f_I O F _ h'] <;> omega)
  --> X : ℕ;  x✝ : X < 16
  --> ⊢ … = if hWZ_4 u t X = 0 ∨ hWZ_4 v x X = 0 then 0 else ∑ e ∈ range 2, ∑ i ∈ range 90, hLd_4 u t X e i * hWQ_4 v x X e i
  split_ifs with q
  --> q : hWZ_4 u t X = 0 ∨ hWZ_4 v x X = 0
  --> ⊢ ∑ e ∈ range 2, ∑ i ∈ range 90, hWP_4 v x X e i * ∑ f ∈ range 2, ∑ j ∈ range 90, hWP_4 u t X f j * fpT (f + e) (j + i) = 0
  · rcases q with q | q <;> simp only [Z q, zero_mul, mul_zero, sum_const_zero]
  --> q : ¬(hWZ_4 u t X = 0 ∨ hWZ_4 v x X = 0)
  --> ⊢ ∑ e ∈ range 2, ∑ i ∈ range 90, hWP_4 v x X e i * ∑ f ∈ range 2, ∑ j ∈ range 90, hWP_4 u t X f j * fpT (f + e) (j + i) = ∑ e ∈ range 2, ∑ i ∈ range 90, hLd_4 u t X e i * hWQ_4 v x X e i
  · exact rc fun e _ => rc fun i _ => by rw [hLd_4, if_neg (not_or.1 q).1]; simp only [hwq_eq]; /-> e : ℕ;  x✝¹ : e < 2;  i : ℕ;  x✝ : i < 90  ⊢ … = (∑ f ∈ range 2, ∑ j ∈ range 90, hWP_4 u t X f j * fpT (f + e) (j + i)) * hWP_4 v x X e i -/ rw [mul_comm]
theorem f_rep {a} (h : a < nAl_4) : Rep2 O.B (c2 O.B (FF 1 (2*a))) (c2 O.B (FF 1 (2*a+1))) ∧ ∀ w < 2, ∀ z, FF 1 (2*a+w) z.swap = alt (alSy_4 a) * FF 1 (2*a+w) z := by
  have o := (F.1 a h).2
  --> o : ∀ t < fNt_4 (alF_4 a), alH_4 a + t < 25 ∧ aD1 (alH_4 a + t) = aD1 (fH_4 (alF_4 a) + t) ∧ aD2 (alH_4 a + t) = aD2 (fH_4 (alF_4 a) + t) ∧ aB (alH_4 a + t) = aB (fH_4 (alF_4 a) + t) ∧ aSw (alH_4 a + t) = alH_4 a + (fNt_4 (alF_4 a) - 1 - t) ∧ (aSg (alH_4 a + t) + fSy_4 (alF_4 a)) % 2 = alSy_4 a % 2 ∧ (aB (alH_4 a + t) = 0 ∨ t + 1 < fNt_4 (alF_4 a))
  have o' (t) (ht : t < fNt_4 (alF_4 a)) := And.intro (o t ht).1 (And.intro (o t ht).2.2.2.2.1 (o t ht).2.2.2.2.2.1)
  --> o' : ∀ t < fNt_4 (alF_4 a), alH_4 a + t < 25 ∧ aSw (alH_4 a + t) = alH_4 a + (fNt_4 (alF_4 a) - 1 - t) ∧ (aSg (alH_4 a + t) + fSy_4 (alF_4 a)) % 2 = alSy_4 a % 2
  let f := Bx bt 19 5 (alH_4 a) (fNt_4 (alF_4 a)) (fSym_4 (alF_4 a))
  let P (w) := Bx tm 22 6 (alH_4 a) (fNt_4 (alF_4 a)) (fOp_4 (alF_4 a) w)
  have sy (z : Space × Space) : f z = alt (alSy_4 a) * f z.swap := by
    have k (z) : f z = _ := Bx_sy bt_sw o' 19 5 (fRaw_4 (alF_4 a)) z
    --> k : ∀ (z : Space × Space), f z = Bx bt 19 5 (alH_4 a) (fNt_4 (alF_4 a)) (fRaw_4 (alF_4 a)) z + alt (alSy_4 a) * Bx bt 19 5 (alH_4 a) (fNt_4 (alF_4 a)) (fRaw_4 (alF_4 a)) z.swap
    rw [k, k, Prod.swap_swap, alt]; /-> ⊢ Bx bt 19 5 (alH_4 a) (fNt_4 (alF_4 a)) (fRaw_4 (alF_4 a)) z + (if alSy_4 a % 2 = 0 then 1 else -1) * Bx bt 19 5 (alH_4 a) (fNt_4 (alF_4 a)) (fRaw_4 (alF_4 a)) z.swap = (if alSy_4 a % 2 = 0 then 1 else -1) * (Bx bt 19 5 (alH_4 a) (fNt_4 (alF_4 a)) (fRaw_4 (alF_4 a)) z.swap + (if alSy_4 a % 2 = 0 then 1 else -1) * Bx bt 19 5 (alH_4 a) (fNt_4 (alF_4 a)) (fRaw_4 (alF_4 a)) z) -/ split_ifs <;> ring
  have e1 (w) (hw : w < 2) (z) : FF 1 (2*a+w) z = P w z + alt (alSy_4 a) * P w z.swap := by
    have hu : 2*a+w < 2*nAl_4 := by omega
    have q : (2*a+w)/2 = a ∧ (2*a+w)%2 = w := by omega
    refine Eq.trans ?_ (Bx_sy tm_sw o' 22 6 (fOp_4 (alF_4 a) w) z)
    --> ⊢ FF 1 (2 * a + w) z = Bx tm 22 6 (alH_4 a) (fNt_4 (alF_4 a)) (fun t i j n => fOp_4 (alF_4 a) w t i j n + alt (fSy_4 (alF_4 a)) * fOp_4 (alF_4 a) w (fNt_4 (alF_4 a) - 1 - t) j i n) z
    rw [FF, q.1]; refine rc fun t ht => ?_
    --> t : ℕ;  ht : t < fNt_4 (alF_4 a)
    --> ⊢ Ft 1 (2 * a + w) t z = B3 22 6 fun i j n => … t i j n * tm (alH_4 a + t) i j n z
    have := B3_list (m := 22) (k := 6) (fun v hv => (t_ok F hu hv).imp_right (.imp_right (·.1))) (fun i j n => fBox_4 (uF_4 (2*a+w)/2) (uF_4 (2*a+w)%2) t i j n * tm (alH_4 a + t) i j n z)
      fun i hi j hj n hn => (F.2.2.1 _ (uF_lt F hu) i hi j hj n hn).imp_right fun k => by rw [k t (by rwa [(uF2 _).1, q.1]), zero_mul]
    --> this : ∑ v ∈ range (tN_4 (uF_4 (2 * a + w))), fBox_4 (uF_4 (2 * a + w) / 2) (uF_4 (2 * a + w) % 2) t (tI_4 (uF_4 (2 * a + w)) v) (tJ_4 (uF_4 (2 * a + w)) v) (tU_4 (uF_4 (2 * a + w)) v) * tm (alH_4 a + t) (tI_4 (uF_4 (2 * a + w)) v) (tJ_4 (uF_4 (2 * a + w)) v) (tU_4 (uF_4 (2 * a + w)) v) z = B3 22 6 fun i j n => fBox_4 (uF_4 (2 * a + w) / 2) (uF_4 (2 * a + w) % 2) t i j n * tm (alH_4 a + t) i j n z
    simpa only [Ft, fC_4, (uF2 _).1, (uF2 _).2, q.1, q.2, Nat.add_sub_cancel, fBox_4] using this
  have e2 (w z) : P w z = _ := Bx_op (h := alH_4 a) (N := fNt_4 (alF_4 a)) (φ := fun e s i j n => fSym_4 (alF_4 a) s i j n * if w = 0 then (if e = 2 then 1/2 else 0) else opC e (aD1 (fH_4 (alF_4 a) + s)) (aB (fH_4 (alF_4 a) + s)) i n)
    (fun s hs i j n => (o s hs).2.2.2.2.2.2.symm.imp_right fun k => by rw [← (o s hs).2.2.2.1, k]; simp [opC]) z
  --> e2 : ∀ (w : ℕ) (z : Space × Space), P w z = ∑ s ∈ range (fNt_4 (alF_4 a)), B3 19 5 fun a_1 b c => ∑ e ∈ range 8, (fSym_4 (alF_4 a) s a_1 b c * if w = 0 then if e = 2 then 1 / 2 else 0 else opC e ↑(aD1 (fH_4 (alF_4 a) + s)) ↑(aB (fH_4 (alF_4 a) + s)) ↑a_1 ↑c) * tm (alH_4 a + s + e / 7) (a_1 + opI e - 1) (b + opJ e) (c + opN e - 1) z
  have p0 (z : Space × Space) (p : z.1 ≠ 0) (q : z.2 ≠ 0) (r : z.1 ≠ z.2) : P 0 z = f z / 2 := by
    rw [e2]; simp only [f, Bx, B3, sum_div]; refine rc fun s _ => rc fun i _ => rc fun j _ => rc fun n _ => ?_
    --> s : ℕ;  x✝³ : s < fNt_4 (alF_4 a);  i : ℕ;  x✝² : i < 19;  j : ℕ;  x✝¹ : j < 19;  n : ℕ;  x✝ : n < 5
    --> ⊢ ∑ x ∈ range 8, (fSym_4 (alF_4 a) s i j n * if True then if x = 2 then 1 / 2 else 0 else opC x ↑(aD1 (fH_4 (alF_4 a) + s)) ↑(aB (fH_4 (alF_4 a) + s)) ↑i ↑n) * tm (alH_4 a + s + x / 7) (i + opI x - 1) (j + opJ x) (n + opN x - 1) z = fSym_4 (alF_4 a) s i j n * bt (alH_4 a + s) i j n z / 2
    rw [sum_eq_single_of_mem 2 (by decide) fun e _ k => by simp only [if_true, if_neg k, mul_zero, zero_mul], ← bt_tm _ _ _ _ p q r]
    --> ⊢ (fSym_4 (alF_4 a) s i j n * if True then if 2 = 2 then 1 / 2 else 0 else opC 2 ↑(aD1 (fH_4 (alF_4 a) + s)) ↑(aB (fH_4 (alF_4 a) + s)) ↑i ↑n) * tm (alH_4 a + s + 2 / 7) (i + opI 2 - 1) (j + opJ 2) (n + opN 2 - 1) z = fSym_4 (alF_4 a) s i j n * tm (alH_4 a + s) (i + 1) (j + 1) (n + 1) z / 2
    simp only [if_true]; change _ * tm (alH_4 a + s) (i+1) (j+1) (n+1) z = _; /-> ⊢ fSym_4 (alF_4 a) s i j n * (1 / 2) * … = fSym_4 (alF_4 a) s i j n * tm (alH_4 a + s) (i + 1) (j + 1) (n + 1) z / 2 -/ ring
  have p1 {x y : Space} (p : x ≠ 0) (q : y ≠ 0) (r : x ≠ y) : h1 (fun x => f (x, y)) x = P 1 (x, y) := by
    rw [e2]; refine (HJ.sum fun s hs => HJ.sum fun i _ => HJ.sum fun j _ => HJ.sum fun n _ => ?_).eq
    --> s : ℕ;  hs : s < fNt_4 (alF_4 a);  i : ℕ;  x✝² : i < 19;  j : ℕ;  x✝¹ : j < 19;  n : ℕ;  x✝ : n < 5
    --> ⊢ HJ (fun x => (fun i j n => fSym_4 (alF_4 a) s i j n * bt (alH_4 a + s) i j n (x, y)) i j n) x (∑ e ∈ range 8, (fSym_4 (alF_4 a) s i j n * if 1 = 0 then if e = 2 then 1 / 2 else 0 else opC e ↑(aD1 (fH_4 (alF_4 a) + s)) ↑(aB (fH_4 (alF_4 a) + s)) ↑i ↑n) * tm (alH_4 a + s + e / 7) (i + opI e - 1) (j + opJ e) (n + opN e - 1) (x, y))
    simp only [one_ne_zero, if_false, mul_assoc, ← mul_sum, ← (o s hs).2.2.2.1, ← (o s hs).2.1]
    --> ⊢ HJ (fun x => …) x (fSym_4 (alF_4 a) s i j n * ∑ i_1 ∈ range 8, opC i_1 ↑(aD1 (alH_4 a + s)) ↑(aB (alH_4 a + s)) ↑i ↑n * tm (alH_4 a + s + i_1 / 7) (i + opI i_1 - 1) (j + opJ i_1) (n + opN i_1 - 1) (x, y))
    exact (bt_h (o s hs).1 i j n p q r).mul _
  refine ⟨?_, fun w hw z => by rw [e1 w hw, e1 w hw, Prod.swap_swap, alt]; /-> w : ℕ;  hw : w < 2;  z : Space × Space  ⊢ P w z.swap + (if alSy_4 a % 2 = 0 then 1 else -1) * P w z = (if alSy_4 a % 2 = 0 then 1 else -1) * (P w z + (if alSy_4 a % 2 = 0 then 1 else -1) * P w z.swap) -/ split_ifs <;> ring⟩
  --> ⊢ Rep2 O.B (c2 O.B (FF 1 (2 * a))) (c2 O.B (FF 1 (2 * a + 1)))
  refine ⟨f, FF 1 (2*a+1), ⟨?_, FF_l2 F (by omega) 1, fun x y p q r => ⟨?_, ?_⟩⟩, c2_ae _ fun z p q r => ?_, rfl⟩
  --> ⊢ Trial f
  · have k (b : ℕ → ℕ → ℕ → ℕ → Space × Space → ℝ) (hb : ∀ h i j n, Trial (b h i j n)) (h N c) : Trial (Bx b 19 5 h N c) := by unfold Bx B3; /-> ⊢ Trial fun z => ∑ t ∈ range N, ∑ i ∈ range 19, ∑ j ∈ range 19, ∑ n ∈ range 5, (fun i j n => c t i j n * b (h + t) i j n z) i j n -/ fun_prop
    exact k bt bt_tr _ _ _
  --> x y : Space;  p : x ≠ 0;  q : y ≠ 0;  r : x ≠ y  ⊢ ContDiffAt ℝ 2 f (x, y)
  · exact ContDiffAt.sum fun _ _ => ContDiffAt.sum fun _ _ => ContDiffAt.sum fun _ _ => ContDiffAt.sum fun _ _ => contDiffAt_const.mul (bt_cd _ _ _ _ p q r)
  --> x y : Space;  p : x ≠ 0;  q : y ≠ 0;  r : x ≠ y
  --> ⊢ h1 (fun x => f (x, y)) x + h1 (fun y => f (x, y)) y = FF 1 (2 * a + 1) (x, y)
  · rw [funext fun y => sy (x, y), h1_smul, e1 1 one_lt_two, p1 p q r]; /-> ⊢ P 1 (x, y) + alt (alSy_4 a) * h1 (fun y => f (x, y).swap) y = P 1 (x, y) + alt (alSy_4 a) * P 1 (x, y).swap -/ exact congrArg (_ + _ * ·) (p1 q p r.symm)
  --> z : Space × Space;  p : z.1 ≠ 0;  q : z.2 ≠ 0;  r : z.1 ≠ z.2  ⊢ f z = FF 1 (2 * a) z
  · rw [← add_zero (2*a), e1 0 two_pos, p0 z p q r, p0 z.swap q p r.symm]; /-> ⊢ f z = f z / 2 + alt (alSy_4 a) * (f z.swap / 2) -/ linarith [sy z]
end I4
end
end

-- Module Stu
section
open Finset Filter Topology Numerics MeasureTheory QM
noncomputable section
namespace G
set_option maxHeartbeats 300000
def sbs (l : ℕ) (m : ℤ) (i : ℕ) (a : ℝ) (x : Space) : ℝ := solidHarmonic l m x * (‖x‖^i * Real.exp (-a * ‖x‖))
def bw (c : ℕ) (f g : Space → ℝ) : ℝ := ∫ x, f x * g x * Ku c x
def sm (n : ℕ) (c : ℕ → ℝ) (f : ℕ → Space → ℝ) (x : Space) : ℝ := ∑ i ∈ range n, c i * f i x
theorem sm_tr {n c f} (h : ∀ i < n, Trial (f i)) : Trial (sm n c f) := by
  unfold sm; apply Trial.sum; exact fun i k => (h i (mem_range.1 k)).const_mul _
theorem sbs_tr (l m i) {a} (h : 0 < a) : Trial (sbs l m i a) := by
  have : Trial fun x : Space => ‖x‖^i * Real.exp (-a * ‖x‖) := Trial.tempered_mul (by fun_prop (disch := positivity)) (by fun_prop (disch := positivity))
  exact Trial.tempered_mul (by first | exact this | fun_prop) (by first | exact this | fun_prop)
theorem bw_ev (c) {f g : Space → ℝ} (a : Trial f) (b : Trial g) : Ev volume (fun x => f x * g x * Ku c x) (bw c f g) := by
  refine ⟨(imul a.memLp ((Weight₂.inv_norm Onto.id).mul_rapid (b.mul_tempered (g := fun x => ‖x‖^c) (by fun_prop)).rapid).memLp).congr (.of_forall fun x => ?_), rfl⟩
  --> x : Space  ⊢ (fun x => f x * (‖x‖⁻¹ * (g x * ‖x‖ ^ c))) x = (fun x => f x * g x * Ku c x) x
  simp only [Ku]; /-> ⊢ f x * (‖x‖⁻¹ * (g x * ‖x‖ ^ c)) = f x * g x * (‖x‖ ^ c / ‖x‖) -/ ring
theorem bw_sy (c f g) : bw c f g = bw c g f := icg fun x => by ring
theorem ae_nz : ∀ᵐ x : Space, x ≠ 0 := by simp [ae_iff]
theorem bw_one (f g) : bw 1 f g = ∫ x, f x * g x := integral_congr_ae (ae_nz.mono fun x h => by simp [Ku, h])
theorem bw_zero (f g) : bw 0 f g = ∫ x, f x / ‖x‖ * g x := icg fun x => by unfold Ku; /-> ⊢ f x * g x * (‖x‖ ^ 0 / ‖x‖) = f x / ‖x‖ * g x -/ ring
theorem bw_l {n f g} (h : ∀ i < n, Trial (f i)) (t : Trial g) (c x) : bw c (sm n x f) g = ∑ i ∈ range n, x i * bw c (f i) g :=
  ((Ev.sum fun i k => (bw_ev c (h i k) t).mul (x i)).to (fun _ => by simp only [sm, sum_mul, mul_assoc]) rfl).2
theorem bw_ll {n k f g} (h : ∀ i < n, Trial (f i)) (t : ∀ i < k, Trial (g i)) (c x y) : bw c (sm n x f) (sm k y g) = ∑ i ∈ range n, ∑ j ∈ range k, x i * y j * bw c (f i) (g j) := by
  rw [bw_l h (sm_tr t)]; refine rc fun i hi => ?_; rw [bw_sy, bw_l t (h i hi), mul_sum]; /-> i : ℕ;  hi : i < n  ⊢ ∑ i_1 ∈ range k, x i * (y i_1 * bw c (g i_1) (f i)) = ∑ j ∈ range k, x i * y j * bw c (f i) (g j) -/ exact rc fun j _ => by rw [bw_sy]; /-> j : ℕ;  x✝ : j < k  ⊢ x i * (y j * bw c (f i) (g j)) = x i * y j * bw c (f i) (g j) -/ ring
abbrev LM (l : ℕ) (m : ℤ) := m ∈ Icc (-(l : ℤ)) l
theorem LMk {l k : ℕ} (h : k < 2*l+1) : LM l (k - l) := mem_Icc.2 (by omega)
theorem bw_sbs {l m l' m'} (h : LM l m) (k : LM l' m') {a b : ℝ} (ha : 0 < a) (hb : 0 < b) (i j c) : bw c (sbs l m i a) (sbs l' m' j b) =
    if l = l' ∧ m = m' then ((i+j+2*l+1+c).factorial : ℝ) / (a+b)^(i+j+2*l+1+c+1) else 0 := by
  refine ((Ev.sep (A := fun ω => solidHarmonic l m ω * solidHarmonic l' m' ω) (by fun_prop) (solidHarmonic_orthonormal h k) (ev_exp (i+j+(l+l')+1+c) (add_pos ha hb))).nz (fun x x0 => ?_) ?_).2
  --> x : Space;  x0 : x ≠ 0
  --> ⊢ solidHarmonic l m (hat x) * solidHarmonic l' m' (hat x) * (‖x‖ ^ (i + j + (l + l') + 1 + c) * Real.exp (-(a + b) * ‖x‖) / ‖x‖ ^ 2) = sbs l m i a x * sbs l' m' j b x * Ku c x
  · have p := solidHarmonic_smul h ‖x‖ (hat x); have q := solidHarmonic_smul k ‖x‖ (hat x); rw [hat_smul] at p q
    --> p : solidHarmonic l m x = ‖x‖ ^ l * solidHarmonic l m (hat x)
    --> q : solidHarmonic l' m' x = ‖x‖ ^ l' * solidHarmonic l' m' (hat x)
    have := norm_ne_zero_iff.2 x0
    --> this : ‖x‖ ≠ 0
    rw [sbs, sbs, p, q, Ku, show -(a+b) * ‖x‖ = -a * ‖x‖ + -b * ‖x‖ by ring, Real.exp_add]
    --> ⊢ … * (‖x‖ ^ (i + j + (l + l') + 1 + c) * (Real.exp (-a * ‖x‖) * Real.exp (-b * ‖x‖)) / ‖x‖ ^ 2) = ‖x‖ ^ l * solidHarmonic l m (hat x) * (‖x‖ ^ i * Real.exp (-a * ‖x‖)) * (‖x‖ ^ l' * solidHarmonic l' m' (hat x) * (‖x‖ ^ j * Real.exp (-b * ‖x‖))) * (‖x‖ ^ c / ‖x‖)
    generalize solidHarmonic l m (hat x) = s; generalize solidHarmonic l' m' (hat x) = t; field_simp; /-> s t : ℝ  ⊢ s * t * ‖x‖ ^ (i + j + (l + l') + 1 + c) = s * t * ‖x‖ * ‖x‖ ^ l * ‖x‖ ^ i * ‖x‖ ^ l' * ‖x‖ ^ j * ‖x‖ ^ c -/ ring
  --> ⊢ (if l = l' ∧ m = m' then 1 else 0) * (↑(i + j + (l + l') + 1 + c).factorial / (a + b) ^ (i + j + (l + l') + 1 + c + 1)) = …
  · by_cases e : l = l' ∧ m = m'
    --> e : l = l' ∧ m = m'
    · obtain ⟨rfl, rfl⟩ := e; /-> k : LM l m  ⊢ (if l = l ∧ m = m then 1 else 0) * (↑(i + j + (l + l) + 1 + c).factorial / (a + b) ^ (i + j + (l + l) + 1 + c + 1)) = if l = l ∧ m = m then … else 0 -/ simp [two_mul]
    --> e : ¬(l = l' ∧ m = m')
    · simp only [Prod.mk.injEq, e, if_false, zero_mul]
inductive Chn (l : ℕ) (m : ℤ) : (Space → ℝ) → Prop
  | b (i) {a} (h : 0 < a) : Chn l m (sbs l m i a)
  | s {n c f} (h : ∀ i < n, Chn l m (f i)) : Chn l m (sm n c f)
theorem Chn.tr {l m f} (h : Chn l m f) : Trial f := by
  induction h with | b i h => exact sbs_tr _ _ _ h | s _ ih => exact sm_tr ih
theorem Chn.orth {l m l' m' f g} (p : Chn l m f) (q : Chn l' m' g) (h : LM l m) (k : LM l' m') (e : ¬(l = l' ∧ m = m')) (c) : bw c f g = 0 := by
  induction p with
  --> c✝ : ℕ → ℝ;  f✝ : ℕ → Space → ℝ;  t : ∀ i < n✝, Chn l m (f✝ i);  ih : ∀ i < n✝, bw c (f✝ i) g = 0
  --> ⊢ bw c (sm n✝ c✝ f✝) g = 0
  | s t ih => rw [bw_l (fun i k => (t i k).tr) q.tr]; /-> ⊢ ∑ i ∈ range n✝, c✝ i * bw c (f✝ i) g = 0 -/ exact rz fun i k => by rw [ih i k, mul_zero]
  --> i : ℕ;  a✝ : ℝ;  a : 0 < a✝  ⊢ bw c (sbs l m i a✝) g = 0
  | b i a => induction q with
    --> a : 0 < a✝¹;  j : ℕ;  b : 0 < a✝  ⊢ bw c (sbs l m i a✝¹) (sbs l' m' j a✝) = 0
    | b j b => rw [bw_sbs h k a b, if_neg e]
    --> c✝ : ℕ → ℝ;  f✝ : ℕ → Space → ℝ;  t : ∀ i < n✝, Chn l' m' (f✝ i)
    --> ih : ∀ i_1 < n✝, bw c (sbs l m i a✝) (f✝ i_1) = 0  ⊢ bw c (sbs l m i a✝) (sm n✝ c✝ f✝) = 0
    | s t ih => rw [bw_sy, bw_l (fun i k => (t i k).tr) (sbs_tr _ _ _ a)]; /-> ⊢ ∑ i_1 ∈ range n✝, c✝ i_1 * bw c (f✝ i_1) (sbs l m i a✝) = 0 -/ exact rz fun i k => by rw [bw_sy, ih i k, mul_zero]
def rfn (l : ℕ) (m : ℤ) (s : ℕ) (c : ℕ → ℝ) := sm (35 - l) c fun i => sbs l m (i+s) 28
theorem p28 : (0:ℝ) < 28 := by norm_num
theorem rf_ch (l m s c) : Chn l m (rfn l m s c) := .s fun _ _ => .b _ p28
theorem rf_tr (l m s c) : Trial (rfn l m s c) := (rf_ch l m s c).tr
theorem bw_rf {l m} (h : LM l m) (s c x y) : bw c (rfn l m s x) (rfn l m s y) = bf (35 - l) (fun i j => mom1 (i+j+2*l+1+(c+2*s))) x y := by
  rw [rfn, rfn, bw_ll (fun _ _ => sbs_tr _ _ _ p28) (fun _ _ => sbs_tr _ _ _ p28)]; refine rc fun i _ => rc fun j _ => ?_
  --> i : ℕ;  x✝¹ : i < 35 - l;  j : ℕ;  x✝ : j < 35 - l
  --> ⊢ x i * y j * bw c (sbs l m (i + s) 28) (sbs l m (j + s) 28) = x i * y j * … i j
  rw [bw_sbs h h p28 p28, if_pos ⟨rfl, rfl⟩, show i+s+(j+s)+2*l+1+c = i+j+2*l+1+(c+2*s) by ring]; /-> ⊢ x i * y j * (↑(i + j + 2 * l + 1 + (c + 2 * s)).factorial / (28 + 28) ^ (i + j + 2 * l + 1 + (c + 2 * s) + 1)) = … -/ norm_num [mom1]
theorem rf_lin (l m n) (c : ℕ → ℝ) (M : Mat) : rfn l m 0 (fun i => ∑ j ∈ range n, c j * M j i) = sm n c fun j => rfn l m 0 (M j) := by
  funext x; simp only [rfn, sm, sum_mul, mul_sum, mul_assoc]; /-> x : Space  ⊢ ∑ x_1 ∈ range (35 - l), ∑ x_2 ∈ range n, c x_2 * (M x_2 x_1 * sbs l m (x_1 + 0) 28 x) = ∑ x_1 ∈ range n, ∑ i ∈ range (35 - l), c x_1 * (M x_1 i * sbs l m (i + 0) 28 x) -/ exact sum_comm
theorem rf_one (l m c f) : bw 0 (rfn l m 1 c) f = bw 1 (rfn l m 0 c) f := icg fun x => by
  --> ⊢ rfn l m 1 c x * f x * Ku 0 x = rfn l m 0 c x * f x * Ku 1 x
  simp only [rfn, sm, sum_mul]; refine rc fun i _ => ?_; unfold sbs Ku; /-> i : ℕ;  x✝ : i < 35 - l  ⊢ c i * (solidHarmonic l m x * (‖x‖ ^ (i + 1) * Real.exp (-28 * ‖x‖))) * f x * (‖x‖ ^ 0 / ‖x‖) = c i * (solidHarmonic l m x * (‖x‖ ^ (i + 0) * Real.exp (-28 * ‖x‖))) * f x * (‖x‖ ^ 1 / ‖x‖) -/ ring
theorem stu_sm {l m} (h : LM l m) (κ j) : sturmian κ (l, m, j) = sm (j+1) (fun k => (2*κ)^(l+1) * √(j.factorial / (j+2*l+1).factorial) * (alt k * (j+2*l+1).choose (j-k) / k.factorial * (2*κ)^k)) fun k => sbs l m k κ := by
  funext x; rw [sturmian_eq h, laguerre, sm, mul_sum, sum_mul, sum_mul]; refine rc fun k hk => ?_
  --> x : Space;  k : ℕ;  hk : k < j + 1
  --> ⊢ … * ((-1) ^ k * ↑((j + (2 * l + 1)).choose (k + (2 * l + 1))) / ↑k.factorial * (2 * κ * ‖x‖) ^ k) * solidHarmonic l m x * Real.exp (-κ * ‖x‖) = (2 * κ) ^ (l + 1) * √(↑j.factorial / ↑(j + 2 * l + 1).factorial) * … * sbs l m k κ x
  rw [sbs, alt_pow, show (j+(2*l+1)).choose (k+(2*l+1)) = (j+2*l+1).choose (j-k) from Nat.choose_symm_of_eq_add (by omega), mul_pow (2*κ)]; /-> ⊢ … * ((-1) ^ k * ↑((j + 2 * l + 1).choose (j - k)) / ↑k.factorial * ((2 * κ) ^ k * ‖x‖ ^ k)) * solidHarmonic l m x * Real.exp (-κ * ‖x‖) = … * ((-1) ^ k * ↑((j + 2 * l + 1).choose (j - k)) / ↑k.factorial * (2 * κ) ^ k) * (solidHarmonic l m x * (‖x‖ ^ k * Real.exp (-κ * ‖x‖))) -/ ring
theorem stu_ch {l m κ} (h : LM l m) (k : 0 < κ) (j) : Chn l m (sturmian κ (l, m, j)) := stu_sm h κ j ▸ .s fun _ _ => .b _ k
theorem stu_on {l m κ} (h : LM l m) (k : 0 < κ) (i j) : bw 0 (sturmian κ (l, m, i)) (sturmian κ (l, m, j)) = if i = j then 1 else 0 := by
  have := mem_Icc.1 h
  --> this : -↑l ≤ m ∧ m ≤ ↑l
  rw [bw_zero, sturmian_orthonormal (n := l+i+j+1) k] <;> simp [hydrogenShells] <;> omega
theorem form_c {f : Space → ℝ} (t : Trial f) (Z : ℝ) (y : Space) : form₁ (fun x => -Z / ‖x - y‖) f f = (∫ x, gradSq f x) / 2 - Z * ∫ x, ‖x - y‖⁻¹ * f x ^ 2 := by
  rw [form₁_self (by fun_prop) t, sub_eq_add_neg (_ / 2), ← neg_mul, ← integral_const_mul]; congr 1; /-> ⊢ ∫ (x : Space), -Z / ‖x - y‖ * f x ^ 2 = ∫ (a : Space), -Z * (‖a - y‖⁻¹ * f a ^ 2) -/ exact icg fun x => by ring
theorem form_z {f : Space → ℝ} (t : Trial f) (Z : ℝ) : form₁ (fun x => -Z / ‖x‖) f f = (∫ x, gradSq f x) / 2 - Z * bw 0 f f := by
  have := form_c t Z 0; simp only [sub_zero] at this; rw [this, bw_zero]; congr 2; /-> this : form₁ (fun x => -Z / ‖x‖) f f = (∫ (x : Space), gradSq f x) / 2 - Z * ∫ (x : Space), ‖x‖⁻¹ * f x ^ 2  ⊢ ∫ (x : Space), ‖x‖⁻¹ * f x ^ 2 = ∫ (x : Space), f x / ‖x‖ * f x -/ exact icg fun x => by ring
theorem shells_tr {f : Space → ℝ} {κ : ℝ} (t : Trial f) (k : 0 < κ) (n : ℕ) : -(κ^2/2) * (∫ x, f x ^ 2) - (∑ l ∈ range n, ∑ k ∈ range (2*l+1), ∑ j ∈ range (n-l),
    κ * (n - l - j) * bw 0 (sturmian κ (l, k - l, j)) f ^ 2) + (κ * (n+1) - 31) * bw 0 f f ≤ form₁ (fun x => -31 / ‖x‖) f f := by
  have := t.le_form₁ (by fun_prop) (fun q hq => by have := trial_sturmian k hq; simp only [sub_zero]; generalize sturmian κ q = s at this; fun_prop) fun g hg => sturmian_shells k 0 n hg
  --> this : (-(κ ^ 2 / 2) * ∫ (x : Space), f x ^ 2) - ∑ a ∈ hydrogenShells n, κ * (↑n - ↑a.1 - ↑a.2.2) * (∫ (x : Space), sturmian κ a (x - 0) / ‖x - 0‖ * f x) ^ 2 ≤ form₁ (fun x => -(κ * (↑n + 1)) / ‖x - 0‖) f f
  simp only [sub_zero, ← bw_zero] at this
  --> this : … - ∑ x ∈ hydrogenShells n, κ * (↑n - ↑x.1 - ↑x.2.2) * bw 0 (sturmian κ x) f ^ 2 ≤ form₁ (fun x => -(κ * (↑n + 1)) / ‖x‖) f f
  rw [sum_hydrogenShells, form_z t] at this; rw [form_z t]; dsimp only at this; /-> this : … - ∑ l ∈ range n, ∑ k ∈ range (2 * l + 1), ∑ j ∈ range (n - l), κ * (↑n - ↑l - ↑j) * bw 0 (sturmian κ (l, ↑k - ↑l, j)) f ^ 2 ≤ (∫ (x : Space), gradSq f x) / 2 - κ * (↑n + 1) * bw 0 f f  ⊢ … ≤ (∫ (x : Space), gradSq f x) / 2 - 31 * bw 0 f f -/ linarith
theorem chan_sum {f : Space → ℝ} {q : Mat} {n} {a : ℝ} (t : Trial f) (ha : 0 ≤ a) (h : ∀ l < n, ∀ k < 2*l+1, ∃ w, Chn l ((k : ℕ) - (l : ℕ)) w ∧ q l k ≤ a * (2 * bw 0 w f - bw 0 w w)) :
    ∑ l ∈ range n, ∑ k ∈ range (2*l+1), q l k ≤ a * bw 0 f f := by
  rw [sum_sigma']; set S := (range n).sigma fun l => range (2*l+1)
  --> ⊢ ∑ x ∈ S, q x.fst x.snd ≤ a * bw 0 f f
  have M {c} (hc : c ∈ S) : c.1 < n ∧ c.2 < 2*c.1+1 := by simpa only [S, mem_sigma, mem_range] using hc
  have H := fun c (hc : c ∈ S) => h c.1 (M hc).1 c.2 (M hc).2
  --> H : ∀ c ∈ S, ∃ w, Chn c.fst (↑c.snd - ↑c.fst) w ∧ q c.fst c.snd ≤ a * (2 * bw 0 w f - bw 0 w w)
  choose! w C e using H
  --> w : (_ : ℕ) × ℕ → Space → ℝ;  C : ∀ c ∈ S, Chn c.fst (↑c.snd - ↑c.fst) (w c)
  --> e : ∀ c ∈ S, q c.fst c.snd ≤ a * (2 * bw 0 (w c) f - bw 0 (w c) (w c))
  refine (sum_le_sum e).trans ?_; rw [← mul_sum]; refine mul_le_mul_of_nonneg_left ?_ ha
  --> ⊢ ∑ i ∈ S, (2 * bw 0 (w i) f - bw 0 (w i) (w i)) ≤ bw 0 f f
  have es {F : (Σ _ : ℕ, ℕ) → Space → ℝ} {v : _ → ℝ} (h : ∀ c ∈ S, Ev volume (F c) (v c)) : Ev volume (fun x => ∑ c ∈ S, F c x) (∑ c ∈ S, v c) :=
    ⟨integrable_finset_sum _ fun c k => (h c k).1, by rw [integral_finset_sum _ fun c k => (h c k).1]; /-> F : (_ : ℕ) × ℕ → Space → ℝ;  v : (_ : ℕ) × ℕ → ℝ;  h : ∀ c ∈ S, Ev volume (F c) (v c)  ⊢ ∑ i ∈ S, ∫ (a : Space), F i a = ∑ c ∈ S, v c -/ exact sum_congr rfl fun c k => (h c k).2⟩
  have E := (((bw_ev 0 t t).sub ((es fun c k => bw_ev 0 (C c k).tr t).mul 2)).add (es fun c k => es fun d j => bw_ev 0 (C c k).tr (C d j).tr)).to
    (g := fun x => (f x - ∑ c ∈ S, w c x)^2 * Ku 0 x) (fun x => by simp only [← sum_mul, ← mul_sum]; ring) rfl
  --> E : Ev volume (fun x => (f x - ∑ c ∈ S, w c x) ^ 2 * Ku 0 x) (bw 0 f f - 2 * ∑ c ∈ S, bw 0 (w c) f + ∑ c ∈ S, ∑ c_1 ∈ S, bw 0 (w c) (w c_1))
  have p := (integral_nonneg fun x => by unfold Ku; positivity).trans_eq E.2
  --> p : 0 ≤ bw 0 f f - 2 * ∑ c ∈ S, bw 0 (w c) f + ∑ c ∈ S, ∑ c_1 ∈ S, bw 0 (w c) (w c_1)
  have d : ∑ c ∈ S, ∑ d ∈ S, bw 0 (w c) (w d) = ∑ c ∈ S, bw 0 (w c) (w c) := sum_congr rfl fun c k => sum_eq_single_of_mem c k fun d j ne =>
    (C c k).orth (C d j) (LMk (M k).2) (LMk (M j).2) (fun z => ne (Sigma.ext z.1.symm (heq_of_eq (by omega)))) 0
  rw [sum_sub_distrib, ← mul_sum]; /-> ⊢ 2 * ∑ i ∈ S, bw 0 (w i) f - ∑ x ∈ S, bw 0 (w x) (w x) ≤ bw 0 f f -/ linarith
theorem chan_psd {f : Space → ℝ} {l m n} {u : ℕ → Space → ℝ} {a : ℝ} {Γ D : Mat} {d : ℕ → ℝ} (t : Trial f) (C : ∀ i < n, Chn l m (u i)) (g : ∀ i < n, ∀ j < n, bw 0 (u i) (u j) = Γ i j)
    (P : Numerics.psd n fun i j => a * (2 * D i j - ∑ k ∈ range n, D k i * ∑ s ∈ range n, Γ k s * D s j) - if i = j then d i else 0) :
    ∃ w, Chn l m w ∧ ∑ i ∈ range n, d i * bw 0 (u i) f ^ 2 ≤ a * (2 * bw 0 w f - bw 0 w w) := by
  let z (i) := bw 0 (u i) f
  have T := fun i k => (C i k).tr
  --> T : ∀ i < n, Trial (u i)
  refine ⟨sm n (fun i => ∑ j ∈ range n, z j * D i j) u, .s C, ?_⟩
  --> ⊢ … ≤ a * (2 * bw 0 (sm n (fun i => ∑ j ∈ range n, z j * D i j) u) f - bw 0 (sm n (fun i => ∑ j ∈ range n, z j * D i j) u) (sm n (fun i => ∑ j ∈ range n, z j * D i j) u))
  have p := bf_psd P z; rw [bf_sub, bf_dg, bf_mul, bf_sub, bf_mul, sub_nonneg] at p
  --> p : ∑ i ∈ range n, d i * z i ^ 2 ≤ a * (2 * bf n D z z - bf n (fun i j => ∑ k ∈ range n, D k i * ∑ s ∈ range n, Γ k s * D s j) z z)
  refine p.trans_eq ?_; rw [bw_ll T T, bw_l T t]; congr 2
  --> ⊢ 2 * bf n D z z = 2 * ∑ i ∈ range n, (∑ j ∈ range n, z j * D i j) * bw 0 (u i) f
  · congr 1; refine rc fun i _ => ?_; rw [sum_mul]; /-> i : ℕ;  x✝ : i < n  ⊢ ∑ b ∈ range n, z i * z b * D i b = ∑ i_1 ∈ range n, z i_1 * D i i_1 * bw 0 (u i) f -/ exact rc fun j _ => by ring
  --> ⊢ bf n (fun i j => ∑ k ∈ range n, D k i * ∑ s ∈ range n, Γ k s * D s j) z z = ∑ i ∈ range n, ∑ j ∈ range n, ((∑ j ∈ range n, z j * D i j) * ∑ j_1 ∈ range n, z j_1 * D j j_1) * bw 0 (u i) (u j)
  · refine Eq.trans (bf_cg fun i _ j _ => rc fun k hk => ?_) (bf_comp (S := fun i j => bw 0 (u i) (u j)) (fun _ _ => bw_sy _ _ _) n n z z fun j i => D i j).symm
    --> i : ℕ;  x✝¹ : i < n;  j : ℕ;  x✝ : j < n;  k : ℕ;  hk : k < n
    --> ⊢ … = ∑ b ∈ range n, (fun i_1 => D i_1 i) k * (fun i => D i j) b * (fun i j => bw 0 (u i) (u j)) k b
    rw [mul_sum]; /-> ⊢ ∑ i_1 ∈ range n, D k i * (Γ k i_1 * D i_1 j) = … -/ exact rc fun s hs => by rw [← g k hk s hs]; /-> s : ℕ;  hs : s < n  ⊢ D k i * (bw 0 (u k) (u s) * D s j) = (fun i_1 => D i_1 i) k * (fun i => D i j) s * (fun i j => bw 0 (u i) (u j)) k s -/ ring
theorem chan_big {f : Space → ℝ} {l m n} {a κ : ℝ} {d : ℕ → ℝ} (t : Trial f) (h : LM l m) (k : 0 < κ) (P : ∀ j, d j ≤ a) :
    ∃ w, Chn l m w ∧ ∑ i ∈ range n, d i * bw 0 (sturmian κ (l, m, i)) f ^ 2 ≤ a * (2 * bw 0 w f - bw 0 w w) := by
  have T := fun i (_ : i < n) => (stu_ch h k i).tr
  --> T : ∀ i < n, Trial (sturmian κ (l, m, i))
  refine ⟨sm n (fun i => bw 0 (sturmian κ (l, m, i)) f) _, .s fun i _ => stu_ch h k i, ?_⟩
  --> ⊢ … ≤ a * (2 * bw 0 (sm n (fun i => bw 0 (sturmian κ (l, m, i)) f) fun i => sturmian κ (l, m, i)) f - bw 0 (sm n (fun i => bw 0 (sturmian κ (l, m, i)) f) fun i => sturmian κ (l, m, i)) (sm n (fun i => bw 0 (sturmian κ (l, m, i)) f) fun i => sturmian κ (l, m, i)))
  rw [bw_ll T T, bw_l T t, mul_sum, ← sum_sub_distrib, mul_sum]; refine rle fun i hi => ?_
  --> i : ℕ;  hi : i < n
  --> ⊢ … ≤ a * (2 * (bw 0 (sturmian κ (l, m, i)) f * bw 0 (sturmian κ (l, m, i)) f) - ∑ j ∈ range n, bw 0 (sturmian κ (l, m, i)) f * bw 0 (sturmian κ (l, m, j)) f * bw 0 (sturmian κ (l, m, i)) (sturmian κ (l, m, j)))
  simp only [stu_on h k, mul_ite, mul_one, mul_zero, sum_ite_eq, mem_range, hi, if_true]
  --> ⊢ … ≤ a * (… - bw 0 (sturmian κ (l, m, i)) f * bw 0 (sturmian κ (l, m, i)) f)
  generalize bw 0 _ f = z; /-> z : ℝ  ⊢ d i * z ^ 2 ≤ a * (2 * (z * z) - z * z) -/ nlinarith [mul_le_mul_of_nonneg_right (P i) (sq_nonneg z)]
theorem mu_lk {l k : ℕ} (h : l < 9) (e : k < 2*l+1) : lOf (l*l+k) = l ∧ mI (l*l+k) = k - l := by
  obtain ⟨-, a, b, -⟩ := lOf_spec (l*l+k) (by nlinarith)
  --> a : lOf (l * l + k) * lOf (l * l + k) ≤ l * l + k
  --> b : l * l + k ≤ lOf (l * l + k) * lOf (l * l + k) + 2 * lOf (l * l + k)
  have : lOf (l*l+k) = l := by generalize lOf _ = t at a b; /-> t : ℕ;  a : t * t ≤ l * l + k;  b : l * l + k ≤ t * t + 2 * t  ⊢ t = l -/ apply le_antisymm <;> by_contra! c <;> nlinarith
  refine ⟨this, ?_⟩; rw [mI, this]; push_cast; /-> ⊢ ↑l * ↑l + ↑k - ↑l * (↑l + 1) = ↑k - ↑l -/ ring
end G
end
end

-- Module Hac
section
open Finset Filter Topology Numerics MeasureTheory QM
noncomputable section
namespace G
set_option maxHeartbeats 300000
theorem rf_h {μ} (h : μ < 289) (l2 : lOf μ < 2) {c : ℕ → ℝ} (z : ∀ i, 16 ≤ i → c i = 0) (e : c 1 = (28 - 31 / ((lOf μ : ℝ) + 1)) * c 0) {x : Space} (x0 : x ≠ 0) :
    HJ (rfn (lOf μ) (mI μ) 0 c) x (rfn (lOf μ) (mI μ) 0 (fun i => -((i:ℝ)+2) * (i + 2 * lOf μ + 3) / 2 * c (i+2) + (28 * ((i:ℝ) + lOf μ + 2) - 31) * c (i+1) - 392 * c i) x) := by
  obtain ⟨g, j, g1⟩ := (Y_harm h).jet x
  --> g : Space;  j : Jet (Y μ) x g 0;  g1 : inner ℝ g x = ↑(lOf μ) * Y μ x
  have r := norm_ne_zero_iff.2 x0
  --> r : ‖x‖ ≠ 0
  have sb (i y) : sbs (lOf μ) (mI μ) i 28 y = Y μ y * (‖y‖^i * Real.exp (-28 * ‖y‖)) := rfl
  unfold rfn sm; simp only [sb, add_zero]
  --> ⊢ HJ (fun x => ∑ x_1 ∈ range (35 - lOf μ), c x_1 * (Y μ x * (‖x‖ ^ x_1 * Real.exp (-28 * ‖x‖)))) x (∑ x_1 ∈ range (35 - lOf μ), (-(↑x_1 + 2) * (↑x_1 + 2 * ↑(lOf μ) + 3) / 2 * c (x_1 + 2) + (28 * (↑x_1 + ↑(lOf μ) + 2) - 31) * c (x_1 + 1) - 392 * c x_1) * (Y μ x * (‖x‖ ^ x_1 * Real.exp (-28 * ‖x‖))))
  generalize lOf μ = l at *; generalize Y μ = P at *
  --> l : ℕ;  l2 : l < 2;  e : c 1 = (28 - 31 / (↑l + 1)) * c 0;  P : Space → ℝ;  j : Jet P x g 0
  --> g1 : inner ℝ g x = ↑l * P x
  --> sb : ∀ (i : ℕ) (y : Space), sbs l (mI μ) i 28 y = P y * (‖y‖ ^ i * Real.exp (-28 * ‖y‖))
  --> ⊢ HJ (fun x => ∑ x_1 ∈ range (35 - l), c x_1 * (P x * (‖x‖ ^ x_1 * Real.exp (-28 * ‖x‖)))) x (∑ x_1 ∈ range (35 - l), (-(↑x_1 + 2) * (↑x_1 + 2 * ↑l + 3) / 2 * c (x_1 + 2) + (28 * (↑x_1 + ↑l + 2) - 31) * c (x_1 + 1) - 392 * c x_1) * (P x * (‖x‖ ^ x_1 * Real.exp (-28 * ‖x‖))))
  have t (i : ℕ) : HJ (fun y => P y * (‖y‖^i * Real.exp (-28 * ‖y‖))) x (P x * Real.exp (-28 * ‖x‖) * ‖x‖^i * (-(i * (i + 2*l + 1)) / 2 / ‖x‖^2 + (28 * (i + l + 1) - 31) / ‖x‖ - 392)) := by
    refine ⟨_, _, (j.mul (Jet.rad x0 i 28)).to (fun y => by simp only [sub_zero]) rfl rfl, ?_⟩
    --> ⊢ -(0 * (‖x - 0‖ ^ i * Real.exp (-28 * ‖x - 0‖)) + 2 * inner ℝ g ((‖x - 0‖ ^ i * Real.exp (-28 * ‖x - 0‖) * (↑i / ‖x - 0‖ - 28) / ‖x - 0‖) • (x - 0)) + P x * (‖x - 0‖ ^ i * Real.exp (-28 * ‖x - 0‖) * (↑i * (↑i + 1) / ‖x - 0‖ ^ 2 - 2 * 28 * (↑i + 1) / ‖x - 0‖ + 28 ^ 2))) / 2 - 31 / ‖x‖ * … x = … * …
    simp only [sub_zero, inner_smul_right, g1]; field_simp; /-> ⊢ -(0 * ‖x‖ ^ 2 + 2 * (↑i - 28 * ‖x‖) * ↑l * P x + P x * ((↑i + 1) * (↑i - 28 * ‖x‖ * 2) + 28 ^ 2 * ‖x‖ ^ 2)) - ‖x‖ * 2 * P x * 31 = P x * (-(↑i * (↑i + 2 * ↑l + 1)) + ‖x‖ * 2 * (28 * (↑i + ↑l + 1) - 31) - ‖x‖ ^ 2 * 2 * 392) -/ ring
  convert HJ.sum (n := 35 - l) fun i _ => (t i).mul (c i) using 1
  --> ⊢ ∑ x_1 ∈ range (35 - l), … = ∑ i ∈ range (35 - l), c i * (P x * Real.exp (-28 * ‖x‖) * ‖x‖ ^ i * (-(↑i * (↑i + 2 * ↑l + 1)) / 2 / ‖x‖ ^ 2 + (28 * (↑i + ↑l + 1) - 31) / ‖x‖ - 392))
  let A (i : ℕ) : ℝ := c i * ‖x‖^i * (-(i * (i + 2*l + 1)) / 2 / ‖x‖^2)
  let F (i : ℕ) : ℝ := P x * Real.exp (-28 * ‖x‖) * (A i + A (i+1) + c i * ‖x‖^i * (28 * (i + l + 1) - 31) / ‖x‖)
  rw [← sub_eq_zero, ← sum_sub_distrib]
  --> ⊢ ∑ x_1 ∈ range (35 - l), (… - c x_1 * (P x * Real.exp (-28 * ‖x‖) * ‖x‖ ^ x_1 * (-(↑x_1 * (↑x_1 + 2 * ↑l + 1)) / 2 / ‖x‖ ^ 2 + (28 * (↑x_1 + ↑l + 1) - 31) / ‖x‖ - 392))) = 0
  refine (rc (g := fun i => F (i+1) - F i) fun i _ => ?_).trans ?_
  --> i : ℕ;  x✝ : i < 35 - l
  --> ⊢ (-(↑i + 2) * (↑i + 2 * ↑l + 3) / 2 * c (i + 2) + (28 * (↑i + ↑l + 2) - 31) * c (i + 1) - 392 * c i) * (P x * (‖x‖ ^ i * Real.exp (-28 * ‖x‖))) - c i * (P x * Real.exp (-28 * ‖x‖) * ‖x‖ ^ i * (-(↑i * (↑i + 2 * ↑l + 1)) / 2 / ‖x‖ ^ 2 + (28 * (↑i + ↑l + 1) - 31) / ‖x‖ - 392)) = F (i + 1) - F i
  · simp only [F, A]; push_cast; field_simp; ring
  --> ⊢ ∑ i ∈ range (35 - l), (F (i + 1) - F i) = 0
  · rw [sum_range_sub]; simp only [F, A, z (35-l) (by omega), z (35-l+1) (by omega), zero_add, e]; push_cast; field_simp; /-> ⊢ P x * Real.exp (-(28 * ‖x‖)) * (0 * (-(‖x‖ ^ (35 - l) * ↑(35 - l) * (↑(35 - l) + 2 * ↑l + 1)) + -(‖x‖ ^ (35 - l + 1) * (↑(35 - l) + 1) * (↑(35 - l) + 1 + 2 * ↑l + 1)) + ‖x‖ * ‖x‖ ^ (35 - l) * 2 * (28 * (↑(35 - l) + ↑l + 1) - 31)) * (↑l + 1) - c 0 * (-(0 * (0 + 2 * ↑l + 1) * (↑l + 1)) + -(‖x‖ * (28 * (↑l + 1) - 31) * (1 + 2 * ↑l + 1)) + ‖x‖ * 2 * (↑l + 1) * (28 * (0 + ↑l + 1) - 31))) = ‖x‖ ^ 2 * 0 * 2 * (↑l + 1) -/ ring
theorem vb_gen {f g : Space → ℝ} (t : Trial f) (s : Trial g) (h : ∀ x ≠ 0, HJ f x (g x)) (y : Space) :
    Integrable (fun x => (wu (x, y) * f x)^2) ∧ ∫ x, (wu (x, y) * f x)^2 ≤ 15.5 * (∫ x, f x ^ 2) + bw 1 f g / 31 + bw 0 f f := by
  simp only [mul_pow, wu_sq]; refine ⟨by simp only [sq]; exact Decays.integrable (by fun_prop), ?_⟩
  --> ⊢ ∫ (x : Space), ‖x - y‖⁻¹ * f x ^ 2 ≤ (15.5 * ∫ (x : Space), f x ^ 2) + bw 1 f g / 31 + bw 0 f f
  have a := t.le_form₁ (v := fun x => -31 / ‖x - y‖) (s := (∅ : Finset ℕ)) (u := 0) (c := 0) (e := -(31^2/2)) (by fun_prop) (by simp) fun g hg => by
    --> s : Trial g✝;  h : ∀ (x : Space), x ≠ 0 → HJ f x (g✝ x);  hg : Test g
    --> ⊢ (-(31 ^ 2 / 2) * ∫ (x : Space), g x ^ 2) - ∑ a ∈ ∅, 0 a * (∫ (x : Space), 0 a x * g x) ^ 2 ≤ form₁ (fun x => -31 / ‖x - y‖) g g
    simpa [sum_hydrogenShells] using sturmian_shells (κ := 31) (by norm_num) y 0 hg
  --> a : (-(31 ^ 2 / 2) * ∫ (x : Space), f x ^ 2) - ∑ a ∈ ∅, 0 a * (∫ (x : Space), 0 a x * f x) ^ 2 ≤ form₁ (fun x => -31 / ‖x - y‖) f f
  have b := green₁ (v := fun x => -31 / ‖x‖) (h := g) [0] (by fun_prop) t t (by fun_prop) (fun x k => (h x (by simpa using k)).cd) fun x k => by
    --> x : Space;  k : x ∉ [0]  ⊢ -lap f x / 2 + -31 / ‖x‖ * f x = g x
    rw [← (h x (by simpa using k)).eq, h1]; /-> ⊢ -lap f x / 2 + -31 / ‖x‖ * f x = -lap f x / 2 - 31 / ‖x‖ * f x -/ ring
  --> b : form₁ (fun x => -31 / ‖x‖) f f = ∫ (x : Space), g x * f x
  rw [form_c t, sum_empty] at a; rw [form_z t] at b; rw [bw_sy, bw_one]; /-> a : … - 0 ≤ (∫ (x : Space), gradSq f x) / 2 - 31 * ∫ (x : Space), ‖x - y‖⁻¹ * f x ^ 2;  b : (∫ (x : Space), gradSq f x) / 2 - 31 * bw 0 f f = ∫ (x : Space), g x * f x  ⊢ ∫ (x : Space), ‖x - y‖⁻¹ * f x ^ 2 ≤ (15.5 * ∫ (x : Space), f x ^ 2) + (∫ (x : Space), g x * f x) / 31 + bw 0 f f -/ linarith
end G
end
end

-- Module Fr4
section
open Finset Filter Topology Numerics G MeasureTheory QM
noncomputable section
namespace I4
def orf (l : ℕ) (m : ℤ) (s n : ℕ) := rfn l m s (oR_4 l n)
def ob (p : ℕ) := orf (lOf (oMu_4 p)) (mI (oMu_4 p)) 0 (rN_4 (oP_4 p))
theorem ob_tr (p) : Trial (ob p) := rf_tr ..
theorem ob_ch (p) : Chn (lOf (oMu_4 p)) (mI (oMu_4 p)) (ob p) := by unfold ob orf; generalize lOf (oMu_4 p) = l; generalize mI (oMu_4 p) = m; /-> l : ℕ;  m : ℤ  ⊢ Chn l m (rfn l m 0 (oR_4 l (rN_4 (oP_4 p)))) -/ exact rf_ch l m 0 _
theorem cusp0 (l j i : ℕ) (h : 16 ≤ i) : oCusp_4 l j i = 0 := by rw [oCusp_4, if_pos h]
theorem oS_sy (l a b) : oS_4 l a b = oS_4 l b a := bf_sym (S := fun i j => mom1 (i+j+2*l+2)) (fun i j => by rw [add_comm i]) _ _ _
theorem orf_raw (l m n) : orf l m 0 n = sm (oNr_4 l) (oC_4 l n) fun j => rfn l m 0 (oRaw_4 l j) := rf_lin l m (oNr_4 l) (oC_4 l n) (oRaw_4 l)
theorem raw_S {l m} (h : LM l m) (a b) : bw 1 (rfn l m 0 (oRaw_4 l a)) (rfn l m 0 (oRaw_4 l b)) = oS_4 l a b := bw_rf h 0 1 _ _
theorem cusp1 (l j : ℕ) : oCusp_4 l j 1 = (28 - 31 / ((l : ℝ) + 1)) * oCusp_4 l j 0 := by
  unfold oCusp_4; generalize oPre_4 l j = P; /-> P : ℕ → ℝ  ⊢ (if 16 ≤ 1 then 0 else if 1 = 1 then (28 - 31 / (↑l + 1)) * P 0 else P 1) = (28 - 31 / (↑l + 1)) * if 16 ≤ 0 then 0 else if 0 = 1 then (28 - 31 / (↑l + 1)) * P 0 else P 0 -/ norm_num
theorem orf_0 {l m} (h : LM l m) (a b) : bw 0 (orf l m 0 a) (orf l m 0 b) = oMom_4 0 l a b := by
  unfold orf oMom_4; /-> ⊢ bw 0 (rfn l m 0 (oR_4 l a)) (rfn l m 0 (oR_4 l b)) = ∑ i ∈ range (35 - l), ∑ j ∈ range (35 - l), oR_4 l a i * oR_4 l b j * mom1 (i + j + 2 * l + 1 + 0) -/ rw [bw_rf h, bf]
variable (H : Orb4.Facts)
include H
theorem oC_on {l} (h : l < 9) (a) (ha : a < oNr_4 l) (b) (hb : b < oNr_4 l) : bf (oNr_4 l) (oS_4 l) (oC_4 l a) (oC_4 l b) = if a = b then 1 else 0 := by
  refine Eq.trans (bf_comp (oS_sy l) (oNr_4 l) (oNr_4 l) (fun j => oGS_4 l a j / √(oGN_4 l a)) (fun j => oGS_4 l b j / √(oGN_4 l b)) (oMix_4 l)) ?_
  --> ⊢ (bf (oNr_4 l) (fun a b => bf (oNr_4 l) (oS_4 l) (oMix_4 l a) (oMix_4 l b)) (fun j => oGS_4 l a j / √(oGN_4 l a)) fun j => oGS_4 l b j / √(oGN_4 l b)) = if a = b then 1 else 0
  refine gs_orth (S := oSM_4 l) (G := oGS_4 l) (E := fun n j => if j = n then 1 else 0) (fun _ _ => bf_sym (oS_sy l) _ _ _) (fun n j => ?_) (H.1 l h) ha hb
  --> n j : ℕ
  --> ⊢ oGS_4 l n j = (if j = n then 1 else 0) - ∑ m ∈ range n, bf (oNr_4 l) (oSM_4 l) (fun j => if j = n then 1 else 0) (oGS_4 l m) / bf (oNr_4 l) (oSM_4 l) (oGS_4 l m) (oGS_4 l m) * oGS_4 l m j
  rw [oGS_4.eq_def]; /-> ⊢ ((if j = n then 1 else 0) - ∑ m ∈ range n, if m < n then ((∑ a ∈ range (oNr_4 l), ∑ b ∈ range (oNr_4 l), (if a = n then 1 else 0) * oGS_4 l m b * oSM_4 l a b) / ∑ a ∈ range (oNr_4 l), ∑ b ∈ range (oNr_4 l), oGS_4 l m a * oGS_4 l m b * oSM_4 l a b) * oGS_4 l m j else 0) = … -/ exact congrArg _ (rc fun m hm => if_pos hm)
theorem ob_ok {p} (h : p < nM_4) : oMu_4 p < 289 ∧ lOf (oMu_4 p) < 9 ∧ LM (lOf (oMu_4 p)) (mI (oMu_4 p)) := by
  have a := (H.2.2.1 p h).1; have b : oMu_4 p < 289 := by omega
  --> a : oMu_4 p < 81
  exact ⟨b, (lOf_spec _ b).2.2.2.1.1 a, (mI_spec b).1⟩
theorem ob_ne {p q g} (a : p < nM_4) (b : q < nM_4) (e : oMu_4 p ≠ oMu_4 q) (k : Chn (lOf (oMu_4 q)) (mI (oMu_4 q)) g) (c) : bw c (ob p) g = 0 := by
  have z : ¬(lOf (oMu_4 p) = lOf (oMu_4 q) ∧ mI (oMu_4 p) = mI (oMu_4 q)) := by
    unfold mI; generalize lOf (oMu_4 p) = u; generalize lOf (oMu_4 q) = v; rintro ⟨rfl, y⟩; /-> u : ℕ;  y : ↑(oMu_4 p) - ↑u * (↑u + 1) = ↑(oMu_4 q) - ↑u * (↑u + 1)  ⊢ False -/ omega
  unfold ob orf; /-> ⊢ bw c (rfn (lOf (oMu_4 p)) (mI (oMu_4 p)) 0 (oR_4 (lOf (oMu_4 p)) (rN_4 (oP_4 p)))) g = 0 -/ exact Chn.orth (rf_ch _ _ _ _) k (ob_ok H a).2.2 (ob_ok H b).2.2 z c
theorem ob_on (p) (a : p < nM_4) (q) (b : q < nM_4) : ∫ x, ob p x * ob q x = if p = q then 1 else 0 := by
  rw [← bw_one]; by_cases e : oMu_4 p = oMu_4 q
  --> e : oMu_4 p = oMu_4 q  ⊢ bw 1 (ob p) (ob q) = if p = q then 1 else 0
  · obtain ⟨-, -, x, y, -⟩ := H.2.2.1 p a; obtain ⟨-, -, x', y', -⟩ := H.2.2.1 q b; obtain ⟨-, l, m⟩ := ob_ok H b
    --> x : rN_4 (oP_4 p) < oNr_4 (lOf (oMu_4 p))
    --> y : oIx_4 (lOf (oMu_4 p)) (oMu_4 p - lOf (oMu_4 p) * lOf (oMu_4 p)) (rN_4 (oP_4 p)) = p
    --> x' : rN_4 (oP_4 q) < oNr_4 (lOf (oMu_4 q))
    --> y' : oIx_4 (lOf (oMu_4 q)) (oMu_4 q - lOf (oMu_4 q) * lOf (oMu_4 q)) (rN_4 (oP_4 q)) = q
    --> l : lOf (oMu_4 q) < 9;  m : LM (lOf (oMu_4 q)) (mI (oMu_4 q))
    rw [e] at x y; rw [ob, ob, e, orf_raw, orf_raw, bw_ll (fun _ _ => rf_tr ..) (fun _ _ => rf_tr ..)]; simp only [raw_S m]
    --> x : rN_4 (oP_4 p) < oNr_4 (lOf (oMu_4 q))
    --> y : oIx_4 (lOf (oMu_4 q)) (oMu_4 q - lOf (oMu_4 q) * lOf (oMu_4 q)) (rN_4 (oP_4 p)) = p
    --> ⊢ ∑ x ∈ range (oNr_4 (lOf (oMu_4 q))), ∑ x_1 ∈ range (oNr_4 (lOf (oMu_4 q))), oC_4 (lOf (oMu_4 q)) (rN_4 (oP_4 p)) x * oC_4 (lOf (oMu_4 q)) (rN_4 (oP_4 q)) x_1 * oS_4 (lOf (oMu_4 q)) x x_1 = if p = q then 1 else 0
    exact (oC_on H l _ x _ x').trans (if_congr ⟨fun k => by rw [k, y'] at y; exact y.symm, fun k => by rw [k]⟩ rfl rfl)
  --> e : ¬oMu_4 p = oMu_4 q  ⊢ bw 1 (ob p) (ob q) = if p = q then 1 else 0
  · rw [if_neg fun k => e (by rw [k])]; /-> ⊢ bw 1 (ob p) (ob q) = 0 -/ exact ob_ne H a b e (ob_ch _) 1
theorem ob_ix {l k n} (a : l < 9) (b : k < 2*l+1) (c : n < oNr_4 l) : ob (oIx_4 l k n) = orf l (k - l) 0 n := by
  obtain ⟨-, x, y⟩ := H.2.2.2.1 l a k b n c; /-> x : oMu_4 (oIx_4 l k n) = l * l + k;  y : rN_4 (oP_4 (oIx_4 l k n)) = n -/ rw [ob, x, y, (mu_lk a b).1, (mu_lk a b).2]
def og (k : ℕ) := sm (2 - lOf (oMu_4 k)) (oC_4 (lOf (oMu_4 k)) (rN_4 (oP_4 k))) fun j => rfn (lOf (oMu_4 k)) (mI (oMu_4 k)) 0 (oRaw_4 (lOf (oMu_4 k)) (j + (2 - lOf (oMu_4 k))))
omit H in theorem og_ch (k) : Chn (lOf (oMu_4 k)) (mI (oMu_4 k)) (og k) := .s fun _ _ => rf_ch ..
theorem k5 {k} (h : k < 5) : k < nM_4 ∧ oMu_4 k < 4 ∧ lOf (oMu_4 k) < 2 ∧ rN_4 (oP_4 k) < 2 - lOf (oMu_4 k) := by
  obtain ⟨a, b, c⟩ := H.2.2.2.2.1; obtain ⟨d, e, -⟩ := c k h; /-> a : 9 ≤ nQ_4;  b : nQ_4 ≤ nM_4;  c : ∀ p < 5, oMu_4 p = p - 1 ∧ rN_4 (oP_4 p) < 2 - lOf (oMu_4 p) ∧ oLab_4 p = if p = 2 then 2 else if p = 3 then 4 else if p = 4 then 1 else 0;  d : oMu_4 k = k - 1;  e : rN_4 (oP_4 k) < 2 - lOf (oMu_4 k) -/ omega
theorem ob_h {k} (h : k < 5) (x : Space) (x0 : x ≠ 0) : HJ (ob k) x (og k x) := by
  obtain ⟨a, -, b, c⟩ := k5 H h; obtain ⟨d, e⟩ := H.2.1 _ b; have e := e _ c; have m := (ob_ok H a).1
  --> a : k < nM_4;  b : lOf (oMu_4 k) < 2;  c : rN_4 (oP_4 k) < 2 - lOf (oMu_4 k)
  --> d : 2 * (2 - lOf (oMu_4 k)) ≤ oNr_4 (lOf (oMu_4 k))
  --> e✝ : ∀ n < 2 - lOf (oMu_4 k), ∀ j < oNr_4 (lOf (oMu_4 k)), j < 2 - lOf (oMu_4 k) ∨ oC_4 (lOf (oMu_4 k)) n j = 0
  --> e : ∀ j < oNr_4 (lOf (oMu_4 k)), j < 2 - lOf (oMu_4 k) ∨ oC_4 (lOf (oMu_4 k)) (rN_4 (oP_4 k)) j = 0
  --> m : oMu_4 k < 289
  have v := fun j => rf_h m b (c := oCusp_4 (lOf (oMu_4 k)) j) (cusp0 _ _) (cusp1 _ _) x0
  --> v : ∀ (j : ℕ), HJ (rfn (lOf (oMu_4 k)) (mI (oMu_4 k)) 0 (oCusp_4 (lOf (oMu_4 k)) j)) x (rfn (lOf (oMu_4 k)) (mI (oMu_4 k)) 0 (fun i => -(↑i + 2) * (↑i + 2 * ↑(lOf (oMu_4 k)) + 3) / 2 * oCusp_4 (lOf (oMu_4 k)) j (i + 2) + (28 * (↑i + ↑(lOf (oMu_4 k)) + 2) - 31) * oCusp_4 (lOf (oMu_4 k)) j (i + 1) - 392 * oCusp_4 (lOf (oMu_4 k)) j i) x)
  unfold ob og; generalize mI (oMu_4 k) = mm at *; generalize lOf (oMu_4 k) = l at *; generalize rN_4 (oP_4 k) = n at *
  --> mm : ℤ;  l : ℕ;  b : l < 2;  d : 2 * (2 - l) ≤ oNr_4 l
  --> e✝ : ∀ n < 2 - l, ∀ j < oNr_4 l, j < 2 - l ∨ oC_4 l n j = 0
  --> v : ∀ (j : ℕ), HJ (rfn l mm 0 (oCusp_4 l j)) x (rfn l mm 0 (fun i => -(↑i + 2) * (↑i + 2 * ↑l + 3) / 2 * oCusp_4 l j (i + 2) + (28 * (↑i + ↑l + 2) - 31) * oCusp_4 l j (i + 1) - 392 * oCusp_4 l j i) x)
  --> n : ℕ;  c : n < 2 - l;  e : ∀ j < oNr_4 l, j < 2 - l ∨ oC_4 l n j = 0
  --> ⊢ HJ (orf l mm 0 n) x (sm (2 - l) (oC_4 l n) (fun j => rfn l mm 0 (oRaw_4 l (j + (2 - l)))) x)
  have s (f) : sm (oNr_4 l) (oC_4 l n) f = sm (2 - l) (oC_4 l n) f := by
    funext y; unfold sm; exact (sum_subset (range_subset_range.2 (by omega)) fun j p q => by
      --> y : Space;  j : ℕ;  p : j ∈ range (oNr_4 l);  q : j ∉ range (2 - l)  ⊢ oC_4 l n j * f j y = 0
      rw [(e j (mem_range.1 p)).resolve_left (mt mem_range.2 q), zero_mul]).symm
  rw [orf_raw, s]; unfold sm; refine HJ.sum fun j hj => HJ.mul ?_ _
  --> j : ℕ;  hj : j < 2 - l
  --> ⊢ HJ ((fun j => rfn l mm 0 (oRaw_4 l j)) j) x ((fun j => rfn l mm 0 (oRaw_4 l (j + (2 - l)))) j x)
  have u : oRaw_4 l j = oCusp_4 l j := funext fun i => by rw [oRaw_4, if_pos hj]
  have w : oRaw_4 l (j + (2 - l)) = fun i : ℕ => -((i:ℝ)+2) * (i + 2 * l + 3) / 2 * oCusp_4 l j (i+2) + (28 * ((i:ℝ) + l + 2) - 31) * oCusp_4 l j (i+1) - 392 * oCusp_4 l j i := funext fun i => by
    --> i : ℕ
    --> ⊢ oRaw_4 l (j + (2 - l)) i = -(↑i + 2) * (↑i + 2 * ↑l + 3) / 2 * oCusp_4 l j (i + 2) + (28 * (↑i + ↑l + 2) - 31) * oCusp_4 l j (i + 1) - 392 * oCusp_4 l j i
    rw [oRaw_4, if_neg (by omega), if_pos (by omega), Nat.add_sub_cancel]
  beta_reduce; rw [u, w]; /-> ⊢ HJ (rfn l mm 0 (oCusp_4 l j)) x (rfn l mm 0 (fun i => -(↑i + 2) * (↑i + 2 * ↑l + 3) / 2 * oCusp_4 l j (i + 2) + (28 * (↑i + ↑l + 2) - 31) * oCusp_4 l j (i + 1) - 392 * oCusp_4 l j i) x) -/ exact v j
theorem ob_g {p k} (a : p < nM_4) (h : k < 5) : bw 1 (ob p) (og k) = oH_4 p k := by
  have b := (k5 H h).1
  --> b : k < nM_4
  rw [oH_4]; split_ifs with e
  --> e : oMu_4 p = oMu_4 k
  --> ⊢ bw 1 (ob p) (og k) = ∑ j ∈ range (2 - lOf (oMu_4 k)), oC_4 (lOf (oMu_4 k)) (rN_4 (oP_4 k)) j * ∑ b ∈ range (oNr_4 (lOf (oMu_4 k))), oS_4 (lOf (oMu_4 k)) (j + (2 - lOf (oMu_4 k))) b * oC_4 (lOf (oMu_4 k)) (rN_4 (oP_4 p)) b
  · rw [bw_sy, ob, e, orf_raw, og, bw_ll (fun _ _ => rf_tr ..) (fun _ _ => rf_tr ..)]; refine rc fun j _ => ?_
    --> j : ℕ;  x✝ : j < 2 - lOf (oMu_4 k)
    --> ⊢ ∑ j_1 ∈ range (oNr_4 (lOf (oMu_4 k))), … * oC_4 (lOf (oMu_4 k)) (rN_4 (oP_4 p)) j_1 * bw 1 (rfn (lOf (oMu_4 k)) (mI (oMu_4 k)) 0 (oRaw_4 (lOf (oMu_4 k)) (j + (2 - lOf (oMu_4 k))))) (rfn (lOf (oMu_4 k)) (mI (oMu_4 k)) 0 (oRaw_4 (lOf (oMu_4 k)) j_1)) = oC_4 (lOf (oMu_4 k)) (rN_4 (oP_4 k)) j * …
    rw [mul_sum]; /-> ⊢ … = ∑ i ∈ range (oNr_4 (lOf (oMu_4 k))), … * (oS_4 (lOf (oMu_4 k)) (j + (2 - lOf (oMu_4 k))) i * oC_4 (lOf (oMu_4 k)) (rN_4 (oP_4 p)) i) -/ exact rc fun i _ => by rw [raw_S (ob_ok H b).2.2]; /-> i : ℕ;  x✝ : i < oNr_4 (lOf (oMu_4 k))  ⊢ … * … * oS_4 (lOf (oMu_4 k)) (j + (2 - lOf (oMu_4 k))) i = oC_4 (lOf (oMu_4 k)) (rN_4 (oP_4 k)) j * (oS_4 (lOf (oMu_4 k)) (j + (2 - lOf (oMu_4 k))) i * oC_4 (lOf (oMu_4 k)) (rN_4 (oP_4 p)) i) -/ ring
  --> e : ¬oMu_4 p = oMu_4 k  ⊢ bw 1 (ob p) (og k) = 0
  · exact ob_ne H a b e (og_ch k) 1
theorem ob_sum (g : ℕ → ℝ) : ∑ p ∈ range nM_4, g p = ∑ l ∈ range 80, ∑ k ∈ range (2*l+1), ∑ n ∈ range (oNr_4 l), g (oIx_4 l k n) := by
  have L {l n} (h : n < oNr_4 l) : l < 9 := by by_contra c; rw [oNr_4, if_neg c] at h; /-> h : n < 0;  c : ¬l < 9  ⊢ False -/ omega
  simp only [sum_sigma']
  --> ⊢ ∑ p ∈ range nM_4, g p = ∑ x ∈ (range 80).sigma fun a => (range (2 * a + 1)).sigma fun a_1 => range (oNr_4 a), g (oIx_4 x.fst x.snd.fst x.snd.snd)
  refine sum_nbij' (fun p => ⟨lOf (oMu_4 p), oMu_4 p - lOf (oMu_4 p) * lOf (oMu_4 p), rN_4 (oP_4 p)⟩) (fun s => oIx_4 s.1 s.2.1 s.2.2) ?_ ?_ ?_ ?_ ?_ <;> simp only [mem_sigma, mem_range]
  --> ⊢ ∀ a < nM_4, lOf (oMu_4 a) < 80 ∧ oMu_4 a - lOf (oMu_4 a) * lOf (oMu_4 a) < 2 * lOf (oMu_4 a) + 1 ∧ rN_4 (oP_4 a) < oNr_4 (lOf (oMu_4 a))
  · intro p h; obtain ⟨a, b, -⟩ := ob_ok H h; have := (lOf_spec _ a).2.2.1; /-> p : ℕ;  h : p < nM_4;  a : oMu_4 p < 289;  b : lOf (oMu_4 p) < 9;  this : oMu_4 p ≤ lOf (oMu_4 p) * lOf (oMu_4 p) + 2 * lOf (oMu_4 p)  ⊢ lOf (oMu_4 p) < 80 ∧ oMu_4 p - lOf (oMu_4 p) * lOf (oMu_4 p) < 2 * lOf (oMu_4 p) + 1 ∧ rN_4 (oP_4 p) < oNr_4 (lOf (oMu_4 p)) -/ exact ⟨by omega, by omega, (H.2.2.1 p h).2.2.1⟩
  --> ⊢ ∀ (a : (_ : ℕ) × (_ : ℕ) × ℕ), a.fst < 80 ∧ a.snd.fst < 2 * a.fst + 1 ∧ a.snd.snd < oNr_4 a.fst → oIx_4 a.fst a.snd.fst a.snd.snd < nM_4
  · exact fun s h => (H.2.2.2.1 _ (L h.2.2) _ h.2.1 _ h.2.2).1
  --> ⊢ ∀ a < nM_4, oIx_4 (lOf (oMu_4 a)) (oMu_4 a - lOf (oMu_4 a) * lOf (oMu_4 a)) (rN_4 (oP_4 a)) = a
  · exact fun p h => (H.2.2.1 p h).2.2.2.1
  --> ⊢ ∀ (a : (_ : ℕ) × (_ : ℕ) × ℕ), a.fst < 80 ∧ a.snd.fst < 2 * a.fst + 1 ∧ a.snd.snd < oNr_4 a.fst → ⟨lOf (oMu_4 (oIx_4 a.fst a.snd.fst a.snd.snd)), ⟨oMu_4 (oIx_4 a.fst a.snd.fst a.snd.snd) - lOf (oMu_4 (oIx_4 a.fst a.snd.fst a.snd.snd)) * lOf (oMu_4 (oIx_4 a.fst a.snd.fst a.snd.snd)), rN_4 (oP_4 (oIx_4 a.fst a.snd.fst a.snd.snd))⟩⟩ = a
  · rintro ⟨l, k, n⟩ ⟨-, b, c⟩; obtain ⟨-, x, y⟩ := H.2.2.2.1 l (L c) k b n c
    --> l k n : ℕ;  b : ⟨l, ⟨k, n⟩⟩.snd.fst < 2 * ⟨l, ⟨k, n⟩⟩.fst + 1
    --> c : ⟨l, ⟨k, n⟩⟩.snd.snd < oNr_4 ⟨l, ⟨k, n⟩⟩.fst;  x : oMu_4 (oIx_4 l k n) = l * l + k
    --> y : rN_4 (oP_4 (oIx_4 l k n)) = n
    --> ⊢ ⟨lOf (oMu_4 (oIx_4 ⟨l, ⟨k, n⟩⟩.fst ⟨l, ⟨k, n⟩⟩.snd.fst ⟨l, ⟨k, n⟩⟩.snd.snd)), ⟨oMu_4 (oIx_4 ⟨l, ⟨k, n⟩⟩.fst ⟨l, ⟨k, n⟩⟩.snd.fst ⟨l, ⟨k, n⟩⟩.snd.snd) - lOf (oMu_4 (oIx_4 ⟨l, ⟨k, n⟩⟩.fst ⟨l, ⟨k, n⟩⟩.snd.fst ⟨l, ⟨k, n⟩⟩.snd.snd)) * lOf (oMu_4 (oIx_4 ⟨l, ⟨k, n⟩⟩.fst ⟨l, ⟨k, n⟩⟩.snd.fst ⟨l, ⟨k, n⟩⟩.snd.snd)), rN_4 (oP_4 (oIx_4 ⟨l, ⟨k, n⟩⟩.fst ⟨l, ⟨k, n⟩⟩.snd.fst ⟨l, ⟨k, n⟩⟩.snd.snd))⟩⟩ = ⟨l, ⟨k, n⟩⟩
    dsimp only at b c ⊢; /-> b : k < 2 * l + 1;  c : n < oNr_4 l  ⊢ ⟨lOf (oMu_4 (oIx_4 l k n)), ⟨oMu_4 (oIx_4 l k n) - lOf (oMu_4 (oIx_4 l k n)) * lOf (oMu_4 (oIx_4 l k n)), rN_4 (oP_4 (oIx_4 l k n))⟩⟩ = ⟨l, ⟨k, n⟩⟩ -/ rw [x, y, (mu_lk (L c) b).1, Nat.add_sub_cancel_left]
  --> ⊢ ∀ a < nM_4, g a = g (oIx_4 (lOf (oMu_4 a)) (oMu_4 a - lOf (oMu_4 a) * lOf (oMu_4 a)) (rN_4 (oP_4 a)))
  · exact fun p h => by rw [(H.2.2.1 p h).2.2.2.1]
theorem ob_chan {f : Space → ℝ} (t : Trial f) {l m} (h : LM l m) : ∃ w, Chn l m w ∧ (∑ n ∈ range (oNr_4 l), (oEps_4 l n + oKs_4^2/2) * bw 1 (orf l m 0 n) f ^ 2) +
    ∑ j ∈ range (80 - l), oKs_4 * (80 - l - j) * bw 0 (sturmian oKs_4 (l, m, j)) f ^ 2 ≤ (81 * oKs_4 - 31) * (2 * bw 0 w f - bw 0 w w) := by
  obtain ⟨k, P⟩ := H.2.2.2.2.2.2.1; have k0 : 0 < oKs_4 := by linarith
  --> k : 10.34 ≤ oKs_4
  --> P : ∀ l < 9, psd (oNr_4 l + (80 - l)) fun i j => (81 * oKs_4 - 31) * (2 * oD_4 l i j - ∑ k ∈ range (oNr_4 l + (80 - l)), oD_4 l k i * oGD_4 l k j) - if i = j then if i < oNr_4 l then oEps_4 l i + oKs_4 ^ 2 / 2 else oKs_4 * (80 - ↑l - ↑(i - oNr_4 l)) else 0
  by_cases c : l < 9; swap
  --> c : ¬l < 9
  · rw [oNr_4, if_neg c, sum_range_zero]; simp only [zero_add]; refine chan_big t h k0 fun j => ?_
    --> j : ℕ  ⊢ oKs_4 * (80 - ↑l - ↑j) ≤ 81 * oKs_4 - 31
    have : (9:ℝ) ≤ l := by exact_mod_cast not_lt.1 c
    nlinarith [j.cast_nonneg (α := ℝ)]
  --> c : l < 9
  have b (n j) : bw 0 (orf l m 1 n) (sturmian oKs_4 (l, m, j)) = oB_4 l j n := by
    rw [stu_sm h, orf, rfn, bw_ll (fun _ _ => sbs_tr _ _ _ p28) (fun _ _ => sbs_tr _ _ _ k0)]; refine rc fun i _ => ?_
    --> i : ℕ;  x✝ : i < 35 - l
    --> ⊢ ∑ j_1 ∈ range (j + 1), oR_4 l n i * ((2 * oKs_4) ^ (l + 1) * √(↑j.factorial / ↑(j + 2 * l + 1).factorial) * (alt j_1 * ↑((j + 2 * l + 1).choose (j - j_1)) / ↑j_1.factorial * (2 * oKs_4) ^ j_1)) * bw 0 (sbs l m (i + 1) 28) (sbs l m j_1 oKs_4) = oR_4 l n i * oSt_4 l j i
    rw [oSt_4, mul_sum, mul_sum]; refine rc fun k _ => ?_
    --> k : ℕ;  x✝ : k < j + 1
    --> ⊢ oR_4 l n i * (… * (alt k * ↑((j + 2 * l + 1).choose (j - k)) / ↑k.factorial * (2 * oKs_4) ^ k)) * bw 0 (sbs l m (i + 1) 28) (sbs l m k oKs_4) = oR_4 l n i * ((2 * oKs_4) ^ (l + 1) * √(↑j.factorial / ↑(j + 2 * l + 1).factorial) * (alt k * ↑((j + 2 * l + 1).choose (j - k)) / ↑k.factorial * (2 * oKs_4) ^ k * (↑(k + i + 2 * l + 2).factorial / (oKs_4 + 28) ^ (k + i + 2 * l + 3))))
    rw [bw_sbs h h p28 k0, if_pos ⟨rfl, rfl⟩, show i+1+k+2*l+1+0 = k+i+2*l+2 by ring, add_comm (28:ℝ)]; /-> ⊢ … * (↑(k + i + 2 * l + 2).factorial / (oKs_4 + 28) ^ (k + i + 2 * l + 2 + 1)) = … -/ simp only [mul_assoc]
  obtain ⟨w, C, e⟩ := chan_psd (l := l) (m := m) (n := oNr_4 l + (80 - l)) (u := fun i => if i < oNr_4 l then orf l m 1 i else sturmian oKs_4 (l, m, i - oNr_4 l)) (Γ := oGam_4 l) (D := oD_4 l) t
    (fun i _ => by split_ifs; exacts [rf_ch .., stu_ch h k0 _]) (fun i hi j hj => by
      --> i : ℕ;  hi : i < oNr_4 l + (80 - l);  j : ℕ;  hj : j < oNr_4 l + (80 - l)
      --> ⊢ bw 0 (if i < oNr_4 l then orf l m 1 i else sturmian oKs_4 (l, m, i - oNr_4 l)) (if j < oNr_4 l then orf l m 1 j else sturmian oKs_4 (l, m, j - oNr_4 l)) = oGam_4 l i j
      rw [oGam_4, min_eq_left (by omega), min_eq_left (by omega)]
      --> ⊢ … = if i < oNr_4 l then if j < oNr_4 l then oMom_4 2 l i j else oB_4 l (j - oNr_4 l) i else if j < oNr_4 l then oB_4 l (i - oNr_4 l) j else if i = j then 1 else 0
      by_cases x : i < oNr_4 l <;> by_cases y : j < oNr_4 l <;> simp only [x, y, if_true, if_false]
      --> x : i < oNr_4 l;  y : j < oNr_4 l  ⊢ bw 0 (orf l m 1 i) (orf l m 1 j) = oMom_4 2 l i j
      exacts [bw_rf h 1 0 _ _, b _ _, (bw_sy ..).trans (b _ _), (stu_on h k0 _ _).trans (if_congr (by omega) rfl rfl)]) (P l c)
  --> w : Space → ℝ;  C : Chn l m w
  --> e : ∑ i ∈ range (oNr_4 l + (80 - l)), (if i < oNr_4 l then oEps_4 l i + oKs_4 ^ 2 / 2 else oKs_4 * (80 - ↑l - ↑(i - oNr_4 l))) * bw 0 (if i < oNr_4 l then orf l m 1 i else sturmian oKs_4 (l, m, i - oNr_4 l)) f ^ 2 ≤ (81 * oKs_4 - 31) * (2 * bw 0 w f - bw 0 w w)
  refine ⟨w, C, Eq.trans_le ?_ e⟩; rw [sum_range_add]; refine congrArg₂ _ (rc fun i x => ?_) (rc fun i _ => ?_)
  --> i : ℕ;  x : i < oNr_4 l
  --> ⊢ (oEps_4 l i + oKs_4 ^ 2 / 2) * bw 1 (orf l m 0 i) f ^ 2 = (if i < oNr_4 l then oEps_4 l i + oKs_4 ^ 2 / 2 else oKs_4 * (80 - ↑l - ↑(i - oNr_4 l))) * bw 0 (if i < oNr_4 l then orf l m 1 i else sturmian oKs_4 (l, m, i - oNr_4 l)) f ^ 2
  · rw [if_pos x, if_pos x, orf, orf, rf_one]
  --> i : ℕ;  x✝ : i < 80 - l
  --> ⊢ oKs_4 * (80 - ↑l - ↑i) * bw 0 (sturmian oKs_4 (l, m, i)) f ^ 2 = (if oNr_4 l + i < oNr_4 l then oEps_4 l (oNr_4 l + i) + oKs_4 ^ 2 / 2 else oKs_4 * (80 - ↑l - ↑(oNr_4 l + i - oNr_4 l))) * bw 0 (if oNr_4 l + i < oNr_4 l then orf l m 1 (oNr_4 l + i) else sturmian oKs_4 (l, m, oNr_4 l + i - oNr_4 l)) f ^ 2
  · rw [if_neg (by omega), if_neg (by omega), Nat.add_sub_cancel_left]
variable {B : Frame} (he : ∀ p < nM_4, B.e p = ob p) (ho : Orth B nM_4)
include he
theorem fr_eps : EpsBound B nM_4 oE_4 := by
  have e0 : oE_4 nM_4 = -(oKs_4^2/2) := if_neg (lt_irrefl _)
  refine ⟨fun p h => by rw [e0]; exact if_neg (by omega), fun f t => ?_⟩
  --> f : Space → ℝ;  t : Trial f
  --> ⊢ (oE_4 nM_4 * ∫ (x : Space), f x ^ 2) + ∑ p ∈ range nM_4, (oE_4 p - oE_4 nM_4) * (∫ (x : Space), B.e p x * f x) ^ 2 ≤ form₁ (fun x => -31 / ‖x‖) f f
  have k := H.2.2.2.2.2.2.1.1
  --> k : 10.34 ≤ oKs_4
  have a := shells_tr (κ := oKs_4) t (by linarith) 80
  --> a : (-(oKs_4 ^ 2 / 2) * ∫ (x : Space), f x ^ 2) - ∑ l ∈ range 80, ∑ k ∈ range (2 * l + 1), ∑ j ∈ range (80 - l), oKs_4 * (↑80 - ↑l - ↑j) * bw 0 (sturmian oKs_4 (l, ↑k - ↑l, j)) f ^ 2 + (oKs_4 * (↑80 + 1) - 31) * bw 0 f f ≤ form₁ (fun x => -31 / ‖x‖) f f
  have b := chan_sum (n := 80) t (by linarith) fun l _ k hk => ob_chan H t (LMk hk)
  --> b : ∑ l ∈ range 80, ∑ k ∈ range (2 * l + 1), (∑ n ∈ range (oNr_4 l), (oEps_4 l n + oKs_4 ^ 2 / 2) * bw 1 (orf l (↑k - ↑l) 0 n) f ^ 2 + ∑ j ∈ range (80 - l), oKs_4 * (80 - ↑l - ↑j) * bw 0 (sturmian oKs_4 (l, ↑k - ↑l, j)) f ^ 2) ≤ (81 * oKs_4 - 31) * bw 0 f f
  simp only [sum_add_distrib] at b; simp only [Nat.cast_ofNat] at a
  --> b : ∑ x ∈ range 80, ∑ x_1 ∈ range (2 * x + 1), ∑ n ∈ range (oNr_4 x), (oEps_4 x n + oKs_4 ^ 2 / 2) * bw 1 (orf x (↑x_1 - ↑x) 0 n) f ^ 2 + ∑ x ∈ range 80, ∑ x_1 ∈ range (2 * x + 1), ∑ j ∈ range (80 - x), oKs_4 * (80 - ↑x - ↑j) * bw 0 (sturmian oKs_4 (x, ↑x_1 - ↑x, j)) f ^ 2 ≤ (81 * oKs_4 - 31) * bw 0 f f
  --> a : … - ∑ x ∈ range 80, ∑ x_1 ∈ range (2 * x + 1), ∑ x_2 ∈ range (80 - x), oKs_4 * (80 - ↑x - ↑x_2) * bw 0 (sturmian oKs_4 (x, ↑x_1 - ↑x, x_2)) f ^ 2 + (oKs_4 * (80 + 1) - 31) * bw 0 f f ≤ form₁ (fun x => -31 / ‖x‖) f f
  have c : ∑ p ∈ range nM_4, (oE_4 p - oE_4 nM_4) * (∫ x, B.e p x * f x)^2 = ∑ l ∈ range 80, ∑ k ∈ range (2*l+1), ∑ n ∈ range (oNr_4 l), (oEps_4 l n + oKs_4^2/2) * bw 1 (orf l (k - l) 0 n) f ^ 2 := by
    rw [ob_sum H]; refine rc fun l _ => rc fun k b => rc fun n h => ?_
    --> l : ℕ;  x✝ : l < 80;  k : ℕ;  b : k < 2 * l + 1;  n : ℕ;  h : n < oNr_4 l
    --> ⊢ (oE_4 (oIx_4 l k n) - oE_4 nM_4) * (∫ (x : Space), B.e (oIx_4 l k n) x * f x) ^ 2 = …
    have L : l < 9 := by by_contra c; rw [oNr_4, if_neg c] at h; omega
    obtain ⟨z, x, y⟩ := H.2.2.2.1 l L k b n h
    --> z : oIx_4 l k n < nM_4;  x : oMu_4 (oIx_4 l k n) = l * l + k;  y : rN_4 (oP_4 (oIx_4 l k n)) = n
    rw [e0, he _ z, ob_ix H L b h, bw_one, oE_4, if_pos z, x, y, (mu_lk L b).1, sub_neg_eq_add]
  rw [c, e0]; /-> ⊢ (-(oKs_4 ^ 2 / 2) * ∫ (x : Space), f x ^ 2) + ∑ l ∈ range 80, ∑ k ∈ range (2 * l + 1), ∑ n ∈ range (oNr_4 l), (oEps_4 l n + oKs_4 ^ 2 / 2) * bw 1 (orf l (↑k - ↑l) 0 n) f ^ 2 ≤ form₁ (fun x => -31 / ‖x‖) f f -/ linarith
theorem fr_oh (p) (h : p < nM_4) (x : Space) (x0 : x ≠ 0) : B.e p x = oh p x := by
  rw [he p h, oh, (H.2.2.1 p h).2.1]; refine rc fun a _ => congrArg _ ?_
  --> a : ℕ;  x✝ : a < 35 - lOf (oMu_4 p)
  --> ⊢ (fun i => sbs (lOf (oMu_4 p)) (mI (oMu_4 p)) (i + 0) 28) a x = yo (oMu_4 p) (a + lOf (oMu_4 p) + 1) x
  have := norm_ne_zero_iff.2 x0
  --> this : ‖x‖ ≠ 0
  rw [add_right_comm, yo_eq (ob_ok H h).1, ro, pow_succ, mul_div_cancel_right₀ _ this]; /-> ⊢ … = Y (oMu_4 p) x * (‖x‖ ^ a * Real.exp (-28 * ‖x‖)) -/ rfl
theorem fr_par : Parity B nM_4 oLab_4 := fun p h k x => by
  --> ⊢ B.e p (G.refl k x) = (-1) ^ (oLab_4 p / 2 ^ ↑k) * B.e p x
  have e : oLab_4 p = yLab (oMu_4 p) := H.2.2.2.2.2.2.2.2.2.2.1 p h
  have sb (i y) : sbs (lOf (oMu_4 p)) (mI (oMu_4 p)) i 28 y = Y (oMu_4 p) y * (‖y‖^i * Real.exp (-28 * ‖y‖)) := rfl
  rw [he p h, e]; simp only [ob, orf, rfn, sm, mul_sum, sb, Y_refl (ob_ok H h).1, refl_norm]; /-> ⊢ ∑ x_1 ∈ range (35 - lOf (oMu_4 p)), oR_4 (lOf (oMu_4 p)) (rN_4 (oP_4 p)) x_1 * ((-1) ^ (yLab (oMu_4 p) / 2 ^ ↑k) * Y (oMu_4 p) x * (‖x‖ ^ (x_1 + 0) * Real.exp (-28 * ‖x‖))) = ∑ i ∈ range (35 - lOf (oMu_4 p)), (-1) ^ (yLab (oMu_4 p) / 2 ^ ↑k) * (oR_4 (lOf (oMu_4 p)) (rN_4 (oP_4 p)) i * (Y (oMu_4 p) x * (‖x‖ ^ (i + 0) * Real.exp (-28 * ‖x‖)))) -/ exact rc fun _ _ => by ring
include ho
theorem fr_one : OneBody B fun p k => if p < nQ_4 then oH_4 p k else 0 := by
  refine ⟨fun p q h => ho p q (k5 H h).1, fun k h => ⟨og k, ?_, fun p => ?_⟩⟩ <;> obtain ⟨a, a4, b, c⟩ := k5 H h
  --> k : ℕ;  h : k < 5;  a : k < nM_4;  a4 : oMu_4 k < 4;  b : lOf (oMu_4 k) < 2
  --> c : rN_4 (oP_4 k) < 2 - lOf (oMu_4 k)  ⊢ Act1 (B.e k) (og k)
  · rw [he k a]; /-> ⊢ Act1 (ob k) (og k) -/ exact ⟨ob_tr k, (og_ch k).tr.memLp, fun x z => ⟨(ob_h H h x z).cd, (ob_h H h x z).eq⟩⟩
  --> k : ℕ;  h : k < 5;  p : ℕ;  a : k < nM_4;  a4 : oMu_4 k < 4;  b : lOf (oMu_4 k) < 2
  --> c : rN_4 (oP_4 k) < 2 - lOf (oMu_4 k)
  --> ⊢ ∫ (x : Space), B.e p x * og k x = (fun p k => if p < nQ_4 then oH_4 p k else 0) p k
  dsimp only; have sz := H.2.2.2.2.1.2.1; by_cases hp : p < nM_4
  --> sz : nQ_4 ≤ nM_4;  hp : p < nM_4
  --> ⊢ ∫ (x : Space), B.e p x * og k x = if p < nQ_4 then oH_4 p k else 0
  · rw [he p hp, ← bw_one, ob_g H hp h]; split_ifs with q; /-> q : p < nQ_4  ⊢ oH_4 p k = oH_4 p k -/ rfl
    --> q : ¬p < nQ_4  ⊢ oH_4 p k = 0
    have := (H.2.2.1 p hp).2.2.2.2; rw [if_neg q] at this; /-> this : 4 ≤ oMu_4 p -/ exact if_neg (by omega)
  --> sz : nQ_4 ≤ nM_4;  hp : ¬p < nM_4
  --> ⊢ ∫ (x : Space), B.e p x * og k x = if p < nQ_4 then oH_4 p k else 0
  have lin (n c l m) (M : Mat) : ∫ x, B.e p x * sm n c (fun j => rfn l m 0 (M j)) x = ∑ j ∈ range n, c j * ∫ x, B.e p x * rfn l m 0 (M j) x :=
    ((Ev.sum fun j _ => (ev2 (B.ok.1 p) (rf_tr l m 0 (M j)).memLp).mul (c j)).to (fun x => by rw [sm, mul_sum]; exact rc fun _ _ => by ring) rfl).2
  rw [if_neg (by omega), og, lin]; refine rz fun j hj => mul_eq_zero_of_right _ ?_
  --> j : ℕ;  hj : j < 2 - lOf (oMu_4 k)
  --> ⊢ ∫ (x : Space), B.e p x * rfn (lOf (oMu_4 k)) (mI (oMu_4 k)) 0 (oRaw_4 (lOf (oMu_4 k)) (j + (2 - lOf (oMu_4 k)))) x = 0
  obtain ⟨m, l, -⟩ := ob_ok H a; obtain ⟨-, s1, s2, -⟩ := lOf_spec _ m; have d := (H.2.1 _ b).1
  --> m : oMu_4 k < 289;  l : lOf (oMu_4 k) < 9;  s1 : lOf (oMu_4 k) * lOf (oMu_4 k) ≤ oMu_4 k
  --> s2 : oMu_4 k ≤ lOf (oMu_4 k) * lOf (oMu_4 k) + 2 * lOf (oMu_4 k)
  --> d : 2 * (2 - lOf (oMu_4 k)) ≤ oNr_4 (lOf (oMu_4 k))
  refine bf_ker (v := fun j => ∫ x, B.e p x * rfn (lOf (oMu_4 k)) (mI (oMu_4 k)) 0 (oRaw_4 (lOf (oMu_4 k)) j) x) (oC_on H l) (fun n hn => ?_) (by omega)
  --> n : ℕ;  hn : n < oNr_4 (lOf (oMu_4 k))
  --> ⊢ ∑ j ∈ range (oNr_4 (lOf (oMu_4 k))), oC_4 (lOf (oMu_4 k)) n j * ∫ (x : Space), B.e p x * rfn (lOf (oMu_4 k)) (mI (oMu_4 k)) 0 (oRaw_4 (lOf (oMu_4 k)) j) x = 0
  have kk : oMu_4 k - lOf (oMu_4 k) * lOf (oMu_4 k) < 2 * lOf (oMu_4 k) + 1 := by omega
  have z := (H.2.2.2.1 _ l _ kk n hn).1
  --> z : oIx_4 (lOf (oMu_4 k)) (oMu_4 k - lOf (oMu_4 k) * lOf (oMu_4 k)) n < nM_4
  have o := ho p _ z; rw [if_neg (by omega), he _ z, ob_ix H l kk hn, ← (mu_lk l kk).2, Nat.add_sub_cancel' s1, orf_raw, lin] at o; /-> o : ∑ j ∈ range (oNr_4 (lOf (oMu_4 k))), oC_4 (lOf (oMu_4 k)) n j * ∫ (x : Space), B.e p x * rfn (lOf (oMu_4 k)) (mI (oMu_4 k)) 0 (oRaw_4 (lOf (oMu_4 k)) j) x = 0 -/ exact o
theorem fr_vb : VBound B (parR_4 0) := fun c y => by
  --> ⊢ Integrable (fun x => (wu (x, y) * ∑ p ∈ range 5, c p * B.e p x) ^ 2) volume ∧ ∫ (x : Space), (wu (x, y) * ∑ p ∈ range 5, c p * B.e p x) ^ 2 ≤ parR_4 0 * ∑ p ∈ range 5, c p ^ 2
  have e (x) : ∑ p ∈ range 5, c p * B.e p x = sm 5 c ob x := rc fun p h => by rw [he p (k5 H h).1]
  have n := Orth.sq (fr_one H he ho).1 c; simp only [e] at n ⊢
  --> n : ∫ (x : Space), sm 5 c ob x ^ 2 = ∑ p ∈ range 5, c p ^ 2
  --> ⊢ Integrable (fun x => (wu (x, y) * sm 5 c ob x) ^ 2) volume ∧ ∫ (x : Space), (wu (x, y) * sm 5 c ob x) ^ 2 ≤ parR_4 0 * ∑ p ∈ range 5, c p ^ 2
  have T := fun p (_ : p < 5) => ob_tr p; have S := fun p (_ : p < 5) => (og_ch p).tr
  --> T : ∀ p < 5, Trial (ob p);  S : ∀ p < 5, Trial (og p)
  obtain ⟨a, b⟩ := vb_gen (sm_tr (c := c) T) (sm_tr (c := c) S) (fun x z => HJ.sum fun k h => (ob_h H h x z).mul _) y
  --> a : Integrable (fun x => (wu (x, y) * sm 5 c ob x) ^ 2) volume
  --> b : ∫ (x : Space), (wu (x, y) * sm 5 c ob x) ^ 2 ≤ (15.5 * ∫ (x : Space), sm 5 c ob x ^ 2) + bw 1 (sm 5 c ob) (sm 5 c og) / 31 + bw 0 (sm 5 c ob) (sm 5 c ob)
  refine ⟨a, b.trans ?_⟩
  --> ⊢ (15.5 * ∫ (x : Space), sm 5 c ob x ^ 2) + bw 1 (sm 5 c ob) (sm 5 c og) / 31 + bw 0 (sm 5 c ob) (sm 5 c ob) ≤ parR_4 0 * ∑ p ∈ range 5, c p ^ 2
  have p := bf_psd H.2.2.2.2.2.1 c; rw [bf_add, bf_sub, bf_sub, bf_dg, bf_dg, bf_div, ← mul_sum, ← mul_sum] at p
  --> p : 0 ≤ 16 * ∑ i ∈ range 5, c i ^ 2 - bf 5 oH_4 c c / 31 - bf 5 (fun p q => if oMu_4 p = oMu_4 q then oMom_4 0 (lOf (oMu_4 q)) (rN_4 (oP_4 p)) (rN_4 (oP_4 q)) else 0) c c + (parR_4 0 - 31.5) * ∑ i ∈ range 5, c i ^ 2
  have u : bw 1 (sm 5 c ob) (sm 5 c og) = bf 5 oH_4 c c := (bw_ll T S ..).trans (bf_cg fun i a j b => ob_g H (k5 H a).1 b)
  have v : bw 0 (sm 5 c ob) (sm 5 c ob) = bf 5 (fun p q => if oMu_4 p = oMu_4 q then oMom_4 0 (lOf (oMu_4 q)) (rN_4 (oP_4 p)) (rN_4 (oP_4 q)) else 0) c c := (bw_ll T T ..).trans (bf_cg fun i a j b => by
    --> i : ℕ;  a : i < 5;  j : ℕ;  b : j < 5
    --> ⊢ bw 0 (ob i) (ob j) = if oMu_4 i = oMu_4 j then oMom_4 0 (lOf (oMu_4 j)) (rN_4 (oP_4 i)) (rN_4 (oP_4 j)) else 0
    split_ifs with e
    --> e : oMu_4 i = oMu_4 j
    --> ⊢ bw 0 (ob i) (ob j) = oMom_4 0 (lOf (oMu_4 j)) (rN_4 (oP_4 i)) (rN_4 (oP_4 j))
    · unfold ob; rw [e]; /-> ⊢ bw 0 (orf (lOf (oMu_4 j)) (mI (oMu_4 j)) 0 (rN_4 (oP_4 i))) (orf (lOf (oMu_4 j)) (mI (oMu_4 j)) 0 (rN_4 (oP_4 j))) = … -/ exact orf_0 (ob_ok H (k5 H b).1).2.2 _ _
    --> e : ¬oMu_4 i = oMu_4 j  ⊢ bw 0 (ob i) (ob j) = 0
    · exact ob_ne H (k5 H a).1 (k5 H b).1 e (ob_ch _) 0)
  rw [n, u, v]; /-> ⊢ 15.5 * ∑ p ∈ range 5, c p ^ 2 + bf 5 oH_4 c c / 31 + bf 5 (fun p q => if oMu_4 p = oMu_4 q then oMom_4 0 (lOf (oMu_4 q)) (rN_4 (oP_4 p)) (rN_4 (oP_4 q)) else 0) c c ≤ parR_4 0 * ∑ p ∈ range 5, c p ^ 2 -/ linarith
end I4
end
end

-- Module Eri4
def Eri4.Facts : Prop :=
  (∀ «p» : ℕ, «p» < Numerics.«nM_4» → (∀ «q» : ℕ, «q» < Numerics.«nM_4» → (((Numerics.«triP_4» (Numerics.«eU_4» «p» «q»)) = (max (Numerics.«oP_4» «p») (Numerics.«oP_4» «q»))) ∧ ((Numerics.«triQ_4» (Numerics.«eU_4» «p» «q»)) = (min (Numerics.«oP_4» «p») (Numerics.«oP_4» … (the rest restates the numerics in Lean)
section

end

-- Module Face4
section
open Finset Filter Topology Numerics G
noncomputable section
namespace I4
def hh (p k : ℕ) : ℝ := if p < nQ_4 then oH_4 p k else 0
def bW (l A : ℕ) : Mat := fun p q => if p < nM_4 ∧ q < nM_4 ∧ pLab_4 p q = l then (bS_4 p q A : ℝ) - 33554432 else 0
def dot (X Y : Mat) : ℝ := ∑ p ∈ range nM_4, ∑ q ∈ range nM_4, X p q * Y p q
/-- All that the many-body argument uses about the one- and two-particle integrals. -/
structure Face where
  B : Frame
  T : ℕ → ℕ → Mat
  R : ℕ → ℕ → ℕ → Mat
  mask : MaskOK
  size : 9 ≤ nM_4 ∧ nQ_4 ≤ nM_4 ∧ 5 ≤ nQ_4 ∧ 12 ≤ nA_4
  lab5 : ∀ p < 5, oLab_4 p = lab0 p
  one : OneBody B hh
  eps : EpsBound B nM_4 oE_4
  par : Parity B nM_4 oLab_4
  vb : VBound B (parR_4 0)
  pairs : ∀ l < 8, ∀ g : Mat, ∑ j ∈ range (pN_4 l), g (pP_4 l j) (pQ_4 l j) = ∑ p ∈ range nM_4, ∑ q ∈ range nM_4, if pLab_4 p q = l then g p q else 0
  pair : ∀ l < 8, ∀ j < pN_4 l, pP_4 l j < nM_4 ∧ pQ_4 l j < nM_4 ∧ pLab_4 (pP_4 l j) (pQ_4 l j) = l ∧ pIx_4 (pP_4 l j) (pQ_4 l j) = j
  pk : ∀ k < 2, ∀ l < 8, ∀ j < pNk_4 k l, j < pN_4 l ∧ (pP_4 l j < 5 ∨ pQ_4 l j < 5)
  rep : ∀ a < nAl_4, Rep2 B (T 1 (2*a)) (T 1 (2*a+1))
  swap : ∀ u < 2*nAl_4, ∀ p q, T 1 u q p = alt (alSy_4 (u/2)) * T 1 u p q
  tIe : ∀ c < 3, ∀ u < 2*nAl_4, u % 2 ≤ c → ∀ p < nM_4, ∀ q < nM_4, T c u p q = if pLab_4 p q = alLab_4 (u/2) then hI_4 c u p q else 0
  tH : ∀ c < 3, ∀ u < 2*nAl_4, ∀ v < 2*nAl_4, u % 2 + v % 2 ≤ c → Lim (fun n => ∑ p ∈ range n, ∑ q ∈ range n, T c u p q * T 1 v p q) (hH_4 c u v)
  tUe : ∀ c < 2, ∀ u < 2*nAl_4, u % 2 ≤ c → ∀ S, MulU B (sp S (T c u)) (sp S (T (c+1) u))
  ch : ∀ u < 2*nAl_4, ∀ v < 2*nAl_4, v % 2 = 0 → ∀ t < 5, ∀ x < nQ_4, Lim (fun n => ∑ p ∈ range n, if 5 ≤ p then T 1 u p t * T 1 v p x else 0) (hCh_4 u t v x)
  cb : ∀ u < 2*nAl_4, ∀ v < 2*nAl_4, u % 2 = 0 → v % 2 = 0 → ∀ t < 5, ∀ x < 5, Lim (fun n => ∑ p ∈ range n, if nM_4 ≤ p then T 1 u p t * T 1 v p x else 0) (hCB_4 u t v x)
  r0 : ∀ p < nM_4, ∀ q < nM_4, ∀ S, MulU B (sp S (R 0 p q)) (sp S (dl p q))
  r1 : ∀ p < nM_4, ∀ q < nM_4, ∀ S, MulU B (sp S (dl p q)) (sp S (R 1 p q))
  rV : ∀ l < 8, ∀ i < pN_4 l, ∀ j < pN_4 l, R 0 (pP_4 l i) (pQ_4 l i) (pP_4 l j) (pQ_4 l j) = eV_4 l i j
  bsym : ∀ p < nM_4, ∀ q < nM_4, ∀ a < nA_4, bS_4 p q a ≤ 67108864 ∧ (if a % 2 = 0 then bS_4 p q a = bS_4 q p a else bS_4 p q a + bS_4 q p a = 67108864) ∧ (12 ≤ a ∨ (p < 5 ∧ q < 5) ∨ bS_4 p q a = 33554432)
  wI : ∀ c < 2, ∀ u < 2*nAl_4, ∀ l < 8, ∀ A, dot (bW l A) (T (c+1) u) = bI_4 c u l A
  wU : ∀ l < 8, ∀ A, ∀ p < 9, ∀ q < 9, dot (bW l A) (fun r s => R 1 r s p q) = bU_4 l p q A
  wR : ∀ l < 8, ∀ x : ℕ → ℝ, 0 ≤ ∑ A ∈ range nA_4, ∑ C ∈ range nA_4, x A * x C * (bR_4 l A C - dot (bW l A) fun p q => dot (bW l C) fun r s => R 1 r s p q)
  beta : ∀ k < 2, ∀ X v, HasPot B X v → ∑ s ∈ range 18, ∑ t ∈ range 18, bet_4 k (s/2) (t/2) * X s t ^ 2 ≤ v
end I4
end
end

-- Module Er4
section
open Finset Filter Topology Numerics G MeasureTheory QM
noncomputable section
namespace I4
def oo (p q : ℕ) : F2 := fun z => ob p z.1 * ob q z.2
def RRe (B : Frame) (c p q : ℕ) : Mat := c2 B fun z => oo p q z * Ku (2*c) (z.1 - z.2)
theorem oo_tr (p q) : Trial (oo p q) := (ob_tr p).tensor (ob_tr q)
theorem oo_u (p q) : MemLp (fun z => ‖z.1 - z.2‖ * oo p q z) 2 := mu_l2 (oo_tr p q)
theorem oo_1 (p q) : (fun z => oo p q z * Ku (2*1) (z.1 - z.2)) = fun z => ‖z.1 - z.2‖ * oo p q z := by
  funext z; /-> z : Space × Space  ⊢ oo p q z * Ku (2 * 1) (z.1 - z.2) = ‖z.1 - z.2‖ * oo p q z -/ rw [Ku, mul_one, sq, mul_self_div_self, mul_comm]
theorem RR_sw (B c p q r s) : RRe B c p q r s = RRe B c q p s r := by
  unfold RRe; rw [← c2_swap (B := B) _ r s]; refine congrArg (c2 B · r s) (funext fun z => ?_)
  --> z : Space × Space
  --> ⊢ oo p q z * Ku (2 * c) (z.1 - z.2) = oo q p z.swap * Ku (2 * c) (z.swap.1 - z.swap.2)
  simp only [oo, Ku, Prod.fst_swap, Prod.snd_swap]; /-> ⊢ ob p z.1 * ob q z.2 * (‖z.1 - z.2‖ ^ (2 * c) / ‖z.1 - z.2‖) = ob q z.2 * ob p z.1 * (‖z.2 - z.1‖ ^ (2 * c) / ‖z.2 - z.1‖) -/ rw [norm_sub_rev, mul_comm (ob p _)]
theorem pLab_sy (p q) : pLab_4 p q = pLab_4 q p := by simp only [pLab_4, xr]; /-> ⊢ (oLab_4 p + oLab_4 q) % 2 + 2 * ((oLab_4 p / 2 + oLab_4 q / 2) % 2) + 4 * ((oLab_4 p / 4 + oLab_4 q / 4) % 2) = (oLab_4 q + oLab_4 p) % 2 + 2 * ((oLab_4 q / 2 + oLab_4 p / 2) % 2) + 4 * ((oLab_4 q / 4 + oLab_4 p / 4) % 2) -/ rw [add_comm (oLab_4 p), add_comm (oLab_4 p/2), add_comm (oLab_4 p/4)]
def dn (P Q : ℕ) (g : ℕ → ℝ) := ∑ a ∈ range (35 - rL_4 P), oR_4 (rL_4 P) (rN_4 P) a * ∑ b ∈ range (35 - rL_4 Q), oR_4 (rL_4 Q) (rN_4 Q) b * g (a + rL_4 P + 1 + (b + rL_4 Q + 1))
theorem dn_sy (P Q g) : dn P Q g = dn Q P g := by
  simp only [dn, mul_sum]; rw [sum_comm]; /-> ⊢ ∑ y ∈ range (35 - rL_4 Q), ∑ x ∈ range (35 - rL_4 P), oR_4 (rL_4 P) (rN_4 P) x * (oR_4 (rL_4 Q) (rN_4 Q) y * g (x + rL_4 P + 1 + (y + rL_4 Q + 1))) = ∑ x ∈ range (35 - rL_4 Q), ∑ i ∈ range (35 - rL_4 P), oR_4 (rL_4 Q) (rN_4 Q) x * (oR_4 (rL_4 P) (rN_4 P) i * g (x + rL_4 Q + 1 + (i + rL_4 P + 1))) -/ exact rc fun a _ => rc fun b _ => by rw [add_comm (b + rL_4 P + 1), mul_left_comm]
theorem dn_e (u g) : dn (triP_4 u) (triQ_4 u) g = ∑ i ∈ range 71, eDen_4 u i * g i := by
  simp only [dn, eDen_4, mul_sum, sum_mul]; symm; rw [sum_comm]; refine rc fun a ha => ?_; rw [sum_comm]; refine rc fun b hb => ?_
  --> a : ℕ;  ha : a < 35 - rL_4 (triP_4 u);  b : ℕ;  hb : b < 35 - rL_4 (triQ_4 u)
  --> ⊢ ∑ x ∈ range 71, (if a + rL_4 (triP_4 u) + 1 + (b + rL_4 (triQ_4 u) + 1) = x then oR_4 (rL_4 (triP_4 u)) (rN_4 (triP_4 u)) a * oR_4 (rL_4 (triQ_4 u)) (rN_4 (triQ_4 u)) b else 0) * g x = oR_4 (rL_4 (triP_4 u)) (rN_4 (triP_4 u)) a * (oR_4 (rL_4 (triQ_4 u)) (rN_4 (triQ_4 u)) b * g (a + rL_4 (triP_4 u) + 1 + (b + rL_4 (triQ_4 u) + 1)))
  simp only [ite_mul, zero_mul]; /-> ⊢ (∑ x ∈ range 71, if … then … * g x else 0) = … -/ rw [pick (by omega), mul_assoc]
variable (O : Base) (E : Eri4.Facts) (he : ∀ p < nM_4, O.B.e p = ob p)
include O in
theorem e_pairs (l) (h : l < 8) (g : Mat) : ∑ j ∈ range (pN_4 l), g (pP_4 l j) (pQ_4 l j) = ∑ p ∈ range nM_4, ∑ q ∈ range nM_4, if pLab_4 p q = l then g p q else 0 := by
  have a := O.orb.2.2.2.2.2.2.2.1 l h; have b := O.orb.2.2.2.2.2.2.2.2.1
  --> a : ∀ j < pN_4 l, pP_4 l j < nM_4 ∧ pQ_4 l j < nM_4 ∧ pLab_4 (pP_4 l j) (pQ_4 l j) = l ∧ pIx_4 (pP_4 l j) (pQ_4 l j) = j
  --> b : ∀ p < nM_4, ∀ q < nM_4, pIx_4 p q < pN_4 (pLab_4 p q) ∧ pP_4 (pLab_4 p q) (pIx_4 p q) = p ∧ pQ_4 (pLab_4 p q) (pIx_4 p q) = q
  rw [← sum_product', ← sum_filter]
  --> ⊢ … = ∑ a ∈ range nM_4 ×ˢ range nM_4 with pLab_4 a.1 a.2 = l, g a.1 a.2
  refine sum_nbij' (fun j => (pP_4 l j, pQ_4 l j)) (fun z => pIx_4 z.1 z.2) ?_ ?_ ?_ ?_ fun _ _ => rfl <;> simp only [mem_filter, mem_product, mem_range]
  --> ⊢ ∀ a < pN_4 l, (pP_4 l a < nM_4 ∧ pQ_4 l a < nM_4) ∧ pLab_4 (pP_4 l a) (pQ_4 l a) = l
  · intro j k; have := a j k; /-> j : ℕ;  k : j < pN_4 l;  this : pP_4 l j < nM_4 ∧ pQ_4 l j < nM_4 ∧ pLab_4 (pP_4 l j) (pQ_4 l j) = l ∧ pIx_4 (pP_4 l j) (pQ_4 l j) = j  ⊢ (pP_4 l j < nM_4 ∧ pQ_4 l j < nM_4) ∧ pLab_4 (pP_4 l j) (pQ_4 l j) = l -/ tauto
  --> ⊢ ∀ (a : ℕ × ℕ), (a.1 < nM_4 ∧ a.2 < nM_4) ∧ pLab_4 a.1 a.2 = l → pIx_4 a.1 a.2 < pN_4 l
  · rintro z ⟨⟨p, q⟩, rfl⟩; /-> z : ℕ × ℕ;  p : z.1 < nM_4;  q : z.2 < nM_4;  h : pLab_4 z.1 z.2 < 8;  a : ∀ j < pN_4 (pLab_4 z.1 z.2), pP_4 (pLab_4 z.1 z.2) j < nM_4 ∧ pQ_4 (pLab_4 z.1 z.2) j < nM_4 ∧ pLab_4 (pP_4 (pLab_4 z.1 z.2) j) (pQ_4 (pLab_4 z.1 z.2) j) = pLab_4 z.1 z.2 ∧ pIx_4 (pP_4 (pLab_4 z.1 z.2) j) (pQ_4 (pLab_4 z.1 z.2) j) = j  ⊢ pIx_4 z.1 z.2 < pN_4 (pLab_4 z.1 z.2) -/ exact (b _ p _ q).1
  --> ⊢ ∀ a < pN_4 l, pIx_4 (pP_4 l a) (pQ_4 l a) = a
  · exact fun j k => (a j k).2.2.2
  --> ⊢ ∀ (a : ℕ × ℕ), (a.1 < nM_4 ∧ a.2 < nM_4) ∧ pLab_4 a.1 a.2 = l → (pP_4 l (pIx_4 a.1 a.2), pQ_4 l (pIx_4 a.1 a.2)) = a
  · rintro z ⟨⟨p, q⟩, rfl⟩; /-> z : ℕ × ℕ;  p : z.1 < nM_4;  q : z.2 < nM_4;  h : pLab_4 z.1 z.2 < 8;  a : ∀ j < pN_4 (pLab_4 z.1 z.2), pP_4 (pLab_4 z.1 z.2) j < nM_4 ∧ pQ_4 (pLab_4 z.1 z.2) j < nM_4 ∧ pLab_4 (pP_4 (pLab_4 z.1 z.2) j) (pQ_4 (pLab_4 z.1 z.2) j) = pLab_4 z.1 z.2 ∧ pIx_4 (pP_4 (pLab_4 z.1 z.2) j) (pQ_4 (pLab_4 z.1 z.2) j) = j  ⊢ (pP_4 (pLab_4 z.1 z.2) (pIx_4 z.1 z.2), pQ_4 (pLab_4 z.1 z.2) (pIx_4 z.1 z.2)) = z -/ exact Prod.ext (b _ p _ q).2.1 (b _ p _ q).2.2
include O in
theorem e_dot {l} (h : l < 8) (A) (Y : Mat) : dot (bW l A) Y = ∑ j ∈ range (pN_4 l), bV_4 l A j * Y (pP_4 l j) (pQ_4 l j) := by
  refine Eq.trans ?_ (e_pairs O l h fun p q => ((bS_4 p q A : ℝ) - 33554432) * Y p q).symm
  --> ⊢ dot (bW l A) Y = ∑ p ∈ range nM_4, ∑ q ∈ range nM_4, if pLab_4 p q = l then (↑(bS_4 p q A) - 33554432) * Y p q else 0
  exact rc fun p a => rc fun q b => by simp only [bW, a, b, true_and, ite_mul, zero_mul]
include he in
theorem RR_sy (c) {p q r s} (a : p < nM_4) (b : q < nM_4) (d : r < nM_4) (e : s < nM_4) : RRe O.B c p q r s = RRe O.B c r s p q := by
  simp only [RRe, c2, oo, he _ a, he _ b, he _ d, he _ e]; /-> ⊢ ∫ (z : Space × Space), ob r z.1 * ob s z.2 * (ob p z.1 * ob q z.2 * Ku (2 * c) (z.1 - z.2)) = ∫ (z : Space × Space), ob p z.1 * ob q z.2 * (ob r z.1 * ob s z.2 * Ku (2 * c) (z.1 - z.2)) -/ exact congrArg _ (funext fun z => mul_left_comm _ _ _)
include E
theorem dn_U {p q} (a : p < nM_4) (b : q < nM_4) (g) : dn (oP_4 p) (oP_4 q) g = ∑ i ∈ range 71, eDen_4 (eU_4 p q) i * g i := by
  rw [← dn_e, (E.1 p a q b).1, (E.1 p a q b).2]; rcases le_total (oP_4 p) (oP_4 q) with h | h
  --> h : oP_4 p ≤ oP_4 q  ⊢ dn (oP_4 p) (oP_4 q) g = dn (max (oP_4 p) (oP_4 q)) (min (oP_4 p) (oP_4 q)) g
  · rw [max_eq_right h, min_eq_left h, dn_sy]
  --> h : oP_4 q ≤ oP_4 p  ⊢ dn (oP_4 p) (oP_4 q) g = dn (max (oP_4 p) (oP_4 q)) (min (oP_4 p) (oP_4 q)) g
  · rw [max_eq_left h, min_eq_right h]
include he
theorem RR_e (c) {p q r s} (a : p < nM_4) (b : q < nM_4) (d : r < nM_4) (e : s < nM_4) : RRe O.B c p q r s = eri_4 c p q r s := by
  have k := Ev.sum (n := 35 - rL_4 (oP_4 q)) fun j _ => (Ev.sum (n := 35 - rL_4 (oP_4 s)) fun j' _ => (Ev.sum (n := 35 - rL_4 (oP_4 p)) fun i _ => (Ev.sum (n := 35 - rL_4 (oP_4 r)) fun i' _ =>
    (lv2 O.com (O.mu a).1 (O.mu b).1 (O.mu d).1 (O.mu e).1 (i + rL_4 (oP_4 p) + 1) (j + rL_4 (oP_4 q) + 1) (i' + rL_4 (oP_4 r) + 1) (j' + rL_4 (oP_4 s) + 1) (2*c)).mul
    (oR_4 (rL_4 (oP_4 r)) (rN_4 (oP_4 r)) i')).mul (oR_4 (rL_4 (oP_4 p)) (rN_4 (oP_4 p)) i)).mul (oR_4 (rL_4 (oP_4 s)) (rN_4 (oP_4 s)) j')).mul (oR_4 (rL_4 (oP_4 q)) (rN_4 (oP_4 q)) j)
  rw [RRe, O.cc d e]; refine (k.ae (w := eri_4 c p q r s) ?_ ?_).2
  · filter_upwards [ae3] with z hz
    --> z : Space × Space;  hz : z.1 ≠ 0 ∧ z.2 ≠ 0 ∧ z.1 ≠ z.2  ⊢ (long)
    rw [oo, ← he p a, ← he q b, O.he p a _ hz.1, O.he q b _ hz.2.1]; exact four_sum ..
  clear k
  refine Eq.trans (b := dn (oP_4 q) (oP_4 s) fun j => dn (oP_4 p) (oP_4 r) fun i => ∑ m ∈ range (gN (oMu_4 p) (oMu_4 r)), gC (oMu_4 p) (oMu_4 r) m * gD (oMu_4 q) (oMu_4 s) (gT (oMu_4 p) (oMu_4 r) m) * mom2 (2*c) (lOf (gT (oMu_4 p) (oMu_4 r) m)) i j) (by simp only [dn]) ?_
  --> ⊢ (dn (oP_4 q) (oP_4 s) fun j => dn (oP_4 p) (oP_4 r) fun i => ∑ m ∈ range (gN (oMu_4 p) (oMu_4 r)), gC (oMu_4 p) (oMu_4 r) m * gD (oMu_4 q) (oMu_4 s) (gT (oMu_4 p) (oMu_4 r) m) * mom2 (2 * c) (lOf (gT (oMu_4 p) (oMu_4 r) m)) i j) = eri_4 c p q r s
  simp only [dn_U E a d, dn_U E b e]; rw [two_zs, eri_4]; refine rc fun n hn => ?_
  --> n : ℕ;  hn : n < gN (oMu_4 p) (oMu_4 r)
  --> ⊢ gC (oMu_4 p) (oMu_4 r) n * gD (oMu_4 q) (oMu_4 s) (gT (oMu_4 p) (oMu_4 r) n) * ∑ j ∈ range 71, eDen_4 (eU_4 q s) j * ∑ i ∈ range 71, eDen_4 (eU_4 p r) i * mom2 (2 * c) (lOf (gT (oMu_4 p) (oMu_4 r) n)) i j = if gZ (oMu_4 q) (oMu_4 s) (gT (oMu_4 p) (oMu_4 r) n) = 0 then 0 else gC (oMu_4 p) (oMu_4 r) n * gD (oMu_4 q) (oMu_4 s) (gT (oMu_4 p) (oMu_4 r) n) * eRad_4 c (eU_4 p r) (eU_4 q s) (lOf (gT (oMu_4 p) (oMu_4 r) n))
  have u := E.2.1 p a r d n hn; have v := E.2.1 q b s e
  --> u : eSU_4 (eSl_4 (eU_4 p r) (lOf (gT (oMu_4 p) (oMu_4 r) n))) = eU_4 p r ∧ eSK_4 (eSl_4 (eU_4 p r) (lOf (gT (oMu_4 p) (oMu_4 r) n))) = lOf (gT (oMu_4 p) (oMu_4 r) n) ∧ eSB_4 (lOf (gT (oMu_4 p) (oMu_4 r) n)) + eSO_4 (eSl_4 (eU_4 p r) (lOf (gT (oMu_4 p) (oMu_4 r) n))) = eSl_4 (eU_4 p r) (lOf (gT (oMu_4 p) (oMu_4 r) n))
  --> v : ∀ n < gN (oMu_4 q) (oMu_4 s), eSU_4 (eSl_4 (eU_4 q s) (lOf (gT (oMu_4 q) (oMu_4 s) n))) = eU_4 q s ∧ eSK_4 (eSl_4 (eU_4 q s) (lOf (gT (oMu_4 q) (oMu_4 s) n))) = lOf (gT (oMu_4 q) (oMu_4 s) n) ∧ eSB_4 (lOf (gT (oMu_4 q) (oMu_4 s) n)) + eSO_4 (eSl_4 (eU_4 q s) (lOf (gT (oMu_4 q) (oMu_4 s) n))) = eSl_4 (eU_4 q s) (lOf (gT (oMu_4 q) (oMu_4 s) n))
  generalize gT (oMu_4 p) (oMu_4 r) n = t at u ⊢
  --> t : ℕ
  --> u : eSU_4 (eSl_4 (eU_4 p r) (lOf t)) = eU_4 p r ∧ eSK_4 (eSl_4 (eU_4 p r) (lOf t)) = lOf t ∧ eSB_4 (lOf t) + eSO_4 (eSl_4 (eU_4 p r) (lOf t)) = eSl_4 (eU_4 p r) (lOf t)
  --> ⊢ gC (oMu_4 p) (oMu_4 r) n * gD (oMu_4 q) (oMu_4 s) t * ∑ j ∈ range 71, eDen_4 (eU_4 q s) j * ∑ i ∈ range 71, eDen_4 (eU_4 p r) i * mom2 (2 * c) (lOf t) i j = if gZ (oMu_4 q) (oMu_4 s) t = 0 then 0 else gC (oMu_4 p) (oMu_4 r) n * gD (oMu_4 q) (oMu_4 s) t * eRad_4 c (eU_4 p r) (eU_4 q s) (lOf t)
  split_ifs with z
  --> z : gZ (oMu_4 q) (oMu_4 s) t = 0
  --> ⊢ gC (oMu_4 p) (oMu_4 r) n * gD (oMu_4 q) (oMu_4 s) t * ∑ j ∈ range 71, eDen_4 (eU_4 q s) j * ∑ i ∈ range 71, eDen_4 (eU_4 p r) i * mom2 (2 * c) (lOf t) i j = 0
  · rw [show gD (oMu_4 q) (oMu_4 s) t = 0 from ?_, mul_zero, zero_mul]
    --> ⊢ gD (oMu_4 q) (oMu_4 s) t = 0
    rw [gD]; rw [gZ, sum_eq_zero_iff] at z; refine sum_eq_zero fun m hm => if_neg fun w => ?_
    --> z : ∀ i ∈ range (gN (oMu_4 q) (oMu_4 s)), (if gT (oMu_4 q) (oMu_4 s) i = t then i + 1 else 0) = 0
    --> m : ℕ;  hm : m ∈ range (gN (oMu_4 q) (oMu_4 s));  w : gT (oMu_4 q) (oMu_4 s) m = t  ⊢ False
    have := z m hm; rw [if_pos w] at this; /-> this : m + 1 = 0 -/ omega
  --> z : ¬gZ (oMu_4 q) (oMu_4 s) t = 0
  --> ⊢ gC (oMu_4 p) (oMu_4 r) n * gD (oMu_4 q) (oMu_4 s) t * ∑ j ∈ range 71, eDen_4 (eU_4 q s) j * ∑ i ∈ range 71, eDen_4 (eU_4 p r) i * mom2 (2 * c) (lOf t) i j = gC (oMu_4 p) (oMu_4 r) n * gD (oMu_4 q) (oMu_4 s) t * eRad_4 c (eU_4 p r) (eU_4 q s) (lOf t)
  rw [gZ] at z; obtain ⟨m, hm, w⟩ := exists_ne_zero_of_sum_ne_zero z
  --> z : ¬(∑ n ∈ range (gN (oMu_4 q) (oMu_4 s)), if gT (oMu_4 q) (oMu_4 s) n = t then n + 1 else 0) = 0
  --> m : ℕ;  hm : m ∈ range (gN (oMu_4 q) (oMu_4 s))
  --> w : (if gT (oMu_4 q) (oMu_4 s) m = t then m + 1 else 0) ≠ 0
  replace v := v m (mem_range.1 hm); rw [(ite_ne_right_iff.1 w).1] at v
  --> v : eSU_4 (eSl_4 (eU_4 q s) (lOf t)) = eU_4 q s ∧ eSK_4 (eSl_4 (eU_4 q s) (lOf t)) = lOf t ∧ eSB_4 (lOf t) + eSO_4 (eSl_4 (eU_4 q s) (lOf t)) = eSl_4 (eU_4 q s) (lOf t)
  refine congrArg (fun y : ℝ => gC (oMu_4 p) (oMu_4 r) n * gD (oMu_4 q) (oMu_4 s) t * y) ?_; generalize lOf t = k at u v ⊢
  --> k : ℕ
  --> u : eSU_4 (eSl_4 (eU_4 p r) k) = eU_4 p r ∧ eSK_4 (eSl_4 (eU_4 p r) k) = k ∧ eSB_4 k + eSO_4 (eSl_4 (eU_4 p r) k) = eSl_4 (eU_4 p r) k
  --> v : eSU_4 (eSl_4 (eU_4 q s) k) = eU_4 q s ∧ eSK_4 (eSl_4 (eU_4 q s) k) = k ∧ eSB_4 k + eSO_4 (eSl_4 (eU_4 q s) k) = eSl_4 (eU_4 q s) k
  --> ⊢ ∑ j ∈ range 71, eDen_4 (eU_4 q s) j * ∑ i ∈ range 71, eDen_4 (eU_4 p r) i * mom2 (2 * c) k i j = eRad_4 c (eU_4 p r) (eU_4 q s) k
  have : eRad_4 c (eU_4 p r) (eU_4 q s) k = eRadF_4 c (eSl_4 (eU_4 p r) k) (eSO_4 (eSl_4 (eU_4 q s) k)) := by rw [eRad_4]; split_ifs with h; rw [h, eRadT_4]; /-> h : ¬c = 1  ⊢ … = eRadF_4 c (eSl_4 (eU_4 p r) k) (eSO_4 (eSl_4 (eU_4 q s) k)) -/ rfl
  rw [this]; simp only [eRadF_4, ePot_4, u.1, u.2.1, v.2.2, v.1]; /-> ⊢ … = ∑ x ∈ range 71, (∑ x_1 ∈ range 71, eDen_4 (eU_4 p r) x_1 * mom2 (2 * c) k x_1 x) * eDen_4 (eU_4 q s) x -/ exact rc fun _ _ => mul_comm _ _
theorem e_U {l p q} (h : l < 8) (a : p < nM_4) (b : q < nM_4) (A) : dot (bW l A) (fun r s => RRe O.B 1 r s p q) = ∑ j ∈ range (pN_4 l), eri_4 1 p q (pP_4 l j) (pQ_4 l j) * bV_4 l A j := by
  rw [e_dot O h]; refine rc fun j k => ?_; have u := O.orb.2.2.2.2.2.2.2.1 l h j k
  --> j : ℕ;  k : j < pN_4 l
  --> u : pP_4 l j < nM_4 ∧ pQ_4 l j < nM_4 ∧ pLab_4 (pP_4 l j) (pQ_4 l j) = l ∧ pIx_4 (pP_4 l j) (pQ_4 l j) = j
  --> ⊢ bV_4 l A j * RRe O.B 1 (pP_4 l j) (pQ_4 l j) p q = eri_4 1 p q (pP_4 l j) (pQ_4 l j) * bV_4 l A j
  rw [RR_sy O he 1 u.1 u.2.1 a b, RR_e O E he 1 a b u.1 u.2.1, mul_comm]
omit he in
theorem e_sp {l A} (h : l < 8) (hA : A < nA_4) (g : ℕ → ℝ) : ∑ n ∈ range (bN_4 l A), bV_4 l A (bJ_4 l A n) * g (bJ_4 l A n) = ∑ j ∈ range (pN_4 l), bV_4 l A j * g j := by
  obtain ⟨a, b⟩ := E.2.2.2.2.2.2.2.1 l h A hA
  --> a : ∀ n < bN_4 l A, bJ_4 l A n < pN_4 l ∧ bCnt_4 l A (bJ_4 l A n) = n
  --> b : ∀ j < pN_4 l, bL_4 l A j = 33554432 ∨ bCnt_4 l A j < bN_4 l A ∧ bJ_4 l A (bCnt_4 l A j) = j
  have z (j) (k : bL_4 l A j = 33554432) : bV_4 l A j = 0 := by rw [bV_4, k]; /-> ⊢ ↑33554432 - 33554432 = 0 -/ norm_num
  generalize bJ_4 l A = J at *; generalize bCnt_4 l A = C at *
  --> J C : ℕ → ℕ;  a : ∀ n < bN_4 l A, J n < pN_4 l ∧ C (J n) = n
  --> b : ∀ j < pN_4 l, bL_4 l A j = 33554432 ∨ C j < bN_4 l A ∧ J (C j) = j
  --> ⊢ ∑ n ∈ range (bN_4 l A), bV_4 l A (J n) * g (J n) = ∑ j ∈ range (pN_4 l), bV_4 l A j * g j
  refine sum_of_injOn J (fun x hx y hy e => ?_) (fun x hx => mem_range.2 (a x (mem_range.1 hx)).1) (fun j hj k => ?_) fun _ _ => rfl
  --> x : ℕ;  hx : x ∈ ↑(range (bN_4 l A));  y : ℕ;  hy : y ∈ ↑(range (bN_4 l A));  e : J x = J y  ⊢ x = y
  · rw [← (a x (mem_range.1 hx)).2, e, (a y (mem_range.1 hy)).2]
  --> j : ℕ;  hj : j ∈ range (pN_4 l);  k : j ∉ J '' ↑(range (bN_4 l A))  ⊢ bV_4 l A j * g j = 0
  · rcases b j (mem_range.1 hj) with u | u
    --> u : bL_4 l A j = 33554432
    · rw [z j u, zero_mul]
    --> u : C j < bN_4 l A ∧ J (C j) = j
    · exact (k ⟨_, mem_range.2 u.1, u.2⟩).elim
omit E in
theorem RR_pr (c) {p r} (q s) (a : p < nM_4) (d : r < nM_4) : RRe O.B c p q r s = RRe O.B c r q p s := by
  simp only [RRe, c2, oo, he _ a, he _ d]; refine congrArg _ (funext fun z => ?_)
  --> z : Space × Space
  --> ⊢ ob r z.1 * O.B.e s z.2 * (ob p z.1 * ob q z.2 * Ku (2 * c) (z.1 - z.2)) = ob p z.1 * O.B.e s z.2 * (ob r z.1 * ob q z.2 * Ku (2 * c) (z.1 - z.2))
  generalize ob p z.1 = x; generalize ob r z.1 = y; generalize ob q z.2 = w; /-> x y w : ℝ  ⊢ y * O.B.e s z.2 * (x * w * Ku (2 * c) (z.1 - z.2)) = x * O.B.e s z.2 * (y * w * Ku (2 * c) (z.1 - z.2)) -/ ring
theorem e_N (n) : ∀ p < nM_4, ∀ q < nM_4, ∀ r < nM_4, ∀ s < nM_4, r + s < n → pLab_4 p q = pLab_4 r s → |RRe O.B 1 p q r s * 17592186044416 - ((eNat_4 p q r s : ℝ) - 35184372088832)| ≤ 1 := by
  induction n with
  --> ⊢ ∀ p < nM_4, ∀ q < nM_4, ∀ r < nM_4, ∀ s < nM_4, r + s < 0 → …
  | zero => intros; /-> a✝⁵ : p✝ < nM_4;  a✝⁴ : q✝ < nM_4;  a✝³ : r✝ < nM_4;  a✝² : s✝ < nM_4;  a✝¹ : r✝ + s✝ < 0;  a✝ : pLab_4 p✝ q✝ = pLab_4 r✝ s✝  ⊢ |RRe O.B 1 p✝ q✝ r✝ s✝ * 17592186044416 - (↑(eNat_4 p✝ q✝ r✝ s✝) - 35184372088832)| ≤ 1 -/ omega
  | succ n ih =>
  --> ih : ∀ p < nM_4, ∀ q < nM_4, ∀ r < nM_4, ∀ s < nM_4, r + s < n → pLab_4 p q = pLab_4 r s → |RRe O.B 1 p q r s * 17592186044416 - (↑(eNat_4 p q r s) - 35184372088832)| ≤ 1
  --> ⊢ ∀ p < nM_4, ∀ q < nM_4, ∀ r < nM_4, ∀ s < nM_4, r + s < n + 1 → …
  have K : ∀ p < nM_4, ∀ q ≤ p, ∀ r < nM_4, ∀ s < nM_4, r + s < n+1 → pLab_4 p q = pLab_4 r s → |RRe O.B 1 p q r s * 17592186044416 - ((eriN_4 (tri_4 p q) (pIx_4 r s) : ℝ) - 35184372088832)| ≤ 1 := by
    intro p a q b r c s d e f; have b' := b.trans_lt a
    --> p : ℕ;  a : p < nM_4;  q : ℕ;  b : q ≤ p;  r : ℕ;  c : r < nM_4;  s : ℕ;  d : s < nM_4
    --> e : r + s < n + 1;  f : pLab_4 p q = pLab_4 r s;  b' : q < nM_4
    have v := O.orb.2.2.2.2.2.2.2.2.1 r c s d
    --> v : pIx_4 r s < pN_4 (pLab_4 r s) ∧ pP_4 (pLab_4 r s) (pIx_4 r s) = r ∧ pQ_4 (pLab_4 r s) (pIx_4 r s) = s
    have u := E.2.2.1 p a q (by omega) (pIx_4 r s); rw [f, v.2.1, v.2.2] at u
    --> u : pIx_4 r s < pN_4 (pLab_4 r s) → eSkip_4 p q r s (eriN_4 (tri_4 p q) (pIx_4 r s)) = 1 ∨ |eri_4 1 p q r s * 17592186044416 - (↑(eriN_4 (tri_4 p q) (pIx_4 r s)) - 35184372088832)| ≤ 1
    rcases u v.1 with u | u; swap; /-> u : |eri_4 1 p q r s * 17592186044416 - (↑(eriN_4 (tri_4 p q) (pIx_4 r s)) - 35184372088832)| ≤ 1 -/ rwa [RR_e O E he 1 a b' c d]
    --> u : eSkip_4 p q r s (eriN_4 (tri_4 p q) (pIx_4 r s)) = 1
    rw [eSkip_4] at u; split_ifs at u with z
    --> z : p < r ∧ pLab_4 r q = pLab_4 p s ∧ eriN_4 (tri_4 p q) (pIx_4 r s) = eNat_4 r q p s ∨ q < s ∧ pLab_4 p s = pLab_4 r q ∧ eriN_4 (tri_4 p q) (pIx_4 r s) = eNat_4 p s r q
    --> u : 1 = 1
    rcases z with z | z
    --> z : p < r ∧ pLab_4 r q = pLab_4 p s ∧ eriN_4 (tri_4 p q) (pIx_4 r s) = eNat_4 r q p s
    · rw [z.2.2, RR_pr O he 1 q s a c]; /-> ⊢ |RRe O.B 1 r q p s * 17592186044416 - (↑(eNat_4 r q p s) - 35184372088832)| ≤ 1 -/ exact ih r c q b' p a s d (by omega) z.2.1
    --> z : q < s ∧ pLab_4 p s = pLab_4 r q ∧ eriN_4 (tri_4 p q) (pIx_4 r s) = eNat_4 p s r q
    · rw [z.2.2, RR_sw, RR_pr O he 1 p r b' d, RR_sw]; /-> ⊢ |RRe O.B 1 p s r q * 17592186044416 - (↑(eNat_4 p s r q) - 35184372088832)| ≤ 1 -/ exact ih p a s d r c q b' (by omega) z.2.1
  intro p a q b r c s d e f; rw [eNat_4]; split_ifs with z; /-> p : ℕ;  a : p < nM_4;  q : ℕ;  b : q < nM_4;  r : ℕ;  c : r < nM_4;  s : ℕ;  d : s < nM_4;  e : r + s < n + 1;  f : pLab_4 p q = pLab_4 r s;  z : q ≤ p  ⊢ |RRe O.B 1 p q r s * 17592186044416 - (↑(eriN_4 (tri_4 p q) (pIx_4 r s)) - 35184372088832)| ≤ 1 -/ exact K p a q z r c s d e f
  --> p : ℕ;  a : p < nM_4;  q : ℕ;  b : q < nM_4;  r : ℕ;  c : r < nM_4;  s : ℕ;  d : s < nM_4
  --> e : r + s < n + 1;  f : pLab_4 p q = pLab_4 r s;  z : ¬q ≤ p
  --> ⊢ |RRe O.B 1 p q r s * 17592186044416 - (↑(eriN_4 (tri_4 q p) (pIx_4 s r)) - 35184372088832)| ≤ 1
  rw [RR_sw]; /-> ⊢ |RRe O.B 1 q p s r * 17592186044416 - (↑(eriN_4 (tri_4 q p) (pIx_4 s r)) - 35184372088832)| ≤ 1 -/ exact K q b p (by omega) s d r c (by omega) (by rw [pLab_sy, f, pLab_sy])
theorem e_H {l p q} (h : l < 8) (a : p < nM_4) (b : q ≤ p) (k : pLab_4 p q = l) {A} (hA : A < nA_4) : |bRH_4 (tri_4 p q) A - 17592186044416 * dot (bW l A) (fun r s => RRe O.B 1 r s p q)| ≤ bAbs_4 l A := by
  have t := E.2.2.2.2.1 p a q (by omega)
  --> t : triP_4 (tri_4 p q) = p ∧ triQ_4 (tri_4 p q) = q
  have u (j) (hj : j < pN_4 l) : |eri_4 1 p q (pP_4 l j) (pQ_4 l j) * 17592186044416 - ((eriN_4 (tri_4 p q) j : ℝ) - 35184372088832)| ≤ 1 := by
    have v := O.orb.2.2.2.2.2.2.2.1 l h j hj
    --> v : pP_4 l j < nM_4 ∧ pQ_4 l j < nM_4 ∧ pLab_4 (pP_4 l j) (pQ_4 l j) = l ∧ pIx_4 (pP_4 l j) (pQ_4 l j) = j
    have := e_N O E he _ p a q (b.trans_lt a) _ v.1 _ v.2.1 (Nat.lt_succ_self _) (k.trans v.2.2.1.symm)
    --> this : |RRe O.B 1 p q (pP_4 l j) (pQ_4 l j) * 17592186044416 - (↑(eNat_4 p q (pP_4 l j) (pQ_4 l j)) - 35184372088832)| ≤ 1
    rwa [eNat_4, if_pos b, v.2.2.2, RR_e O E he 1 a (b.trans_lt a) v.1 v.2.1] at this
  have : bRH_4 (tri_4 p q) A = ∑ j ∈ range (pN_4 l), ((eriN_4 (tri_4 p q) j : ℝ) - 35184372088832) * bV_4 l A j := by
    have v := e_sp E h hA fun _ => 1; simp only [mul_one] at v
    --> v : ∑ x ∈ range (bN_4 l A), bV_4 l A (bJ_4 l A x) = ∑ x ∈ range (pN_4 l), bV_4 l A x
    simp only [mul_comm _ (bV_4 _ _ _)]; rw [← e_sp E h hA]
    --> ⊢ bRH_4 (tri_4 p q) A = ∑ n ∈ range (bN_4 l A), bV_4 l A (bJ_4 l A n) * (↑(eriN_4 (tri_4 p q) (bJ_4 l A n)) - 35184372088832)
    have f1 (i j) : eriNT_4 (i * nPair_4 + j) = eriN_4 i j := by rw [eriN_4]
    have f2 (n) : bJT_4 ((l * nA_4 + A) * nPair_4 + n) = bJ_4 l A n := by rw [bJ_4]
    have f3 (n) : bJLT_4 ((l * nA_4 + A) * nPair_4 + n) = bJL_4 l A n := by rw [bJL_4]
    have f4 := E.2.2.2.2.2.2.2.2.1 l h A hA
    --> f4 : ∀ n < bN_4 l A, bJL_4 l A n = bL_4 l A (bJ_4 l A n)
    simp only [bRH_4, t.1, t.2, k, bSum_4, ← v, f1, f2, f3]; generalize eriN_4 (tri_4 p q) = N; generalize bJ_4 l A = J at f4 ⊢; split_ifs with z
    --> N J : ℕ → ℕ;  f4 : ∀ n < bN_4 l A, bJL_4 l A n = bL_4 l A (J n);  z : bN_4 l A = 0
    --> ⊢ 0 = ∑ n ∈ range (bN_4 l A), bV_4 l A (J n) * (↑(N (J n)) - 35184372088832)
    · rw [z, sum_range_zero]
    --> N J : ℕ → ℕ;  f4 : ∀ n < bN_4 l A, bJL_4 l A n = bL_4 l A (J n);  z : ¬bN_4 l A = 0
    --> ⊢ ↑(∑ x ∈ range (bN_4 l A), N (J x) / 8388608 * bJL_4 l A x) * 8388608 + ↑(∑ x ∈ range (bN_4 l A), N (J x) % 8388608 * bJL_4 l A x) - ↑(∑ x ∈ range (bN_4 l A), N (J x)) * 33554432 - 35184372088832 * ∑ x ∈ range (bN_4 l A), bV_4 l A (J x) = ∑ n ∈ range (bN_4 l A), bV_4 l A (J n) * (↑(N (J n)) - 35184372088832)
    simp only [Nat.cast_sum, Nat.cast_mul, sum_mul, mul_sum, ← sum_add_distrib, ← sum_sub_distrib, bV_4]; refine rc fun n hn => ?_; rw [f4 n hn]; generalize J n = j
    --> n : ℕ;  hn : n < bN_4 l A;  j : ℕ
    --> ⊢ ↑(N j / 8388608) * ↑(bL_4 l A j) * 8388608 + ↑(N j % 8388608) * ↑(bL_4 l A j) - ↑(N j) * 33554432 - 35184372088832 * (↑(bL_4 l A j) - 33554432) = (↑(bL_4 l A j) - 33554432) * (↑(N j) - 35184372088832)
    have : (N j : ℝ) = 8388608 * (N j / 8388608 : ℕ) + (N j % 8388608 : ℕ) := by exact_mod_cast (Nat.div_add_mod _ _).symm
    rw [this]; /-> ⊢ … - (8388608 * ↑(N j / 8388608) + ↑(N j % 8388608)) * 33554432 - … = (↑(bL_4 l A j) - 33554432) * (8388608 * ↑(N j / 8388608) + ↑(N j % 8388608) - 35184372088832) -/ ring
  rw [this, e_U O E he h a (by omega), mul_sum, ← sum_sub_distrib, bAbs_4]
  --> ⊢ |∑ x ∈ range (pN_4 l), ((↑(eriN_4 (tri_4 p q) x) - 35184372088832) * bV_4 l A x - 17592186044416 * (eri_4 1 p q (pP_4 l x) (pQ_4 l x) * bV_4 l A x))| ≤ ∑ j ∈ range (pN_4 l), |bV_4 l A j|
  refine (abs_sum_le_sum_abs _ _).trans (rle fun j hj => ?_)
  --> j : ℕ;  hj : j < pN_4 l
  --> ⊢ |(↑(eriN_4 (tri_4 p q) j) - 35184372088832) * bV_4 l A j - 17592186044416 * (eri_4 1 p q (pP_4 l j) (pQ_4 l j) * bV_4 l A j)| ≤ |bV_4 l A j|
  rw [← mul_assoc, ← sub_mul, abs_mul, abs_sub_comm, mul_comm (17592186044416:ℝ)]; /-> ⊢ |eri_4 1 p q (pP_4 l j) (pQ_4 l j) * 17592186044416 - …| * |bV_4 l A j| ≤ |bV_4 l A j| -/ exact mul_le_of_le_one_left (abs_nonneg _) (u j hj)
theorem e_G {l p q A} (h : l < 8) (a : p < nM_4) (b : q < nM_4) (k : pLab_4 p q = l) (hA : A < nA_4) : |bRg_4 p q A - 17592186044416 * dot (bW l A) (fun r s => RRe O.B 1 r s p q)| ≤ bAbs_4 l A := by
  rw [bRg_4]; split_ifs with z; /-> z : q ≤ p  ⊢ |bRH_4 (tri_4 p q) A - 17592186044416 * dot (bW l A) fun r s => RRe O.B 1 r s p q| ≤ bAbs_4 l A -/ exact e_H O E he h a z k hA
  --> z : ¬q ≤ p
  --> ⊢ |alt A * bRH_4 (tri_4 q p) A - 17592186044416 * dot (bW l A) fun r s => RRe O.B 1 r s p q| ≤ bAbs_4 l A
  have : dot (bW l A) (fun r s => RRe O.B 1 r s p q) = alt A * dot (bW l A) (fun r s => RRe O.B 1 r s q p) := by
    simp only [dot, mul_sum]; rw [sum_comm]; refine rc fun r hr => rc fun s hs => ?_
    --> r : ℕ;  hr : r < nM_4;  s : ℕ;  hs : s < nM_4
    --> ⊢ bW l A s r * RRe O.B 1 s r p q = alt A * (bW l A r s * RRe O.B 1 r s q p)
    rw [RR_sw, ← mul_assoc]; refine congrArg (· * _) ?_
    --> ⊢ bW l A s r = alt A * bW l A r s
    have u := (E.2.2.2.1.2 s hs r hr A hA).2.1
    --> u : if A % 2 = 0 then bS_4 s r A = bS_4 r s A else bS_4 s r A + bS_4 r s A = 67108864
    simp only [bW, hr, hs, true_and, pLab_sy s r, alt]; split_ifs at u ⊢ <;> try simp only [mul_zero]
    --> h✝¹ : pLab_4 r s = l;  h✝ : A % 2 = 0;  u : bS_4 s r A = bS_4 r s A
    --> ⊢ ↑(bS_4 s r A) - 33554432 = 1 * (↑(bS_4 r s A) - 33554432)
    · rw [u]; /-> ⊢ ↑(bS_4 r s A) - 33554432 = 1 * (↑(bS_4 r s A) - 33554432) -/ ring
    --> h✝¹ : pLab_4 r s = l;  h✝ : ¬A % 2 = 0;  u : bS_4 s r A + bS_4 r s A = 67108864
    --> ⊢ ↑(bS_4 s r A) - 33554432 = -1 * (↑(bS_4 r s A) - 33554432)
    · have : (bS_4 s r A : ℝ) + bS_4 r s A = 67108864 := by exact_mod_cast u
      linarith
  rw [this, mul_left_comm, ← mul_sub, abs_mul, show |alt A| = 1 by rw [alt]; split_ifs <;> simp, one_mul]
  --> ⊢ |bRH_4 (tri_4 q p) A - 17592186044416 * dot (bW l A) fun r s => RRe O.B 1 r s q p| ≤ bAbs_4 l A
  exact e_H O E he h b (by omega) (by rwa [pLab_sy]) hA
theorem e_R (l) (h : l < 8) (x : ℕ → ℝ) : 0 ≤ ∑ A ∈ range nA_4, ∑ C ∈ range nA_4, x A * x C * (bR_4 l A C - dot (bW l A) fun p q => dot (bW l C) fun r s => RRe O.B 1 r s p q) := by
  have := bf_dom (n := nA_4) (a := bAbs_4 l) (E := fun A C => ∑ j ∈ range (pN_4 l), bV_4 l A j * (bRg_4 (pP_4 l j) (pQ_4 l j) C - 17592186044416 * dot (bW l C) fun r s => RRe O.B 1 r s (pP_4 l j) (pQ_4 l j))) (fun A _ C hC => by
    --> A : ℕ;  x✝ : A < nA_4;  C : ℕ;  hC : C < nA_4
    --> ⊢ |∑ j ∈ range (pN_4 l), bV_4 l A j * (bRg_4 (pP_4 l j) (pQ_4 l j) C - 17592186044416 * dot (bW l C) fun r s => RRe O.B 1 r s (pP_4 l j) (pQ_4 l j))| ≤ bAbs_4 l A * bAbs_4 l C
    rw [bAbs_4, sum_mul]; refine (abs_sum_le_sum_abs _ _).trans (rle fun j hj => ?_)
    --> j : ℕ;  hj : j < pN_4 l  ⊢ |…| ≤ |bV_4 l A j| * bAbs_4 l C
    have u := O.orb.2.2.2.2.2.2.2.1 l h j hj
    --> u : pP_4 l j < nM_4 ∧ pQ_4 l j < nM_4 ∧ pLab_4 (pP_4 l j) (pQ_4 l j) = l ∧ pIx_4 (pP_4 l j) (pQ_4 l j) = j
    rw [abs_mul]; exact mul_le_mul_of_nonneg_left (e_G O E he h u.1 u.2.1 u.2.2.1 hC) (abs_nonneg _)) x
  --> this : 0 ≤ bf nA_4 (fun i j => ∑ j_1 ∈ range (pN_4 l), bV_4 l i j_1 * (bRg_4 (pP_4 l j_1) (pQ_4 l j_1) j - 17592186044416 * dot (bW l j) fun r s => RRe O.B 1 r s (pP_4 l j_1) (pQ_4 l j_1)) + if i = j then ↑nA_4 * bAbs_4 l i ^ 2 else 0) x x
  refine (div_nonneg this (show (0:ℝ) ≤ 17592186044416 by norm_num)).trans_eq ?_
  --> ⊢ bf nA_4 (fun i j => ∑ j_1 ∈ range (pN_4 l), bV_4 l i j_1 * (bRg_4 (pP_4 l j_1) (pQ_4 l j_1) j - 17592186044416 * dot (bW l j) fun r s => RRe O.B 1 r s (pP_4 l j_1) (pQ_4 l j_1)) + if i = j then ↑nA_4 * bAbs_4 l i ^ 2 else 0) x x / 17592186044416 = …
  rw [bf, sum_div]; refine rc fun A hA => ?_; rw [sum_div]; refine rc fun C _ => ?_
  --> A : ℕ;  hA : A < nA_4;  C : ℕ;  x✝ : C < nA_4
  --> ⊢ x A * x C * (∑ j ∈ range (pN_4 l), bV_4 l A j * (bRg_4 (pP_4 l j) (pQ_4 l j) C - 17592186044416 * dot (bW l C) fun r s => RRe O.B 1 r s (pP_4 l j) (pQ_4 l j)) + if A = C then ↑nA_4 * bAbs_4 l A ^ 2 else 0) / 17592186044416 = …
  have w : (if bN_4 l C = 0 then 0 else ∑ n ∈ range (bN_4 l A), bV_4 l A (bJ_4 l A n) * bRg_4 (pP_4 l (bJ_4 l A n)) (pQ_4 l (bJ_4 l A n)) C) = ∑ j ∈ range (pN_4 l), bV_4 l A j * bRg_4 (pP_4 l j) (pQ_4 l j) C := by
    split_ifs with z; swap; /-> z : ¬bN_4 l C = 0  ⊢ ∑ n ∈ range (bN_4 l A), bV_4 l A (bJ_4 l A n) * bRg_4 (pP_4 l (bJ_4 l A n)) (pQ_4 l (bJ_4 l A n)) C = ∑ j ∈ range (pN_4 l), bV_4 l A j * bRg_4 (pP_4 l j) (pQ_4 l j) C -/ exact e_sp E h hA fun j => bRg_4 (pP_4 l j) (pQ_4 l j) C
    --> z : bN_4 l C = 0  ⊢ 0 = ∑ j ∈ range (pN_4 l), bV_4 l A j * bRg_4 (pP_4 l j) (pQ_4 l j) C
    refine (sum_eq_zero fun j k => mul_eq_zero_of_right _ ?_).symm
    --> j : ℕ;  k : j ∈ range (pN_4 l)  ⊢ bRg_4 (pP_4 l j) (pQ_4 l j) C = 0
    obtain ⟨a, b, c, -⟩ := O.orb.2.2.2.2.2.2.2.1 l h j (mem_range.1 k); generalize pP_4 l j = p at *; generalize pQ_4 l j = q at *
    --> p : ℕ;  a : p < nM_4;  q : ℕ;  b : q < nM_4;  c : pLab_4 p q = l  ⊢ bRg_4 p q C = 0
    rw [bRg_4]; split_ifs with y
    --> y : q ≤ p  ⊢ bRH_4 (tri_4 p q) C = 0
    · have t := E.2.2.2.2.1 p a q (by omega); /-> t : triP_4 (tri_4 p q) = p ∧ triQ_4 (tri_4 p q) = q -/ simp only [bRH_4, t.1, t.2, c, z, if_true]
    --> y : ¬q ≤ p  ⊢ alt C * bRH_4 (tri_4 q p) C = 0
    · have t := E.2.2.2.2.1 q b p (by omega); rw [pLab_sy] at c; /-> c : pLab_4 q p = l;  t : triP_4 (tri_4 q p) = q ∧ triQ_4 (tri_4 q p) = p -/ simp only [bRH_4, t.1, t.2, c, z, if_true, mul_zero]
  rw [e_dot O h A]; simp only [bR_4, w, mul_sub (bV_4 _ _ _), sum_sub_distrib, mul_left_comm _ (17592186044416:ℝ), ← mul_sum]; ring
theorem e_beta (k) (h : k < 2) (X v) (P : HasPot O.B X v) : ∑ s ∈ range 18, ∑ t ∈ range 18, bet_4 k (s/2) (t/2) * X s t ^ 2 ≤ v := by
  obtain ⟨f, ⟨a, b⟩, c, rfl⟩ := P; have := O.sz
  --> f : ℕ → ℕ → F2;  a : ∀ (σ τ : ℕ), MemLp (f σ τ) 2 volume
  --> b : ∀ (s t : ℕ), X s t = c2 O.B (f (s % 2) (t % 2)) (s / 2) (t / 2)
  --> c : ∀ (σ τ : ℕ), MemLp (fun z => wu z * f σ τ z) 2 volume;  this : 9 ≤ nQ_4 ∧ nQ_4 ≤ nM_4
  --> ⊢ … ≤ ∑ σ ∈ range 2, ∑ τ ∈ range 2, ∫ (z : Space × Space), (wu z * f σ τ z) ^ 2
  have K (σ τ) := baz (n := 81) (E := fun i => oo (i/9) (i%9)) (β := fun i => bet_4 k (i/9) (i%9)) (U := fun i j => eri_4 1 (i/9) (i%9) (j/9) (j%9)) (fun _ => (oo_tr _ _).memLp) (fun _ => oo_u _ _) (a σ τ) (c σ τ)
    (fun i hi j hj => by
      --> σ τ i : ℕ;  hi : i < 81;  j : ℕ;  hj : j < 81
      --> ⊢ ∫ (z : Space × Space), oo (j / 9) (j % 9) z * (‖z.1 - z.2‖ * oo (i / 9) (i % 9) z) = eri_4 1 (i / 9) (i % 9) (j / 9) (j % 9)
      rw [← RR_e O E he 1 (by omega) (by omega) (by omega) (by omega), RRe, oo_1, c2, he _ (by omega), he _ (by omega)]; rfl) (E.2.2.2.2.2.2.1 k h)
  --> K : ∀ (σ τ : ℕ), ∑ i ∈ range 81, bet_4 k (i / 9) (i % 9) * (∫ (z : Space × Space), oo (i / 9) (i % 9) z * f σ τ z) ^ 2 ≤ ∫ (z : Space × Space), (wu z * f σ τ z) ^ 2
  refine le_trans (le_of_eq ?_) (rle fun σ _ => rle fun τ _ => K σ τ)
  --> ⊢ … = ∑ i ∈ range 2, ∑ i_1 ∈ range 2, ∑ i_2 ∈ range 81, bet_4 k (i_2 / 9) (i_2 % 9) * (∫ (z : Space × Space), oo (i_2 / 9) (i_2 % 9) z * f i i_1 z) ^ 2
  simp only [b]; rw [sum18 fun σ τ p q => bet_4 k p q * c2 O.B (f σ τ) p q ^ 2]
  --> ⊢ ∑ σ ∈ range 2, ∑ τ ∈ range 2, ∑ i ∈ range 81, bet_4 k (i / 9) (i % 9) * c2 O.B (f σ τ) (i / 9) (i % 9) ^ 2 = …
  refine rc fun σ _ => rc fun τ _ => rc fun i hi => ?_
  --> σ : ℕ;  x✝¹ : σ < 2;  τ : ℕ;  x✝ : τ < 2;  i : ℕ;  hi : i < 81
  --> ⊢ … = bet_4 k (i / 9) (i % 9) * (∫ (z : Space × Space), oo (i / 9) (i % 9) z * f σ τ z) ^ 2
  rw [c2, he _ (by omega), he _ (by omega)]; /-> ⊢ bet_4 k (i / 9) (i % 9) * (∫ (z : Space × Space), ob (i / 9) z.1 * ob (i % 9) z.2 * f σ τ z) ^ 2 = … -/ rfl
omit he in
theorem face (C : Com.Facts) (H : Orb4.Facts) (F : Hyl4.Facts) : Nonempty Face := by
  obtain ⟨B, he, ho⟩ := frame_ext nM_4 ob (fun p => (ob_tr p).memLp) (ob_on H)
  --> B : Frame;  he : ∀ p < nM_4, B.e p = ob p;  ho : Orth B nM_4
  let O : Base := ⟨B, C, H, fr_oh H he⟩
  have sz := O.sz; have P := H.2.2.2.2.2.2.2.1
  --> sz : 9 ≤ nQ_4 ∧ nQ_4 ≤ nM_4
  --> P : ∀ l < 8, ∀ j < pN_4 l, pP_4 l j < nM_4 ∧ pQ_4 l j < nM_4 ∧ pLab_4 (pP_4 l j) (pQ_4 l j) = l ∧ pIx_4 (pP_4 l j) (pQ_4 l j) = j
  have TI (c) (hc : c < 3) (u) (h : u < 2*nAl_4) (k : u % 2 ≤ c) (p) (a : p < nM_4) (q) (b : q < nM_4) : c2 B (FF c u) p q = hI_4 c u p q := f_I O F hc h k a b
  have D {p q} (a : p < nM_4) (b : q < nM_4) : dl p q = c2 B (oo p q) := by
    funext r s; rw [show oo p q = fun z => ob p z.1 * ob q z.2 from rfl, c2_prod, ← he p a, ← he q b, ho r p a, ho s q b, dl]; /-> r s : ℕ  ⊢ (if s = q then if r = p then 1 else 0 else 0) = (if r = p then 1 else 0) * if s = q then 1 else 0 -/ split_ifs <;> simp
  refine ⟨⟨B, fun c u => c2 B (FF c u), RRe B, mask_ok C, ⟨by omega, sz.2, by omega, E.2.2.2.1.1⟩, fun p h => ?_, fr_one H he ho, fr_eps H he, fr_par H he, fr_vb H he ho, e_pairs O, P,
    fun k a l b j c => ?_, fun a h => (f_rep O F h).1, fun u h p q => ?_, fun c hc u h k p a q b => ?_, fun c _ u a v b k => f_H O F a b k, fun c _ u a k => f_tU O F a k,
    fun u a v b c t d x e => ?_, fun u a v b c c' t d x e => ?_, fun p a q b => ?_, fun p a q b => ?_, fun l h i a j b => ?_, E.2.2.2.1.2, fun c hc u hu l h A => ?_, fun l h A p a q b => ?_, e_R O E he, e_beta O E he⟩⟩
  --> p : ℕ;  h : p < 5  ⊢ oLab_4 p = lab0 p
  · rw [(H.2.2.2.2.1.2.2 p h).2.2]; /-> ⊢ (if p = 2 then 2 else if p = 3 then 4 else if p = 4 then 1 else 0) = lab0 p -/ interval_cases p <;> rfl
  --> k : ℕ;  a : k < 2;  l : ℕ;  b : l < 8;  j : ℕ;  c : j < pNk_4 k l
  --> ⊢ j < pN_4 l ∧ (pP_4 l j < 5 ∨ pQ_4 l j < 5)
  · have := H.2.2.2.2.2.2.2.2.2.1 k a l b; /-> this : pNk_4 k l ≤ pN_4 l ∧ ∀ j < pNk_4 k l, pP_4 l j < 5 ∨ pQ_4 l j < 5 -/ exact ⟨c.trans_le this.1, this.2 j c⟩
  --> u : ℕ;  h : u < 2 * nAl_4;  p q : ℕ  ⊢ c2 B (FF 1 u) q p = alt (alSy_4 (u / 2)) * c2 B (FF 1 u) p q
  · have := (f_rep O F (a := u/2) (by omega)).2 (u%2) (by omega); rw [Nat.div_add_mod] at this
    --> this : ∀ (z : Space × Space), FF 1 u z.swap = alt (alSy_4 (u / 2)) * FF 1 u z
    rw [← c2_swap, funext this, c2_smul]
  --> c : ℕ;  hc : c < 3;  u : ℕ;  h : u < 2 * nAl_4;  k : u % 2 ≤ c;  p : ℕ;  a : p < nM_4;  q : ℕ
  --> b : q < nM_4  ⊢ c2 B (FF c u) p q = if pLab_4 p q = alLab_4 (u / 2) then hI_4 c u p q else 0
  · rw [TI c hc u h k p a q b]; split_ifs with z; rfl; /-> z : ¬pLab_4 p q = alLab_4 (u / 2)  ⊢ hI_4 c u p q = 0 -/ rw [hI_4, if_neg z]
  --> u : ℕ;  a : u < 2 * nAl_4;  v : ℕ;  b : v < 2 * nAl_4;  c : v % 2 = 0;  t : ℕ;  d : t < 5;  x : ℕ
  --> e : x < nQ_4
  --> ⊢ Lim (fun n => ∑ p ∈ range n, if 5 ≤ p then c2 B (FF 1 u) p t * c2 B (FF 1 v) p x else 0) (hCh_4 u t v x)
  · rw [show hCh_4 u t v x = hChF_4 5 u t v x from ?_]; /-> ⊢ Lim (fun n => ∑ p ∈ range n, if 5 ≤ p then c2 B (FF 1 u) p t * c2 B (FF 1 v) p x else 0) (hChF_4 5 u t v x) -/ exact f_ch O F a b (by omega) (by omega) e
    --> ⊢ hCh_4 u t v x = hChF_4 5 u t v x
    have v2 : 2*(v/2) = v := by omega
    rw [hCh_4]; split_ifs with y z
    --> y : u % 2 = 0 ∧ v % 2 = 0  ⊢ hChT_4 (u / 2) t (v / 2) (x + 5) = hChF_4 5 u t v x
    · rw [hChT_4, if_neg (by omega), v2, Nat.add_sub_cancel, show 2*(u/2) = u by omega]
    --> y : ¬(u % 2 = 0 ∧ v % 2 = 0);  z : v % 2 = 0 ∧ x < 5  ⊢ hChT_4 (u / 2) t (v / 2) x = hChF_4 5 u t v x
    · rw [hChT_4, if_pos z.2, v2, show 2*(u/2)+1 = u by omega]
    --> y : ¬(u % 2 = 0 ∧ v % 2 = 0);  z : ¬(v % 2 = 0 ∧ x < 5)  ⊢ hChF_4 5 u t v x = hChF_4 5 u t v x
    · rfl
  --> u : ℕ;  a : u < 2 * nAl_4;  v : ℕ;  b : v < 2 * nAl_4;  c : u % 2 = 0;  c' : v % 2 = 0;  t : ℕ
  --> d : t < 5;  x : ℕ;  e : x < 5
  --> ⊢ Lim (fun n => ∑ p ∈ range n, if nM_4 ≤ p then c2 B (FF 1 u) p t * c2 B (FF 1 v) p x else 0) (hCB_4 u t v x)
  · rw [hCB_4, if_pos ⟨c, c'⟩, hCBT_4, show 2*(u/2) = u by omega, show 2*(v/2) = v by omega]; /-> ⊢ Lim … (hChF_4 nM_4 u t v x) -/ exact f_ch O F a b le_rfl (by omega) (by omega)
  --> p : ℕ;  a : p < nM_4;  q : ℕ;  b : q < nM_4
  --> ⊢ ∀ (S : Mat), MulU B (sp S (RRe B 0 p q)) (sp S (dl p q))
  · rw [D a b]; refine mulU_of B (mv_l2 (oo_tr p q)) (oo_tr p q).memLp fun z h => ?_
    --> z : Space × Space;  h : z.1 ≠ z.2  ⊢ oo p q z = ‖z.1 - z.2‖ * (oo p q z * Ku (2 * 0) (z.1 - z.2))
    have := norm_ne_zero_iff.2 (sub_ne_zero.2 h); generalize oo p q z = y; simp only [Ku, mul_zero, pow_zero]; /-> this : ‖z.1 - z.2‖ ≠ 0;  y : ℝ  ⊢ y = ‖z.1 - z.2‖ * (y * (1 / ‖z.1 - z.2‖)) -/ field_simp
  --> p : ℕ;  a : p < nM_4;  q : ℕ;  b : q < nM_4
  --> ⊢ ∀ (S : Mat), MulU B (sp S (dl p q)) (sp S (RRe B 1 p q))
  · rw [D a b, RRe, oo_1]; /-> ⊢ ∀ (S : Mat), MulU B (sp S (c2 B (oo p q))) (sp S (c2 B fun z => ‖z.1 - z.2‖ * oo p q z)) -/ exact mulU_of B (oo_tr p q).memLp (oo_u p q) fun _ _ => rfl
  --> l : ℕ;  h : l < 8;  i : ℕ;  a : i < pN_4 l;  j : ℕ;  b : j < pN_4 l
  --> ⊢ RRe B 0 (pP_4 l i) (pQ_4 l i) (pP_4 l j) (pQ_4 l j) = eV_4 l i j
  · rw [eV_4]; /-> ⊢ RRe B 0 (pP_4 l i) (pQ_4 l i) (pP_4 l j) (pQ_4 l j) = eri_4 0 (pP_4 l i) (pQ_4 l i) (pP_4 l j) (pQ_4 l j) -/ exact RR_e O E he 0 (P l h i a).1 (P l h i a).2.1 (P l h j b).1 (P l h j b).2.1
  --> c : ℕ;  hc : c < 2;  u : ℕ;  hu : u < 2 * nAl_4;  l : ℕ;  h : l < 8;  A : ℕ
  --> ⊢ dot (bW l A) (c2 B (FF (c + 1) u)) = bI_4 c u l A
  · rw [e_dot O h, bI_4]
    --> ⊢ ∑ j ∈ range (pN_4 l), bV_4 l A j * c2 B (FF (c + 1) u) (pP_4 l j) (pQ_4 l j) = if alLab_4 (u / 2) = l then bIT_4 c u A else 0
    have K (j) (k : j < pN_4 l) : c2 B (FF (c+1) u) (pP_4 l j) (pQ_4 l j) = if l = alLab_4 (u/2) then hIT_4 c u j else 0 := by
      obtain ⟨a, b, d, e⟩ := P l h j k
      --> a : pP_4 l j < nM_4;  b : pQ_4 l j < nM_4;  d : pLab_4 (pP_4 l j) (pQ_4 l j) = l
      --> e : pIx_4 (pP_4 l j) (pQ_4 l j) = j
      rw [TI _ (by omega) u hu (by omega) _ a _ b, hI_4, d, e, if_neg c.succ_ne_zero, Nat.add_sub_cancel]
    split_ifs with z
    --> z : alLab_4 (u / 2) = l
    --> ⊢ ∑ j ∈ range (pN_4 l), bV_4 l A j * c2 B (FF (c + 1) u) (pP_4 l j) (pQ_4 l j) = bIT_4 c u A
    · rw [bIT_4, z]; refine rc fun j k => ?_; rw [K j k, if_pos z.symm]; split_ifs with y; rw [bV_4, y]; norm_num; /-> j : ℕ;  k : j < pN_4 l;  y : ¬bL_4 l A j = 33554432  ⊢ bV_4 l A j * hIT_4 c u j = bV_4 l A j * hIT_4 c u j -/ rfl
    --> z : ¬alLab_4 (u / 2) = l
    --> ⊢ ∑ j ∈ range (pN_4 l), bV_4 l A j * c2 B (FF (c + 1) u) (pP_4 l j) (pQ_4 l j) = 0
    · exact sum_eq_zero fun j k => by rw [K j (mem_range.1 k), if_neg (Ne.symm z), mul_zero]
  --> l : ℕ;  h : l < 8;  A p : ℕ;  a : p < 9;  q : ℕ;  b : q < 9
  --> ⊢ (dot (bW l A) fun r s => RRe B 1 r s p q) = bU_4 l p q A
  · refine (e_U O E he h (by omega) (by omega) A).trans ?_; rw [bU_4]; split_ifs with z; /-> z : pLab_4 p q = l  ⊢ ∑ j ∈ range (pN_4 l), eri_4 1 p q (pP_4 l j) (pQ_4 l j) * bV_4 l A j = ∑ j ∈ range (pN_4 l), eSm_4 l p q j * bV_4 l A j -/ simp only [eSm_4]
    --> z : ¬pLab_4 p q = l  ⊢ ∑ j ∈ range (pN_4 l), eri_4 1 p q (pP_4 l j) (pQ_4 l j) * bV_4 l A j = 0
    exact sum_eq_zero fun j k => mul_eq_zero_of_left ((E.2.2.2.2.2.1 l h p a q b j (mem_range.1 k)).resolve_left z) _
end I4
end
end

-- Module Body
section
open Finset Filter Topology Numerics MeasureTheory QM
noncomputable section
namespace G
variable {B : Frame} {n : ℕ}
def sgn (π : Equiv.Perm (Fin n)) : ℝ := (Equiv.Perm.sign π : ℤ)
theorem sgn_mul (π ρ : Equiv.Perm (Fin n)) : sgn (π * ρ) = sgn π * sgn ρ := by simp [sgn]
theorem sgn_sq (π : Equiv.Perm (Fin n)) : sgn π ^ 2 = 1 := by rcases Int.units_eq_one_or (Equiv.Perm.sign π) with h | h <;> simp [sgn, h]
theorem sgn_swap {i j : Fin n} (h : i ≠ j) : sgn (Equiv.swap i j) = -1 := by simp [sgn, h]
def tup (n) (l : List ℕ) (i : Fin n) : ℕ := l.getD i 0
theorem tup_of (k : Fin n → ℕ) : tup n (List.ofFn k) = k := by ext i; /-> i : Fin n  ⊢ tup n (List.ofFn k) i = k i -/ simp [tup]
theorem of_tup {l : List ℕ} (h : l.length = n) : List.ofFn (tup n l) = l := by subst h; unfold tup; /-> ⊢ (List.ofFn fun i => l.getD (↑i) 0) = l -/ simp
theorem tup_swap (i : Fin n) {p : List ℕ} (h : p.length = i) (a b l) : tup (n+1) (p ++ a :: b :: l) = tup (n+1) (p ++ b :: a :: l) ∘ Equiv.swap i.castSucc i.succ := by
  ext j; simp only [Function.comp, tup, Equiv.swap_apply_def, Fin.ext_iff, Fin.val_castSucc, Fin.val_succ, apply_ite Fin.val, List.getD_eq_getElem?_getD]
  --> j : Fin (n + 1)
  --> ⊢ (p ++ a :: b :: l)[↑j]?.getD 0 = (p ++ b :: a :: l)[if ↑j = ↑i then ↑i + 1 else if ↑j = ↑i + 1 then ↑i else ↑j]?.getD 0
  grind
theorem alt_tuple {F} (h : Alt F) (π : Equiv.Perm (Fin (n+1))) : ∀ k : Fin (n+1) → ℕ, F (List.ofFn (k ∘ π)) = sgn π * F (List.ofFn k) := by
  have m : π ∈ Submonoid.closure (Set.range fun i : Fin n => Equiv.swap i.castSucc i.succ) := by rw [Equiv.Perm.mclosure_swap_castSucc_succ]; /-> ⊢ π ∈ ⊤ -/ trivial
  induction m using Submonoid.closure_induction with
  --> ⊢ ∀ (k : Fin (n + 1) → ℕ), F (List.ofFn (k ∘ ⇑1)) = sgn 1 * F (List.ofFn k)
  | one => intro k; /-> k : Fin (n + 1) → ℕ -/ simp [sgn]
  --> a b : Equiv.Perm (Fin (n + 1))
  --> hx✝ : a ∈ Submonoid.closure (Set.range fun i => Equiv.swap i.castSucc i.succ)
  --> hy✝ : b ∈ Submonoid.closure (Set.range fun i => Equiv.swap i.castSucc i.succ)
  --> x : ∀ (k : Fin (n + 1) → ℕ), F (List.ofFn (k ∘ ⇑a)) = sgn a * F (List.ofFn k)
  --> y : ∀ (k : Fin (n + 1) → ℕ), F (List.ofFn (k ∘ ⇑b)) = sgn b * F (List.ofFn k)
  --> ⊢ ∀ (k : Fin (n + 1) → ℕ), F (List.ofFn (k ∘ ⇑(a * b))) = sgn (a * b) * F (List.ofFn k)
  | mul a b _ _ x y => intro k; rw [Equiv.Perm.coe_mul, ← Function.comp_assoc, y, x, sgn_mul]; /-> k : Fin (n + 1) → ℕ  ⊢ sgn b * (sgn a * F (List.ofFn k)) = sgn a * sgn b * F (List.ofFn k) -/ ring
  | mem _ m =>
    --> m : x✝ ∈ Set.range fun i => Equiv.swap i.castSucc i.succ
    --> ⊢ ∀ (k : Fin (n + 1) → ℕ), F (List.ofFn (k ∘ ⇑x✝)) = sgn x✝ * F (List.ofFn k)
    obtain ⟨i, rfl⟩ := m; intro k
    --> i : Fin n;  k : Fin (n + 1) → ℕ
    --> ⊢ F (List.ofFn (k ∘ ⇑((fun i => Equiv.swap i.castSucc i.succ) i))) = sgn ((fun i => Equiv.swap i.castSucc i.succ) i) * F (List.ofFn k)
    have ln : (List.ofFn k).length = n+1 := List.length_ofFn
    obtain ⟨p, a, b, l, e, q⟩ : ∃ p a b l, List.ofFn k = p ++ a :: b :: l ∧ p.length = i.1 := by
      generalize List.ofFn k = r at ln
      --> r : List ℕ;  ln : r.length = n + 1  ⊢ ∃ p a b l, r = p ++ a :: b :: l ∧ p.length = ↑i
      exact ⟨r.take i, r[i.1], r[i.1+1], r.drop (i+1+1), by simp, by simp; /-> ⊢ ↑i ≤ r.length -/ omega⟩
    have := tup_swap i q b a l
    --> this : tup (n + 1) (p ++ b :: a :: l) = tup (n + 1) (p ++ a :: b :: l) ∘ ⇑(Equiv.swap i.castSucc i.succ)
    rw [← e, tup_of] at this
    --> this : tup (n + 1) (p ++ b :: a :: l) = k ∘ ⇑(Equiv.swap i.castSucc i.succ)
    rw [← this, of_tup (by rw [← ln, e]; simp), e, h.sw, sgn_swap Fin.castSucc_lt_succ.ne]
theorem sc_of (k : Fin n → ℕ) : sc (List.ofFn k) = 16 * n + ∑ i, (G.spin (k i)).1 := by
  simp [sc, List.sum_ofFn, sum_add_distrib, G.spin, mul_comm]
structure Wave (Φ : Fam n) : Prop where
  t : ∀ σ, Trial (Φ σ)
  a : ∀ (π : Equiv.Perm (Fin n)) σ x, Φ (σ ∘ π) (x ∘ π) = sgn π * Φ σ x
  z : ∀ σ, ∑ i, (σ i).1 ≠ n / 2 → Φ σ = fun _ => 0
def qq (L : ℝ) (ψ : Config (n+2) → ℝ) := (molecule (n+2) ((n+3)/2) nuclei).energy ψ - L * ∫ x, ψ x ^ 2
theorem qq_smul (L c) (ψ : Config (n+2) → ℝ) : qq L (fun x => c * ψ x) = c^2 * qq L ψ := by
  simp only [qq, ← form_self, mul_pow, integral_const_mul]
  --> ⊢ (form (molecule (n + 2) ((n + 3) / 2) nuclei) (fun x => c * ψ x) fun x => c * ψ x) - L * (c ^ 2 * ∫ (a : Config (n + 2)), ψ a ^ 2) = c ^ 2 * (form (molecule (n + 2) ((n + 3) / 2) nuclei) ψ ψ - L * ∫ (x : Config (n + 2)), ψ x ^ 2)
  rw [form_const_mul, form_comm, form_const_mul]; /-> ⊢ c * (c * …) - L * (c ^ 2 * ∫ (a : Config (n + 2)), ψ a ^ 2) = c ^ 2 * (form (molecule (n + 2) ((n + 3) / 2) nuclei) ψ ψ - L * ∫ (x : Config (n + 2)), ψ x ^ 2) -/ ring
theorem pair_sum (x : Config n) : ∑ i, ∑ j ∈ Iio i, 1 / ‖x i - x j‖ = (∑ i, ∑ j, 1 / ‖x i - x j‖) / 2 := …  -- left out, as it's much like another proof
theorem qq_perm (L) (π : Equiv.Perm (Fin (n+2))) (ψ : Config (n+2) → ℝ) : qq L (fun x => ψ (x ∘ π)) = qq L ψ := by
  let A : Config (n+2) ≃L[ℝ] Config (n+2) := (LinearEquiv.funCongrLeft ℝ Space π).toContinuousLinearEquiv
  have d (x i v) : fderiv ℝ (fun x : Config (n+2) => ψ (x ∘ π)) x (Pi.single (π i) v) = fderiv ℝ ψ (x ∘ π) (Pi.single i v) := by
    refine congr($(A.comp_right_fderiv (f := ψ) (x := x)) _).trans (congrArg (fderiv ℝ ψ _) (funext fun j => ?_))
    --> j : Fin (n + 2)  ⊢ ↑↑A (Pi.single (π i) v) j = Pi.single i v j
    simp [A, Pi.single_apply]
  unfold qq Particles.energy; rw [iperm π fun x => ψ x ^ 2]; congr 1
  --> ⊢ ∫ (x : Fin (n + 2) → Space), kinetic (molecule (n + 2) ((n + 3) / 2) nuclei).mass (fun x => ψ (x ∘ ⇑π)) x + (molecule (n + 2) ((n + 3) / 2) nuclei).potential x * (fun x => ψ (x ∘ ⇑π)) x ^ 2 = ∫ (x : Fin (n + 2) → Space), kinetic (molecule (n + 2) ((n + 3) / 2) nuclei).mass ψ x + (molecule (n + 2) ((n + 3) / 2) nuclei).potential x * ψ x ^ 2
  refine (icg fun x => ?_).trans (iperm π _)
  --> x : Fin (n + 2) → Space  ⊢ … = kinetic … ψ (x ∘ ⇑π) + … (x ∘ ⇑π) * ψ (x ∘ ⇑π) ^ 2
  unfold kinetic; rw [← Equiv.sum_comp π]; simp only [d, pot_eq, pair_sum, S0, Function.comp_apply]
  --> ⊢ ∑ x_1, ∑ x_2, (fderiv ℝ ψ (x ∘ ⇑π)) (Pi.single x_1 (EuclideanSpace.single x_2 1)) ^ 2 / (2 * … (π x_1)) + (∑ i, -31 / ‖x i‖ + (∑ i, ∑ j, 1 / ‖x i - x j‖) / 2) * ψ (x ∘ ⇑π) ^ 2 = ∑ i, ∑ k, (fderiv ℝ ψ (x ∘ ⇑π)) (Pi.single i (EuclideanSpace.single k 1)) ^ 2 / (2 * … i) + (∑ x_1, -31 / ‖x (π x_1)‖ + (∑ i, ∑ j, 1 / ‖x (π i) - x (π j)‖) / 2) * ψ (x ∘ ⇑π) ^ 2
  rw [Equiv.sum_comp π fun i => -31 / ‖x i‖, Equiv.sum_comp π fun i => ∑ j, 1 / ‖x i - x (π j)‖]
  --> ⊢ … = … + (∑ i, -31 / ‖x i‖ + (∑ i, ∑ j, 1 / ‖x i - x (π j)‖) / 2) * ψ (x ∘ ⇑π) ^ 2
  simp only [fun i => Equiv.sum_comp π fun j => 1 / ‖x i - x j‖]; /-> ⊢ … = … + (∑ i, -31 / ‖x i‖ + (∑ i, ∑ j, 1 / ‖x i - x j‖) / 2) * ψ (x ∘ ⇑π) ^ 2 -/ rfl
def sg0 (n) (i : Fin (n+2)) : Fin 2 := if i.1 < (n+3)/2 then 0 else 1
theorem sg0_sum (hn : n ≤ 4) : ∑ i, (sg0 n i).1 = (n+2)/2 := by interval_cases n <;> decide
theorem Wave.red {Φ : Fam (n+2)} (h : Wave Φ) (hn : n ≤ 4) (L) : ∃ c > 0, ∑ σ, qq L (Φ σ) = c * qq L (Φ (sg0 n)) := by
  refine ⟨∑ σ : Fin (n+2) → Fin 2, if ∑ i, (σ i).1 = (n+2)/2 then 1 else 0, sum_pos' (fun _ _ => by positivity) ⟨sg0 n, mem_univ _, by rw [if_pos (sg0_sum hn)]; simp⟩, ?_⟩
  --> ⊢ ∑ σ, qq L (Φ σ) = (∑ σ, if ∑ i, ↑(σ i) = (n + 2) / 2 then 1 else 0) * qq L (Φ (sg0 n))
  rw [sum_mul]; refine sum_congr rfl fun σ _ => ?_
  --> σ : Fin (n + 2) → Fin 2;  x✝ : σ ∈ univ
  --> ⊢ qq L (Φ σ) = (if ∑ i, ↑(σ i) = (n + 2) / 2 then 1 else 0) * qq L (Φ (sg0 n))
  split_ifs with e
  --> e : ∑ i, ↑(σ i) = (n + 2) / 2  ⊢ qq L (Φ σ) = 1 * qq L (Φ (sg0 n))
  · have c1 (σ : Fin (n+2) → Fin 2) : Fintype.card {i // σ i = 1} = ∑ i, (σ i).1 := by
      rw [Fintype.card_subtype, card_filter]; /-> ⊢ (∑ i, if σ i = 1 then 1 else 0) = ∑ i, ↑(σ i) -/ exact sum_congr rfl fun i _ => by split_ifs <;> omega
    have c0 (σ : Fin (n+2) → Fin 2) : Fintype.card {i // σ i = 0} = Fintype.card (Fin (n+2)) - ∑ i, (σ i).1 := by
      rw [← c1, ← Fintype.card_subtype_compl]; /-> ⊢ Fintype.card { i // σ i = 0 } = Fintype.card { x // ¬σ x = 1 } -/ exact Fintype.card_congr (Equiv.subtypeEquivRight fun i => by omega)
    have c : ∀ s, Fintype.card {i // sg0 n i = s} = Fintype.card {i // σ i = s} := by simp only [Fin.forall_fin_two, c0, c1, e, sg0_sum hn, and_self]
    let π := Equiv.ofFiberEquiv fun s => Fintype.equivOfCardEq (c s)
    have p : σ ∘ π = sg0 n := funext (Equiv.ofFiberEquiv_map _)
    rw [← p, ← qq_perm L π (Φ (σ ∘ π))]; /-> ⊢ qq L (Φ σ) = 1 * qq L fun x => Φ (σ ∘ ⇑π) (x ∘ ⇑π) -/ simp only [h.a, qq_smul, sgn_sq, one_mul]
  --> e : ¬∑ i, ↑(σ i) = (n + 2) / 2  ⊢ qq L (Φ σ) = 0 * qq L (Φ (sg0 n))
  · simpa [h.z σ e] using qq_smul (n := n) L 0 0
theorem Wave.pot {Φ : Fam (n+2)} {F} (h : Wave Φ) (a : Alt F) (z : Len (n+2) F) (e : ∀ k, co B Φ k = F (List.ofFn k)) (L) :
    ∃ (V : LF) (v : ℝ), (∀ r, HasPot B (sl F r) (V r)) ∧ Lim (fun k => ∑ l ∈ SL (2*k), V l) v ∧
    (∑ σ, qq L (Φ σ)) / (n+2).factorial = (∑ σ, form (S0 _) (Φ σ) (Φ σ) - L * ∑ σ, ∫ x, Φ σ x * Φ σ x) / (n+2).factorial + v / 2 := by
  obtain ⟨V, p, l⟩ := pot_of h.t a z e
  --> V : LF;  p : ∀ (r : List ℕ), HasPot B (sl F r) (V r)
  --> l : Lim (fun k => ∑ l ∈ SL (2 * k), V l) ((∑ σ, ∫ (x : Config (n + 2)), 1 / ‖x 0 - x 1‖ * Φ σ x ^ 2) / ↑n.factorial)
  refine ⟨V, _, p, l, ?_⟩
  --> ⊢ … = … + (∑ σ, ∫ (x : Config (n + 2)), 1 / ‖x 0 - x 1‖ * Φ σ x ^ 2) / ↑n.factorial / 2
  have s (i j : Fin (n+2)) (ne : i ≠ j) : ∑ σ, ∫ x, 1 / ‖x i - x j‖ * Φ σ x ^ 2 = ∑ σ, ∫ x, 1 / ‖x 0 - x 1‖ * Φ σ x ^ 2 := by
    obtain ⟨π, rfl, rfl⟩ : ∃ π : Equiv.Perm (Fin (n+2)), π 0 = i ∧ π 1 = j :=
      (MulAction.is_two_pretransitive_iff.1 (Equiv.Perm.isMultiplyPretransitive (Fin (n+2)) 2)) zero_ne_one ne
    --> ⊢ ∑ σ, ∫ (x : Config (n + 2)), 1 / ‖x (π 0) - x (π 1)‖ * Φ σ x ^ 2 = …
    refine Fintype.sum_equiv (π.symm.arrowCongr (.refl _)) _ _ fun σ => (icg fun x => ?_).trans (iperm π _)
    --> σ : Fin (n + 2) → Fin 2;  x : Config (n + 2)
    --> ⊢ 1 / ‖x (π 0) - x (π 1)‖ * Φ σ x ^ 2 = 1 / ‖(x ∘ ⇑π) 0 - (x ∘ ⇑π) 1‖ * Φ (((Equiv.symm π).arrowCongr (Equiv.refl (Fin 2))) σ) (x ∘ ⇑π) ^ 2
    show _ = _ * Φ (σ ∘ π) (x ∘ π) ^ 2
    --> ⊢ 1 / ‖x (π 0) - x (π 1)‖ * Φ σ x ^ 2 = 1 / ‖(x ∘ ⇑π) 0 - (x ∘ ⇑π) 1‖ * Φ (σ ∘ ⇑π) (x ∘ ⇑π) ^ 2
    rw [h.a, mul_pow, sgn_sq, one_mul]; /-> ⊢ 1 / ‖x (π 0) - x (π 1)‖ * Φ σ x ^ 2 = 1 / ‖(x ∘ ⇑π) 0 - (x ∘ ⇑π) 1‖ * Φ σ x ^ 2 -/ rfl
  have c : (∑ i : Fin (n+2), (i.1:ℝ)) = (n+2) * (n+1) / 2 := by
    rw [eq_div_iff two_ne_zero, Fin.sum_univ_eq_sum_range fun i => (i:ℝ)]; /-> ⊢ (∑ i ∈ range (n + 2), ↑i) * 2 = (↑n + 2) * (↑n + 1) -/ simpa using congrArg (Nat.cast (R := ℝ)) (sum_range_id_mul_two (n+2))
  simp only [qq, en_split _ (h.t _), sum_sub_distrib, sum_add_distrib, ← mul_sum, ← sq]
  --> ⊢ ((∑ x, form (S0 (n + 2)) (Φ x) (Φ x) + ∑ x, ∑ i, ∑ j < i, ∫ (x_1 : Config (n + 2)), 1 / ‖x_1 i - x_1 j‖ * Φ x x_1 ^ 2) - L * ∑ i, ∫ (x : Config (n + 2)), Φ i x ^ 2) / ↑(n + 2).factorial = (∑ x, form (S0 (n + 2)) (Φ x) (Φ x) - L * ∑ x, ∫ (x_1 : Config (n + 2)), Φ x x_1 ^ 2) / ↑(n + 2).factorial + …
  rw [sum_comm, sum_congr rfl fun i _ => sum_comm.trans (sum_congr rfl fun j m => s i j (mem_Iio.1 m).ne')]
  --> ⊢ ((∑ x, form (S0 (n + 2)) (Φ x) (Φ x) + ∑ i, ∑ j < i, ∑ σ, …) - L * ∑ i, ∫ (x : Config (n + 2)), Φ i x ^ 2) / ↑(n + 2).factorial = (∑ x, form (S0 (n + 2)) (Φ x) (Φ x) - L * ∑ x, ∫ (x_1 : Config (n + 2)), Φ x x_1 ^ 2) / ↑(n + 2).factorial + (∑ σ, ∫ (x : Config (n + 2)), 1 / ‖x 0 - x 1‖ * Φ σ x ^ 2) / ↑n.factorial / 2
  simp only [sum_const, Fin.card_Iio, nsmul_eq_mul, ← sum_mul, c, Nat.factorial_succ]
  --> ⊢ ((∑ x, form (S0 (n + 2)) (Φ x) (Φ x) + (↑n + 2) * (↑n + 1) / 2 * …) - …) / ↑((n + 1 + 1) * ((n + 1) * n.factorial)) = … / ↑((n + 1 + 1) * ((n + 1) * n.factorial)) + …
  generalize ∑ σ, ∫ x, 1 / ‖x 0 - x 1‖ * Φ σ x ^ 2 = W
  --> W : ℝ
  --> ⊢ (∑ x, form (S0 (n + 2)) (Φ x) (Φ x) + (↑n + 2) * (↑n + 1) / 2 * W - …) / … = … + W / ↑n.factorial / 2
  push_cast; field_simp; /-> ⊢ (∑ x, form (S0 (n + 2)) (Φ x) (Φ x)) * 2 + (↑n + 2) * (↑n + 1) * W - 2 * L * … = 2 * (∑ x, form (S0 (n + 2)) (Φ x) (Φ x) - L * ∑ x, ∫ (x_1 : Config (n + 2)), Φ x x_1 ^ 2) + (↑n + 1) * W * (↑n + 1 + 1) -/ ring
theorem cN_ext {f g : Config n → ℝ} (a : Trial f) (b : Trial g) (h : ∀ k, cN B f k = cN B g k) : f = g :=
  (a.continuous.ae_eq_iff_eq volume b.continuous).1 ((B.pow n).ext a.memLp b.memLp h)
theorem upper_of {Z Z'} {E L A S : ℝ} (hn : n ≤ 4) (hZ : St (n+2) Z) (hZ' : St (n+2) Z') (hr : RepL B (n+2) Z (fun l => Z' l + E * Z l))
    (hA : Lim (fun k => ∑ l ∈ SL (2*k), Z' l * Z l) A) (hS : Lim (fun k => ∑ l ∈ SL (2*k), Z l * Z l) S)
    (h : ∀ (V : LF) v, (∀ r, HasPot B (sl Z r) (V r)) → Lim (fun k => ∑ l ∈ SL (2*k), V l) v → A + v / 2 < (L - E) * S) :
    (molecule (n+2) ((n+3)/2) nuclei).groundEnergy < L := by
  obtain ⟨Φ, Ψ, a, e⟩ := hr
  --> Φ Ψ : Fam (n + 2);  a : ∀ (σ : Fin (n + 2) → Fin 2), Act (Φ σ) (Ψ σ)
  --> e : ∀ (k : Fin (n + 2) → ℕ), co B Φ k = (fun k => Z (List.ofFn k)) k ∧ co B Ψ k = (fun k => (fun l => Z' l + E * Z l) (List.ofFn k)) k
  have z := hZ.len (by omega)
  --> z : Len (n + 2) Z
  have c (σ k) : cN B (Φ σ) k = Z (List.ofFn fun i => 2 * k i + σ i) := by
    refine .trans ?_ (e _).1; /-> ⊢ cN B (Φ σ) k = co B Φ fun i => 2 * k i + ↑(σ i) -/ simp only [co_eq, spin_up, div_up]
  have w : Wave Φ := ⟨fun σ => (a σ).1, fun π σ => congrFun <| cN_ext (B := B) ((a _).1.comp (.perm π)) ((a σ).1.const_mul _) fun k => by
      --> π : Equiv.Perm (Fin (n + 2));  σ : Fin (n + 2) → Fin 2;  k : Fin (n + 2) → ℕ
      --> ⊢ cN B (fun x => Φ (σ ∘ ⇑π) (x ∘ ⇑π)) k = cN B (fun x => sgn π * Φ σ x) k
      rw [cN_perm, cN_smul, c, c]; /-> ⊢ Z (List.ofFn fun i => 2 * (k ∘ ⇑π) i + ↑((σ ∘ ⇑π) i)) = sgn π * Z (List.ofFn fun i => 2 * k i + ↑(σ i)) -/ exact alt_tuple hZ.1 π fun i => 2 * k i + σ i,
    fun σ s => cN_ext (B := B) (a σ).1 Trial.zero fun k => by rw [c, hZ.2 _ (by simp only [sc_of, spin_up]; omega)]; /-> σ : Fin (n + 2) → Fin 2;  s : ∑ i, ↑(σ i) ≠ (n + 2) / 2;  k : Fin (n + 2) → ℕ  ⊢ 0 = cN B (fun x => 0) k -/ simp [cN]⟩
  obtain ⟨V, v, p, l, q⟩ := w.pot hZ.1 z (fun k => (e k).1) L
  --> V : LF;  v : ℝ;  p : ∀ (r : List ℕ), HasPot B (sl Z r) (V r)
  --> l : Lim (fun k => ∑ l ∈ SL (2 * k), V l) v
  --> q : (∑ σ, qq L (Φ σ)) / ↑(n + 2).factorial = (∑ σ, form (S0 (n + 2)) (Φ σ) (Φ σ) - L * ∑ σ, ∫ (x : Config (n + 2)), Φ σ x * Φ σ x) / ↑(n + 2).factorial + v / 2
  have m (σ) := (w.t σ).memLp
  --> m : ∀ (σ : Fin (n + 2) → Fin 2), MemLp (Φ σ) 2 volume
  have l2 := lim_tuple (F := fun l => Z' l * Z l - (L - E) * (Z l * Z l)) (((hs_co (B := B) (fun σ => (a σ).2.1) m).sub ((hs_co (B := B) m m).mul_left L)).congr_fun fun k => by
    --> k : Fin (n + 2) → ℕ
    --> ⊢ Z' (List.ofFn k) * Z (List.ofFn k) - (L - E) * (Z (List.ofFn k) * Z (List.ofFn k)) = co B Ψ k * co B Φ k - L * (co B Φ k * co B Φ k)
    simp only [e]; ring) ((hZ'.1.mul hZ.1).sub ((hZ.1.mul hZ.1).smul _)) fun l h => by simp [z l h]
  --> l2 : Lim (fun k => ∑ l ∈ SL (2 * k), (Z' l * Z l - (L - E) * (Z l * Z l))) (((∑ σ, ∫ (x : Config (n + 2)), Ψ σ x * Φ σ x) - L * ∑ σ, ∫ (x : Config (n + 2)), Φ σ x * Φ σ x) / ↑(n + 2).factorial)
  simp only [Lim, sum_sub_distrib, ← mul_sum] at l2
  --> l2 : Tendsto (fun k => ∑ x ∈ SL (2 * k), Z' x * Z x - (L - E) * ∑ i ∈ SL (2 * k), Z i * Z i) atTop (𝓝 …)
  simp only [(a _).green (w.t _), tendsto_nhds_unique l2 (Tendsto.sub hA (Tendsto.const_mul _ hS))] at q
  --> q : (∑ σ, qq L (Φ σ)) / ↑(n + 2).factorial = A - (L - E) * S + v / 2
  obtain ⟨c, c0, r⟩ := w.red hn L
  --> c : ℝ;  c0 : c > 0;  r : ∑ σ, qq L (Φ σ) = c * qq L (Φ (sg0 n))
  have : qq L (Φ (sg0 n)) < 0 := not_le.1 fun k => by
    --> k : 0 ≤ qq L (Φ (sg0 n))  ⊢ False
    have : 0 ≤ (∑ σ, qq L (Φ σ)) / (n+2).factorial := by rw [r]; /-> ⊢ 0 ≤ c * qq L (Φ (sg0 n)) / ↑(n + 2).factorial -/ positivity
    linarith [h V v p l]
  refine (regular_molecule ..).groundEnergy_lt ((smoothable_pauli _).admits (w.t _) fun i j ne s x => ?_) (sub_neg.1 this)
  --> i j : Fin (n + 2);  ne : i ≠ j;  s : ↑i < (n + 3) / 2 ↔ ↑j < (n + 3) / 2;  x : Fin (n + 2) → Space
  --> ⊢ Φ (sg0 n) (x ∘ ⇑(Equiv.swap i j)) = -Φ (sg0 n) x
  have e : sg0 n ∘ Equiv.swap i j = sg0 n := funext (Equiv.apply_swap_eq_self (by simp only [sg0, s]))
  simpa only [e, sgn_swap ne, neg_one_mul] using w.a (Equiv.swap i j) (sg0 n) x
theorem refl_refl (k x) : refl k (refl k x) = x := by ext i; simp only [refl]; split_ifs <;> simp
def rf (k : Fin 3) : Space ≃ₗᵢ[ℝ] Space where
  toFun := refl k
  invFun := refl k
  left_inv := refl_refl k
  right_inv := refl_refl k
  map_add' x y := by ext i; /-> i : Fin 3  ⊢ (refl k (x + y)).ofLp i = (refl k x + refl k y).ofLp i -/ by_cases h : i = k <;> simp [refl, h, add_comm]
  map_smul' c x := by ext i; /-> i : Fin 3  ⊢ (refl k (c • x)).ofLp i = ((RingHom.id ℝ) c • refl k x).ofLp i -/ simp [refl]
  norm_map' x := by simp [EuclideanSpace.norm_eq, refl, apply_ite]
def RR (k : Fin 3) : Config n ≃L[ℝ] Config n := .piCongrRight fun _ => (rf k).toContinuousLinearEquiv
theorem RR_ap (k) (x : Config n) (i) : RR k x i = rf k (x i) := rfl
theorem rf_ap (k x) : rf k x = refl k x := rfl
theorem iRR (k) (f : Config n → ℝ) : ∫ x, f (RR k x) = ∫ x, f x :=
  (volume_preserving_pi fun _ => (rf k).measurePreserving).integral_comp (RR k).toHomeomorph.measurableEmbedding f
theorem qq_RR (L k) (ψ : Config (n+2) → ℝ) : qq L (fun x => ψ (RR k x)) = qq L ψ := by
  have d (x i j) : fderiv ℝ (fun x => ψ (RR k x)) x (unitOf i j) ^ 2 = fderiv ℝ ψ (RR k x) (unitOf i j) ^ 2 := by
    have e : RR k (unitOf i j) = (if j = k then -1 else 1 : ℝ) • unitOf i j := by
      ext a b; by_cases h : a = i <;> simp [RR_ap, rf_ap, refl, unitOf, unit, h, -ite_smul]; /-> a : Fin (n + 2);  b : Fin 3;  h : a = i  ⊢ (if b = k then -if b = j then 1 else 0 else if b = j then 1 else 0) = if b = j then if j = k then -1 else 1 else 0 -/ grind
    rw [show (fun x => ψ (RR k x)) = ψ ∘ RR k from rfl, (RR k).comp_right_fderiv]
    --> ⊢ (fderiv ℝ ψ ((RR k) x) ∘SL ↑(RR k)) (unitOf i j) ^ 2 = (fderiv ℝ ψ ((RR k) x)) (unitOf i j) ^ 2
    simp only [ContinuousLinearMap.comp_apply, ContinuousLinearEquiv.coe_coe, e, map_smul]; /-> ⊢ ((if j = k then -1 else 1) • …) ^ 2 = (fderiv ℝ ψ ((RR k) x)) (unitOf i j) ^ 2 -/ split_ifs <;> simp
  unfold qq Particles.energy; rw [iRR k fun x => ψ x ^ 2]; congr 1
  --> ⊢ ∫ (x : Fin (n + 2) → Space), kinetic (molecule (n + 2) ((n + 3) / 2) nuclei).mass (fun x => ψ ((RR k) x)) x + (molecule (n + 2) ((n + 3) / 2) nuclei).potential x * (fun x => ψ ((RR k) x)) x ^ 2 = ∫ (x : Fin (n + 2) → Space), kinetic (molecule (n + 2) ((n + 3) / 2) nuclei).mass ψ x + (molecule (n + 2) ((n + 3) / 2) nuclei).potential x * ψ x ^ 2
  refine (icg fun x => ?_).trans (iRR k _)
  --> x : Fin (n + 2) → Space  ⊢ … = kinetic … ψ ((RR k) x) + … ((RR k) x) * ψ ((RR k) x) ^ 2
  simp only [unitOf, unit] at d
  --> d : ∀ (x : Config (n + 2)) (i : Fin (n + 2)) (j : Fin 3), … (Pi.single i (EuclideanSpace.single j 1)) ^ 2 = (fderiv ℝ ψ ((RR k) x)) (Pi.single i (EuclideanSpace.single j 1)) ^ 2
  simp only [kinetic, d, pot_eq, S0, RR_ap, ← map_sub, LinearIsometryEquiv.norm_map]
theorem by_sector {L up} (h : ∀ (b : Fin 3 → ℕ) (ψ : Config (n+2) → ℝ), Trial ψ → Pauli up ψ → (∀ k x, ψ (RR k x) = (-1)^b k * ψ x) → 0 ≤ qq L ψ) (S : Finset (Fin 3)) :
    ∀ (b : Fin 3 → ℕ) (ψ : Config (n+2) → ℝ), Trial ψ → Pauli up ψ → (∀ k ∉ S, ∀ x, ψ (RR k x) = (-1)^b k * ψ x) → 0 ≤ qq L ψ := by
  induction S using Finset.induction with
  --> ⊢ ∀ (b : Fin 3 → ℕ) (ψ : Config (n + 2) → ℝ), Trial ψ → Pauli up ψ → (∀ k ∉ ∅, …) → 0 ≤ qq L ψ
  | empty => simpa using h
  | insert a S _ ih =>
    --> a : Fin 3;  a✝ : a ∉ S
    --> ih : ∀ (b : Fin 3 → ℕ) (ψ : Config (n + 2) → ℝ), Trial ψ → Pauli up ψ → (∀ k ∉ S, ∀ (x : Config (n + 2)), ψ ((RR k) x) = (-1) ^ b k * ψ x) → 0 ≤ qq L ψ
    --> ⊢ ∀ (b : Fin 3 → ℕ) (ψ : Config (n + 2) → ℝ), Trial ψ → Pauli up ψ → (∀ k ∉ insert a S, …) → 0 ≤ qq L ψ
    intro b ψ t p s
    --> b : Fin 3 → ℕ;  ψ : Config (n + 2) → ℝ;  t : Trial ψ;  p : Pauli up ψ
    --> s : ∀ k ∉ insert a S, ∀ (x : Config (n + 2)), ψ ((RR k) x) = (-1) ^ b k * ψ x
    have t' := Trial_of t (RR a)
    --> t' : Trial fun x => ψ ((RR a) x)
    have k (j : ℕ) := ih (Function.update b a j) (fun x => ψ x + (-1)^j * ψ (RR a x)) (t.add (t'.const_mul _)) (fun i j ne e x => by
      --> i j : Fin (n + 2);  ne : i ≠ j;  e : ↑i < up ↔ ↑j < up;  x : Fin (n + 2) → Space
      --> ⊢ (fun x => ψ x + (-1) ^ j✝ * ψ ((RR a) x)) (x ∘ ⇑(Equiv.swap i j)) = -(fun x => ψ x + (-1) ^ j✝ * ψ ((RR a) x)) x
      beta_reduce; rw [p i j ne e, show RR a (x ∘ Equiv.swap i j) = RR a x ∘ Equiv.swap i j from rfl, p i j ne e]; ring) fun k hk x => by
        --> j : ℕ;  k : Fin 3;  hk : k ∉ S;  x : Config (n + 2)
        --> ⊢ ψ ((RR k) x) + (-1) ^ j * ψ ((RR a) ((RR k) x)) = (-1) ^ Function.update b a j k * (ψ x + (-1) ^ j * ψ ((RR a) x))
        by_cases e : k = a
        --> e : k = a
        · rw [e, show RR a (RR a x) = x from funext fun _ => refl_refl .., Function.update_self]
          --> ⊢ ψ ((RR a) x) + (-1) ^ j * ψ x = (-1) ^ j * (ψ x + (-1) ^ j * ψ ((RR a) x))
          rcases neg_one_pow_eq_or ℝ j with h | h <;> rw [h] <;> ring
        --> e : ¬k = a
        · rw [show RR a (RR k x) = RR k (RR a x) by ext i j; simp only [RR_ap, rf_ap, refl]; split_ifs <;> rfl, Function.update_of_ne e]
          --> ⊢ ψ ((RR k) x) + (-1) ^ j * ψ ((RR k) ((RR a) x)) = (-1) ^ b k * (ψ x + (-1) ^ j * ψ ((RR a) x))
          simp only [s k (by simp [*])]; /-> ⊢ (-1) ^ b k * ψ x + (-1) ^ j * ((-1) ^ b k * ψ ((RR a) x)) = (-1) ^ b k * (ψ x + (-1) ^ j * ψ ((RR a) x)) -/ ring
    --> k : ∀ (j : ℕ), 0 ≤ qq L fun x => ψ x + (-1) ^ j * ψ ((RR a) x)
    have i (c : ℝ) : ∫ x, (ψ x + c * ψ (RR a x))^2 = (∫ x, ψ x ^ 2) + 2 * c * (∫ x, ψ x * ψ (RR a x)) + c^2 * ∫ x, ψ (RR a x)^2 := by
      refine (icg fun _ => by ring).trans ((isq t.memLp (t'.const_mul (-c)).memLp).trans ?_)
      --> ⊢ ((∫ (x : Config (n + 2)), ψ x ^ 2) - 2 * ∫ (x : Config (n + 2)), ψ x * (-c * ψ ((RR a) x))) + ∫ (x : Config (n + 2)), (-c * ψ ((RR a) x)) ^ 2 = …
      simp only [ismul, mul_pow, integral_const_mul]; /-> ⊢ (∫ (x : Config (n + 2)), ψ x ^ 2) - 2 * (-c * …) + (-c) ^ 2 * ∫ (a_1 : Config (n + 2)), ψ ((RR a) a_1) ^ 2 = ((∫ (x : Config (n + 2)), ψ x ^ 2) + 2 * c * ∫ (x : Config (n + 2)), ψ x * ψ ((RR a) x)) + … -/ ring
    have r := qq_RR L a ψ
    --> r : (qq L fun x => ψ ((RR a) x)) = qq L ψ
    simp only [qq, ← form_self, form_lin (Weight.molecule ..) t t', i] at k r ⊢
    --> r : (form (molecule (n + 2) ((n + 3) / 2) nuclei) (fun x => ψ ((RR a) x)) fun x => ψ ((RR a) x)) - L * ∫ (x : Config (n + 2)), ψ ((RR a) x) ^ 2 = form (molecule (n + 2) ((n + 3) / 2) nuclei) ψ ψ - L * ∫ (x : Config (n + 2)), ψ x ^ 2
    --> ⊢ 0 ≤ form (molecule (n + 2) ((n + 3) / 2) nuclei) ψ ψ - L * ∫ (x : Config (n + 2)), ψ x ^ 2
    linarith [k 0, k 1]
def cy : Space ≃ₗᵢ[ℝ] Space where
  toFun x := WithLp.toLp 2 fun i => x (i + 1)
  invFun x := WithLp.toLp 2 fun i => x (i - 1)
  left_inv x := by ext i; /-> i : Fin 3  ⊢ ((fun x => WithLp.toLp 2 fun i => x.ofLp (i - 1)) ((fun x => WithLp.toLp 2 fun i => x.ofLp (i + 1)) x)).ofLp i = x.ofLp i -/ simp
  right_inv x := by ext i; /-> i : Fin 3  ⊢ ((fun x => WithLp.toLp 2 fun i => x.ofLp (i + 1)) ((fun x => WithLp.toLp 2 fun i => x.ofLp (i - 1)) x)).ofLp i = x.ofLp i -/ simp
  map_add' x y := rfl
  map_smul' c x := rfl
  norm_map' x := by
    --> ⊢ ‖{ toFun := fun x => WithLp.toLp 2 fun i => x.ofLp (i + 1), map_add' := ⋯, map_smul' := ⋯, invFun := fun x => WithLp.toLp 2 fun i => x.ofLp (i - 1), left_inv := ⋯, right_inv := ⋯ } x‖ = ‖x‖
    simp only [EuclideanSpace.norm_eq]; congr 1
    --> ⊢ ∑ x_1, ‖(… x).ofLp x_1‖ ^ 2 = ∑ x_1, ‖x.ofLp x_1‖ ^ 2
    exact Equiv.sum_comp (Equiv.addRight (1 : Fin 3)) fun i => ‖x i‖ ^ 2
def CY : Config n ≃L[ℝ] Config n := .piCongrRight fun _ => cy.toContinuousLinearEquiv
theorem CY_ap (x : Config n) (i) : CY x i = cy (x i) := rfl
theorem cy_ap (x j) : cy x j = x (j + 1) := rfl
theorem iCY (f : Config n → ℝ) : ∫ x, f (CY x) = ∫ x, f x :=
  (volume_preserving_pi fun _ => cy.measurePreserving).integral_comp CY.toHomeomorph.measurableEmbedding f
theorem qq_CY (L) (ψ : Config (n+2) → ℝ) : qq L (fun x => ψ (CY x)) = qq L ψ := by
  have d (x i j) : fderiv ℝ (fun x => ψ (CY x)) x (unitOf i j) = fderiv ℝ ψ (CY x) (unitOf i (j - 1)) := by
    have e : CY (unitOf i j) = unitOf i (j - 1) := by
      ext a b; /-> a : Fin (n + 2);  b : Fin 3  ⊢ (CY (unitOf i j) a).ofLp b = (unitOf i (j - 1) a).ofLp b -/ by_cases h : a = i <;> simp [CY_ap, cy_ap, unitOf, unit, h, eq_sub_iff_add_eq]
    rw [show (fun x => ψ (CY x)) = ψ ∘ CY from rfl, CY.comp_right_fderiv]
    --> ⊢ (fderiv ℝ ψ (CY x) ∘SL ↑CY) (unitOf i j) = (fderiv ℝ ψ (CY x)) (unitOf i (j - 1))
    simp only [ContinuousLinearMap.comp_apply, ContinuousLinearEquiv.coe_coe, e]
  unfold qq Particles.energy; rw [iCY fun x => ψ x ^ 2]; congr 1
  --> ⊢ ∫ (x : Fin (n + 2) → Space), kinetic (molecule (n + 2) ((n + 3) / 2) nuclei).mass (fun x => ψ (CY x)) x + (molecule (n + 2) ((n + 3) / 2) nuclei).potential x * (fun x => ψ (CY x)) x ^ 2 = ∫ (x : Fin (n + 2) → Space), kinetic (molecule (n + 2) ((n + 3) / 2) nuclei).mass ψ x + (molecule (n + 2) ((n + 3) / 2) nuclei).potential x * ψ x ^ 2
  refine (icg fun x => ?_).trans (iCY _)
  --> x : Fin (n + 2) → Space  ⊢ … = kinetic … ψ (CY x) + … (CY x) * ψ (CY x) ^ 2
  simp only [unitOf, unit] at d
  --> d : ∀ (x : Config (n + 2)) (i : Fin (n + 2)) (j : Fin 3), (fderiv ℝ (fun x => ψ (CY x)) x) (Pi.single i (EuclideanSpace.single j 1)) = (fderiv ℝ ψ (CY x)) (Pi.single i (EuclideanSpace.single (j - 1) 1))
  simp only [kinetic, d, pot_eq, S0, CY_ap, ← map_sub, LinearIsometryEquiv.norm_map, add_left_inj]
  --> ⊢ ∑ x_1, ∑ x_2, (fderiv ℝ ψ (CY x)) (Pi.single x_1 (EuclideanSpace.single (x_2 - 1) 1)) ^ 2 / (2 * … x_1) = ∑ i, ∑ k, (fderiv ℝ ψ (CY x)) (Pi.single i (EuclideanSpace.single k 1)) ^ 2 / (2 * … i)
  exact sum_congr rfl fun i _ => Fintype.sum_equiv (Equiv.subRight (1 : Fin 3)) _ _ fun _ => rfl
theorem by_cycle {L up} (h : ∀ (b : Fin 3 → ℕ) (ψ : Config (n+2) → ℝ), Trial ψ → Pauli up ψ → (∀ k x, ψ (RR k x) = (-1)^b k * ψ x) → b 1 % 2 ≤ b 0 % 2 ∧ b 2 % 2 ≤ b 1 % 2 → 0 ≤ qq L ψ)
    (b : Fin 3 → ℕ) (ψ : Config (n+2) → ℝ) (t : Trial ψ) (p : Pauli up ψ) (s : ∀ k x, ψ (RR k x) = (-1)^b k * ψ x) : 0 ≤ qq L ψ := by
  have P {ψ : Config (n+2) → ℝ} (p : Pauli up ψ) : Pauli up fun x => ψ (CY x) := fun i j ne e x => p i j ne e (CY x)
  have S (b : Fin 3 → ℕ) (ψ : Config (n+2) → ℝ) (s : ∀ k x, ψ (RR k x) = (-1)^b k * ψ x) (k x) : ψ (CY (RR k x)) = (-1)^b (k - 1) * ψ (CY x) := by
    rw [← s]; congr 1; ext i j; /-> i : Fin (n + 2);  j : Fin 3  ⊢ (CY ((RR k) x) i).ofLp j = ((RR (k - 1)) (CY x) i).ofLp j -/ simp [CY_ap, cy_ap, RR_ap, rf_ap, refl, eq_sub_iff_add_eq]
  by_cases a : b 1 % 2 ≤ b 0 % 2 ∧ b 2 % 2 ≤ b 1 % 2
  --> a : b 1 % 2 ≤ b 0 % 2 ∧ b 2 % 2 ≤ b 1 % 2
  · exact h b ψ t p s a
  --> a : ¬(b 1 % 2 ≤ b 0 % 2 ∧ b 2 % 2 ≤ b 1 % 2)
  rw [← qq_CY]
  --> ⊢ 0 ≤ qq L fun x => ψ (CY x)
  by_cases c : b 0 % 2 ≤ b 2 % 2 ∧ b 1 % 2 ≤ b 0 % 2
  --> c : b 0 % 2 ≤ b 2 % 2 ∧ b 1 % 2 ≤ b 0 % 2
  · exact h (fun k => b (k - 1)) _ (Trial_of t CY) (P p) (S b ψ s) c
  --> c : ¬(b 0 % 2 ≤ b 2 % 2 ∧ b 1 % 2 ≤ b 0 % 2)
  rw [← qq_CY]
  --> ⊢ 0 ≤ qq L fun x => ψ (CY (CY x))
  have e : b 2 % 2 ≤ b 1 % 2 ∧ b 0 % 2 ≤ b 2 % 2 := by omega
  exact h (fun k => b (k - 1 - 1)) _ (Trial_of (Trial_of t CY) CY) (P (P p)) (S (fun k => b (k - 1)) (fun x => ψ (CY x)) (S b ψ s)) e
theorem lab_par (w) (k : Fin 3) (l : List ℕ) : (-1:ℝ)^(lab w l / 2^k.1) = (l.map fun a => (-1:ℝ)^(w (a/2) / 2^k.1)).prod := by
  induction l with
  --> ⊢ (-1) ^ (lab w [] / 2 ^ ↑k) = (List.map (fun a => (-1) ^ (w (a / 2) / 2 ^ ↑k)) []).prod
  | nil => simp [lab]
  | cons a l ih =>
    --> a : ℕ;  ih : (-1) ^ (lab w l / 2 ^ ↑k) = (List.map (fun a => (-1) ^ (w (a / 2) / 2 ^ ↑k)) l).prod
    --> ⊢ (-1) ^ (lab w (a :: l) / 2 ^ ↑k) = (List.map (fun a => (-1) ^ (w (a / 2) / 2 ^ ↑k)) (a :: l)).prod
    rw [List.map_cons, List.prod_cons, ← ih, ← pow_add]; refine neg_one_pow_congr ?_
    --> ⊢ Even (lab w (a :: l) / 2 ^ ↑k) ↔ Even (w (a / 2) / 2 ^ ↑k + lab w l / 2 ^ ↑k)
    simp only [Nat.even_iff, lab, xr]; generalize w (a/2) = x; generalize lab w l = y
    --> x y : ℕ
    --> ⊢ ((x + y) % 2 + 2 * ((x / 2 + y / 2) % 2) + 4 * ((x / 4 + y / 4) % 2)) / 2 ^ ↑k % 2 = 0 ↔ (x / 2 ^ ↑k + y / 2 ^ ↑k) % 2 = 0
    obtain ⟨k, h⟩ := k; dsimp only; /-> k : ℕ;  h : k < 3;  ih : (-1) ^ (lab w l / 2 ^ ↑⟨k, h⟩) = (List.map (fun a => (-1) ^ (w (a / 2) / 2 ^ ↑⟨k, h⟩)) l).prod  ⊢ … / 2 ^ k % 2 = 0 ↔ (x / 2 ^ k + y / 2 ^ k) % 2 = 0 -/ interval_cases k <;> omega
theorem lower_of {m ε w} {E L : ℝ} (hn : n ≤ 4) (he : EpsBound B m ε) (hp : Parity B m w)
    (h : ∀ s < 8, ¬ (s % 4 = 2 ∨ s / 2 = 2) → ∀ F V : LF, St (n+2) F → (∀ l, (∀ x ∈ l, x < 2*m) → lab w l ≠ s → F l = 0) → (∀ r, HasPot B (sl F r) (V r)) →
      ∃ Z Z', St (n+2) Z ∧ St (n+2) Z' ∧ RepL B (n+2) Z (fun l => Z' l + E * Z l) ∧
      ∀ v, Lim (fun k => ∑ l ∈ SL (2*k), ((ls (fun s => ε (s/2)) l - E) * (F l - Z l)^2 + 2 * (Z' l * F l) - Z' l * Z l - (L - E) * F l ^ 2 + V l / 2)) v → 0 ≤ v) :
    L ≤ (molecule (n+2) ((n+3)/2) nuclei).groundEnergy := by
  refine (regular_molecule ..).le_groundEnergy_iff.2 fun ψ t p => sub_nonneg.1 (by_sector (L := L) (by_cycle fun b ψ t p s hb => ?_) univ 0 ψ t.trial p (by simp))
  --> ψ✝ : (Fin (n + 2) → Space) → ℝ;  t✝ : Test ψ✝
  --> p✝ : (molecule (n + 2) ((n + 3) / 2) nuclei).Allowed ψ✝;  b : Fin 3 → ℕ;  ψ : Config (n + 2) → ℝ
  --> t : Trial ψ;  p : Pauli ((n + 3) / 2) ψ
  --> s : ∀ (k : Fin 3) (x : Config (n + 2)), ψ ((RR k) x) = (-1) ^ b k * ψ x
  --> hb : b 1 % 2 ≤ b 0 % 2 ∧ b 2 % 2 ≤ b 1 % 2  ⊢ 0 ≤ qq L ψ
  let Φ : Fam (n+2) := fun σ x => ∑ π : Equiv.Perm (Fin (n+2)), (if σ ∘ π = sg0 n then sgn π else 0) * ψ (x ∘ π)
  have W : Wave Φ := ⟨fun σ => Trial.sum _ fun π _ => (t.comp (.perm π)).const_mul _, fun ρ σ x => by
      --> ρ : Equiv.Perm (Fin (n + 2));  σ : Fin (n + 2) → Fin 2;  x : Fin (n + 2) → Space
      --> ⊢ Φ (σ ∘ ⇑ρ) (x ∘ ⇑ρ) = sgn ρ * Φ σ x
      simp only [Φ, mul_sum]; refine Fintype.sum_equiv (Equiv.mulLeft ρ) _ _ fun π => ?_
      --> π : Equiv.Perm (Fin (n + 2))
      --> ⊢ (if (σ ∘ ⇑ρ) ∘ ⇑π = sg0 n then sgn π else 0) * ψ ((x ∘ ⇑ρ) ∘ ⇑π) = sgn ρ * ((if σ ∘ ⇑((Equiv.mulLeft ρ) π) = sg0 n then sgn ((Equiv.mulLeft ρ) π) else 0) * ψ (x ∘ ⇑((Equiv.mulLeft ρ) π)))
      simp only [Equiv.coe_mulLeft, Equiv.Perm.coe_mul, Function.comp_assoc, sgn_mul]; split_ifs
      --> h✝ : σ ∘ ⇑ρ ∘ ⇑π = sg0 n  ⊢ sgn π * ψ (x ∘ ⇑ρ ∘ ⇑π) = sgn ρ * (sgn ρ * sgn π * ψ (x ∘ ⇑ρ ∘ ⇑π))
      · linear_combination (-sgn π * ψ (x ∘ ρ ∘ π)) * sgn_sq ρ
      --> h✝ : ¬σ ∘ ⇑ρ ∘ ⇑π = sg0 n  ⊢ 0 * ψ (x ∘ ⇑ρ ∘ ⇑π) = sgn ρ * (0 * ψ (x ∘ ⇑ρ ∘ ⇑π))
      · simp,
    fun σ e => funext fun x => sum_eq_zero fun π _ => by
      --> σ : Fin (n + 2) → Fin 2;  e : ∑ i, ↑(σ i) ≠ (n + 2) / 2;  x : Config (n + 2)
      --> π : Equiv.Perm (Fin (n + 2));  x✝ : π ∈ univ
      --> ⊢ (if σ ∘ ⇑π = sg0 n then sgn π else 0) * ψ (x ∘ ⇑π) = 0
      rw [if_neg fun k => e (by rw [← sg0_sum hn, ← k]; exact (Equiv.sum_comp π _).symm), zero_mul]⟩
  obtain ⟨d, d0, hd⟩ : ∃ d > 0, Φ (sg0 n) = fun x => d * ψ x := by
    refine ⟨∑ π : Equiv.Perm (Fin (n+2)), if sg0 n ∘ π = sg0 n then 1 else 0, sum_pos' (fun _ _ => by positivity) ⟨1, by simp⟩, funext fun x => ?_⟩
    --> x : Config (n + 2)  ⊢ Φ (sg0 n) x = (∑ π, if sg0 n ∘ ⇑π = sg0 n then 1 else 0) * ψ x
    rw [sum_mul]; refine sum_congr rfl fun π _ => ?_
    --> π : Equiv.Perm (Fin (n + 2));  x✝ : π ∈ univ
    --> ⊢ (if sg0 n ∘ ⇑π = sg0 n then sgn π else 0) * ψ (x ∘ ⇑π) = (if sg0 n ∘ ⇑π = sg0 n then 1 else 0) * ψ x
    split_ifs with e
    --> e : sg0 n ∘ ⇑π = sg0 n  ⊢ sgn π * ψ (x ∘ ⇑π) = 1 * ψ x
    · rw [show ψ (x ∘ π) = sgn π * ψ x from FockSpace.pauli_perm p π (fun i => by simpa [sg0, QM.spin, apply_ite Fin.val] using congrArg Fin.val (congrFun e i)) x, ← mul_assoc, ← sq, sgn_sq]
    --> e : ¬sg0 n ∘ ⇑π = sg0 n  ⊢ 0 * ψ (x ∘ ⇑π) = 0 * ψ x
    · simp
  let F : LF := fun l => if l.length = n+2 then co B Φ (tup _ l) else 0
  have eF (k) : co B Φ k = F (List.ofFn k) := by simp only [F, List.length_ofFn, if_true, tup_of]
  have z : Len (n+2) F := fun l h => if_neg h
  have all {P : List ℕ → Prop} (h : ∀ k, P (List.ofFn k) → co B Φ k = 0) (l) (a : P l) : F l = 0 := ite_eq_right_iff.2 fun e => h _ (by rwa [of_tup e])
  have st : St (n+2) F := ⟨alt_of fun p a b l => by
    --> s : ∀ (k : Fin 3) (x : Config (n + 2)), ψ ((RR k) x) = (-1) ^ b✝ k * ψ x
    --> hb : b✝ 1 % 2 ≤ b✝ 0 % 2 ∧ b✝ 2 % 2 ≤ b✝ 1 % 2;  p : List ℕ;  a b : ℕ;  l : List ℕ
    --> ⊢ F (p ++ a :: b :: l) = -1 * F (p ++ b :: a :: l)
    simp only [F, List.length_append, List.length_cons]; split_ifs with e
    --> e : p.length + (l.length + 1 + 1) = n + 2
    --> ⊢ co B Φ (tup (n + 2) (p ++ a :: b :: l)) = -1 * co B Φ (tup (n + 2) (p ++ b :: a :: l))
    · have c (π : Equiv.Perm (Fin (n+2))) (k) : co B Φ (k ∘ π) = sgn π * co B Φ k := by
        rw [co_eq Φ k, ← cN_smul]; simp only [← W.a, cN_perm]; /-> ⊢ co B Φ (k ∘ ⇑π) = cN B (Φ ((fun i => spin (k i)) ∘ ⇑π)) ((fun i => k i / 2) ∘ ⇑π) -/ rfl
      rw [tup_swap ⟨p.length, by omega⟩ rfl, c, sgn_swap Fin.castSucc_lt_succ.ne]
    --> e : ¬p.length + (l.length + 1 + 1) = n + 2  ⊢ 0 = -1 * 0
    · simp, all fun k e => by rw [co, W.z _ (by rw [sc_of] at e; omega)]; /-> k : Fin (n + 2) → ℕ;  e : sc (List.ofFn k) ≠ 16 * (n + 2) + (n + 2) / 2  ⊢ ∫ (x : Config (n + 2)), eN B (fun i => k i / 2) x * (fun x => 0) x = 0 -/ simp⟩
  obtain ⟨V, v, hV, l, q⟩ := W.pot st.1 z eF L
  --> V : LF;  v : ℝ;  hV : ∀ (r : List ℕ), HasPot B (sl F r) (V r)
  --> l : Lim (fun k => ∑ l ∈ SL (2 * k), V l) v
  --> q : (∑ σ, qq L (Φ σ)) / ↑(n + 2).factorial = (∑ σ, form (S0 (n + 2)) (Φ σ) (Φ σ) - L * ∑ σ, ∫ (x : Config (n + 2)), Φ σ x * Φ σ x) / ↑(n + 2).factorial + v / 2
  obtain ⟨Z, Z', sZ, sZ', ⟨X, Y, a, e⟩, pos⟩ := h (b 0 % 2 + 2 * (b 1 % 2) + 4 * (b 2 % 2)) (by omega) (by omega) F V st (fun l x y => all (P := fun l => (∀ x ∈ l, x < 2*m) ∧ lab w l ≠ b 0 % 2 + 2 * (b 1 % 2) + 4 * (b 2 % 2)) (fun k ⟨x, y⟩ => by
    --> l : List ℕ;  x✝¹ : ∀ x ∈ l, x < 2 * m;  y✝ : lab w l ≠ b 0 % 2 + 2 * (b 1 % 2) + 4 * (b 2 % 2)
    --> k : Fin (n + 2) → ℕ
    --> x✝ : (∀ x ∈ List.ofFn k, x < 2 * m) ∧ lab w (List.ofFn k) ≠ b 0 % 2 + 2 * (b 1 % 2) + 4 * (b 2 % 2)
    --> x : ∀ x ∈ List.ofFn k, x < 2 * m;  y : lab w (List.ofFn k) ≠ b 0 % 2 + 2 * (b 1 % 2) + 4 * (b 2 % 2)
    --> ⊢ co B Φ k = 0
    clear hb
    by_contra ne
    --> ne : ¬co B Φ k = 0  ⊢ False
    have r (j : Fin 3) : (lab w (List.ofFn k) / 2^j.1 + b j) % 2 = 0 := by
      rw [← Nat.even_iff, ← neg_one_pow_eq_one_iff_even (R := ℝ) (by norm_num), ← mul_eq_right₀ ne, co, ← integral_const_mul]
      --> ⊢ ∫ (a : Config (n + 2)), (-1) ^ … * (eN B (fun i => k i / 2) a * Φ (fun i => spin (k i)) a) = ∫ (x : Config (n + 2)), eN B (fun i => k i / 2) x * Φ (fun i => spin (k i)) x
      refine (icg fun u => ?_).trans (iRR j _)
      --> u : Config (n + 2)
      --> ⊢ … * (eN B (fun i => k i / 2) u * Φ (fun i => spin (k i)) u) = eN B (fun i => k i / 2) ((RR j) u) * Φ (fun i => spin (k i)) ((RR j) u)
      have e1 (σ) : Φ σ (RR j u) = (-1)^b j * Φ σ u := by
        simp only [Φ, mul_sum]; /-> ⊢ ∑ π, (if σ ∘ ⇑π = sg0 n then sgn π else 0) * ψ ((RR j) u ∘ ⇑π) = ∑ i, (-1) ^ b j * ((if σ ∘ ⇑i = sg0 n then sgn i else 0) * ψ (u ∘ ⇑i)) -/ exact sum_congr rfl fun π _ => by rw [mul_left_comm, ← s]; /-> π : Equiv.Perm (Fin (n + 2));  x✝ : π ∈ univ  ⊢ … = (if σ ∘ ⇑π = sg0 n then sgn π else 0) * ψ ((RR j) (u ∘ ⇑π)) -/ rfl
      have e2 (i) := hp (k i / 2) (by have := x (k i) (List.mem_ofFn.2 ⟨i, rfl⟩); /-> i : Fin (n + 2);  this : k i < 2 * m  ⊢ k i / 2 < m -/ omega)
      --> e2 : ∀ (i : Fin (n + 2)) (k_1 : Fin 3) (x : Space), B.e (k i / 2) (refl k_1 x) = (-1) ^ (w (k i / 2) / 2 ^ ↑k_1) * B.e (k i / 2) x
      simp only [e1, eN, RR_ap, rf_ap, e2, prod_mul_distrib, pow_add, lab_par, List.map_ofFn, List.prod_ofFn, Function.comp]; /-> ⊢ (∏ x, (-1) ^ (w (k x / 2) / 2 ^ ↑j)) * (-1) ^ b j * ((∏ x, B.e (k x / 2) (u x)) * Φ (fun i => spin (k i)) u) = ((∏ x, (-1) ^ (w (k x / 2) / 2 ^ ↑j)) * ∏ x, B.e (k x / 2) (u x)) * ((-1) ^ b j * Φ (fun i => spin (k i)) u) -/ ring
    have : lab w (List.ofFn k) < 8 := by rw [List.ofFn_succ]; /-> ⊢ lab w (k 0 :: List.ofFn fun i => k i.succ) < 8 -/ exact xr_lt ..
    generalize lab w (List.ofFn k) = c at *
    --> c : ℕ;  x✝ : (∀ x ∈ List.ofFn k, x < 2 * m) ∧ c ≠ b 0 % 2 + 2 * (b 1 % 2) + 4 * (b 2 % 2)
    --> y : c ≠ b 0 % 2 + 2 * (b 1 % 2) + 4 * (b 2 % 2);  r : ∀ (j : Fin 3), (c / 2 ^ ↑j + b j) % 2 = 0
    --> this : c < 8
    have r0 := r 0; have r1 := r 1; have r2 := r 2
    --> r0 : (c / 2 ^ ↑0 + b 0) % 2 = 0;  r1 : (c / 2 ^ ↑1 + b 1) % 2 = 0;  r2 : (c / 2 ^ ↑2 + b 2) % 2 = 0
    simp only [Fin.val_zero, Fin.val_one, Fin.val_two] at r0 r1 r2; omega) l ⟨x, y⟩) hV
  --> Z Z' : LF;  sZ : St (n + 2) Z;  sZ' : St (n + 2) Z'
  --> pos : ∀ (v : ℝ), Lim (fun k => ∑ l ∈ SL (2 * k), ((ls (fun s => ε (s / 2)) l - E) * (F l - Z l) ^ 2 + 2 * (Z' l * F l) - Z' l * Z l - (L - E) * F l ^ 2 + V l / 2)) v → 0 ≤ v
  --> X Y : Fam (n + 2);  a : ∀ (σ : Fin (n + 2) → Fin 2), Act (X σ) (Y σ)
  --> e : ∀ (k : Fin (n + 2) → ℕ), co B X k = (fun k => Z (List.ofFn k)) k ∧ co B Y k = (fun k => (fun l => Z' l + E * Z l) (List.ofFn k)) k
  clear_value F Φ
  have mΦ (σ) := (W.t σ).memLp
  --> mΦ : ∀ (σ : Fin (n + 2) → Fin 2), MemLp (Φ σ) 2 volume
  have mX (σ) := (a σ).1.memLp
  --> mX : ∀ (σ : Fin (n + 2) → Fin 2), MemLp (X σ) 2 volume
  have mY (σ) := (a σ).2.1
  --> mY : ∀ (σ : Fin (n + 2) → Fin 2), MemLp (Y σ) 2 volume
  choose u u1 u2 using fun σ => eps_all he ((W.t σ).add ((a σ).1.const_mul (-1)))
  --> u : (Fin (n + 2) → Fin 2) → ℝ
  --> u1 : ∀ (σ : Fin (n + 2) → Fin 2), u σ ≤ form (S0 (n + 1 + 1)) (fun x => Φ σ x + -1 * X σ x) fun x => Φ σ x + -1 * X σ x
  --> u2 : ∀ (σ : Fin (n + 2) → Fin 2), HasSum (fun k => (∑ i, ε (k i)) * cN B (fun x => Φ σ x + -1 * X σ x) k ^ 2) (u σ)
  have l2 := lim_tuple (F := fun l => (ls (fun s => ε (s/2)) l - E) * (F l - Z l)^2 + 2 * (Z' l * F l) - Z' l * Z l - (L - E) * F l ^ 2)
    (((((hs_spin u2).add ((hs_co (B := B) mY mΦ).mul_left 2)).sub (hs_co (B := B) mY mX)).sub ((hs_co (B := B) mΦ mΦ).mul_left L)).congr_fun fun k => by
      --> k : Fin (n + 2) → ℕ
      --> ⊢ (ls (fun s => ε (s / 2)) (List.ofFn k) - E) * (F (List.ofFn k) - Z (List.ofFn k)) ^ 2 + 2 * (Z' (List.ofFn k) * F (List.ofFn k)) - Z' (List.ofFn k) * Z (List.ofFn k) - (L - E) * F (List.ofFn k) ^ 2 = (∑ i, ε ((fun i => k i / 2) i)) * (cN B (fun x => Φ (fun i => spin (k i)) x + -1 * X (fun i => spin (k i)) x) fun i => k i / 2) ^ 2 + 2 * (co B Y k * co B Φ k) - co B Y k * co B X k - L * (co B Φ k * co B Φ k)
      rw [cN_add (mΦ _) ((mX _).const_mul _), cN_smul]
      --> ⊢ … = (∑ i, ε ((fun i => k i / 2) i)) * ((cN B (Φ fun i => spin (k i)) fun i => k i / 2) + -1 * cN B (X fun i => spin (k i)) fun i => k i / 2) ^ 2 + 2 * (co B Y k * co B Φ k) - co B Y k * co B X k - L * (co B Φ k * co B Φ k)
      simp only [← co_eq, e, eF, ls, List.map_ofFn, List.sum_ofFn, Function.comp]; /-> ⊢ (∑ x, ε (k x / 2) - E) * … + … - Z' (List.ofFn k) * Z (List.ofFn k) - (L - E) * F (List.ofFn k) ^ 2 = (∑ x, ε (k x / 2)) * (F (List.ofFn k) + -1 * Z (List.ofFn k)) ^ 2 + 2 * ((Z' (List.ofFn k) + E * Z (List.ofFn k)) * F (List.ofFn k)) - (Z' (List.ofFn k) + E * Z (List.ofFn k)) * Z (List.ofFn k) - L * (F (List.ofFn k) * F (List.ofFn k)) -/ ring)
    (((((Sy.sq (st.1.sub sZ.1)).wt _ fun _ _ p => by rw [ls_perm _ p]).add ((sZ'.1.mul st.1).smul 2)).sub (sZ'.1.mul sZ.1)).sub (st.1.sq.smul _))
    fun l h => by simp [z l h, sZ.len (by omega) l h]
  --> l2 : Lim (fun k => ∑ l ∈ SL (2 * k), ((ls (fun s => ε (s / 2)) l - E) * (F l - Z l) ^ 2 + 2 * (Z' l * F l) - Z' l * Z l - (L - E) * F l ^ 2)) ((((∑ σ, u σ + 2 * ∑ σ, ∫ (x : Config (n + 2)), Y σ x * Φ σ x) - ∑ σ, ∫ (x : Config (n + 2)), Y σ x * X σ x) - L * ∑ σ, ∫ (x : Config (n + 2)), Φ σ x * Φ σ x) / ↑(n + 2).factorial)
  have k := pos _ ((Tendsto.add l2 (Tendsto.div_const l 2)).congr fun k => by rw [sum_div, ← sum_add_distrib])
  --> k : 0 ≤ (((∑ σ, u σ + 2 * ∑ σ, ∫ (x : Config (n + 2)), Y σ x * Φ σ x) - ∑ σ, ∫ (x : Config (n + 2)), Y σ x * X σ x) - L * ∑ σ, ∫ (x : Config (n + 2)), Φ σ x * Φ σ x) / ↑(n + 2).factorial + v / 2
  have u3 := sum_le_sum (s := univ) fun σ _ => u1 σ
  --> u3 : ∑ i, u i ≤ ∑ i, form (S0 (n + 1 + 1)) (fun x => Φ i x + -1 * X i x) fun x => Φ i x + -1 * X i x
  simp only [form_lin S0w (W.t _) (a _).1, (a _).green (W.t _), (a _).green (a _).1, sum_add_distrib, ← mul_sum] at u3
  --> u3 : ∑ i, u i ≤ (∑ x, form (S0 (n + 2)) (Φ x) (Φ x) + 2 * -1 * ∑ i, ∫ (x : Config (n + 2)), Y i x * Φ i x) + (-1) ^ 2 * ∑ i, ∫ (x : Config (n + 2)), Y i x * X i x
  have k2 : 0 ≤ (∑ σ, qq L (Φ σ)) / (n+2).factorial := by rw [q]; /-> ⊢ 0 ≤ (∑ σ, form (S0 (n + 2)) (Φ σ) (Φ σ) - L * ∑ σ, ∫ (x : Config (n + 2)), Φ σ x * Φ σ x) / ↑(n + 2).factorial + v / 2 -/ exact k.trans (add_le_add (div_le_div_of_nonneg_right (by linarith) (by positivity)) le_rfl)
  obtain ⟨c, c0, r⟩ := W.red hn L
  --> c : ℝ;  c0 : c > 0;  r : ∑ σ, qq L (Φ σ) = c * qq L (Φ (sg0 n))
  rw [r, hd, qq_smul, le_div_iff₀ (by positivity), zero_mul, ← mul_assoc] at k2
  --> k2 : 0 ≤ c * d ^ 2 * qq L ψ
  exact nonneg_of_mul_nonneg_right k2 (by positivity)
end G
end
end

-- Module Stub
section

end

-- Module Many4
def Many4.Facts : Prop :=
  (((Numerics.«kN_4» (32 : ℕ)) = (0 : ℕ)) ∧ (∀ «k» : ℕ, «k» < (33 : ℕ) → (∀ «j» : ℕ, «j» < (Numerics.«kN_4» «k») → (((Numerics.«kU_4» «k» «j») < ((2 : ℕ) * Numerics.«nAl_4»)) ∧ ((Numerics.«alLab_4» ((Numerics.«kU_4» «k» «j») / (2 : ℕ))) = («k» / (4 : ℕ))))))) ∧
  (∀ «a» : … (the rest restates the numerics in Lean)
section

end

-- Module Amp4
section
open Finset Filter Topology Numerics G
noncomputable section
namespace I4
structure Ctx extends Face where
  facts : Many4.Facts
def cc (a α : ℕ) : LF := (exists_alt 10 fun l => cO_4 a (mk l) α).choose
theorem cc_alt (a α) : Alt (cc a α) := (exists_alt 10 _).choose_spec.1
theorem cc_out (a α) : ∀ l, ∀ x ∈ l, 10 ≤ x → cc a α l = 0 := (exists_alt 10 _).choose_spec.2.2
variable {a b c w v e f m s t : ℕ}
theorem cc_ol (a α) (h : m < 1024) : cc a α (ol m) = cO_4 a m α := by
  have k (n m) : olN n m ∈ SL n := by
    induction n generalizing m with
    --> ⊢ olN 0 m ∈ SL 0
    | zero => simp [olN, SL]
    --> ih : ∀ (m : ℕ), olN n m ∈ SL n  ⊢ olN (n + 1) m ∈ SL (n + 1)
    | succ n ih => rw [olN]; /-> ⊢ (if 2 ^ n ≤ m then n :: olN n (m - 2 ^ n) else olN n m) ∈ SL (n + 1) -/ split_ifs <;> simp [SL, ih]
  rw [cc, (exists_alt 10 _).choose_spec.2.1 _ (by rw [ol]; exact k ..), ol_mk h]
theorem cc_nx (a α) {l} (h : 1 ≤ nx l) : cc a α l = 0 := by
  obtain ⟨x, hx⟩ := List.exists_mem_of_length_pos h
  --> x : ℕ;  hx : x ∈ ex l
  simp [ex] at hx; /-> hx : x ∈ l ∧ 10 ≤ x -/ exact cc_out a α l x hx.1 hx.2
def cf (w a : ℕ) (r : List ℕ) (u : ℕ) : ℝ := if u % 2 = w then cc a (u/2) r else if w = 0 then 0 else hop hh (cc a (u/2)) r - enE_4 * cc a (u/2) r
def spm (k y : ℕ) : Mat := fun σ τ => if k + σ + τ = 34 then spn_4 y σ τ else 0
def Xi (H : Ctx) (c w a : ℕ) : Amp := fun r => lc (2*nAl_4) (cf w a r) fun u => sp (spm (sc r) (alSy_4 (u/2))) (H.T c u)
abbrev ZZ (H : Ctx) (w a : ℕ) := Wd (Xi H 1 w a)
theorem cf_par {r u} (h : cf w a r u ≠ 0) : u % 2 ≤ w := by
  by_contra k; /-> k : ¬u % 2 ≤ w  ⊢ False -/ exact h (by rw [cf, if_neg (by omega), if_pos (by omega)])
theorem cf_alt (w a u) : Alt fun r => cf w a r u := by
  unfold cf; split_ifs
  --> h✝ : u % 2 = w  ⊢ Alt fun r => cc a (u / 2) r
  exacts [cc_alt .., .zero, (alt_D fun s => Sy.sum _ fun k => ((cc_alt a _).cons k).smul _).sub ((cc_alt ..).smul _)]
theorem cf_nx {r} (u) (hw : w < 2) (h : w < nx r) : cf w a r u = 0 := by
  unfold cf; rw [cc_nx _ _ (by omega)]; split_ifs <;> try rfl
  --> h✝¹ : ¬u % 2 = w;  h✝ : ¬w = 0  ⊢ hop hh (cc a (u / 2)) r - enE_4 * 0 = 0
  rw [hop, D_eq_zero fun s l p => rz fun k _ => by
    --> s : ℕ;  l : List ℕ;  p : (s :: l).Perm r;  k : ℕ;  x✝ : k < 10
    --> ⊢ (if s % 2 = k % 2 then hh (s / 2) (k / 2) else 0) * cc a (u / 2) (k :: l) = 0
    have := nx_perm p; /-> this : nx (s :: l) = nx r -/ rw [cc_nx _ _ (by rw [nx_cons] at *; split_ifs at * <;> omega), mul_zero]]
  --> ⊢ 0 - enE_4 * 0 = 0
  simp
variable (H : Ctx)
include H
theorem cf_out {r} (u) (h : ∃ x ∈ r, 2*nQ_4 ≤ x) : cf w a r u = 0 := by
  obtain ⟨x, hx, h⟩ := h; have := H.size
  --> x : ℕ;  hx : x ∈ r;  h : 2 * nQ_4 ≤ x;  this : 9 ≤ nM_4 ∧ nQ_4 ≤ nM_4 ∧ 5 ≤ nQ_4 ∧ 12 ≤ nA_4
  have : hop hh (cc a (u/2)) r = 0 := D_eq_zero fun s l p => rz fun k _ => by
    --> s : ℕ;  l : List ℕ;  p : (s :: l).Perm r;  k : ℕ;  x✝ : k < 10
    --> ⊢ (if s % 2 = k % 2 then hh (s / 2) (k / 2) else 0) * cc a (u / 2) (k :: l) = 0
    rcases List.mem_cons.1 (p.symm.subset hx) with rfl | q
    --> p : (x :: l).Perm r  ⊢ (if x % 2 = k % 2 then hh (x / 2) (k / 2) else 0) * cc a (u / 2) (k :: l) = 0
    · simp [hh, show ¬ x/2 < nQ_4 by omega]
    --> q : x ∈ l
    · rw [cc_out _ _ _ x (by simp [q]) (by omega), mul_zero]
  simp [cf, this, cc_out a _ r x hx (by omega)]
theorem cf_rl (hm : m < 1024) (he : e = 0 ∨ 10 ≤ e) (hq : e < 2*nQ_4) (u) : cf w a (rl e 0 m) u = cF_4 w a e m u := by
  have := H.size
  --> this : 9 ≤ nM_4 ∧ nQ_4 ≤ nM_4 ∧ 5 ≤ nQ_4 ∧ 12 ≤ nA_4
  have k {s m} (hs : s < 2*nQ_4) (hm : m < 1024) : ∑ k ∈ range 10, (if s % 2 = k % 2 then hh (s/2) (k/2) else 0) * cc a (u/2) (k :: ol m) = cHop_4 a s m (u/2) :=
    rc fun k hk => by rw [(cc_alt ..).ol hm hk, cc_ol _ _ (mAdd_lt hm hk), hh, if_pos (show s/2 < nQ_4 by omega)]; /-> hm✝ : m✝ < 1024;  s : ℕ;  hs : s < 2 * nQ_4;  k : ℕ;  hk : k < 10  ⊢ (if s % 2 = k % 2 then oH_4 (s / 2) (k / 2) else 0) * (mIns k m * cO_4 a (mAdd k m) (u / 2)) = hS_4 s k * (mIns k m * cO_4 a (mAdd k m) (u / 2)) -/ rfl
  rcases he with rfl | he
  --> hq : 0 < 2 * nQ_4  ⊢ cf w a (rl 0 0 m) u = cF_4 w a 0 m u
  · simp only [cf, cF_4, rl, if_true, cc_ol _ _ hm, hop, D_ol hm, fun i => k (s := mEl m i) (by have := mEl_lt m i; omega) (mDel_lt hm i)]
  --> he : 10 ≤ e
  · have z (k r) : cc a (u/2) (k :: e :: r) = 0 := cc_out _ _ _ e (by simp) he
    simp only [cf, cF_4, rl, if_true, show e ≠ 0 by omega, if_false, hop, D, k hq hm, z, cc_out a _ (e :: ol m) e (by simp) he]
    --> ⊢ (if u % 2 = w then 0 else if w = 0 then 0 else cHop_4 a e m (u / 2) + -1 * D (-1) (fun b r => ∑ x ∈ range 10, (if b % 2 = x % 2 then hh (b / 2) (x / 2) else 0) * 0) (ol m) - enE_4 * 0) = if u % 2 = w then 0 else if w = 0 then 0 else cHop_4 a e m (u / 2)
    simp
theorem Xi_out {r} (h : ∃ x ∈ r, 2*nM_4 ≤ x) : Xi H c w a r = 0 := by
  obtain ⟨x, hx, h⟩ := h; have := H.size
  --> x : ℕ;  hx : x ∈ r;  h : 2 * nM_4 ≤ x;  this : 9 ≤ nM_4 ∧ nQ_4 ≤ nM_4 ∧ 5 ≤ nQ_4 ∧ 12 ≤ nA_4
  ext; /-> ⊢ Xi H c w a r x✝¹ x✝ = 0 x✝¹ x✝ -/ simp [Xi, lc, cf_out H _ ⟨x, hx, by omega⟩]
theorem Xi_nx {r} (hw : w < 2) (h : w < nx r) : Xi H c w a r = 0 := by ext; simp [Xi, lc, cf_nx _ hw h]
theorem Xi_sc {r} (h : sc r + s % 2 + t % 2 ≠ 34) : Xi H c w a r s t = 0 := by simp [Xi, lc, sp, spm, h]
theorem Xi_len {r : List ℕ} (h : r.length ≠ 2) : Xi H c w a r = 0 := by
  ext s t; /-> s t : ℕ  ⊢ Xi H c w a r s t = 0 s t -/ exact Xi_sc H (by have := sc_len r; /-> this : 16 * r.length ≤ sc r ∧ sc r ≤ 17 * r.length  ⊢ sc r + s % 2 + t % 2 ≠ 34 -/ omega)
theorem Xi_bad {r : List ℕ} (hw : w < 2) (h : r.length ≠ 0+2 ∨ 3 ≤ nx r) : Xi H c w a r = 0 :=
  h.elim (Xi_len H) fun _ => Xi_nx H hw (by omega)
omit H in
theorem sc_rl (hm : m < 1024) : sc (rl e f m) = rSc_4 e f m := by unfold rl rSc_4; /-> ⊢ sc (if e = 0 then ol m else if f = 0 then e :: ol m else e :: f :: ol m) = if e = 0 then mSc m else if f = 0 then 16 + e % 2 + mSc m else 16 + e % 2 + (16 + f % 2 + mSc m) -/ split_ifs <;> simp [ol_sc hm]
theorem kU_ok {j} (h : j < kN_4 (cK_4 w a e f m)) : kU_4 (cK_4 w a e f m) j < 2*nAl_4 ∧ alLab_4 (kU_4 (cK_4 w a e f m) j / 2) = cK_4 w a e f m / 4 :=
  H.facts.1.2 _ (by unfold cK_4; split_ifs <;> omega) j h
theorem cf_sum (ha : a < nS_4) (hw : w < 2) (h : VR nM_4 e f m) {σ τ} (hσ : σ < 2) (hτ : τ < 2) (k : rSc_4 e f m + σ + τ = 34) (g : ℕ → ℝ) :
    ∑ u ∈ range (2*nAl_4), cf w a (rl e f m) u * spn_4 (alSy_4 (u/2)) σ τ * g u =
    ∑ j ∈ range (kN_4 (cK_4 w a e f m)), cX_4 w a σ τ e m (kU_4 (cK_4 w a e f m) j) * g (kU_4 (cK_4 w a e f m) j) := by
  have := H.size; obtain ⟨hm, h⟩ := h
  --> this : 9 ≤ nM_4 ∧ nQ_4 ≤ nM_4 ∧ 5 ≤ nQ_4 ∧ 12 ≤ nA_4;  hm : m < 1024
  --> h : e = 0 ∧ f = 0 ∨ 10 ≤ e ∧ e < 2 * nM_4 ∧ (f = 0 ∨ 10 ≤ f ∧ f < e)
  by_cases q : e < 2*nQ_4 ∧ f = 0
  --> q : e < 2 * nQ_4 ∧ f = 0
  · obtain ⟨q, rfl⟩ := q
    --> q : e < 2 * nQ_4;  k : rSc_4 e 0 m + σ + τ = 34
    --> h : e = 0 ∧ 0 = 0 ∨ 10 ≤ e ∧ e < 2 * nM_4 ∧ (0 = 0 ∨ 10 ≤ 0 ∧ 0 < e)
    --> ⊢ ∑ u ∈ range (2 * nAl_4), cf w a (rl e 0 m) u * spn_4 (alSy_4 (u / 2)) σ τ * g u = ∑ j ∈ range (kN_4 (cK_4 w a e 0 m)), cX_4 w a σ τ e m (kU_4 (cK_4 w a e 0 m) j) * g (kU_4 (cK_4 w a e 0 m) j)
    rw [sum_listed (fun j b => (kU_ok H b).1) fun u => cX_4 w a σ τ e m u * g u]
    --> ⊢ … = ∑ m_1 ∈ range (2 * nAl_4), ↑(∑ j ∈ range (kN_4 (cK_4 w a e 0 m)), if kU_4 (cK_4 w a e 0 m) j = m_1 then 1 else 0) * (cX_4 w a σ τ e m m_1 * g m_1)
    refine rc fun u hu => ?_
    --> u : ℕ;  hu : u < 2 * nAl_4
    --> ⊢ … = ↑(∑ j ∈ range (kN_4 (cK_4 w a e 0 m)), if kU_4 (cK_4 w a e 0 m) j = u then 1 else 0) * (cX_4 w a σ τ e m u * g u)
    rw [cf_rl H hm (by omega) q, cX_4]
    --> ⊢ cF_4 w a e m u * spn_4 (alSy_4 (u / 2)) σ τ * g u = … * (cF_4 w a e m u * spn_4 (alSy_4 (u / 2)) σ τ * g u)
    have l := sc_len (ol m); rw [ol_len hm, ol_sc hm] at l
    --> l : 16 * mPop m ≤ mSc m ∧ mSc m ≤ 17 * mPop m
    rcases (H.facts.2.1 a ha w hw e q m hm).resolve_left (by simp only [rSc_4, if_true] at k; split_ifs at k <;> omega) u hu with z | z
    --> z : kCt_4 (cK_4 w a e 0 m) u = 1
    · rw [kCt_4] at z; rw [z]; /-> z : (∑ j ∈ range (kN_4 (cK_4 w a e 0 m)), if kU_4 (cK_4 w a e 0 m) j = u then 1 else 0) = 1  ⊢ cF_4 w a e m u * spn_4 (alSy_4 (u / 2)) σ τ * g u = ↑1 * (cF_4 w a e m u * spn_4 (alSy_4 (u / 2)) σ τ * g u) -/ simp
    --> z : cF_4 w a e m u = 0
    · simp [z]
  --> q : ¬(e < 2 * nQ_4 ∧ f = 0)
  · rw [cK_4, if_neg q, H.facts.1.1, sum_range_zero]
    --> ⊢ ∑ u ∈ range (2 * nAl_4), cf w a (rl e f m) u * spn_4 (alSy_4 (u / 2)) σ τ * g u = 0
    refine rz fun u _ => ?_
    --> u : ℕ;  x✝ : u < 2 * nAl_4
    have e0 : e ≠ 0 := by omega
    by_cases z : f = 0
    --> z : f = 0
    · rw [cf_out H u ⟨e, by simp [rl, e0, z], by omega⟩]; /-> ⊢ 0 * spn_4 (alSy_4 (u / 2)) σ τ * g u = 0 -/ simp
    --> z : ¬f = 0
    · rw [cf_nx u hw (by simp [rl, e0, z, nx_cons, show 10 ≤ e by omega, show 10 ≤ f by omega]; omega)]; simp
theorem Xi_rl (ha : a < nS_4) (hw : w < 2) (hc : c < 3) (hwc : w ≤ c) (h : VR nM_4 e f m) (hs : s < 2*nM_4) (ht : t < 2*nM_4) :
    Xi H c w a (rl e f m) s t = xiC_4 c w a s t e f m := by
  by_cases k : rSc_4 e f m + s % 2 + t % 2 = 34
  --> k : rSc_4 e f m + s % 2 + t % 2 = 34
  · refine Eq.trans (rc fun u hu => ?_) ((cf_sum H ha hw h (by omega) (by omega) k fun u => if pLab_4 (s/2) (t/2) = alLab_4 (u/2) then hI_4 c u (s/2) (t/2) else 0).trans ?_)
    --> u : ℕ;  hu : u < 2 * nAl_4
    --> ⊢ cf w a (rl e f m) u * (fun u => sp (spm (sc (rl e f m)) (alSy_4 (u / 2))) (H.T c u)) u s t = cf w a (rl e f m) u * spn_4 (alSy_4 (u / 2)) (s % 2) (t % 2) * if pLab_4 (s / 2) (t / 2) = alLab_4 (u / 2) then hI_4 c u (s / 2) (t / 2) else 0
    · by_cases z : cf w a (rl e f m) u = 0
      --> z : cf w a (rl e f m) u = 0
      · simp [z]
      --> z : ¬cf w a (rl e f m) u = 0
      simp only [sp, spm, sc_rl h.1, if_pos k, mul_assoc, H.tIe c hc u hu ((cf_par z).trans hwc) (s/2) (by omega) (t/2) (by omega)]
    --> ⊢ (∑ j ∈ range (kN_4 (cK_4 w a e f m)), cX_4 w a (s % 2) (t % 2) e m (kU_4 (cK_4 w a e f m) j) * if pLab_4 (s / 2) (t / 2) = alLab_4 (kU_4 (cK_4 w a e f m) j / 2) then hI_4 c (kU_4 (cK_4 w a e f m) j) (s / 2) (t / 2) else 0) = xiC_4 c w a s t e f m
    · simp only [xiC_4, k, true_and]; split_ifs with q
      --> q : pLab_4 (s / 2) (t / 2) = cK_4 w a e f m / 4
      --> ⊢ … = ∑ j ∈ range (kN_4 (cK_4 w a e f m)), cX_4 w a (s % 2) (t % 2) e m (kU_4 (cK_4 w a e f m) j) * hI_4 c (kU_4 (cK_4 w a e f m) j) (s / 2) (t / 2)
      · exact rc fun j b => by rw [(kU_ok H b).2, if_pos q]
      --> q : ¬pLab_4 (s / 2) (t / 2) = cK_4 w a e f m / 4
      --> ⊢ (∑ j ∈ range (kN_4 (cK_4 w a e f m)), cX_4 w a (s % 2) (t % 2) e m (kU_4 (cK_4 w a e f m) j) * if pLab_4 (s / 2) (t / 2) = alLab_4 (kU_4 (cK_4 w a e f m) j / 2) then hI_4 c (kU_4 (cK_4 w a e f m) j) (s / 2) (t / 2) else 0) = 0
      · exact rz fun j b => by rw [(kU_ok H b).2, if_neg q, mul_zero]
  --> k : ¬rSc_4 e f m + s % 2 + t % 2 = 34
  · rw [Xi_sc H (by rwa [sc_rl h.1])]; /-> ⊢ 0 = xiC_4 c w a s t e f m -/ simp [xiC_4, k]
omit H in
theorem spm_swap (k y σ τ) : spm k y σ τ * alt y = -spm k y τ σ := by
  unfold spm spn_4 alt; rw [add_right_comm]; /-> ⊢ ((if k + τ + σ = 34 then if y % 2 = 0 then ↑τ - ↑σ else 1 else 0) * if y % 2 = 0 then 1 else -1) = -if k + τ + σ = 34 then if y % 2 = 0 then ↑σ - ↑τ else 1 else 0 -/ split_ifs <;> ring
theorem Xi_anti (w a r s t) : Xi H 1 w a r s t = -Xi H 1 w a r t s := by
  simp only [Xi, lc, ← sum_neg_distrib, sp]
  --> ⊢ ∑ i ∈ range (2 * nAl_4), cf w a r i * (spm (sc r) (alSy_4 (i / 2)) (s % 2) (t % 2) * H.T 1 i (s / 2) (t / 2)) = ∑ x ∈ range (2 * nAl_4), -(cf w a r x * (spm (sc r) (alSy_4 (x / 2)) (t % 2) (s % 2) * H.T 1 x (t / 2) (s / 2)))
  refine rc fun u hu => ?_
  --> u : ℕ;  hu : u < 2 * nAl_4
  --> ⊢ cf w a r u * (spm (sc r) (alSy_4 (u / 2)) (s % 2) (t % 2) * H.T 1 u (s / 2) (t / 2)) = -(cf w a r u * (spm (sc r) (alSy_4 (u / 2)) (t % 2) (s % 2) * H.T 1 u (t / 2) (s / 2)))
  rw [H.swap u hu, ← mul_assoc (spm ..), spm_swap]; /-> ⊢ cf w a r u * (-… * H.T 1 u (t / 2) (s / 2)) = -(cf w a r u * (spm (sc r) (alSy_4 (u / 2)) (t % 2) (s % 2) * H.T 1 u (t / 2) (s / 2))) -/ ring
theorem Xi_alt (c w a s t) : Alt fun r => Xi H c w a r s t :=
  by unfold Xi lc; /-> ⊢ Alt fun r => ∑ i ∈ range (2 * nAl_4), cf w a r i * (fun u => sp (spm (sc r) (alSy_4 (u / 2))) (H.T c u)) i s t -/ exact Sy.sum (range (2*nAl_4)) fun u => ((cf_alt w a u).wt (fun r => sp (spm (sc r) (alSy_4 (u/2))) (H.T c u) s t) fun _ _ p => by rw [sc_perm p]).congr fun _ => mul_comm ..
theorem Z_alt (w a) : Alt (ZZ H w a) := alt_Wd (Xi_alt H 1 w a)
theorem Z_st (w a) : St (2+2) (ZZ H w a) :=
  ⟨Z_alt H w a, fun l h => Wd_zero fun s t r p => Xi_sc H (by have := sc_perm p; simp only [sc_cons] at this; /-> this : 16 + s % 2 + (16 + t % 2 + sc r) = sc l  ⊢ sc r + s % 2 + t % 2 ≠ 34 -/ omega)⟩
theorem Z_rep (a) : RepL H.B (2+2) (ZZ H 0 a) fun l => ZZ H 1 a l + enE_4 * ZZ H 0 a l := by
  have := RepL.lc (fun _ => 1) fun α h => rep_wd (n := 2) H.one (H.rep α h) (fun k => spm k (alSy_4 α)) (cc_alt a α) (cc_out a α)
  --> this : RepL H.B (2 + 2) (fun l => ∑ i ∈ range nAl_4, 1 * Wd (fun r s t => cc a i r * sp (spm (sc r) (alSy_4 i)) (H.T 1 (2 * i)) s t) l) fun l => ∑ i ∈ range nAl_4, 1 * Wd (fun r s t => cc a i r * sp (spm (sc r) (alSy_4 i)) (H.T 1 (2 * i + 1)) s t + hop hh (cc a i) r * sp (spm (sc r) (alSy_4 i)) (H.T 1 (2 * i)) s t) l
  have k (α : ℕ) : (2*α+1)/2 = α := by omega
  simp only [one_mul, ← Wd_sum] at this
  --> this : RepL H.B (2 + 2) (fun l => Wd (fun r s t => ∑ i ∈ range nAl_4, …) l) fun l => Wd (fun r s t => ∑ i ∈ range nAl_4, (… + …)) l
  simp only [← Wd_mul, ← Wd_add]
  --> ⊢ RepL H.B (2 + 2) (ZZ H 0 a) fun l => Wd (fun r s t => Xi H 1 1 a r s t + enE_4 * Xi H 1 0 a r s t) l
  convert this using 2 <;> refine Wd_congr fun s t r _ => ?_
  --> x✝¹ : List ℕ;  s t : ℕ;  r : List ℕ;  x✝ : (s :: t :: r).Perm x✝¹
  --> ⊢ Xi H 1 0 a r s t = ∑ i ∈ range nAl_4, cc a i r * sp (spm (sc r) (alSy_4 i)) (H.T 1 (2 * i)) s t
  · simp [Xi, lc, sum_two, sum_range_succ, cf]
  --> x✝¹ : List ℕ;  s t : ℕ;  r : List ℕ;  x✝ : (s :: t :: r).Perm x✝¹
  --> ⊢ … = ∑ i ∈ range nAl_4, (cc a i r * sp (spm (sc r) (alSy_4 i)) (H.T 1 (2 * i + 1)) s t + hop hh (cc a i) r * sp (spm (sc r) (alSy_4 i)) (H.T 1 (2 * i)) s t)
  · simp only [Xi, lc, sum_two, sum_range_succ, sum_range_zero, zero_add, mul_sum, ← sum_add_distrib]
    --> ⊢ ∑ x ∈ range nAl_4, (cf 1 a r (2 * x + 0) * sp (spm (sc r) (alSy_4 ((2 * x + 0) / 2))) (H.T 1 (2 * x + 0)) s t + cf 1 a r (2 * x + 1) * sp (spm (sc r) (alSy_4 ((2 * x + 1) / 2))) (H.T 1 (2 * x + 1)) s t + enE_4 * (cf 0 a r (2 * x + 0) * sp (spm (sc r) (alSy_4 ((2 * x + 0) / 2))) (H.T 1 (2 * x + 0)) s t + cf 0 a r (2 * x + 1) * sp (spm (sc r) (alSy_4 ((2 * x + 1) / 2))) (H.T 1 (2 * x + 1)) s t)) = …
    refine rc fun α _ => ?_
    --> x✝¹ : (s :: t :: r).Perm x✝²;  α : ℕ;  x✝ : α < nAl_4  ⊢ (long)
    simp [cf, k]; /-> ⊢ (hop hh (cc a α) r - enE_4 * cc a α r) * sp (spm (sc r) (alSy_4 α)) (H.T 1 (2 * α)) s t + cc a α r * sp (spm (sc r) (alSy_4 α)) (H.T 1 (2 * α + 1)) s t + enE_4 * (cc a α r * sp (spm (sc r) (alSy_4 α)) (H.T 1 (2 * α)) s t) = cc a α r * sp (spm (sc r) (alSy_4 α)) (H.T 1 (2 * α + 1)) s t + hop hh (cc a α) r * sp (spm (sc r) (alSy_4 α)) (H.T 1 (2 * α)) s t -/ ring
theorem Xi_ext (h : 10 ≤ e) (r) : Xi H c 0 a (e :: r) = 0 := Xi_nx H (by omega) (by simp [nx_cons, h])
theorem Z_one (h : 10 ≤ s) (l) : ZZ H 0 a (s :: l) = D (-1) (fun t r => Xi H 1 0 a r s t) l := by
  rw [ZZ, Wd_cons (Xi_anti H 0 a), Wd_zero (by simp [Xi_ext H h]), add_zero]
theorem Z_two (h : 10 ≤ s) (k : 10 ≤ t) (l) : ZZ H 0 a (s :: t :: l) = Xi H 1 0 a l s t := by
  simp [Z_one H h, D, Xi_ext H k]
theorem Z_nx {l} (h : 3 ≤ nx l) : ZZ H 0 a l = 0 := Wd_zero fun s t r p => by
  --> ⊢ Xi H 1 0 a r s t = 0
  rw [Xi_nx H (by omega) (by have := nx_perm p; simp only [nx_cons] at this; split_ifs at this <;> omega)]; /-> ⊢ 0 s t = 0 -/ rfl
theorem zTwo_eq (ha : a < nS_4) (hm : m < 1024) (hs : s < 2*nM_4) (ht : t < 2*nM_4) : Xi H 1 0 a (ol m) s t = zTwo_4 a s t m :=
  Xi_rl H (e := 0) (f := 0) ha (by omega) (by omega) (by omega) ⟨hm, by omega⟩ hs ht
theorem mEl_M (m i) : mEl m i < 2*nM_4 := by have := H.size; have := mEl_lt m i; /-> this✝ : 9 ≤ nM_4 ∧ nQ_4 ≤ nM_4 ∧ 5 ≤ nQ_4 ∧ 12 ≤ nA_4;  this : mEl m i < 10 -/ omega
theorem zOne_eq (ha : a < nS_4) (hm : m < 1024) (hs : s < 2*nM_4) : D (-1) (fun t r => Xi H 1 0 a r s t) (ol m) = zOne_4 a s m := by
  rw [D_ol hm]; /-> ⊢ ∑ i ∈ range (mPop m), alt i * Xi H 1 0 a (ol (mDel m i)) s (mEl m i) = zOne_4 a s m -/ exact rc fun i _ => by rw [zTwo_eq H ha (mDel_lt hm i) hs (mEl_M H ..)]
theorem zNil_eq (ha : a < nS_4) (hm : m < 1024) : ZZ H 0 a (ol m) = zNil_4 a m := by
  rw [ZZ, Wd, D_ol hm]; /-> ⊢ (∑ i ∈ range (mPop m), alt i * D (-1) (fun t r => Xi H 1 0 a r (mEl m i) t) (ol (mDel m i))) / 2 = zNil_4 a m -/ exact congrArg (· / 2) <| rc fun i _ => by rw [zOne_eq H ha (mDel_lt hm i) (mEl_M H ..)]
theorem zHalf_eq (ha : a < nS_4) (h : VR nM_4 e f m) (hs : s < 2*nM_4) (ht : t < 10) : ZZ H 0 a (s :: t :: rl e f m) = zHalf_4 a s t e f m := by
  have A := Z_alt H 0 a
  --> A : Alt (ZZ H 0 a)
  have hn := mAdd_lt h.1 ht
  --> hn : mAdd t m < 1024
  obtain ⟨hm, ⟨rfl, rfl⟩ | ⟨e1, e2, rfl | ⟨f1, f2⟩⟩⟩ := h
  --> hm : m < 1024  ⊢ ZZ H 0 a (s :: t :: rl 0 0 m) = zHalf_4 a s t 0 0 m
  · simp only [rl, zHalf_4, if_true]; rw [(A.cons s).ol hm ht]; split_ifs with q
    --> q : s < 10
    --> ⊢ mIns t m * ZZ H 0 a (s :: ol (mAdd t m)) = mIns t m * (mIns s (mAdd t m) * zNil_4 a (mAdd s (mAdd t m)))
    · rw [A.ol hn q, zNil_eq H ha (mAdd_lt hn q)]
    --> q : ¬s < 10  ⊢ mIns t m * ZZ H 0 a (s :: ol (mAdd t m)) = mIns t m * zOne_4 a s (mAdd t m)
    · rw [Z_one H (by omega), zOne_eq H ha hn hs]
  --> hm : m < 1024;  e1 : 10 ≤ e;  e2 : e < 2 * nM_4
  --> ⊢ ZZ H 0 a (s :: t :: rl e 0 m) = zHalf_4 a s t e 0 m
  · simp only [rl, zHalf_4, if_true, show e ≠ 0 by omega, if_false]
    --> ⊢ ZZ H 0 a (s :: t :: e :: ol m) = mIns t m * if s < 10 then mIns s (mAdd t m) * zOne_4 a e (mAdd s (mAdd t m)) else -zTwo_4 a s e (mAdd t m)
    rw [(A.cons s).swap, ((A.cons s).cons e).ol hm ht]; split_ifs with q
    --> q : s < 10
    --> ⊢ -1 * (mIns t m * ZZ H 0 a (s :: e :: ol (mAdd t m))) = mIns t m * (mIns s (mAdd t m) * zOne_4 a e (mAdd s (mAdd t m)))
    · rw [A.swap, (A.cons e).ol hn q, Z_one H e1, zOne_eq H ha (mAdd_lt hn q) e2]; /-> ⊢ -1 * (mIns t m * (-1 * …)) = mIns t m * (mIns s (mAdd t m) * zOne_4 a e (mAdd s (mAdd t m))) -/ ring
    --> q : ¬s < 10
    --> ⊢ -1 * (mIns t m * ZZ H 0 a (s :: e :: ol (mAdd t m))) = mIns t m * -zTwo_4 a s e (mAdd t m)
    · rw [Z_two H (by omega) e1, zTwo_eq H ha hn hs e2]; /-> ⊢ -1 * (mIns t m * zTwo_4 a s e (mAdd t m)) = mIns t m * -zTwo_4 a s e (mAdd t m) -/ ring
  --> hm : m < 1024;  e1 : 10 ≤ e;  e2 : e < 2 * nM_4;  f1 : 10 ≤ f;  f2 : f < e
  · simp only [rl, zHalf_4, show e ≠ 0 by omega, show f ≠ 0 by omega, if_false]
    --> ⊢ ZZ H 0 a (s :: t :: e :: f :: ol m) = mIns t m * if s < 10 then mIns s (mAdd t m) * zTwo_4 a e f (mAdd s (mAdd t m)) else 0
    rw [(A.cons s).swap, A.swap, ((A.cons e).cons s).swap, (A.cons e).swap, Z_two H e1 f1, ((Xi_alt H 1 0 a e f).cons s).ol hm ht]
    --> ⊢ -1 * (-1 * (-1 * (-1 * (mIns t m * Xi H 1 0 a (s :: ol (mAdd t m)) e f)))) = …
    split_ifs with q
    --> q : s < 10  ⊢ … = mIns t m * (mIns s (mAdd t m) * zTwo_4 a e f (mAdd s (mAdd t m)))
    · rw [(Xi_alt H 1 0 a e f).ol hn q, zTwo_eq H ha (mAdd_lt hn q) e2 (by omega)]; /-> ⊢ -1 * (-1 * (-1 * (-1 * (mIns t m * …)))) = mIns t m * (mIns s (mAdd t m) * zTwo_4 a e f (mAdd s (mAdd t m))) -/ ring
    --> q : ¬s < 10
    --> ⊢ -1 * (-1 * (-1 * (-1 * (mIns t m * Xi H 1 0 a (s :: ol (mAdd t m)) e f)))) = mIns t m * 0
    · simp [Xi_ext H (not_lt.1 q)]
theorem zSl_eq (ha : a < nS_4) (h : VR nM_4 e f m) (hs : s < 2*nM_4) (ht : t < 2*nM_4) (k : s < 10 ∨ t < 10) : sl (ZZ H 0 a) (rl e f m) s t = zSl_4 a s t e f m := by
  unfold zSl_4 sl; split_ifs with q
  --> q : t < 10  ⊢ ZZ H 0 a (s :: t :: rl e f m) = zHalf_4 a s t e f m
  · exact zHalf_eq H ha h hs q
  --> q : ¬t < 10  ⊢ ZZ H 0 a (s :: t :: rl e f m) = -zHalf_4 a t s e f m
  · rw [(Z_alt H 0 a).swap, zHalf_eq H ha h ht (by omega)]; /-> ⊢ -1 * zHalf_4 a t s e f m = -zHalf_4 a t s e f m -/ ring
theorem Xi_mulU (hc : c < 2) (h : w ≤ c) (a r) : MulU H.B (Xi H c w a r) (Xi H (c+1) w a r) :=
  .lc fun u hu z => H.tUe c hc u hu ((cf_par z).trans h) _
theorem Xi_ip (ha : a < nS_4) (hb : b < nS_4) (hw : w < 2) (hv : v < 2) (hc : c < 3) (k : w + v ≤ c) (h : VR nM_4 e f m) :
    IP (Xi H c w a (rl e f m)) (Xi H 1 v b (rl e f m)) (∑ σ ∈ range 2, ∑ τ ∈ range 2, xxF_4 c w a v b σ τ e f m) := by
  refine (IP.lc (v := fun u => ∑ x ∈ range (2*nAl_4), cf v b (rl e f m) x * ∑ σ ∈ range 2, ∑ τ ∈ range 2, spm (rSc_4 e f m) (alSy_4 (u/2)) σ τ * spm (rSc_4 e f m) (alSy_4 (x/2)) σ τ * hH_4 c u x)
    fun u hu z => (IP.lc fun x hx y => IP.symm ?_).symm).val ?_
  --> u : ℕ;  hu : u < 2 * nAl_4;  z : cf w a (rl e f m) u ≠ 0;  x : ℕ;  hx : x < 2 * nAl_4
  --> y : cf v b (rl e f m) x ≠ 0
  --> ⊢ IP (sp (spm (sc (rl e f m)) (alSy_4 (u / 2))) (H.T c u)) (sp (spm (sc (rl e f m)) (alSy_4 (x / 2))) (H.T 1 x)) (∑ σ ∈ range 2, ∑ τ ∈ range 2, spm (rSc_4 e f m) (alSy_4 (u / 2)) σ τ * spm (rSc_4 e f m) (alSy_4 (x / 2)) σ τ * hH_4 c u x)
  · simp only [IP, ipn_sp, sc_rl h.1]
    --> ⊢ Lim (fun n => ∑ σ ∈ range 2, ∑ τ ∈ range 2, … * ∑ p ∈ range n, ∑ q ∈ range n, H.T c u p q * H.T 1 x p q) (∑ σ ∈ range 2, ∑ τ ∈ range 2, spm (rSc_4 e f m) (alSy_4 (u / 2)) σ τ * spm (rSc_4 e f m) (alSy_4 (x / 2)) σ τ * hH_4 c u x)
    exact lim_sum fun _ _ => lim_sum fun _ _ => (H.tH c hc u hu x hx (by have := cf_par z; have := cf_par y; omega)).const_mul _
  --> ⊢ ∑ i ∈ range (2 * nAl_4), cf w a (rl e f m) i * ∑ x ∈ range (2 * nAl_4), cf v b (rl e f m) x * ∑ σ ∈ range 2, ∑ τ ∈ range 2, spm (rSc_4 e f m) (alSy_4 (i / 2)) σ τ * spm (rSc_4 e f m) (alSy_4 (x / 2)) σ τ * hH_4 c i x = ∑ σ ∈ range 2, …
  simp only [mul_sum]; rw [sum4]
  --> ⊢ ∑ c_1 ∈ range 2, ∑ d ∈ range 2, ∑ a_1 ∈ range (2 * nAl_4), ∑ b_1 ∈ range (2 * nAl_4), cf w a (rl e f m) a_1 * (cf v b (rl e f m) b_1 * (spm (rSc_4 e f m) (alSy_4 (a_1 / 2)) c_1 d * spm (rSc_4 e f m) (alSy_4 (b_1 / 2)) c_1 d * hH_4 c a_1 b_1)) = …
  refine rc fun σ hσ => rc fun τ hτ => ?_
  --> σ : ℕ;  hσ : σ < 2;  τ : ℕ;  hτ : τ < 2
  --> ⊢ ∑ a_1 ∈ range (2 * nAl_4), ∑ b_1 ∈ range (2 * nAl_4), cf w a (rl e f m) a_1 * (cf v b (rl e f m) b_1 * (spm (rSc_4 e f m) (alSy_4 (a_1 / 2)) σ τ * spm (rSc_4 e f m) (alSy_4 (b_1 / 2)) σ τ * hH_4 c a_1 b_1)) = xxF_4 c w a v b σ τ e f m
  simp only [xxF_4, spm]; split_ifs with q
  --> q : rSc_4 e f m + σ + τ = 34
  --> ⊢ ∑ x ∈ range (2 * nAl_4), ∑ x_1 ∈ range (2 * nAl_4), cf w a (rl e f m) x * (cf v b (rl e f m) x_1 * (spn_4 (alSy_4 (x / 2)) σ τ * spn_4 (alSy_4 (x_1 / 2)) σ τ * hH_4 c x x_1)) = ∑ i ∈ range (kN_4 (cK_4 w a e f m)), cX_4 w a σ τ e m (kU_4 (cK_4 w a e f m) i) * ∑ j ∈ range (kN_4 (cK_4 v b e f m)), cX_4 v b σ τ e m (kU_4 (cK_4 v b e f m) j) * hH_4 c (kU_4 (cK_4 w a e f m) i) (kU_4 (cK_4 v b e f m) j)
  · simp only [← cf_sum H hb hv h hσ hτ q (hH_4 c _)]
    --> ⊢ … = ∑ x ∈ range (kN_4 (cK_4 w a e f m)), cX_4 w a σ τ e m (kU_4 (cK_4 w a e f m) x) * ∑ u ∈ range (2 * nAl_4), cf v b (rl e f m) u * spn_4 (alSy_4 (u / 2)) σ τ * hH_4 c (kU_4 (cK_4 w a e f m) x) u
    refine Eq.trans (rc fun u _ => ?_) (cf_sum H ha hw h hσ hτ q fun u => ∑ x ∈ range (2*nAl_4), cf v b (rl e f m) x * spn_4 (alSy_4 (x/2)) σ τ * hH_4 c u x)
    --> u : ℕ;  x✝ : u < 2 * nAl_4
    --> ⊢ ∑ x ∈ range (2 * nAl_4), cf w a (rl e f m) u * (cf v b (rl e f m) x * (spn_4 (alSy_4 (u / 2)) σ τ * spn_4 (alSy_4 (x / 2)) σ τ * hH_4 c u x)) = cf w a (rl e f m) u * spn_4 (alSy_4 (u / 2)) σ τ * ∑ x ∈ range (2 * nAl_4), cf v b (rl e f m) x * spn_4 (alSy_4 (x / 2)) σ τ * hH_4 c u x
    rw [mul_sum]; /-> ⊢ … = ∑ i ∈ range (2 * nAl_4), … * (cf v b (rl e f m) i * spn_4 (alSy_4 (i / 2)) σ τ * hH_4 c u i) -/ exact rc fun _ _ => by ring
  --> q : ¬rSc_4 e f m + σ + τ = 34
  --> ⊢ ∑ x ∈ range (2 * nAl_4), ∑ x_1 ∈ range (2 * nAl_4), cf w a (rl e f m) x * (cf v b (rl e f m) x_1 * (0 * 0 * hH_4 c x x_1)) = 0
  · simp
theorem Xi_chain (ha : a < nS_4) (hb : b < nS_4) (hw : w < 2) (h : VR nM_4 e 0 m) {n} (hn : n < 1024) (k t x : ℕ) (g : Mat)
    (hg : ∀ u < 2*nAl_4, ∀ v < 2*nAl_4, u % 2 ≤ w → v % 2 = 0 → Lim (fun n => ∑ p ∈ range n, if k ≤ p then H.T 1 u p (t/2) * H.T 1 v p (x/2) else 0) (g u v)) :
    Lim (fun N => ∑ s ∈ range (2*N), if 2*k ≤ s then Xi H 1 w a (rl e 0 m) s t * Xi H 1 0 b (ol n) s x else 0)
      (∑ σ ∈ range 2, if rSc_4 e 0 m + σ + t % 2 = 34 ∧ rSc_4 0 0 n + σ + x % 2 = 34 then
        ∑ i ∈ range (kN_4 (cK_4 w a e 0 m)), cX_4 w a σ (t%2) e m (kU_4 (cK_4 w a e 0 m) i) * ∑ j ∈ range (kN_4 (cK_4 0 b 0 0 n)), cX_4 0 b σ (x%2) 0 n (kU_4 (cK_4 0 b 0 0 n) j) * g (kU_4 (cK_4 w a e 0 m) i) (kU_4 (cK_4 0 b 0 0 n) j) else 0) := by
  have h' : VR nM_4 0 0 n := ⟨hn, by omega⟩
  let C (σ u v : ℕ) := cf w a (rl e 0 m) u * cf 0 b (rl 0 0 n) v * spm (rSc_4 e 0 m) (alSy_4 (u/2)) σ (t%2) * spm (rSc_4 0 0 n) (alSy_4 (v/2)) σ (x%2)
  have L := lim_sum (k := 2) fun σ _ => lim_sum fun u hu => lim_sum fun v hv =>
    show Lim (fun n => C σ u v * ∑ p ∈ range n, if k ≤ p then H.T 1 u p (t/2) * H.T 1 v p (x/2) else 0) (C σ u v * g u v) from by
      --> σ : ℕ;  x✝ : σ < 2;  u : ℕ;  hu : u < ?m.313 σ;  v : ℕ;  hv : v < ?m.324 σ u
      --> ⊢ Lim (fun n => C σ u v * ∑ p ∈ range n, if k ≤ p then H.T 1 u p (t / 2) * H.T 1 v p (x / 2) else 0) (C σ u v * g u v)
      by_cases z : C σ u v = 0
      --> z : C σ u v = 0
      · simp [z, Lim]
      --> z : ¬C σ u v = 0
      simp only [C, mul_eq_zero, not_or] at z
      --> z : ((¬cf w a (rl e 0 m) u = 0 ∧ ¬cf 0 b (rl 0 0 n) v = 0) ∧ ¬spm (rSc_4 e 0 m) (alSy_4 (u / 2)) σ (t % 2) = 0) ∧ ¬spm (rSc_4 0 0 n) (alSy_4 (v / 2)) σ (x % 2) = 0
      exact (hg u hu v hv (cf_par z.1.1.1) (Nat.le_zero.1 (cf_par z.1.1.2))).const_mul _
  --> L : Lim (fun n => ∑ i ∈ range 2, ∑ i_1 ∈ range (2 * nAl_4), ∑ i_2 ∈ range (2 * nAl_4), C i i_1 i_2 * ∑ p ∈ range n, if k ≤ p then H.T 1 i_1 p (t / 2) * H.T 1 i_2 p (x / 2) else 0) (∑ i ∈ range 2, ∑ i_1 ∈ range (2 * nAl_4), ∑ i_2 ∈ range (2 * nAl_4), C i i_1 i_2 * g i_1 i_2)
  refine lim_of L 0 (fun N _ => ?_) (rc fun σ hσ => ?_)
  --> N : ℕ;  x✝ : 0 ≤ N
  --> ⊢ (∑ s ∈ range (2 * N), …) = ∑ i ∈ range 2, ∑ i_1 ∈ range (2 * nAl_4), ∑ i_2 ∈ range (2 * nAl_4), C i i_1 i_2 * ∑ p ∈ range N, if k ≤ p then H.T 1 i_1 p (t / 2) * H.T 1 i_2 p (x / 2) else 0
  · rw [sum_two]; refine rc fun σ hσ => ?_
    --> σ : ℕ;  hσ : σ < 2
    --> ⊢ (∑ p ∈ range N, if 2 * k ≤ 2 * p + σ then Xi H 1 w a (rl e 0 m) (2 * p + σ) t * Xi H 1 0 b (ol n) (2 * p + σ) x else 0) = ∑ i ∈ range (2 * nAl_4), ∑ i_1 ∈ range (2 * nAl_4), C σ i i_1 * ∑ p ∈ range N, if k ≤ p then H.T 1 i p (t / 2) * H.T 1 i_1 p (x / 2) else 0
    simp only [mul_sum, ← sum_comm (s := range N)]
    --> ⊢ … = ∑ x_1 ∈ range N, ∑ y ∈ range (2 * nAl_4), ∑ y_1 ∈ range (2 * nAl_4), C σ y y_1 * if k ≤ x_1 then H.T 1 y x_1 (t / 2) * H.T 1 y_1 x_1 (x / 2) else 0
    refine rc fun p _ => ?_
    --> p : ℕ;  x✝ : p < N
    --> ⊢ (if 2 * k ≤ 2 * p + σ then … else 0) = ∑ y ∈ range (2 * nAl_4), ∑ y_1 ∈ range (2 * nAl_4), C σ y y_1 * if k ≤ p then H.T 1 y p (t / 2) * H.T 1 y_1 p (x / 2) else 0
    simp only [show 2*k ≤ 2*p+σ ↔ k ≤ p by omega]; split_ifs
    --> h✝ : k ≤ p
    --> ⊢ … = ∑ x_1 ∈ range (2 * nAl_4), ∑ x_2 ∈ range (2 * nAl_4), C σ x_1 x_2 * (H.T 1 x_1 p (t / 2) * H.T 1 x_2 p (x / 2))
    · rw [show ol n = rl 0 0 n from rfl]
      --> ⊢ Xi H 1 w a (rl e 0 m) (2 * p + σ) t * Xi H 1 0 b (rl 0 0 n) (2 * p + σ) x = …
      simp only [Xi, lc, sum_mul_sum, sp, show (2*p+σ)/2 = p by omega, show (2*p+σ)%2 = σ by omega, sc_rl h.1, sc_rl hn, C]
      exact rc fun _ _ => rc fun _ _ => by ring
    --> h✝ : ¬k ≤ p  ⊢ 0 = ∑ x ∈ range (2 * nAl_4), ∑ x_1 ∈ range (2 * nAl_4), C σ x x_1 * 0
    · simp
  --> σ : ℕ;  hσ : σ < 2  ⊢ ∑ i ∈ range (2 * nAl_4), ∑ i_1 ∈ range (2 * nAl_4), C σ i i_1 * g i i_1 = …
  split_ifs with q
  --> q : rSc_4 e 0 m + σ + t % 2 = 34 ∧ rSc_4 0 0 n + σ + x % 2 = 34
  --> ⊢ ∑ i ∈ range (2 * nAl_4), ∑ i_1 ∈ range (2 * nAl_4), C σ i i_1 * g i i_1 = ∑ i ∈ range (kN_4 (cK_4 w a e 0 m)), cX_4 w a σ (t % 2) e m (kU_4 (cK_4 w a e 0 m) i) * ∑ j ∈ range (kN_4 (cK_4 0 b 0 0 n)), cX_4 0 b σ (x % 2) 0 n (kU_4 (cK_4 0 b 0 0 n) j) * g (kU_4 (cK_4 w a e 0 m) i) (kU_4 (cK_4 0 b 0 0 n) j)
  · simp only [← cf_sum H hb (show 0 < 2 by omega) h' hσ (by omega) q.2 (g _)]
    --> ⊢ … = ∑ x_1 ∈ range (kN_4 (cK_4 w a e 0 m)), cX_4 w a σ (t % 2) e m (kU_4 (cK_4 w a e 0 m) x_1) * ∑ u ∈ range (2 * nAl_4), cf 0 b (rl 0 0 n) u * spn_4 (alSy_4 (u / 2)) σ (x % 2) * g (kU_4 (cK_4 w a e 0 m) x_1) u
    refine Eq.trans (rc fun u _ => ?_) (cf_sum H ha hw h hσ (by omega) q.1 fun u => ∑ v ∈ range (2*nAl_4), cf 0 b (rl 0 0 n) v * spn_4 (alSy_4 (v/2)) σ (x%2) * g u v)
    --> u : ℕ;  x✝ : u < 2 * nAl_4
    --> ⊢ ∑ i ∈ range (2 * nAl_4), C σ u i * g u i = cf w a (rl e 0 m) u * spn_4 (alSy_4 (u / 2)) σ (t % 2) * ∑ v ∈ range (2 * nAl_4), cf 0 b (rl 0 0 n) v * spn_4 (alSy_4 (v / 2)) σ (x % 2) * g u v
    rw [mul_sum]; /-> ⊢ … = ∑ i ∈ range (2 * nAl_4), … * (cf 0 b (rl 0 0 n) i * spn_4 (alSy_4 (i / 2)) σ (x % 2) * g u i) -/ exact rc fun _ _ => by simp only [C, spm, q, if_true]; /-> x✝ : x✝¹ < 2 * nAl_4  ⊢ cf w a (rl e 0 m) u * cf 0 b (rl 0 0 n) x✝¹ * spn_4 (alSy_4 (u / 2)) σ (t % 2) * spn_4 (alSy_4 (x✝¹ / 2)) σ (x % 2) * g u x✝¹ = … * (cf 0 b (rl 0 0 n) x✝¹ * spn_4 (alSy_4 (x✝¹ / 2)) σ (x % 2) * g u x✝¹) -/ ring
  --> q : ¬(rSc_4 e 0 m + σ + t % 2 = 34 ∧ rSc_4 0 0 n + σ + x % 2 = 34)
  --> ⊢ ∑ i ∈ range (2 * nAl_4), ∑ i_1 ∈ range (2 * nAl_4), C σ i i_1 * g i i_1 = 0
  · rcases not_and_or.1 q with q | q <;> simp [C, spm, q]
omit H in
theorem sum_sym_split {n} (hn : 10 ≤ n) (g : Mat) (h : ∀ s t, g s t = g t s) (z : ∀ s t, 10 ≤ s → 10 ≤ t → g s t = 0) :
    ∑ s ∈ range n, ∑ t ∈ range n, g s t = ∑ s ∈ range 10, ∑ t ∈ range 10, g s t + 2 * ∑ t ∈ range 10, ∑ s ∈ range n, if 2*5 ≤ s then g s t else 0 := by
  obtain ⟨k, rfl⟩ := Nat.exists_eq_add_of_le hn
  --> k : ℕ;  hn : 10 ≤ 10 + k
  --> ⊢ ∑ s ∈ range (10 + k), ∑ t ∈ range (10 + k), g s t = … + 2 * ∑ t ∈ range 10, ∑ s ∈ range (10 + k), if 2 * 5 ≤ s then g s t else 0
  have this (t : ℕ) : (∑ s ∈ range 10, if 10 ≤ s then g s t else 0) = 0 := rz fun s a => if_neg (by omega)
  simp [sum_range_add, sum_add_distrib, this, z]
  --> ⊢ ∑ x ∈ range 10, ∑ t ∈ range 10, g x t + ∑ x ∈ range k, ∑ t ∈ range 10, g (10 + x) t + ∑ x ∈ range 10, ∑ x_1 ∈ range k, g x (10 + x_1) = ∑ x ∈ range 10, ∑ t ∈ range 10, g x t + 2 * ∑ x ∈ range 10, ∑ x_1 ∈ range k, g (10 + x_1) x
  rw [sum_comm (s := range k)]; simp only [h (10 + _)]; /-> ⊢ … + … + ∑ x ∈ range 10, ∑ x_1 ∈ range k, g x (10 + x_1) = … + 2 * ∑ x ∈ range 10, ∑ x_1 ∈ range k, g x (10 + x_1) -/ ring
theorem bilR_eq (ha : a < nS_4) (hb : b < nS_4) (hw : w < 2) (h : VR nM_4 e 0 m) :
    IP (Xi H 1 w a (rl e 0 m)) (sl (ZZ H 0 b) (rl e 0 m)) (2 * bilR_4 w a b e m) := by
  have sz := H.size
  --> sz : 9 ≤ nM_4 ∧ nQ_4 ≤ nM_4 ∧ 5 ≤ nQ_4 ∧ 12 ≤ nA_4
  by_cases k : cK_4 w a e 0 m = 32
  --> k : cK_4 w a e 0 m = 32
  · have : Xi H 1 w a (rl e 0 m) = 0 := by
      ext s t
      --> s t : ℕ  ⊢ Xi H 1 w a (rl e 0 m) s t = 0 s t
      by_cases q : rSc_4 e 0 m + s % 2 + t % 2 = 34
      --> q : rSc_4 e 0 m + s % 2 + t % 2 = 34
      · simpa [k, H.facts.1.1, Xi, lc, sp, spm, sc_rl h.1, q, mul_assoc] using cf_sum H ha hw h (by omega) (by omega) q fun u => H.T 1 u (s/2) (t/2)
      --> q : ¬rSc_4 e 0 m + s % 2 + t % 2 = 34
      · exact Xi_sc H (by rwa [sc_rl h.1])
    rw [this, bilR_4, if_pos k, mul_zero]; /-> ⊢ IP 0 (sl (ZZ H 0 b) (rl e 0 m)) 0 -/ exact .zero _
  --> k : ¬cK_4 w a e 0 m = 32
  have hq : e < 2*nQ_4 := by by_contra q; /-> q : ¬e < 2 * nQ_4  ⊢ False -/ simp [cK_4, q] at k
  let Y : Mat := fun s t => sl (ZZ H 0 b) (rl e 0 m) s t - Xi H 1 0 b (rl e 0 m) s t
  have sh {t x n} (ht : t < 10) (hx : x < 2*nQ_4) (hn : n < 1024) : Lim (fun N => ∑ s ∈ range (2*N), if 2*5 ≤ s then Xi H 1 w a (rl e 0 m) s t * Xi H 1 0 b (t :: ol n) s x else 0) (∑ σ ∈ range 2, share_4 w a b σ t e m x n) := by
    refine lim_of ((Xi_chain H ha hb hw h (mAdd_lt hn ht) 5 t x _ fun u hu v hv _ z => H.ch u hu v hv z _ (by omega) _ (by omega)).const_mul (mIns t n)) 0 (fun N _ => ?_) ?_
    --> N : ℕ;  x✝ : 0 ≤ N
    --> ⊢ (∑ s ∈ range (2 * N), …) = mIns t n * ∑ s ∈ range (2 * N), if 2 * 5 ≤ s then Xi H 1 w a (rl e 0 m) s t * Xi H 1 0 b (ol (mAdd t n)) s x else 0
    · rw [mul_sum]; /-> ⊢ … = ∑ i ∈ range (2 * N), mIns t n * if 2 * 5 ≤ i then Xi H 1 w a (rl e 0 m) i t * Xi H 1 0 b (ol (mAdd t n)) i x else 0 -/ exact rc fun s _ => by rw [(Xi_alt H 1 0 b s x).ol hn ht]; /-> s : ℕ;  x✝ : s < 2 * N  ⊢ (if 2 * 5 ≤ s then Xi H 1 w a (rl e 0 m) s t * (mIns t n * Xi H 1 0 b (ol (mAdd t n)) s x) else 0) = mIns t n * if 2 * 5 ≤ s then Xi H 1 w a (rl e 0 m) s t * Xi H 1 0 b (ol (mAdd t n)) s x else 0 -/ split_ifs <;> ring
    · rw [mul_sum]; simp only [share_4, mul_ite, mul_zero]
  have L (t) (ht : t < 10) : Lim (fun N => ∑ s ∈ range (2*N), if 2*5 ≤ s then Xi H 1 w a (rl e 0 m) s t * Y s t else 0)
      (-∑ s ∈ range 2, if e = 0 then ∑ i ∈ range (mPop m), alt i * share_4 w a b s t 0 m (mEl m i) (mDel m i) else share_4 w a b s t e m e m) := by
    by_cases e0 : e = 0
    --> e0 : e = 0
    · subst e0
      --> h : VR nM_4 0 0 m;  k : ¬cK_4 w a 0 0 m = 32;  hq : 0 < 2 * nQ_4
      --> sh : ∀ {t x n : ℕ}, t < 10 → x < 2 * nQ_4 → n < 1024 → Lim (fun N => ∑ s ∈ range (2 * N), if 2 * 5 ≤ s then Xi H 1 w a (rl 0 0 m) s t * Xi H 1 0 b (t :: ol n) s x else 0) (∑ σ ∈ range 2, share_4 w a b σ t 0 m x n)
      --> ⊢ Lim (fun N => ∑ s ∈ range (2 * N), if 2 * 5 ≤ s then Xi H 1 w a (rl 0 0 m) s t * Y s t else 0) (-∑ s ∈ range 2, if 0 = 0 then … else share_4 w a b s t 0 m 0 m)
      refine lim_of (lim_sum (k := mPop m) fun i _ => (sh ht (x := mEl m i) (by have := mEl_lt m i; omega) (mDel_lt h.1 i)).const_mul (alt i)).neg 0 (fun N _ => ?_) ?_
      --> N : ℕ;  x✝ : 0 ≤ N
      --> ⊢ (∑ s ∈ range (2 * N), …) = -∑ i ∈ range (mPop m), alt i * ∑ s ∈ range (2 * N), if 2 * 5 ≤ s then Xi H 1 w a (rl 0 0 m) s t * Xi H 1 0 b (t :: ol (mDel m i)) s (mEl m i) else 0
      · simp only [mul_sum]; rw [sum_comm, ← sum_neg_distrib]
        --> ⊢ … = ∑ x ∈ range (2 * N), -∑ x_1 ∈ range (mPop m), alt x_1 * if 2 * 5 ≤ x then Xi H 1 w a (rl 0 0 m) x t * Xi H 1 0 b (t :: ol (mDel m x_1)) x (mEl m x_1) else 0
        refine rc fun s _ => ?_
        --> s : ℕ;  x✝ : s < 2 * N
        --> ⊢ (if 2 * 5 ≤ s then Xi H 1 w a (rl 0 0 m) s t * Y s t else 0) = -∑ x ∈ range (mPop m), alt x * if 2 * 5 ≤ s then Xi H 1 w a (rl 0 0 m) s t * Xi H 1 0 b (t :: ol (mDel m x)) s (mEl m x) else 0
        split_ifs with q
        --> q : 2 * 5 ≤ s
        --> ⊢ Xi H 1 w a (rl 0 0 m) s t * Y s t = -∑ x ∈ range (mPop m), alt x * (Xi H 1 w a (rl 0 0 m) s t * …)
        · simp only [Y, sl, Z_one H q, rl, if_true, D, D_ol h.1, mul_left_comm (alt _), ← mul_sum]; /-> ⊢ Xi H 1 w a (ol m) s t * (Xi H 1 0 b (ol m) s t + -1 * ∑ i ∈ range (mPop m), alt i * Xi H 1 0 b (t :: ol (mDel m i)) s (mEl m i) - Xi H 1 0 b (ol m) s t) = -(Xi H 1 w a (ol m) s t * ∑ i ∈ range (mPop m), alt i * Xi H 1 0 b (t :: ol (mDel m i)) s (mEl m i)) -/ ring
        --> q : ¬2 * 5 ≤ s  ⊢ 0 = -∑ x ∈ range (mPop m), alt x * 0
        · simp
      --> ⊢ -∑ i ∈ range (mPop m), alt i * ∑ σ ∈ range 2, share_4 w a b σ t 0 m (mEl m i) (mDel m i) = -…
      · simp only [mul_sum, if_true]; /-> ⊢ -∑ x ∈ range (mPop m), ∑ i ∈ range 2, alt x * share_4 w a b i t 0 m (mEl m x) (mDel m x) = -∑ x ∈ range 2, ∑ i ∈ range (mPop m), alt i * share_4 w a b x t 0 m (mEl m i) (mDel m i) -/ rw [sum_comm]
    --> e0 : ¬e = 0
    · have e1 : 10 ≤ e := by have := h.2; /-> this : e = 0 ∧ 0 = 0 ∨ 10 ≤ e ∧ e < 2 * nM_4 ∧ (0 = 0 ∨ 10 ≤ 0 ∧ 0 < e) -/ omega
      refine lim_of (sh ht hq h.1).neg 0 (fun N _ => ?_) (by simp only [if_neg e0])
      --> N : ℕ;  x✝ : 0 ≤ N
      --> ⊢ (∑ s ∈ range (2 * N), …) = -∑ s ∈ range (2 * N), if 2 * 5 ≤ s then Xi H 1 w a (rl e 0 m) s t * Xi H 1 0 b (t :: ol m) s e else 0
      rw [← sum_neg_distrib]; refine rc fun s _ => ?_
      --> s : ℕ;  x✝ : s < 2 * N  ⊢ (if 2 * 5 ≤ s then Xi H 1 w a (rl e 0 m) s t * Y s t else 0) = -…
      split_ifs with q
      --> q : 2 * 5 ≤ s
      --> ⊢ Xi H 1 w a (rl e 0 m) s t * Y s t = -(Xi H 1 w a (rl e 0 m) s t * Xi H 1 0 b (t :: ol m) s e)
      · simp only [Y, sl, rl, if_neg e0, if_true]
        --> ⊢ Xi H 1 w a (e :: ol m) s t * (ZZ H 0 b (s :: t :: e :: ol m) - Xi H 1 0 b (e :: ol m) s t) = -(Xi H 1 w a (e :: ol m) s t * Xi H 1 0 b (t :: ol m) s e)
        rw [((Z_alt H 0 b).cons s).swap, Z_two H q e1, Xi_ext H e1]; /-> ⊢ Xi H 1 w a (e :: ol m) s t * (-1 * Xi H 1 0 b (t :: ol m) s e - 0 s t) = … -/ simp
      --> q : ¬2 * 5 ≤ s  ⊢ 0 = -0
      · simp
  refine lim_of ((((lim_sum L).const_mul 2).const_add (∑ s ∈ range 10, ∑ t ∈ range 10, Xi H 1 w a (rl e 0 m) s t * Y s t)).add (Xi_ip H (c := 1) (v := 0) ha hb hw (by omega) (by omega) (by omega) h)) 5 (fun n hn => ?_) ?_
  --> n : ℕ;  hn : 5 ≤ n
  --> ⊢ ipn n (Xi H 1 w a (rl e 0 m)) (sl (ZZ H 0 b) (rl e 0 m)) = (∑ s ∈ range 10, ∑ t ∈ range 10, Xi H 1 w a (rl e 0 m) s t * Y s t + 2 * ∑ i ∈ range 10, ∑ s ∈ range (2 * n), if 2 * 5 ≤ s then Xi H 1 w a (rl e 0 m) s i * Y s i else 0) + ipn n (Xi H 1 w a (rl e 0 m)) (Xi H 1 0 b (rl e 0 m))
  · rw [← sum_sym_split (by omega) (fun s t => Xi H 1 w a (rl e 0 m) s t * Y s t)]
    --> ⊢ … = ∑ s ∈ range (2 * n), ∑ t ∈ range (2 * n), Xi H 1 w a (rl e 0 m) s t * Y s t + …
    · simp [ipn, Y, mul_sub]
    --> ⊢ ∀ (s t : ℕ), Xi H 1 w a (rl e 0 m) s t * Y s t = Xi H 1 w a (rl e 0 m) t s * Y t s
    · intro s t; simp only [Y, sl]; rw [Xi_anti H w, Xi_anti H 0 b, (Z_alt H 0 b).swap]; /-> s t : ℕ  ⊢ -Xi H 1 w a (rl e 0 m) t s * (-1 * ZZ H 0 b (t :: s :: rl e 0 m) - -Xi H 1 0 b (rl e 0 m) t s) = Xi H 1 w a (rl e 0 m) t s * (ZZ H 0 b (t :: s :: rl e 0 m) - Xi H 1 0 b (rl e 0 m) t s) -/ ring
    --> ⊢ ∀ (s t : ℕ), 10 ≤ s → 10 ≤ t → Xi H 1 w a (rl e 0 m) s t * Y s t = 0
    · intro s t x y; /-> s t : ℕ;  x : 10 ≤ s;  y : 10 ≤ t -/ simp [Y, sl, Z_two H x y]
  --> ⊢ (∑ s ∈ range 10, ∑ t ∈ range 10, Xi H 1 w a (rl e 0 m) s t * Y s t + 2 * ∑ i ∈ range 10, -∑ s ∈ range 2, if e = 0 then ∑ i_1 ∈ range (mPop m), alt i_1 * share_4 w a b s i 0 m (mEl m i_1) (mDel m i_1) else share_4 w a b s i e m e m) + ∑ σ ∈ range 2, ∑ τ ∈ range 2, xxF_4 1 w a 0 b σ τ e 0 m = 2 * bilR_4 w a b e m
  · rw [rc fun s hs => rc fun t ht => show Xi H 1 w a (rl e 0 m) s t * Y s t = xiC_4 1 w a s t e 0 m * (zSl_4 b s t e 0 m - xiC_4 1 0 b s t e 0 m) by
      rw [← zSl_eq H hb h, ← Xi_rl H ha hw _ _ h, ← Xi_rl H hb _ _ _ h] <;> omega]
    --> ⊢ (∑ i ∈ range 10, ∑ i_1 ∈ range 10, xiC_4 1 w a i i_1 e 0 m * (zSl_4 b i i_1 e 0 m - xiC_4 1 0 b i i_1 e 0 m) + …) + … = 2 * bilR_4 w a b e m
    rw [bilR_4, if_neg k, sum_neg_distrib, sum_comm (s := range 10) (t := range 2)]; ring
theorem Xi_Z (ha : a < nS_4) (hb : b < nS_4) (hw : w < 2) (h : VR nM_4 e f m) :
    IP (Xi H 1 w a (rl e f m)) (sl (ZZ H 0 b) (rl e f m)) (2 * if f = 0 then bilR_4 w a b e m else 0) := by
  split_ifs with z
  --> z : f = 0  ⊢ IP (Xi H 1 w a (rl e f m)) (sl (ZZ H 0 b) (rl e f m)) (2 * bilR_4 w a b e m)
  · subst z; /-> h : VR nM_4 e 0 m  ⊢ IP (Xi H 1 w a (rl e 0 m)) (sl (ZZ H 0 b) (rl e 0 m)) (2 * bilR_4 w a b e m) -/ exact bilR_eq H ha hb hw h
  --> z : ¬f = 0  ⊢ IP (Xi H 1 w a (rl e f m)) (sl (ZZ H 0 b) (rl e f m)) (2 * 0)
  · have := h.2
    --> this : e = 0 ∧ f = 0 ∨ 10 ≤ e ∧ e < 2 * nM_4 ∧ (f = 0 ∨ 10 ≤ f ∧ f < e)
    rw [Xi_nx H hw (by simp [rl, z, nx_cons, show e ≠ 0 by omega, show 10 ≤ e by omega, show 10 ≤ f by omega]; omega), mul_zero]; /-> ⊢ IP 0 (sl (ZZ H 0 b) (rl e f m)) 0 -/ exact .zero _
theorem bil_sum (ha : a < nS_4) (hb : b < nS_4) (hw : w < 2) : ∑ r ∈ SL (2*nM_4), ip (Xi H 1 w a r) (sl (ZZ H 0 b) r) = 2 * bil_4 w a b := by
  rw [H.mask.RS_eq (k := 0) (by omega) (by have := H.size; omega) (fun r h => by rw [Xi_bad H hw h, ip_zero]) fun e f m h => (Xi_Z H ha hb hw h).eq, RS_mul]
  --> ⊢ (2 * RS 0 nM_4 fun e f m => if f = 0 then bilR_4 w a b e m else 0) = 2 * bil_4 w a b
  simp [RS, bil_4, nE_4]
theorem bil_lim (ha : a < nS_4) (hb : b < nS_4) (hw : w < 2) : Lim (fun n => ∑ l ∈ SL (2*n), ZZ H w a l * ZZ H 0 b l) (bil_4 w a b) := by
  refine lim_of ((Z_alt H 0 b).lim_wd (X := Xi H 1 w a) (fun r => Xi_out H) fun r hr => ?_) 0 (fun _ _ => rfl) (by rw [bil_sum H ha hb hw]; /-> ⊢ 2 * bil_4 w a b / 2 = bil_4 w a b -/ ring)
  --> r : List ℕ;  hr : r ∈ SL (2 * nM_4)
  --> ⊢ IP (Xi H 1 w a r) (sl (ZZ H 0 b) r) (ip (Xi H 1 w a r) (sl (ZZ H 0 b) r))
  by_cases k : nx r ≤ 2
  --> k : nx r ≤ 2
  · obtain ⟨e, f, m, h, rfl⟩ := VR_of hr k; /-> e f m : ℕ;  h : VR nM_4 e f m;  hr : rl e f m ∈ SL (2 * nM_4);  k : nx (rl e f m) ≤ 2  ⊢ IP (Xi H 1 w a (rl e f m)) (sl (ZZ H 0 b) (rl e f m)) (ip (Xi H 1 w a (rl e f m)) (sl (ZZ H 0 b) (rl e f m))) -/ exact (Xi_Z H ha hb hw h).self
  --> k : ¬nx r ≤ 2
  · rw [Xi_nx H hw (by omega)]; /-> ⊢ IP 0 (sl (ZZ H 0 b) r) (ip 0 (sl (ZZ H 0 b) r)) -/ exact (IP.zero _).self
theorem out_lim (ha : a < nS_4) (hm : m < 1024) : Lim (fun n => ∑ s ∈ range (2*n), if 2*nM_4 ≤ s then ZZ H 0 a (s :: ol m) ^ 2 else 0) (outM_4 a m) := by
  refine lim_of (lim_sum (k := mPop m) fun i _ => lim_sum (k := mPop m) fun j _ => (Xi_chain H (w := 0) (e := 0) ha ha (by omega) ⟨mDel_lt hm i, by omega⟩ (mDel_lt hm j) nM_4 (mEl m i) (mEl m j) _
    fun u hu v hv y z => H.cb u hu v hv (by omega) z _ (by have := mEl_lt m i; omega) _ (by have := mEl_lt m j; omega)).const_mul (alt i * alt j)) 0 (fun n _ => ?_) ?_
  --> n : ℕ;  x✝ : 0 ≤ n
  --> ⊢ (∑ s ∈ range (2 * n), …) = ∑ i ∈ range (mPop m), ∑ i_1 ∈ range (mPop m), alt i * alt i_1 * ∑ s ∈ range (2 * n), if 2 * nM_4 ≤ s then Xi H 1 0 a (rl 0 0 (mDel m i)) s (mEl m i) * Xi H 1 0 a (ol (mDel m i_1)) s (mEl m i_1) else 0
  · simp only [mul_sum, ← sum_comm (s := range (2*n))]
    --> ⊢ … = ∑ x ∈ range (2 * n), ∑ y ∈ range (mPop m), ∑ y_1 ∈ range (mPop m), alt y * alt y_1 * if 2 * nM_4 ≤ x then Xi H 1 0 a (rl 0 0 (mDel m y)) x (mEl m y) * Xi H 1 0 a (ol (mDel m y_1)) x (mEl m y_1) else 0
    refine rc fun s _ => ?_
    --> s : ℕ;  x✝ : s < 2 * n
    --> ⊢ (if 2 * nM_4 ≤ s then ZZ H 0 a (s :: ol m) ^ 2 else 0) = ∑ y ∈ range (mPop m), ∑ y_1 ∈ range (mPop m), alt y * alt y_1 * if 2 * nM_4 ≤ s then Xi H 1 0 a (rl 0 0 (mDel m y)) s (mEl m y) * Xi H 1 0 a (ol (mDel m y_1)) s (mEl m y_1) else 0
    split_ifs with q
    --> q : 2 * nM_4 ≤ s
    --> ⊢ ZZ H 0 a (s :: ol m) ^ 2 = ∑ x ∈ range (mPop m), ∑ x_1 ∈ range (mPop m), alt x * alt x_1 * (Xi H 1 0 a (rl 0 0 (mDel m x)) s (mEl m x) * Xi H 1 0 a (ol (mDel m x_1)) s (mEl m x_1))
    · rw [Z_one H (by have := H.size; omega), D_ol hm, sq, sum_mul_sum]; /-> ⊢ ∑ i ∈ range (mPop m), ∑ j ∈ range (mPop m), alt i * Xi H 1 0 a (ol (mDel m i)) s (mEl m i) * (alt j * Xi H 1 0 a (ol (mDel m j)) s (mEl m j)) = … -/ exact rc fun _ _ => rc fun _ _ => by simp only [rl, if_true]; /-> x✝² : x✝³ < mPop m;  x✝ : x✝¹ < mPop m  ⊢ alt x✝³ * Xi H 1 0 a (ol (mDel m x✝³)) s (mEl m x✝³) * (alt x✝¹ * Xi H 1 0 a (ol (mDel m x✝¹)) s (mEl m x✝¹)) = alt x✝³ * alt x✝¹ * (Xi H 1 0 a (ol (mDel m x✝³)) s (mEl m x✝³) * Xi H 1 0 a (ol (mDel m x✝¹)) s (mEl m x✝¹)) -/ ring
    --> q : ¬2 * nM_4 ≤ s  ⊢ 0 = ∑ x ∈ range (mPop m), ∑ x_1 ∈ range (mPop m), alt x * alt x_1 * 0
    · simp
  · rw [outM_4, sum_comm (s := range 2)]; refine rc fun i _ => ?_
    --> i : ℕ;  x✝ : i < mPop m  ⊢ (long)
    rw [sum_comm (s := range 2)]; exact rc fun j _ => mul_sum ..
end I4
end
end

-- Module Res4
section
open Finset Filter Topology Numerics G
noncomputable section
namespace I4
variable {a b c w v e f m s t : ℕ}
def Good (a : ℕ) (l : List ℕ) := (∀ x ∈ l, x < 2*nM_4) ∧ sc l = 66 ∧ lab oLab_4 l = sSec_4 a
instance (a l) : Decidable (Good a l) := by unfold Good; /-> ⊢ Decidable ((∀ x ∈ l, x < 2 * nM_4) ∧ sc l = 66 ∧ lab oLab_4 l = sSec_4 a) -/ infer_instance
def qv (j : ℕ) : ℝ := ((qVal_4 j : ℝ) - 536870912) * qSc_4
def gK (W : ℕ → ℕ → Mat) (a k e f m : ℕ) : Mat := lc (qN_4 a e f m) (fun j => qv (qP_4 a e f m + j)) fun j =>
  sp (spm k (qA_4 a e (qP_4 a e f m + j))) (W (rLam_4 a e f m) (qA_4 a e (qP_4 a e f m + j)))
def gg (W : ℕ → ℕ → Mat) (a : ℕ) : Amp := fun r => if ∀ x ∈ r, x < 2*nM_4 then dec (gK W a (sc r)) r else 0
def uW (H : Ctx) (l A : ℕ) : Mat := fun p q => dot (bW l A) fun r s => H.R 1 r s p q
theorem gg_out {W r} (h : ∃ x ∈ r, 2*nM_4 ≤ x) : gg W a r = 0 := if_neg (by simpa using h)
theorem gg_ind (P : Mat → Prop) (W a r) (h0 : P 0) (h : ∀ e f m, P (gK W a (sc r) e f m)) : P (gg W a r) := by
  unfold gg dec; /-> ⊢ P (if ∀ x ∈ r, x < 2 * nM_4 then if nx r ≤ 2 then gK W a (sc r) ((ex r).getD 0 0) ((ex r).getD 1 0) (G.mk r) else 0 else 0) -/ split_ifs <;> first | exact h0 | exact h ..
theorem gg_sc {W r} (h : sc r + s % 2 + t % 2 ≠ 34) : gg W a r s t = 0 :=
  gg_ind (· s t = 0) W a r rfl (by simp [gK, lc, sp, spm, h])
theorem gg_bad {W} {r : List ℕ} (h : r.length ≠ 0+2 ∨ 3 ≤ nx r) : gg W a r = 0 := by
  rcases h with h | h
  --> h : r.length ≠ 0 + 2
  · ext s t; /-> s t : ℕ  ⊢ gg W a r s t = 0 s t -/ exact gg_sc (by have := sc_len r; omega)
  --> h : 3 ≤ nx r
  · simp [gg, dec, show ¬ nx r ≤ 2 by omega]
theorem bW_supp (S l A) : Supp nM_4 (sp S (bW l A)) := fun s t h => by rw [sp, bW, if_neg (by omega), mul_zero]
theorem gg_supp (a r) : Supp nM_4 (gg bW a r) := gg_ind _ _ _ _ (fun _ _ _ => rfl) fun e f m s t h => rz fun _ _ => by simp [bW_supp _ _ _ s t h]
theorem rLam_lt (a e f m) : rLam_4 a e f m < 8 := xr_lt ..
theorem pLab_comm (p q) : pLab_4 p q = pLab_4 q p := xr_comm ..
variable (H : Ctx)
include H
theorem five : 5 ≤ nM_4 := by have := H.size; /-> this : 9 ≤ nM_4 ∧ nQ_4 ≤ nM_4 ∧ 5 ≤ nQ_4 ∧ 12 ≤ nA_4 -/ omega
theorem gg_rl {W} (h : VR nM_4 e f m) : gg W a (rl e f m) = gK W a (rSc_4 e f m) e f m := by
  rw [gg, if_pos (h.lt (five H)), h.dec, sc_rl h.1]
theorem qA_lt (a e j) : qA_4 a e j < nA_4 := by have := H.size; unfold qA_4; /-> this : 9 ≤ nM_4 ∧ nQ_4 ≤ nM_4 ∧ 5 ≤ nQ_4 ∧ 12 ≤ nA_4  ⊢ min (qIdx_4 j) (if sFull_4 a = 0 ∧ e ≠ 0 then 11 else nA_4 - 1) < nA_4 -/ split_ifs <;> omega
theorem bW_swap (l) {A} (h : A < nA_4) (p q) : bW l A p q = alt A * bW l A q p := by
  unfold bW; rw [pLab_comm q]; simp only [and_left_comm (a := q < nM_4)]; split_ifs with k
  --> k : p < nM_4 ∧ q < nM_4 ∧ pLab_4 p q = l
  --> ⊢ ↑(bS_4 p q A) - 33554432 = alt A * (↑(bS_4 q p A) - 33554432)
  · have := (H.bsym p k.1 q k.2.1 A h).2.1
    --> this : if A % 2 = 0 then bS_4 p q A = bS_4 q p A else bS_4 p q A + bS_4 q p A = 67108864
    unfold alt; split_ifs at this ⊢
    --> h✝ : A % 2 = 0;  this : bS_4 p q A = bS_4 q p A
    --> ⊢ ↑(bS_4 p q A) - 33554432 = 1 * (↑(bS_4 q p A) - 33554432)
    · rw [this]; /-> ⊢ ↑(bS_4 q p A) - 33554432 = 1 * (↑(bS_4 q p A) - 33554432) -/ ring
    --> h✝ : ¬A % 2 = 0;  this : bS_4 p q A + bS_4 q p A = 67108864
    --> ⊢ ↑(bS_4 p q A) - 33554432 = -1 * (↑(bS_4 q p A) - 33554432)
    · have : (bS_4 p q A : ℝ) + bS_4 q p A = 67108864 := by exact_mod_cast this
      linarith
  --> k : ¬(p < nM_4 ∧ q < nM_4 ∧ pLab_4 p q = l)  ⊢ 0 = alt A * 0
  · simp
theorem gg_anti (a r s t) : gg bW a r s t = -gg bW a r t s := by
  refine gg_ind (fun X => X s t = -X t s) _ _ _ (by simp) fun e f m => ?_
  --> e f m : ℕ  ⊢ gK bW a (sc r) e f m s t = -gK bW a (sc r) e f m t s
  simp only [gK, lc, ← sum_neg_distrib, sp]
  --> ⊢ ∑ i ∈ range (qN_4 a e f m), qv (qP_4 a e f m + i) * (spm (sc r) (qA_4 a e (qP_4 a e f m + i)) (s % 2) (t % 2) * bW (rLam_4 a e f m) (qA_4 a e (qP_4 a e f m + i)) (s / 2) (t / 2)) = ∑ x ∈ range (qN_4 a e f m), -(qv (qP_4 a e f m + x) * (spm (sc r) (qA_4 a e (qP_4 a e f m + x)) (t % 2) (s % 2) * bW (rLam_4 a e f m) (qA_4 a e (qP_4 a e f m + x)) (t / 2) (s / 2)))
  refine rc fun u hu => ?_
  --> u : ℕ;  hu : u < qN_4 a e f m
  --> ⊢ qv (qP_4 a e f m + u) * (spm (sc r) (qA_4 a e (qP_4 a e f m + u)) (s % 2) (t % 2) * bW (rLam_4 a e f m) (qA_4 a e (qP_4 a e f m + u)) (s / 2) (t / 2)) = -(qv (qP_4 a e f m + u) * (spm (sc r) (qA_4 a e (qP_4 a e f m + u)) (t % 2) (s % 2) * bW (rLam_4 a e f m) (qA_4 a e (qP_4 a e f m + u)) (t / 2) (s / 2)))
  rw [bW_swap H _ (qA_lt H ..), ← mul_assoc (spm ..), spm_swap]; /-> ⊢ qv (qP_4 a e f m + u) * (-… * …) = -(qv (qP_4 a e f m + u) * (spm (sc r) (qA_4 a e (qP_4 a e f m + u)) (t % 2) (s % 2) * bW (rLam_4 a e f m) (qA_4 a e (qP_4 a e f m + u)) (t / 2) (s / 2))) -/ ring
omit H in
theorem good_perm {l r : List ℕ} (p : l.Perm r) : Good a l ↔ Good a r := by
  simp only [Good, sc_perm p, lab_perm _ p, p.mem_iff]
theorem gH_eq (ha : sSec_4 a < 8) (h : VR nM_4 e f m) : gg bW a (rl e f m) s t = if Good a (s :: t :: rl e f m) then gH_4 a s t e f m else 0 := by
  have g : Good a (s :: t :: rl e f m) ↔ rSc_4 e f m + s % 2 + t % 2 = 34 ∧ (s/2 < nM_4 ∧ t/2 < nM_4 ∧ pLab_4 (s/2) (t/2) = rLam_4 a e f m) := by
    have : xr (sSec_4 a) (lab oLab_4 (rl e f m)) = rLam_4 a e f m := by unfold rl rLam_4; /-> ⊢ xr (sSec_4 a) (lab oLab_4 (if e = 0 then ol m else if f = 0 then e :: ol m else e :: f :: ol m)) = xr (sSec_4 a) (if e = 0 then mLab m else if f = 0 then xr (oLab_4 (e / 2)) (mLab m) else xr (oLab_4 (e / 2)) (xr (oLab_4 (f / 2)) (mLab m))) -/ split_ifs <;> simp only [lab, ol_lab H.lab5 h.1]
    simp only [Good, List.forall_mem_cons, eq_true (h.lt (five H)), and_true, sc_cons, sc_rl h.1, lab, xr_iff _ _ _ ha, this, pLab_4]; /-> ⊢ (s < 2 * nM_4 ∧ t < 2 * nM_4) ∧ 16 + s % 2 + (16 + t % 2 + rSc_4 e f m) = 66 ∧ xr (oLab_4 (s / 2)) (oLab_4 (t / 2)) = rLam_4 a e f m ↔ rSc_4 e f m + s % 2 + t % 2 = 34 ∧ s / 2 < nM_4 ∧ t / 2 < nM_4 ∧ xr (oLab_4 (s / 2)) (oLab_4 (t / 2)) = rLam_4 a e f m -/ omega
  rw [gg_rl H h]; simp only [g]; split_ifs with q
  --> q : rSc_4 e f m + s % 2 + t % 2 = 34 ∧ s / 2 < nM_4 ∧ t / 2 < nM_4 ∧ pLab_4 (s / 2) (t / 2) = rLam_4 a e f m
  --> ⊢ gK bW a (rSc_4 e f m) e f m s t = gH_4 a s t e f m
  · rw [gH_4]; split_ifs with z
    --> z : qN_4 a e f m = 0  ⊢ gK bW a (rSc_4 e f m) e f m s t = 0
    · simp [gK, lc, z]
    --> z : ¬qN_4 a e f m = 0
    --> ⊢ gK bW a (rSc_4 e f m) e f m s t = (↑(∑ j ∈ range (qN_4 a e f m), (qVal_4 (qP_4 a e f m + j) * bSp_4 s t (qA_4 a e (qP_4 a e f m + j)) + 18014398509481984)) - ↑(∑ j ∈ range (qN_4 a e f m), (qVal_4 (qP_4 a e f m + j) * 33554432 + 536870912 * bSp_4 s t (qA_4 a e (qP_4 a e f m + j))))) * qSc_4
    push_cast; rw [← sum_sub_distrib, sum_mul]
    --> ⊢ gK bW a (rSc_4 e f m) e f m s t = ∑ i ∈ range (qN_4 a e f m), (↑(qVal_4 (qP_4 a e f m + i)) * ↑(bSp_4 s t (qA_4 a e (qP_4 a e f m + i))) + 18014398509481984 - (↑(qVal_4 (qP_4 a e f m + i)) * 33554432 + 536870912 * ↑(bSp_4 s t (qA_4 a e (qP_4 a e f m + i))))) * qSc_4
    refine rc fun j _ => ?_
    --> j : ℕ;  x✝ : j < qN_4 a e f m
    --> ⊢ (fun j => qv (qP_4 a e f m + j)) j * (fun j => sp (spm (rSc_4 e f m) (qA_4 a e (qP_4 a e f m + j))) (bW (rLam_4 a e f m) (qA_4 a e (qP_4 a e f m + j)))) j s t = (↑(qVal_4 (qP_4 a e f m + j)) * ↑(bSp_4 s t (qA_4 a e (qP_4 a e f m + j))) + 18014398509481984 - (↑(qVal_4 (qP_4 a e f m + j)) * 33554432 + 536870912 * ↑(bSp_4 s t (qA_4 a e (qP_4 a e f m + j))))) * qSc_4
    simp only [sp, spm, bW, if_pos q.1, if_pos q.2, qv]
    --> ⊢ (↑(qVal_4 (qP_4 a e f m + j)) - 536870912) * qSc_4 * (spn_4 (qA_4 a e (qP_4 a e f m + j)) (s % 2) (t % 2) * (↑(bS_4 (s / 2) (t / 2) (qA_4 a e (qP_4 a e f m + j))) - 33554432)) = …
    have := (H.bsym _ q.2.1 _ q.2.2.1 _ (qA_lt H a e (qP_4 a e f m + j))).1
    --> this : bS_4 (s / 2) (t / 2) (qA_4 a e (qP_4 a e f m + j)) ≤ 67108864
    generalize qA_4 a e (qP_4 a e f m + j) = A at this
    --> A : ℕ;  this : bS_4 (s / 2) (t / 2) A ≤ 67108864
    --> ⊢ … * (spn_4 A (s % 2) (t % 2) * (↑(bS_4 (s / 2) (t / 2) A) - 33554432)) = (↑(qVal_4 (qP_4 a e f m + j)) * ↑(bSp_4 s t A) + 18014398509481984 - (… + 536870912 * ↑(bSp_4 s t A))) * qSc_4
    rcases Nat.mod_two_eq_zero_or_one A with x | x <;> rcases Nat.mod_two_eq_zero_or_one s with y | y <;>
      rcases Nat.mod_two_eq_zero_or_one t with z | z <;> simp [bSp_4, spn_4, x, y, z, Nat.cast_sub this, -zero_eq_mul] <;> ring
  --> q : ¬(rSc_4 e f m + s % 2 + t % 2 = 34 ∧ s / 2 < nM_4 ∧ t / 2 < nM_4 ∧ pLab_4 (s / 2) (t / 2) = rLam_4 a e f m)
  --> ⊢ gK bW a (rSc_4 e f m) e f m s t = 0
  · refine rz fun j _ => ?_
    --> j : ℕ;  x✝ : j < qN_4 a e f m
    --> ⊢ (fun j => qv (qP_4 a e f m + j)) j * (fun j => sp (spm (rSc_4 e f m) (qA_4 a e (qP_4 a e f m + j))) (bW (rLam_4 a e f m) (qA_4 a e (qP_4 a e f m + j)))) j s t = 0
    rcases not_and_or.1 q with q | q <;> simp only [sp, spm, bW, if_neg q, mul_zero, zero_mul]
omit H in
theorem del_perm (hm : m < 1024) {i} (hi : i < mPop m) (e f) : (mEl m i :: rl e f (mDel m i)).Perm (rl e f m) := by
  have : (mEl m i :: ol (mDel m i)).Perm (ol m) := by
    rw [← (ol_del m hm i hi).1, ← (ol_del m hm i hi).2, List.getD_eq_getElem _ _ (by rwa [ol_len hm])]
    --> ⊢ ((ol m)[i] :: (ol m).eraseIdx i).Perm (ol m)
    exact List.getElem_cons_eraseIdx_perm _
  unfold rl; split_ifs
  --> h✝ : e = 0  ⊢ (mEl m i :: ol (mDel m i)).Perm (ol m)
  exacts [this, (List.Perm.swap ..).trans (this.cons _), (List.Perm.swap ..).trans (((List.Perm.swap ..).trans (this.cons _)).cons _)]
theorem gOne_eq (ha : sSec_4 a < 8) (h : VR nM_4 e f m) (s) {l} (p : (s :: rl e f m).Perm l) :
    D (-1) (fun t r => gg bW a (if e = 0 then r else if f = 0 then e :: r else e :: f :: r) s t) (ol m) = if Good a l then gOne_4 a s e f m else 0 := by
  rw [D_ol h.1]; refine (rc fun i hi => congrArg (alt i * ·) ((gH_eq H ha ⟨mDel_lt h.1 i, h.2⟩).trans (if_congr (good_perm (((del_perm h.1 hi e f).cons s).trans p)) rfl rfl))).trans ?_
  --> ⊢ (∑ i ∈ range (mPop m), alt i * if Good a l then gH_4 a s (mEl m i) e f (mDel m i) else 0) = …
  split_ifs <;> simp [gOne_4]
theorem gNil_eq (ha : sSec_4 a < 8) (h : VR nM_4 e f m) :
    Wd (fun r => gg bW a (if e = 0 then r else if f = 0 then e :: r else e :: f :: r)) (ol m) = if Good a (rl e f m) then gNil_4 a e f m else 0 := by
  rw [Wd, D_ol h.1, rc fun i hi => congrArg (alt i * ·) (gOne_eq H ha ⟨mDel_lt h.1 i, h.2⟩ _ (del_perm h.1 hi e f))]
  --> ⊢ (∑ i ∈ range (mPop m), alt i * if Good a (rl e f m) then gOne_4 a (mEl m i) e f (mDel m i) else 0) / 2 = …
  split_ifs <;> simp [gNil_4]
theorem res0_eq (ha : sSec_4 a < 8) (hm : m < 1024) : Wd (gg bW a) (ol m) = if Good a (ol m) then gNil_4 a 0 0 m else 0 :=
  gNil_eq H (e := 0) (f := 0) ha ⟨hm, by omega⟩
theorem res1_eq (ha : sSec_4 a < 8) (hm : m < 1024) (he : e < nE_4) : Wd (gg bW a) ((e+10) :: ol m) = if Good a ((e+10) :: ol m) then res1_4 a (e+10) m else 0 := by
  unfold nE_4 at he
  --> he : e < 2 * nM_4 - 10
  have x := gOne_eq H (e := 0) (f := 0) ha ⟨hm, by omega⟩ (e+10) (.refl _)
  --> x : D (-1) (fun t r => gg bW a (if 0 = 0 then r else if 0 = 0 then 0 :: r else 0 :: 0 :: r) (e + 10) t) (ol m) = if Good a ((e + 10) :: rl 0 0 m) then gOne_4 a (e + 10) 0 0 m else 0
  have y := gNil_eq H (e := e+10) (f := 0) ha ⟨hm, by omega⟩
  --> y : Wd (fun r => gg bW a (if e + 10 = 0 then r else if 0 = 0 then (e + 10) :: r else (e + 10) :: 0 :: r)) (ol m) = if Good a (rl (e + 10) 0 m) then gNil_4 a (e + 10) 0 m else 0
  simp [rl] at x y
  --> x : D (-1) (fun t r => gg bW a r (e + 10) t) (ol m) = if Good a ((e + 10) :: ol m) then gOne_4 a (e + 10) 0 0 m else 0
  --> y : Wd (fun r => gg bW a ((e + 10) :: r)) (ol m) = if Good a ((e + 10) :: ol m) then gNil_4 a (e + 10) 0 m else 0
  rw [Wd_cons (gg_anti H a), x, y, res1_4]; /-> ⊢ ((if Good a ((e + 10) :: ol m) then gOne_4 a (e + 10) 0 0 m else 0) + if Good a ((e + 10) :: ol m) then gNil_4 a (e + 10) 0 m else 0) = if Good a ((e + 10) :: ol m) then gOne_4 a (e + 10) 0 0 m + gNil_4 a (e + 10) 0 m else 0 -/ split_ifs <;> simp
theorem gg_small (h : sFull_4 a = 0) {r} (k : 1 ≤ nx r) (q : 2 ≤ nx (s :: t :: r)) : gg bW a r s t = 0 := by
  have p {i} (h : i < nx r) : (ex r).getD i 0 ≠ 0 := by
    rw [List.getD_eq_getElem _ _ h]; have := of_decide_eq_true (List.mem_filter.1 (List.getElem_mem h)).2; /-> this : 10 ≤ (ex r)[i]  ⊢ (ex r)[i] ≠ 0 -/ omega
  unfold gg dec; split_ifs <;> try rfl
  --> h✝¹ : ∀ x ∈ r, x < 2 * nM_4;  h✝ : nx r ≤ 2
  --> ⊢ gK bW a (sc r) ((ex r).getD 0 0) ((ex r).getD 1 0) (G.mk r) s t = 0
  refine rz fun j hj => ?_
  --> j : ℕ;  hj : j < qN_4 a ((ex r).getD 0 0) ((ex r).getD 1 0) (G.mk r)
  --> ⊢ (fun j => qv (qP_4 a ((ex r).getD 0 0) ((ex r).getD 1 0) (G.mk r) + j)) j * (fun j => sp (spm (sc r) (qA_4 a ((ex r).getD 0 0) (qP_4 a ((ex r).getD 0 0) ((ex r).getD 1 0) (G.mk r) + j))) (bW (rLam_4 a ((ex r).getD 0 0) ((ex r).getD 1 0) (G.mk r)) (qA_4 a ((ex r).getD 0 0) (qP_4 a ((ex r).getD 0 0) ((ex r).getD 1 0) (G.mk r) + j)))) j s t = 0
  by_cases z : 1 < nx r
  --> z : 1 < nx r
  · rw [qN_4, if_pos ⟨h, p z⟩] at hj; /-> hj : j < 0 -/ omega
  --> z : ¬1 < nx r
  have this (l j : ℕ) : bW l (qA_4 a ((ex r).getD 0 0) j) (s/2) (t/2) = 0 := by
    unfold bW; split_ifs with y; swap; /-> y : ¬(s / 2 < nM_4 ∧ t / 2 < nM_4 ∧ pLab_4 (s / 2) (t / 2) = l)  ⊢ 0 = 0 -/ rfl
    --> y : s / 2 < nM_4 ∧ t / 2 < nM_4 ∧ pLab_4 (s / 2) (t / 2) = l
    --> ⊢ ↑(bS_4 (s / 2) (t / 2) (qA_4 a ((ex r).getD 0 0) j)) - 33554432 = 0
    rw [((H.bsym _ y.1 _ y.2.1 _ (qA_lt H ..)).2.2.resolve_left (by rw [qA_4, if_pos ⟨h, p k⟩]; omega)).resolve_left (by simp only [nx_cons] at q; split_ifs at q <;> omega)]; simp
  simp only [sp, this, mul_zero]
theorem res2_eq (ha : sSec_4 a < 8) (hm : m < 1024) (he : e < nE_4) (hf : f < e) :
    Wd (gg bW a) ((e+10) :: (f+10) :: ol m) = if Good a ((e+10) :: (f+10) :: ol m) then res2_4 a (e+10) (f+10) m else 0 := by
  unfold nE_4 at he
  --> he : e < 2 * nM_4 - 10
  have u := gH_eq H (e := 0) (f := 0) (s := e+10) (t := f+10) ha ⟨hm, by omega⟩
  --> u : gg bW a (rl 0 0 m) (e + 10) (f + 10) = if Good a ((e + 10) :: (f + 10) :: rl 0 0 m) then gH_4 a (e + 10) (f + 10) 0 0 m else 0
  have x := gOne_eq H (e := f+10) (f := 0) ha ⟨hm, by omega⟩ (e+10) (.refl _)
  --> x : D (-1) (fun t r => gg bW a (if f + 10 = 0 then r else if 0 = 0 then (f + 10) :: r else (f + 10) :: 0 :: r) (e + 10) t) (ol m) = if Good a ((e + 10) :: rl (f + 10) 0 m) then gOne_4 a (e + 10) (f + 10) 0 m else 0
  have y := gOne_eq H (e := e+10) (f := 0) ha ⟨hm, by omega⟩ (f+10) (.swap (e+10) _ (ol m))
  --> y : D (-1) (fun t r => gg bW a (if e + 10 = 0 then r else if 0 = 0 then (e + 10) :: r else (e + 10) :: 0 :: r) (f + 10) t) (ol m) = if Good a ((e + 10) :: (f + 10) :: ol m) then gOne_4 a (f + 10) (e + 10) 0 m else 0
  have z := gNil_eq H (e := e+10) (f := f+10) ha ⟨hm, by omega⟩
  --> z : Wd (fun r => gg bW a (if e + 10 = 0 then r else if f + 10 = 0 then (e + 10) :: r else (e + 10) :: (f + 10) :: r)) (ol m) = if Good a (rl (e + 10) (f + 10) m) then gNil_4 a (e + 10) (f + 10) m else 0
  simp [rl] at u x y z
  --> u : gg bW a (ol m) (e + 10) (f + 10) = if Good a ((e + 10) :: (f + 10) :: ol m) then gH_4 a (e + 10) (f + 10) 0 0 m else 0
  --> x : D (-1) (fun t r => gg bW a ((f + 10) :: r) (e + 10) t) (ol m) = if Good a ((e + 10) :: (f + 10) :: ol m) then gOne_4 a (e + 10) (f + 10) 0 m else 0
  --> y : D (-1) (fun t r => gg bW a ((e + 10) :: r) (f + 10) t) (ol m) = …
  --> z : Wd (fun r => gg bW a ((e + 10) :: (f + 10) :: r)) (ol m) = if Good a ((e + 10) :: (f + 10) :: ol m) then gNil_4 a (e + 10) (f + 10) m else 0
  rw [Wd_cons (gg_anti H a), Wd_cons fun _ => gg_anti H a _, D, u, res2_4]
  by_cases k : sFull_4 a = 0
  --> k : sFull_4 a = 0  ⊢ (long)
  · rw [D_eq_zero, D_eq_zero, Wd_zero]; /-> ⊢ (if … then gH_4 a (e + 10) (f + 10) 0 0 m else 0) + -1 * 0 + (0 + 0) = if Good a ((e + 10) :: (f + 10) :: ol m) then gH_4 a (e + 10) (f + 10) 0 0 m + if sFull_4 a = 0 then 0 else gOne_4 a (f + 10) (e + 10) 0 m - gOne_4 a (e + 10) (f + 10) 0 m + gNil_4 a (e + 10) (f + 10) m else 0 -/ · simp [k]
    --> ⊢ ∀ (s t : ℕ) (r : List ℕ), (s :: t :: r).Perm (ol m) → gg bW a ((e + 10) :: (f + 10) :: r) s t = 0
    all_goals intros; apply gg_small H k <;> simp [nx_cons] <;> omega
  --> k : ¬sFull_4 a = 0  ⊢ (long)
  · rw [x, y, z, if_neg k]; split_ifs <;> ring
theorem res3_eq {g} (ha : sSec_4 a < 8) (hm : m < 1024) (he : e < nE_4) (hf : f < e) (hg : g < f) :
    Wd (gg bW a) ((e+10) :: (f+10) :: (g+10) :: ol m) = if Good a ((e+10) :: (f+10) :: (g+10) :: ol m) then res3_4 a (e+10) (f+10) (g+10) m else 0 := by
  unfold nE_4 at he
  --> he : e < 2 * nM_4 - 10
  let l := (e+10) :: (f+10) :: (g+10) :: ol m
  have u (s t x) (hx : x ≤ e) (p : (s :: t :: (x+10) :: ol m).Perm l) : gg bW a ((x+10) :: ol m) s t = if Good a l then gH_4 a s t (x+10) 0 m else 0 :=
    (gH_eq H (e := x+10) (f := 0) ha ⟨hm, by omega⟩).trans (if_congr (good_perm p) rfl rfl)
  have v (s x y) (hx : x ≤ e) (hy : y < x) (p : (s :: (x+10) :: (y+10) :: ol m).Perm l) : D (-1) (fun t r => gg bW a ((x+10) :: (y+10) :: r) s t) (ol m) = if Good a l then gOne_4 a s (x+10) (y+10) m else 0 :=
    gOne_eq H (e := x+10) (f := y+10) ha ⟨hm, by omega⟩ s p
  rw [Wd_cons (gg_anti H a), Wd_cons fun _ => gg_anti H a _, Wd_cons fun _ => gg_anti H a _, Wd_zero fun _ _ _ _ => by rw [gg_bad (.inr (by simp [nx_cons]))]; /-> x✝ : (x✝³ :: x✝² :: x✝¹).Perm (ol m)  ⊢ 0 x✝³ x✝² = 0 -/ rfl]
  --> ⊢ D (-1) (fun t r => gg bW a r (e + 10) t) ((f + 10) :: (g + 10) :: ol m) + (D (-1) (fun t r => gg bW a ((e + 10) :: r) (f + 10) t) ((g + 10) :: ol m) + (D (-1) (fun t r => gg bW a ((e + 10) :: (f + 10) :: r) (g + 10) t) (ol m) + 0)) = …
  simp only [D]; rw [u, u, u, v, v, v, res3_4]; · simp only [l]; split_ifs <;> ring
  --> ⊢ e ≤ e
  all_goals first | omega | (simp only [l, List.perm_iff_count, List.count_cons]; intro; first | trivial | ac_rfl)
theorem res_bad (ha : sSec_4 a < 8) {l} (h : sc l ≠ 66 ∨ ∃ x ∈ l, 2*nM_4 ≤ x) : Wd (gg bW a) l = 0 := Wd_zero fun s t r p => by
  --> ⊢ gg bW a r s t = 0
  rcases h with h | ⟨x, hx, h⟩
  --> h : sc l ≠ 66
  · exact gg_sc (by have := sc_perm p; simp only [sc_cons] at this; omega)
  --> x : ℕ;  hx : x ∈ l;  h : 2 * nM_4 ≤ x
  have := p.symm.subset hx; simp only [List.mem_cons] at this
  --> this : x = s ∨ x = t ∨ x ∈ r
  rcases this with rfl | rfl | k
  --> p : (x :: t :: r).Perm l  ⊢ gg bW a r x t = 0
  exacts [gg_supp _ _ _ _ (.inl h), gg_supp _ _ _ _ (.inr h), by rw [gg_out ⟨x, k, h⟩]; /-> p : (s :: t :: r).Perm l;  k : x ∈ r  ⊢ 0 s t = 0 -/ rfl]
/-- A sum over the residual, by the number of outer orbitals. -/
theorem res_sum (ha : sSec_4 a < 8) {n} (hn : nM_4 ≤ n) (φ : ℝ → LF) (h0 : ∀ l, φ 0 l = 0) (h4 : ∀ x l, 4 ≤ nx l → φ x l = 0)
    (g0 : ℕ → ℝ) (g1 : Mat) (g2 : ℕ → Mat) (g3 : ℕ → ℕ → Mat)
    (k0 : ∀ m < 1024, φ (gNil_4 a 0 0 m) (ol m) = g0 m)
    (k1 : ∀ e, 10 ≤ e → e < 2*nM_4 → ∀ m < 1024, φ (res1_4 a e m) (e :: ol m) = g1 e m)
    (k2 : ∀ e f, 10 ≤ e → e < 2*nM_4 → 10 ≤ f → f < 2*nM_4 → ∀ m < 1024, φ (res2_4 a e f m) (e :: f :: ol m) = g2 e f m)
    (k3 : ∀ e f g, 10 ≤ e → 10 ≤ f → 10 ≤ g → ∀ m < 1024, φ (res3_4 a e f g m) (e :: f :: g :: ol m) = g3 e f g m) :
    ∑ l ∈ SL (2*n), φ (Wd (gg bW a) l) l = ∑ j ∈ range (mGN 66 (sSec_4 a)), g0 (mGL 66 (sSec_4 a) j) +
      ∑ e ∈ range nE_4, ∑ j ∈ range (mGN (tC1_4 (e+10)) (tL1_4 a (e+10))), g1 (e+10) (mGL (tC1_4 (e+10)) (tL1_4 a (e+10)) j) +
      ∑ e ∈ range nE_4, ∑ f ∈ range e, ∑ j ∈ range (mGN (tC2_4 (e+10) (f+10)) (tL2_4 a (e+10) (f+10))), g2 (e+10) (f+10) (mGL (tC2_4 (e+10) (f+10)) (tL2_4 a (e+10) (f+10)) j) +
      if sFull_4 a = 0 then 0 else ∑ e ∈ range nE_4, ∑ f ∈ range e, ∑ g ∈ range f, ∑ j ∈ range (mGN (tC3_4 (e+10) (f+10) (g+10)) (tL3_4 a (e+10) (f+10) (g+10))), g3 (e+10) (f+10) (g+10) (mGL (tC3_4 (e+10) (f+10) (g+10)) (tL3_4 a (e+10) (f+10) (g+10)) j) := by
  have := five H
  --> this : 5 ≤ nM_4
  have X (x) {y l} (hy : y < 8) (hl : l < 8) : xr x y = l ↔ y = xr l x := by
    have h : ∀ x y l : Fin 8, xr x y = l ↔ y = xr x l := by decide +kernel
    simpa only [xr_mod, xr_comm l] using h ⟨x%8, by omega⟩ ⟨y, hy⟩ ⟨l, hl⟩
  have ml (m) : mLab m < 8 := by unfold mLab; /-> ⊢ (m / 256 + m / 512) % 2 + 2 * ((m / 16 + m / 32) % 2) + 4 * ((m / 64 + m / 128) % 2) < 8 -/ omega
  have K {P Q : Prop} [Decidable P] [Decidable Q] {x l y} (h : P ↔ Q) (k : φ x l = y) : φ (if P then x else 0) l = if Q then y else 0 := by
    simp only [h]; split_ifs; /-> h✝ : Q  ⊢ φ x l = y -/ exacts [k, h0 _]
  rw [SL_cut (m := nE_4+10) (by unfold nE_4; omega) fun l h => by rw [res_bad H ha (.inr (by rwa [show nE_4 + 10 = 2*nM_4 by unfold nE_4; omega] at h)), h0], SL_three _ fun l => h4 _ l]
  have lt {m} (hm : m < 1024) : (∀ x ∈ ol m, x < 2*nM_4) = True := eq_true fun x h => by have := ol_lt hm x h; /-> m : ℕ;  hm : m < 1024;  x : ℕ;  h : x ∈ ol m;  this : x < 10  ⊢ x < 2 * nM_4 -/ omega
  refine congrArg₂ _ (congrArg₂ _ (congrArg₂ _ ?_ (rc fun e he => ?_)) (rc fun e he => rc fun f hf => ?_)) ?_
  --> ⊢ ∑ m ∈ range 1024, φ (Wd (gg bW a) (ol m)) (ol m) = ∑ j ∈ range (mGN 66 (sSec_4 a)), g0 (mGL 66 (sSec_4 a) j)
  · rw [← H.mask.sumG (by omega) ha]; refine rc fun m hm => ?_
    --> m : ℕ;  hm : m < 1024
    --> ⊢ φ (Wd (gg bW a) (ol m)) (ol m) = if mSc m = 66 ∧ mLab m = sSec_4 a then g0 m else 0
    rw [res0_eq H ha hm]; /-> ⊢ φ (if Good a (ol m) then gNil_4 a 0 0 m else 0) (ol m) = if mSc m = 66 ∧ mLab m = sSec_4 a then g0 m else 0 -/ exact K (by simp only [Good, lt hm, ol_sc hm, ol_lab H.lab5 hm, true_and]) (k0 m hm)
  --> e : ℕ;  he : e < nE_4  ⊢ ∑ m ∈ range 1024, φ (Wd (gg bW a) ((e + 10) :: ol m)) ((e + 10) :: ol m) = …
  · rw [← H.mask.sumG (by unfold tC1_4; omega) (by exact xr_lt ..)]; refine rc fun m hm => ?_
    --> m : ℕ;  hm : m < 1024
    --> ⊢ … = if mSc m = tC1_4 (e + 10) ∧ mLab m = tL1_4 a (e + 10) then g1 (e + 10) m else 0
    rw [res1_eq H ha hm he]; unfold nE_4 at he
    --> he : e < 2 * nM_4 - 10
    --> ⊢ φ (if Good a ((e + 10) :: ol m) then res1_4 a (e + 10) m else 0) ((e + 10) :: ol m) = …
    refine K ?_ (by apply k1 <;> omega)
    --> ⊢ Good a ((e + 10) :: ol m) ↔ mSc m = tC1_4 (e + 10) ∧ mLab m = tL1_4 a (e + 10)
    simp only [Good, List.forall_mem_cons, lt hm, sc_cons, lab, ol_sc hm, ol_lab H.lab5 hm, and_true, X _ (ml m) ha, tC1_4, tL1_4]; /-> ⊢ e + 10 < 2 * nM_4 ∧ 16 + (e + 10) % 2 + mSc m = 66 ∧ mLab m = xr (sSec_4 a) (oLab_4 ((e + 10) / 2)) ↔ mSc m = 50 - (e + 10) % 2 ∧ mLab m = xr (sSec_4 a) (oLab_4 ((e + 10) / 2)) -/ omega
  --> e : ℕ;  he : e < nE_4;  f : ℕ;  hf : f < e
  --> ⊢ ∑ m ∈ range 1024, φ (Wd (gg bW a) ((e + 10) :: (f + 10) :: ol m)) ((e + 10) :: (f + 10) :: ol m) = …
  · rw [← H.mask.sumG (by unfold tC2_4; omega) (by exact xr_lt ..)]; refine rc fun m hm => ?_
    --> m : ℕ;  hm : m < 1024
    --> ⊢ … = if mSc m = tC2_4 (e + 10) (f + 10) ∧ mLab m = tL2_4 a (e + 10) (f + 10) then g2 (e + 10) (f + 10) m else 0
    rw [res2_eq H ha hm he hf]; unfold nE_4 at he
    --> he : e < 2 * nM_4 - 10
    --> ⊢ φ (if Good a ((e + 10) :: (f + 10) :: ol m) then res2_4 a (e + 10) (f + 10) m else 0) ((e + 10) :: (f + 10) :: ol m) = …
    refine K ?_ (by apply k2 <;> omega)
    --> ⊢ Good a ((e + 10) :: (f + 10) :: ol m) ↔ mSc m = tC2_4 (e + 10) (f + 10) ∧ mLab m = tL2_4 a (e + 10) (f + 10)
    simp only [Good, List.forall_mem_cons, lt hm, sc_cons, lab, ol_sc hm, ol_lab H.lab5 hm, and_true, X _ (xr_lt ..) ha, X _ (ml m) (xr_lt ..), tC2_4, tL2_4, tL1_4]; /-> ⊢ (e + 10 < 2 * nM_4 ∧ f + 10 < 2 * nM_4) ∧ 16 + (e + 10) % 2 + (16 + (f + 10) % 2 + mSc m) = 66 ∧ mLab m = xr (xr (sSec_4 a) (oLab_4 ((e + 10) / 2))) (oLab_4 ((f + 10) / 2)) ↔ mSc m = 34 - (e + 10) % 2 - (f + 10) % 2 ∧ mLab m = xr (xr (sSec_4 a) (oLab_4 ((e + 10) / 2))) (oLab_4 ((f + 10) / 2)) -/ omega
  --> ⊢ ∑ e ∈ range nE_4, ∑ f ∈ range e, ∑ g ∈ range f, ∑ m ∈ range 1024, φ (Wd (gg bW a) ((e + 10) :: (f + 10) :: (g + 10) :: ol m)) ((e + 10) :: (f + 10) :: (g + 10) :: ol m) = …
  split_ifs with z
  --> z : sFull_4 a = 0
  --> ⊢ ∑ e ∈ range nE_4, ∑ f ∈ range e, ∑ g ∈ range f, ∑ m ∈ range 1024, φ (Wd (gg bW a) ((e + 10) :: (f + 10) :: (g + 10) :: ol m)) ((e + 10) :: (f + 10) :: (g + 10) :: ol m) = 0
  · refine rz fun e _ => rz fun f _ => rz fun g _ => rz fun m _ => ?_
    --> e : ℕ;  x✝³ : e < nE_4;  f : ℕ;  x✝² : f < e;  g : ℕ;  x✝¹ : g < f;  m : ℕ;  x✝ : m < 1024
    rw [Wd_zero, h0]; intro s t r p
    --> s t : ℕ;  r : List ℕ;  p : (s :: t :: r).Perm ((e + 10) :: (f + 10) :: (g + 10) :: ol m)
    --> ⊢ gg bW a r s t = 0
    have : 3 ≤ nx (s :: t :: r) := by rw [nx_perm p]; /-> ⊢ 3 ≤ nx ((e + 10) :: (f + 10) :: (g + 10) :: ol m) -/ simp [nx_cons]
    exact gg_small H z (by simp only [nx_cons] at this; split_ifs at this <;> omega) (by omega)
  --> z : ¬sFull_4 a = 0
  --> ⊢ ∑ e ∈ range nE_4, ∑ f ∈ range e, ∑ g ∈ range f, ∑ m ∈ range 1024, φ (Wd (gg bW a) ((e + 10) :: (f + 10) :: (g + 10) :: ol m)) ((e + 10) :: (f + 10) :: (g + 10) :: ol m) = ∑ e ∈ range nE_4, ∑ f ∈ range e, ∑ g ∈ range f, ∑ j ∈ range (mGN (tC3_4 (e + 10) (f + 10) (g + 10)) (tL3_4 a (e + 10) (f + 10) (g + 10))), g3 (e + 10) (f + 10) (g + 10) (mGL (tC3_4 (e + 10) (f + 10) (g + 10)) (tL3_4 a (e + 10) (f + 10) (g + 10)) j)
  · refine rc fun e he => rc fun f hf => rc fun g hg => ?_
    --> e : ℕ;  he : e < nE_4;  f : ℕ;  hf : f < e;  g : ℕ;  hg : g < f
    --> ⊢ ∑ m ∈ range 1024, φ (Wd (gg bW a) ((e + 10) :: (f + 10) :: (g + 10) :: ol m)) ((e + 10) :: (f + 10) :: (g + 10) :: ol m) = ∑ j ∈ range (mGN (tC3_4 (e + 10) (f + 10) (g + 10)) (tL3_4 a (e + 10) (f + 10) (g + 10))), g3 (e + 10) (f + 10) (g + 10) (mGL (tC3_4 (e + 10) (f + 10) (g + 10)) (tL3_4 a (e + 10) (f + 10) (g + 10)) j)
    rw [← H.mask.sumG (by unfold tC3_4; omega) (by exact xr_lt ..)]; refine rc fun m hm => ?_
    --> m : ℕ;  hm : m < 1024
    --> ⊢ … = if mSc m = tC3_4 (e + 10) (f + 10) (g + 10) ∧ mLab m = tL3_4 a (e + 10) (f + 10) (g + 10) then g3 (e + 10) (f + 10) (g + 10) m else 0
    rw [res3_eq H ha hm he hf hg]; unfold nE_4 at he
    --> he : e < 2 * nM_4 - 10  ⊢ φ (if Good a … then res3_4 a (e + 10) (f + 10) (g + 10) m else 0) … = …
    refine K ?_ (by apply k3 <;> omega)
    --> ⊢ Good a ((e + 10) :: (f + 10) :: (g + 10) :: ol m) ↔ mSc m = tC3_4 (e + 10) (f + 10) (g + 10) ∧ mLab m = tL3_4 a (e + 10) (f + 10) (g + 10)
    simp only [Good, List.forall_mem_cons, lt hm, sc_cons, lab, ol_sc hm, ol_lab H.lab5 hm, and_true, tC3_4, tL3_4, tL2_4, tL1_4]
    --> ⊢ (e + 10 < 2 * nM_4 ∧ f + 10 < 2 * nM_4 ∧ g + 10 < 2 * nM_4) ∧ 16 + (e + 10) % 2 + (16 + (f + 10) % 2 + (16 + (g + 10) % 2 + mSc m)) = 66 ∧ xr (oLab_4 ((e + 10) / 2)) (xr (oLab_4 ((f + 10) / 2)) (xr (oLab_4 ((g + 10) / 2)) (mLab m))) = sSec_4 a ↔ mSc m = 18 - (e + 10) % 2 - (f + 10) % 2 - (g + 10) % 2 ∧ mLab m = xr (xr (xr (sSec_4 a) (oLab_4 ((e + 10) / 2))) (oLab_4 ((f + 10) / 2))) (oLab_4 ((g + 10) / 2))
    rw [X _ (xr_lt ..) ha, X _ (xr_lt ..) (xr_lt ..), X _ (ml m) (xr_lt ..)]; /-> ⊢ … ∧ … ∧ … ↔ mSc m = 18 - (e + 10) % 2 - (f + 10) % 2 - (g + 10) % 2 ∧ mLab m = xr (xr (xr (sSec_4 a) (oLab_4 ((e + 10) / 2))) (oLab_4 ((f + 10) / 2))) (oLab_4 ((g + 10) / 2)) -/ omega
theorem rzS_eq (ha : sSec_4 a < 8) (hb : b < nS_4) {n} (hn : nM_4 ≤ n) : ∑ l ∈ SL (2*n), Wd (gg bW a) l * ZZ H 0 b l = rzS_4 a b := by
  refine (res_sum H ha hn (fun x l => x * ZZ H 0 b l) (by simp) (fun x l h => by rw [Z_nx H (by omega), mul_zero])
    (fun m => gNil_4 a 0 0 m * zNil_4 b m) (fun e m => res1_4 a e m * zOne_4 b e m) (rzT_4 a b) 0
    (fun m hm => by rw [zNil_eq H hb hm]) (fun e x y m hm => by rw [Z_one H x, zOne_eq H hb hm y])
    (fun e f x y u v m hm => by rw [Z_two H x u, zTwo_eq H hb hm y v, rzT_4]; /-> e f : ℕ;  x : 10 ≤ e;  y : e < 2 * nM_4;  u : 10 ≤ f;  v : f < 2 * nM_4;  m : ℕ;  hm : m < 1024  ⊢ res2_4 a e f m * zTwo_4 b e f m = if res2_4 a e f m = 0 then 0 else res2_4 a e f m * zTwo_4 b e f m -/ split_ifs with z <;> simp [z])
    (fun e f g x y z m _ => by rw [Z_nx H (by simp [nx_cons, x, y, z])]; simp)).trans ?_
  simp [rzS_4, rz1_4, rz2_4]
theorem bW_mulU (S l A) : MulU H.B (sp S (bW l A)) (sp S (uW H l A)) := by
  convert MulU.lc (x := fun _ => 1) fun p hp _ => MulU.lc (x := bW l A p) fun q hq _ => H.r1 p hp q hq S using 1 <;> ext s t
  --> s t : ℕ
  --> ⊢ sp S (bW l A) s t = lc nM_4 (fun x => 1) (fun p => lc nM_4 (bW l A p) fun q => sp S (dl p q)) s t
  · simp [lc, sp, dl]; unfold bW; /-> ⊢ (S (s % 2) (t % 2) * if s / 2 < nM_4 ∧ t / 2 < nM_4 ∧ pLab_4 (s / 2) (t / 2) = l then ↑(bS_4 (s / 2) (t / 2) A) - 33554432 else 0) = if t / 2 < nM_4 then if s / 2 < nM_4 then (if s / 2 < nM_4 ∧ t / 2 < nM_4 ∧ pLab_4 (s / 2) (t / 2) = l then ↑(bS_4 (s / 2) (t / 2) A) - 33554432 else 0) * S (s % 2) (t % 2) else 0 else 0 -/ split_ifs <;> first | omega | ring1 | simp_all
  --> s t : ℕ
  --> ⊢ sp S (uW H l A) s t = lc nM_4 (fun x => 1) (fun p => lc nM_4 (bW l A p) fun q => sp S (H.R 1 p q)) s t
  · simp only [lc, sp, uW, dot, one_mul, mul_sum, mul_left_comm]
theorem gg_mulU (a r) : MulU H.B (gg bW a r) (gg (uW H) a r) := by
  unfold gg dec; split_ifs
  --> h✝¹ : ∀ x ∈ r, x < 2 * nM_4;  h✝ : nx r ≤ 2
  --> ⊢ MulU H.B (gK bW a (sc r) ((ex r).getD 0 0) ((ex r).getD 1 0) (G.mk r)) (gK (uW H) a (sc r) ((ex r).getD 0 0) ((ex r).getD 1 0) (G.mk r))
  exacts [.lc fun _ _ _ => bW_mulU H .., .zero, .zero]
def S2 (e f m : ℕ) (g : Mat) : ℝ := ∑ σ ∈ range 2, ∑ τ ∈ range 2, if rSc_4 e f m + σ + τ = 34 then g σ τ else 0
omit H in
theorem xx_S2 : ∑ σ ∈ range 2, ∑ τ ∈ range 2, xxF_4 c w a v b σ τ e f m = S2 e f m fun σ τ => xxF_4 c w a v b σ τ e f m :=
  rc fun _ _ => rc fun _ _ => by split_ifs with h; rfl; /-> h : ¬rSc_4 e f m + x✝³ + x✝¹ = 34  ⊢ xxF_4 c w a v b x✝³ x✝¹ e f m = 0 -/ simp [xxF_4, h]
theorem gg_ip (h : VR nM_4 e f m) (b k) (x : ℕ → ℝ) (y : ℕ → ℕ) (T : ℕ → Mat) : IP (gg bW b (rl e f m)) (lc k x fun u => sp (spm (rSc_4 e f m) (y u)) (T u))
    (S2 e f m fun σ τ => ∑ u ∈ range k, x u * spn_4 (y u) σ τ * ∑ j ∈ range (qN_4 b e f m), qC_4 b σ τ e (qP_4 b e f m + j) * dot (bW (rLam_4 b e f m) (qA_4 b e (qP_4 b e f m + j))) (T u)) := by
  rw [gg_rl H h]
  --> ⊢ IP (gK bW b (rSc_4 e f m) e f m) … …
  refine (IP.lc fun u _ _ => (IP.lc fun j _ _ => (bW_supp _ _ _).ip _).symm).symm.val ?_
  --> ⊢ ∑ i ∈ range k, x i * ∑ i_1 ∈ range (qN_4 b e f m), qv (qP_4 b e f m + i_1) * ipn nM_4 (sp (spm (rSc_4 e f m) (qA_4 b e (qP_4 b e f m + i_1))) (bW (rLam_4 b e f m) (qA_4 b e (qP_4 b e f m + i_1)))) (sp (spm (rSc_4 e f m) (y i)) (T i)) = S2 e f m …
  simp only [ipn_sp, ← dot.eq_1, mul_sum]; rw [sum4]
  refine rc fun σ _ => rc fun τ _ => ?_
  --> σ : ℕ;  x✝¹ : σ < 2;  τ : ℕ;  x✝ : τ < 2  ⊢ (long)
  simp only [spm]; split_ifs
  --> h✝ : rSc_4 e f m + σ + τ = 34
  --> ⊢ ∑ x_1 ∈ range k, ∑ x_2 ∈ range (qN_4 b e f m), x x_1 * (qv (qP_4 b e f m + x_2) * (spn_4 (qA_4 b e (qP_4 b e f m + x_2)) σ τ * spn_4 (y x_1) σ τ * dot (bW (rLam_4 b e f m) (qA_4 b e (qP_4 b e f m + x_2))) (T x_1))) = ∑ x_1 ∈ range k, ∑ i ∈ range (qN_4 b e f m), x x_1 * spn_4 (y x_1) σ τ * (qC_4 b σ τ e (qP_4 b e f m + i) * dot (bW (rLam_4 b e f m) (qA_4 b e (qP_4 b e f m + i))) (T x_1))
  · exact rc fun _ _ => rc fun _ _ => by unfold qC_4 qv; ring
  --> h✝ : ¬rSc_4 e f m + σ + τ = 34
  --> ⊢ ∑ x_1 ∈ range k, ∑ x_2 ∈ range (qN_4 b e f m), x x_1 * (qv (qP_4 b e f m + x_2) * (0 * 0 * dot (bW (rLam_4 b e f m) (qA_4 b e (qP_4 b e f m + x_2))) (T x_1))) = 0
  · simp
theorem xg_ip (ha : a < nS_4) (hw : w < 2) (hc : c < 2) (h : VR nM_4 e f m) (b) :
    IP (gg bW b (rl e f m)) (Xi H (c+1) w a (rl e f m)) (S2 e f m fun σ τ => xgF_4 c w a b σ τ e f m) := by
  rw [Xi, sc_rl h.1]
  --> ⊢ IP (gg bW b (rl e f m)) (lc (2 * nAl_4) (cf w a (rl e f m)) fun u => sp (spm (rSc_4 e f m) (alSy_4 (u / 2))) (H.T (c + 1) u)) …
  refine (gg_ip H h ..).val (rc fun σ hσ => rc fun τ hτ => ite_congr rfl (fun q => ?_) fun _ => rfl)
  --> σ : ℕ;  hσ : σ < 2;  τ : ℕ;  hτ : τ < 2;  q : rSc_4 e f m + σ + τ = 34
  --> ⊢ (fun σ τ => ∑ u ∈ range (2 * nAl_4), cf w a (rl e f m) u * spn_4 (alSy_4 (u / 2)) σ τ * ∑ j ∈ range (qN_4 b e f m), qC_4 b σ τ e (qP_4 b e f m + j) * dot (bW (rLam_4 b e f m) (qA_4 b e (qP_4 b e f m + j))) (H.T (c + 1) u)) σ τ = (fun σ τ => xgF_4 c w a b σ τ e f m) σ τ
  refine (cf_sum H ha hw h hσ hτ q _).trans (rc fun j hj => ?_)
  --> j : ℕ;  hj : j < kN_4 (cK_4 w a e f m)
  --> ⊢ cX_4 w a σ τ e m (kU_4 (cK_4 w a e f m) j) * ∑ j_1 ∈ range (qN_4 b e f m), qC_4 b σ τ e (qP_4 b e f m + j_1) * dot (bW (rLam_4 b e f m) (qA_4 b e (qP_4 b e f m + j_1))) (H.T (c + 1) (kU_4 (cK_4 w a e f m) j)) = cX_4 w a σ τ e m (kU_4 (cK_4 w a e f m) j) * ∑ j_1 ∈ range (qN_4 b e f m), qC_4 b σ τ e (qP_4 b e f m + j_1) * bI_4 c (kU_4 (cK_4 w a e f m) j) (rLam_4 b e f m) (qA_4 b e (qP_4 b e f m + j_1))
  simp only [H.wI c hc _ (kU_ok H hj).1 _ (rLam_lt ..)]
def GG (a : ℕ) : Amp := fun r s t => gg bW a r s t - Xi H 1 1 a r s t
def UG (a : ℕ) : Amp := fun r s t => gg (uW H) a r s t - Xi H 2 1 a r s t
theorem GG_mulU (a r) : MulU H.B (GG H a r) (UG H a r) := (gg_mulU H a r).sub (Xi_mulU H (by omega) le_rfl a r)
theorem GG_out {r} (h : ∃ x ∈ r, 2*nM_4 ≤ x) : GG H a r = 0 := by ext; /-> ⊢ GG H a r x✝¹ x✝ = 0 x✝¹ x✝ -/ simp [GG, gg_out h, Xi_out H h]
theorem GG_bad {r : List ℕ} (h : r.length ≠ 0+2 ∨ 3 ≤ nx r) : GG H a r = 0 := by ext; simp [GG, gg_bad h, Xi_bad H (w := 1) (by omega) h]
omit H in
theorem psd_listed {ι} (S : Finset ι) {n} {A : ι → ℕ} (hA : ∀ i, A i < n) {Q : Mat} (h : ∀ x : ℕ → ℝ, 0 ≤ ∑ a ∈ range n, ∑ b ∈ range n, x a * x b * Q a b) (y : ι → ℝ) :
    0 ≤ ∑ i ∈ S, y i * ∑ j ∈ S, y j * Q (A i) (A j) := by
  have k (g : ℕ → ℝ) : ∑ a ∈ range n, (∑ i ∈ S, if A i = a then y i else 0) * g a = ∑ i ∈ S, y i * g (A i) := by
    simp only [sum_mul]; rw [sum_comm]; /-> ⊢ ∑ y_1 ∈ S, ∑ x ∈ range n, (if A y_1 = x then y y_1 else 0) * g x = ∑ i ∈ S, y i * g (A i) -/ simp [hA]
  simpa only [mul_assoc, ← mul_sum, k] using h fun a => ∑ i ∈ S, if A i = a then y i else 0
theorem rho_le (k) (I : ℕ → ℕ) (x : ℕ → ℝ) {l} (hI' : ∀ i < k, I i < nS_4 ∧ sSec_4 (I i) = l) :
    ∑ r ∈ SL (2*nM_4), ip (lc k x fun i => GG H (I i) r) (lc k x fun i => UG H (I i) r) ≤ ∑ i ∈ range k, x i * ∑ j ∈ range k, x j * (2 * rho_4 (I i) (I j)) := by
  have R (a b) : rho_4 a b = RS 0 nM_4 (rhoR_4 a b) := by
    refine congrArg₂ (· + ·) rfl (ite_eq_right_iff.2 fun z => (rz fun e _ => rz fun f _ => rz fun j _ => ?_).symm)
    --> z : sFull_4 a = 0 ∨ sFull_4 b = 0;  e : ℕ;  x✝² : e < nE_4;  f : ℕ;  x✝¹ : f < e;  j : ℕ
    --> x✝ : j < mPN 0  ⊢ rhoR_4 a b (e + 10) (f + 10) (mPL 0 j) = 0
    rcases z with z | z <;> simp [rhoR_4, xxF_4, xgF_4, cK_4, H.facts.1.1, qN_4, z]
  simp only [R, ← RS_mul, ← RS_sum]
  --> ⊢ … ≤ RS 0 nM_4 fun e f m => ∑ i ∈ range k, x i * ∑ i_1 ∈ range k, x i_1 * (2 * rhoR_4 (I i) (I i_1) e f m)
  rw [H.mask.RS_eq (k := 0) (by omega) (five H) (fun r h => by rw [show (lc k x fun i => GG H (I i) r) = 0 by ext; simp [lc, GG_bad H h], ip_zero]) fun _ _ _ _ => rfl]
  --> ⊢ (RS 0 nM_4 fun x_1 x_2 x_3 => ip (lc k x fun i => GG H (I i) (rl x_1 x_2 x_3)) (lc k x fun i => UG H (I i) (rl x_1 x_2 x_3))) ≤ …
  refine H.mask.RS_le (by omega) fun e f m h => ?_
  --> e f m : ℕ;  h : VR nM_4 e f m
  --> ⊢ ip (lc k x fun i => GG H (I i) (rl e f m)) (lc k x fun i => UG H (I i) (rl e f m)) ≤ …
  obtain ⟨L, hL, eL⟩ : ∃ L < 8, ∀ i < k, rLam_4 (I i) e f m = L := ⟨_, xr_lt l _, fun i hi => by rw [rLam_4, (hI' i hi).2]⟩
  let Q (A C) := bR_4 L A C - dot (bW L A) (uW H L C)
  let xg (i j) := S2 e f m fun σ τ => xgF_4 1 1 (I i) (I j) σ τ e f m
  let q (i j) := S2 e f m fun σ τ => ∑ u ∈ range (qN_4 (I i) e f m), qC_4 (I i) σ τ e (qP_4 (I i) e f m + u) * ∑ v ∈ range (qN_4 (I j) e f m), qC_4 (I j) σ τ e (qP_4 (I j) e f m + v) * Q (qA_4 (I i) e (qP_4 (I i) e f m + u)) (qA_4 (I j) e (qP_4 (I j) e f m + v))
  have P (i) (hi : i < k) (j) (hj : j < k) : IP (GG H (I i) (rl e f m)) (UG H (I j) (rl e f m)) (2 * rhoR_4 (I i) (I j) e f m - q i j + (xg i j - xg j i)) := by
    have a1 : IP (gg bW (I i) (rl e f m)) (gK (uW H) (I j) (rSc_4 e f m) e f m) _ := gg_ip H h ..
    --> a1 : IP (gg bW (I i) (rl e f m)) (gK (uW H) (I j) (rSc_4 e f m) e f m) (S2 e f m fun σ τ => ∑ u ∈ range (qN_4 (I j) e f m), qv (qP_4 (I j) e f m + u) * spn_4 (qA_4 (I j) e (qP_4 (I j) e f m + u)) σ τ * ∑ j_1 ∈ range (qN_4 (I i) e f m), qC_4 (I i) σ τ e (qP_4 (I i) e f m + j_1) * dot (bW (rLam_4 (I i) e f m) (qA_4 (I i) e (qP_4 (I i) e f m + j_1))) (uW H (rLam_4 (I j) e f m) (qA_4 (I j) e (qP_4 (I j) e f m + u))))
    rw [← gg_rl H h] at a1
    --> a1 : IP (gg bW (I i) (rl e f m)) (gg (uW H) (I j) (rl e f m)) …
    have a2 := xg_ip H (c := 1) (w := 1) (hI' j hj).1 (by omega) (by omega) h (I i)
    --> a2 : IP (gg bW (I i) (rl e f m)) (Xi H (1 + 1) 1 (I j) (rl e f m)) (S2 e f m fun σ τ => xgF_4 1 1 (I j) (I i) σ τ e f m)
    have mu (a) := Xi_mulU H (c := 1) (by omega) le_rfl a (rl e f m)
    --> mu : ∀ (a : ℕ), MulU H.B (Xi H 1 1 a (rl e f m)) (Xi H (1 + 1) 1 a (rl e f m))
    have a3 := (mu (I i)).symm (gg_mulU H _ _) (xg_ip H (c := 1) (w := 1) (hI' i hi).1 (by omega) (by omega) h (I j))
    --> a3 : IP (Xi H 1 1 (I i) (rl e f m)) (gg (uW H) (I j) (rl e f m)) (S2 e f m fun σ τ => xgF_4 1 1 (I i) (I j) σ τ e f m)
    have a4 := (mu (I i)).symm (mu (I j)) (Xi_ip H (c := 2) (w := 1) (v := 1) (hI' i hi).1 (hI' j hj).1 (by omega) (by omega) (by omega) le_rfl h).symm
    --> a4 : IP (Xi H 1 1 (I i) (rl e f m)) (Xi H (1 + 1) 1 (I j) (rl e f m)) (∑ σ ∈ range 2, ∑ τ ∈ range 2, xxF_4 2 1 (I i) 1 (I j) σ τ e f m)
    refine ((a1.sub a3).symm.sub (a2.sub a4).symm).symm.val ?_
    rw [xx_S2, rhoR_4, mul_div_cancel₀ _ two_ne_zero]
    simp only [q, xg, S2, ← sum_sub_distrib, ← sum_add_distrib, eL i hi, eL j hj]
    refine rc fun σ _ => rc fun τ _ => ?_
    --> σ : ℕ;  x✝¹ : σ < 2;  τ : ℕ;  x✝ : τ < 2  ⊢ (long)
    split_ifs; swap; /-> h✝ : ¬rSc_4 e f m + σ + τ = 34  ⊢ 0 - 0 - (0 - 0) = 0 - 0 + (0 - 0) -/ simp
    --> h✝ : rSc_4 e f m + σ + τ = 34  ⊢ (long)
    simp only [Q, mul_sub, sum_sub_distrib, mul_sum]; rw [sum_comm]
    have e5 (x) (c d : ℝ) : qv x * spn_4 (qA_4 (I j) e x) σ τ * (c * d) = c * (qC_4 (I j) σ τ e x * d) := by unfold qC_4 qv; /-> ⊢ (↑(qVal_4 x) - 536870912) * qSc_4 * spn_4 (qA_4 (I j) e x) σ τ * (c * d) = c * ((↑(qVal_4 x) - 536870912) * qSc_4 * spn_4 (qA_4 (I j) e x) σ τ * d) -/ ring
    simp only [e5]; ring
  rw [(IP.lc fun i hi _ => (IP.lc fun j hj _ => (P i hi j hj).symm).symm).eq]
  --> ⊢ ∑ i ∈ range k, x i * ∑ i_1 ∈ range k, x i_1 * (2 * rhoR_4 (I i) (I i_1) e f m - q i i_1 + (xg i i_1 - xg i_1 i)) ≤ …
  have e1 : ∑ i ∈ range k, x i * ∑ j ∈ range k, x j * xg i j = ∑ i ∈ range k, x i * ∑ j ∈ range k, x j * xg j i := by
    simp only [mul_sum]; rw [sum_comm]; /-> ⊢ ∑ y ∈ range k, ∑ x_1 ∈ range k, x x_1 * (x y * xg x_1 y) = ∑ x_1 ∈ range k, ∑ i ∈ range k, x x_1 * (x i * xg i x_1) -/ exact rc fun _ _ => rc fun _ _ => by ring
  have e2 : 0 ≤ ∑ i ∈ range k, x i * ∑ j ∈ range k, x j * q i j := by
    simp only [q, S2, mul_sum]; rw [sum4]
    --> ⊢ 0 ≤ ∑ c ∈ range 2, ∑ d ∈ range 2, ∑ a ∈ range k, ∑ b ∈ range k, x a * (x b * if rSc_4 e f m + c + d = 34 then ∑ x ∈ range (qN_4 (I a) e f m), ∑ i ∈ range (qN_4 (I b) e f m), qC_4 (I a) c d e (qP_4 (I a) e f m + x) * (qC_4 (I b) c d e (qP_4 (I b) e f m + i) * Q (qA_4 (I a) e (qP_4 (I a) e f m + x)) (qA_4 (I b) e (qP_4 (I b) e f m + i))) else 0)
    refine sum_nonneg fun σ _ => sum_nonneg fun τ _ => ?_
    --> σ : ℕ;  x✝¹ : σ ∈ range 2;  τ : ℕ;  x✝ : τ ∈ range 2
    --> ⊢ 0 ≤ ∑ a ∈ range k, ∑ b ∈ range k, x a * (x b * if rSc_4 e f m + σ + τ = 34 then ∑ x ∈ range (qN_4 (I a) e f m), ∑ i ∈ range (qN_4 (I b) e f m), qC_4 (I a) σ τ e (qP_4 (I a) e f m + x) * (qC_4 (I b) σ τ e (qP_4 (I b) e f m + i) * …) else 0)
    split_ifs; swap; /-> h✝ : ¬rSc_4 e f m + σ + τ = 34  ⊢ 0 ≤ ∑ x_1 ∈ range k, ∑ x_2 ∈ range k, x x_1 * (x x_2 * 0) -/ simp
    --> h✝ : rSc_4 e f m + σ + τ = 34
    --> ⊢ 0 ≤ ∑ x_1 ∈ range k, ∑ x_2 ∈ range k, x x_1 * (x x_2 * ∑ x ∈ range (qN_4 (I x_1) e f m), ∑ i ∈ range (qN_4 (I x_2) e f m), qC_4 (I x_1) σ τ e (qP_4 (I x_1) e f m + x) * (qC_4 (I x_2) σ τ e (qP_4 (I x_2) e f m + i) * Q (qA_4 (I x_1) e (qP_4 (I x_1) e f m + x)) (qA_4 (I x_2) e (qP_4 (I x_2) e f m + i))))
    refine (psd_listed ((range k).sigma fun i => range (qN_4 (I i) e f m)) (fun z => qA_lt H (I z.1) e (qP_4 (I z.1) e f m + z.2)) (Q := Q) (H.wR L hL) fun z => x z.1 * qC_4 (I z.1) σ τ e (qP_4 (I z.1) e f m + z.2)).trans_eq ?_
    --> ⊢ ∑ i ∈ (range k).sigma fun i => range (qN_4 (I i) e f m), x i.fst * qC_4 (I i.fst) σ τ e (qP_4 (I i.fst) e f m + i.snd) * ∑ j ∈ (range k).sigma fun i => range (qN_4 (I i) e f m), x j.fst * qC_4 (I j.fst) σ τ e (qP_4 (I j.fst) e f m + j.snd) * Q (qA_4 (I i.fst) e (qP_4 (I i.fst) e f m + i.snd)) (qA_4 (I j.fst) e (qP_4 (I j.fst) e f m + j.snd)) = …
    simp only [sum_sigma, mul_sum]; refine rc fun i _ => ?_
    --> i : ℕ;  x✝ : i < k  ⊢ (long)
    rw [sum_comm]; exact rc fun _ _ => rc fun _ _ => rc fun _ _ => by ring
  simp only [mul_add, mul_sub, sum_add_distrib, sum_sub_distrib]; /-> ⊢ ∑ x_1 ∈ range k, x x_1 * ∑ x_2 ∈ range k, x x_2 * (2 * rhoR_4 (I x_1) (I x_2) e f m) - ∑ x_1 ∈ range k, x x_1 * ∑ x_2 ∈ range k, x x_2 * q x_1 x_2 + (∑ x_1 ∈ range k, x x_1 * ∑ x_2 ∈ range k, x x_2 * xg x_1 x_2 - ∑ x_1 ∈ range k, x x_1 * ∑ x_2 ∈ range k, x x_2 * xg x_2 x_1) ≤ … -/ linarith
theorem matT_eq (hw : w < 4) (h : sSec_4 a = sSec_4 b) : matT_4 w a b = matF_4 w a b := by rw [matT_4]; /-> ⊢ (if w < 4 then if sSec_4 a = sSec_4 b then matF_4 w a b else 0 else matT_4 (w - 1) a b) = matF_4 w a b -/ simp [hw, h]
end I4
end
end

-- Module Low4
section
open Finset Filter Topology Numerics G
noncomputable section
namespace I4
variable {a b e f m s t n : ℕ}
def en (l : List ℕ) : ℝ := ls (fun s => oE_4 (s/2)) l - enE_4
def bb : Mat := fun s t => bet_4 0 (s/2) (t/2) + bet_4 1 (s/2) (t/2)
def be : Amp := fun r s t => bet_4 (nx r) (s/2) (t/2)
def WW (l : List ℕ) : ℝ := en l + (1 - eta_4) * if nx l = 1 then ps bb l / 2 else 0
def Model (l : List ℕ) := nx l = 0 ∧ mk l % 4 = 3
instance (l) : Decidable (Model l) := by unfold Model; /-> ⊢ Decidable (nx l = 0 ∧ G.mk l % 4 = 3) -/ infer_instance
def T3 (n : ℕ) (X : Amp) : ℝ := ∑ r ∈ SL (2*n), ∑ s ∈ range (2*n), ∑ t ∈ range (2*n), X r s t
theorem T3_le {X Y : Amp} (h : ∀ r ∈ SL (2*n), ∀ s t, X r s t ≤ Y r s t) : T3 n X ≤ T3 n Y :=
  sum_le_sum fun r a => rle fun s _ => rle fun t _ => h r a s t
theorem T3_add (X Y : Amp) : T3 n (fun r s t => X r s t + Y r s t) = T3 n X + T3 n Y := by simp only [T3, sum_add_distrib]
theorem T3_mul (c : ℝ) (X : Amp) : T3 n (fun r s t => c * X r s t) = c * T3 n X := by simp only [T3, mul_sum]
theorem T3_nonneg {X : Amp} (h : ∀ r ∈ SL (2*n), ∀ s t, 0 ≤ X r s t) : 0 ≤ T3 n X := le_trans (by simp [T3]) (T3_le h)
theorem bet_nonneg (k p q) : 0 ≤ bet_4 k p q := by unfold bet_4; /-> ⊢ 0 ≤ if p < 9 ∧ q < 9 ∧ k + p / 5 + q / 5 = 1 then |betD_4 (max p q) (min p q)| else 0 -/ positivity
theorem bet_zero {k p q} (h : ¬ (p < 9 ∧ q < 9 ∧ k + p/5 + q/5 = 1)) : bet_4 k p q = 0 := if_neg h
theorem bet_comm (k p q) : bet_4 k p q = bet_4 k q p := by simp only [bet_4, max_comm p, min_comm p, and_left_comm, add_right_comm k]
theorem en_cons (a l) : en (a :: l) = oE_4 (a/2) + en l := by simp [en]; /-> ⊢ oE_4 (a / 2) + ls (fun s => oE_4 (s / 2)) l - enE_4 = oE_4 (a / 2) + (ls (fun s => oE_4 (s / 2)) l - enE_4) -/ ring
theorem en_ol (h : m < 1024) : en (ol m) = mEn_4 m := by rw [en, ls_ol h, mEn_4]
theorem ps_ol (h : m < 1024) : ps (fun s t => bet_4 1 (s/2) (t/2)) (ol m) = 2 * mBet_4 m := by
  simp only [ps, D_ol' h, D_ol' (mDel_lt h _), one_pow, one_mul, mBet_4]; /-> ⊢ ∑ x ∈ range (mPop m), ∑ x_1 ∈ range (mPop (mDel m x)), bet_4 1 (mEl m x / 2) (mEl (mDel m x) x_1 / 2) = 2 * ((∑ x ∈ range (mPop m), ∑ x_1 ∈ range (mPop (mDel m x)), bet_4 1 (mEl m x / 2) (mEl (mDel m x) x_1 / 2)) / 2) -/ ring
theorem WW_one (he : 10 ≤ e) (h : m < 1024) : WW (e :: ol m) = wOne_4 (e/2) m := by
  have x : ps bb (ol m) = 2 * mBet_4 m := by
    have this (m n i j : ℕ) : bet_4 0 (mEl m i / 2) (mEl n j / 2) = 0 := bet_zero (by have := mEl_lt m i; have := mEl_lt n j; /-> h : m✝ < 1024;  n i j : ℕ;  this✝ : mEl m i < 10;  this : mEl n j < 10  ⊢ ¬(mEl m i / 2 < 9 ∧ mEl n j / 2 < 9 ∧ 0 + mEl m i / 2 / 5 + mEl n j / 2 / 5 = 1) -/ omega)
    simp only [← ps_ol h, ps, D_ol' h, D_ol' (mDel_lt h _), bb, this, zero_add]
  have y (q) : bet_4 1 (e/2) q = 0 := bet_zero (by omega)
  rw [WW, if_pos (by simp [nx_cons, he, ol_nx h]), ps_cons, x, en_cons, en_ol h, wOne_4]
  --> ⊢ oE_4 (e / 2) + mEn_4 m + (1 - eta_4) * ((ls (bb e) (ol m) + ls (fun x => bb x e) (ol m) + 2 * mBet_4 m) / 2) = oE_4 (e / 2) + mEn_4 m + (1 - eta_4) * (∑ i ∈ range (mPop m), bet_4 0 (e / 2) (mEl m i / 2) + mBet_4 m)
  simp only [ls_ol h, bb, bet_comm _ _ (e/2), y, add_zero]; /-> ⊢ oE_4 (e / 2) + mEn_4 m + (1 - eta_4) * ((… + ∑ i ∈ range (mPop m), bet_4 0 (e / 2) (mEl m i / 2) + 2 * mBet_4 m) / 2) = oE_4 (e / 2) + mEn_4 m + (1 - eta_4) * (∑ i ∈ range (mPop m), bet_4 0 (e / 2) (mEl m i / 2) + mBet_4 m) -/ ring
theorem be_sum {d} (h : Alt d) : T3 n (fun r s t => be r s t * sl d r s t ^ 2) = 2 * ∑ l ∈ SL (2*n), (if nx l = 1 then ps bb l / 2 else 0) * d l ^ 2 := by
  have := (h.sq.wt (fun l => if nx l = 1 then 1 else 0) fun _ _ p => by rw [nx_perm p]).adj2 (fun _ => bb) (2*n)
  --> this : ∑ l ∈ SL (2 * n), (if nx l = 1 then 1 else 0) * d l ^ 2 * D 1 (fun s => D 1 fun t r => bb s t) l = ∑ r ∈ SL (2 * n), ∑ s ∈ range (2 * n), ∑ t ∈ range (2 * n), bb s t * ((if nx (s :: t :: r) = 1 then 1 else 0) * d (s :: t :: r) ^ 2)
  rw [mul_sum]
  --> ⊢ … = ∑ i ∈ SL (2 * n), 2 * ((if nx i = 1 then ps bb i / 2 else 0) * d i ^ 2)
  refine Eq.trans (sum_congr rfl fun r _ => rc fun s _ => rc fun t _ => ?_) (this.symm.trans (sum_congr rfl fun l _ => by unfold ps; /-> l : List ℕ;  x✝ : l ∈ SL (2 * n)  ⊢ (if nx l = 1 then 1 else 0) * d l ^ 2 * D 1 (fun s => D 1 fun t r => bb s t) l = 2 * ((if nx l = 1 then D 1 (fun s => D 1 fun t x => bb s t) l / 2 else 0) * d l ^ 2) -/ split_ifs <;> ring))
  --> r : List ℕ;  x✝² : r ∈ SL (2 * n);  s : ℕ;  x✝¹ : s < 2 * n;  t : ℕ;  x✝ : t < 2 * n
  --> ⊢ (fun r s t => be r s t * sl d r s t ^ 2) r s t = bb s t * ((if nx (s :: t :: r) = 1 then 1 else 0) * d (s :: t :: r) ^ 2)
  rw [← mul_assoc]; refine congrArg (· * _) ?_
  --> ⊢ be r s t = bb s t * if nx (s :: t :: r) = 1 then 1 else 0
  simp only [be, bb, bet_4, nx_cons]; split_ifs <;> first | omega | simp
def i4 : Amp := fun r s t => if nx r = 2 ∧ 10 ≤ s ∧ 10 ≤ t then (wFour_4 + oE_4 (s/2) + oE_4 (t/2))⁻¹ else 0
def Qd (n : ℕ) (d : LF) : ℝ := ∑ l ∈ SL (2*n), en l * d l ^ 2 + T3 n (fun r s t => be r s t * sl d r s t ^ 2) / 2
def Lin (n : ℕ) (d : LF) (g P : Amp) : ℝ := ∑ l ∈ SL (2*n), Wd g l * d l + T3 n (fun r s t => P r s t * (be r s t * sl d r s t)) / 2
def Err (n : ℕ) (g P : Amp) : ℝ := (∑ l ∈ SL (2*n), if 4 ≤ nx l ∨ Model l then 0 else Wd g l ^ 2 / WW l) +
  3 * T3 n (fun r s t => i4 r s t * g r s t ^ 2) + T3 n (fun r s t => be r s t * P r s t ^ 2) / 2 / eta_4
theorem sq_div {W : ℝ} (h : 0 < W) (d r : ℝ) : 0 ≤ W * d^2 + 2 * (r * d) + r^2 * W⁻¹ :=
  le_of_le_of_eq (b := (W*d+r)^2 / W) (by positivity) (by field_simp; /-> ⊢ (W * d + r) ^ 2 = W * d * (W * d + r * 2) + r ^ 2 -/ ring)
variable (H : Ctx)
include H
theorem ext_ok {p} (h : 5 ≤ p) : eMin_4 ≤ oE_4 p ∧ ∀ m < 1024, mPop m ≠ 3 ∨ 0 < wOne_4 p m := by
  have sz := H.size
  --> sz : 9 ≤ nM_4 ∧ nQ_4 ≤ nM_4 ∧ 5 ≤ nQ_4 ∧ 12 ≤ nA_4
  by_cases k : p < nM_4 + 1
  --> k : p < nM_4 + 1
  · exact (H.facts.2.2.1.2.2.2 p k).resolve_left (by omega)
  --> k : ¬p < nM_4 + 1
  have z (q) : bet_4 0 p q = bet_4 0 nM_4 q := by rw [bet_zero (by omega), bet_zero (by omega)]
  simp only [wOne_4, H.eps.1 p (by omega), z]
  --> ⊢ eMin_4 ≤ oE_4 nM_4 ∧ ∀ m < 1024, mPop m ≠ 3 ∨ 0 < oE_4 nM_4 + mEn_4 m + (1 - eta_4) * (∑ x ∈ range (mPop m), bet_4 0 nM_4 (mEl m x / 2) + mBet_4 m)
  exact (H.facts.2.2.1.2.2.2 nM_4 (by omega)).resolve_left (by omega)
theorem en_ge {p : List ℕ} (h : ∀ x ∈ p, 10 ≤ x ∧ x < n) (hm : m < 1024) : nx (p ++ ol m) = p.length ∧ mEn_4 m + p.length * eMin_4 ≤ en (p ++ ol m) := by
  induction p with
  --> h : ∀ x ∈ [], 10 ≤ x ∧ x < n
  --> ⊢ nx ([] ++ ol m) = [].length ∧ mEn_4 m + ↑[].length * eMin_4 ≤ en ([] ++ ol m)
  | nil => simp [ol_nx hm, en_ol hm]
  | cons a p ih =>
    --> a : ℕ
    --> ih : (∀ x ∈ p, 10 ≤ x ∧ x < n) → nx (p ++ ol m) = p.length ∧ mEn_4 m + ↑p.length * eMin_4 ≤ en (p ++ ol m)
    --> h : ∀ x ∈ a :: p, 10 ≤ x ∧ x < n
    --> ⊢ nx (a :: p ++ ol m) = (a :: p).length ∧ mEn_4 m + ↑(a :: p).length * eMin_4 ≤ en (a :: p ++ ol m)
    rw [List.forall_mem_cons] at h; obtain ⟨x, y⟩ := ih h.2
    --> h : (10 ≤ a ∧ a < n) ∧ ∀ x ∈ p, 10 ≤ x ∧ x < n;  x : nx (p ++ ol m) = p.length
    --> y : mEn_4 m + ↑p.length * eMin_4 ≤ en (p ++ ol m)
    simp [nx_cons, x, h.1.1, en_cons]; /-> ⊢ mEn_4 m + (↑p.length + 1) * eMin_4 ≤ oE_4 (a / 2) + en (p ++ ol m) -/ linarith [(ext_ok H (p := a/2) (by omega)).1]
theorem WW_pos {l} (h : l ∈ SL n) (k : sc l = 66) (z : ¬ Model l) : 0 < WW l := by
  have L : l.length = 4 := by have := sc_len l; /-> this : 16 * l.length ≤ sc l ∧ sc l ≤ 17 * l.length -/ omega
  obtain ⟨p, m, hm, rfl, u, -⟩ := SL_dec h
  --> p : List ℕ;  m : ℕ;  hm : m < 1024;  h : p ++ ol m ∈ SL n;  k : sc (p ++ ol m) = 66
  --> z : ¬Model (p ++ ol m);  L : (p ++ ol m).length = 4;  u : ∀ x ∈ p, 10 ≤ x ∧ x < n
  --> ⊢ 0 < WW (p ++ ol m)
  obtain ⟨x, y⟩ := en_ge H u hm
  --> x : nx (p ++ ol m) = p.length;  y : mEn_4 m + ↑p.length * eMin_4 ≤ en (p ++ ol m)
  obtain ⟨f0, f2, -⟩ := H.facts.2.2.2.1 m hm
  --> f0 : mPop m ≠ 4 ∨ m % 4 = 3 ∨ 0 < mEn_4 m;  f2 : 2 < mPop m ∨ 0 < mEn_4 m + (4 - ↑(mPop m)) * eMin_4
  rw [List.length_append, ol_len hm] at L
  --> L : p.length + mPop m = 4
  by_cases q : p.length = 1
  --> q : p.length = 1
  · obtain ⟨e, rfl⟩ := List.length_eq_one_iff.1 q
    --> e : ℕ;  h : [e] ++ ol m ∈ SL n;  k : sc ([e] ++ ol m) = 66;  z : ¬Model ([e] ++ ol m)
    --> L : [e].length + mPop m = 4;  u : ∀ x ∈ [e], 10 ≤ x ∧ x < n;  x : nx ([e] ++ ol m) = [e].length
    --> y : mEn_4 m + ↑[e].length * eMin_4 ≤ en ([e] ++ ol m);  q : [e].length = 1  ⊢ 0 < WW ([e] ++ ol m)
    have := (u e (by simp)).1
    --> this : 10 ≤ e
    rw [List.singleton_append, WW_one this hm]; /-> ⊢ 0 < wOne_4 (e / 2) m -/ exact ((ext_ok H (by omega)).2 m hm).resolve_left (by omega)
  --> q : ¬p.length = 1
  rw [WW, x, if_neg q, mul_zero, add_zero]; refine lt_of_lt_of_le ?_ y
  --> ⊢ 0 < mEn_4 m + ↑p.length * eMin_4
  by_cases q0 : p.length = 0
  --> q0 : p.length = 0
  · obtain rfl := List.length_eq_zero_iff.1 q0
    --> h : [] ++ ol m ∈ SL n;  k : sc ([] ++ ol m) = 66;  z : ¬Model ([] ++ ol m)
    --> L : [].length + mPop m = 4;  u : ∀ x ∈ [], 10 ≤ x ∧ x < n;  x : nx ([] ++ ol m) = [].length
    --> y : mEn_4 m + ↑[].length * eMin_4 ≤ en ([] ++ ol m);  q : ¬[].length = 1;  q0 : [].length = 0
    --> ⊢ 0 < mEn_4 m + ↑[].length * eMin_4
    simp [Model, ol_nx hm, ol_mk hm] at z
    --> z : ¬m % 4 = 3
    simpa using (f0.resolve_left (by omega)).resolve_left z
  --> q0 : ¬p.length = 0
  · have L : (p.length : ℝ) + mPop m = 4 := by exact_mod_cast L
    rw [eq_sub_of_add_eq L]; /-> ⊢ 0 < mEn_4 m + (4 - ↑(mPop m)) * eMin_4 -/ exact f2.resolve_left (by omega)
theorem key {d} (hd : St 4 d) (hM : ∀ l ∈ SL (2*n), Model l → d l = 0) (g P : Amp) (hg : ∀ l, sc l ≠ 66 → Wd g l = 0) (h3 : ∀ r, 3 ≤ nx r → g r = 0) (y : ℝ) :
    0 ≤ Qd n d + 2 * y * Lin n d g P + y^2 * Err n g P := by
  have η := H.facts.2.2.1.1
  --> η : 0 < eta_4
  have A : 0 ≤ T3 n fun r s t => eta_4 * (be r s t * sl d r s t ^ 2) + (2*y) * (P r s t * (be r s t * sl d r s t)) + (y^2 * eta_4⁻¹) * (be r s t * P r s t ^ 2) :=
    T3_nonneg fun r _ s t => (mul_nonneg (show 0 ≤ be r s t from bet_nonneg ..) (sq_div η (sl d r s t) (y * P r s t))).trans_eq (by ring)
  rw [T3_add, T3_add, T3_mul, T3_mul, T3_mul] at A
  --> A : 0 ≤ ((eta_4 * T3 n fun r s t => be r s t * sl d r s t ^ 2) + 2 * y * T3 n fun r s t => P r s t * (be r s t * sl d r s t)) + y ^ 2 * eta_4⁻¹ * T3 n fun r s t => be r s t * P r s t ^ 2
  let χ : LF := fun l => if 4 ≤ nx l then 1 else 0
  let ω : LF := fun l => if nx l = 4 then en l else 0
  let ι : ℕ → ℝ := fun a => if 10 ≤ a then 1 else 0
  have B : 0 ≤ ∑ l ∈ SL (2*n), (WW l * d l ^ 2 - ω l * d l ^ 2 + (2*y) * (Wd g l * d l - Wd g l * (χ l * d l)) + y^2 * if 4 ≤ nx l ∨ Model l then 0 else Wd g l ^ 2 / WW l) := by
    refine sum_nonneg fun l hl => ?_
    --> l : List ℕ;  hl : l ∈ SL (2 * n)
    --> ⊢ 0 ≤ WW l * d l ^ 2 - ω l * d l ^ 2 + 2 * y * (Wd g l * d l - Wd g l * (χ l * d l)) + y ^ 2 * if 4 ≤ nx l ∨ Model l then 0 else Wd g l ^ 2 / WW l
    by_cases z : Model l; /-> z : Model l -/ · simp [z, hM l hl z]
    --> z : ¬Model l
    by_cases k : sc l = 66; swap; /-> k : ¬sc l = 66 -/ simp [hd.2 l k, hg l k]
    --> k : sc l = 66
    have p := WW_pos H hl k z
    --> p : 0 < WW l
    by_cases q : 4 ≤ nx l
    --> q : 4 ≤ nx l
    · simp only [χ, ω, q, true_or, if_true]; split_ifs with u
      --> u : nx l = 4
      --> ⊢ 0 ≤ WW l * d l ^ 2 - en l * d l ^ 2 + 2 * y * (Wd g l * d l - Wd g l * (1 * d l)) + y ^ 2 * 0
      · simp [WW, u]
      --> u : ¬nx l = 4
      --> ⊢ 0 ≤ WW l * d l ^ 2 - 0 * d l ^ 2 + 2 * y * (Wd g l * d l - Wd g l * (1 * d l)) + y ^ 2 * 0
      · simp; /-> ⊢ 0 ≤ WW l * d l ^ 2 -/ positivity
    --> q : ¬4 ≤ nx l
    · simp only [χ, ω, q, z, or_self, if_false, show nx l ≠ 4 by omega]
      --> ⊢ 0 ≤ WW l * d l ^ 2 - 0 * d l ^ 2 + 2 * y * (Wd g l * d l - Wd g l * (0 * d l)) + y ^ 2 * (Wd g l ^ 2 / WW l)
      exact (sq_div p (d l) (y * Wd g l)).trans_eq (by ring)
  have C : 0 ≤ T3 n fun r s t => (1/12) * (ι s * ι t * (ω (s :: t :: r) * d (s :: t :: r) ^ 2)) + y * (g r s t * (χ (s :: t :: r) * d (s :: t :: r))) + (3*y^2) * (i4 r s t * g r s t ^ 2) := by
    refine T3_nonneg fun r hr s t => ?_
    --> r : List ℕ;  hr : r ∈ SL (2 * n);  s t : ℕ
    --> ⊢ 0 ≤ 1 / 12 * (ι s * ι t * (ω (s :: t :: r) * d (s :: t :: r) ^ 2)) + y * (g r s t * (χ (s :: t :: r) * d (s :: t :: r))) + 3 * y ^ 2 * (i4 r s t * g r s t ^ 2)
    by_cases q : nx r = 2 ∧ 10 ≤ s ∧ 10 ≤ t
    --> q : nx r = 2 ∧ 10 ≤ s ∧ 10 ≤ t
    · have p : 0 < wFour_4 + oE_4 (s/2) + oE_4 (t/2) := by linarith [H.facts.2.2.1.2.2.1, (ext_ok H (p := s/2) (by omega)).1, (ext_ok H (p := t/2) (by omega)).1]
      have u : nx (s :: t :: r) = 4 := by simp [nx_cons, q]
      simp only [ι, ω, χ, i4, q, u, le_refl, and_self, if_true]
      --> ⊢ 0 ≤ 1 / 12 * (1 * 1 * (en (s :: t :: r) * d (s :: t :: r) ^ 2)) + y * (g r s t * (1 * d (s :: t :: r))) + 3 * y ^ 2 * ((wFour_4 + oE_4 (s / 2) + oE_4 (t / 2))⁻¹ * g r s t ^ 2)
      by_cases k : sc (s :: t :: r) = 66; swap; simp [hd.2 _ k]; /-> k : ¬sc (s :: t :: r) = 66  ⊢ 0 ≤ 3 * y ^ 2 * ((wFour_4 + oE_4 (s / 2) + oE_4 (t / 2))⁻¹ * g r s t ^ 2) -/ positivity
      --> k : sc (s :: t :: r) = 66
      have : wFour_4 ≤ en r := by
        have L : r.length = 2 := by have := sc_len r; simp only [sc_cons] at k; /-> k : 16 + s % 2 + (16 + t % 2 + sc r) = 66;  this : 16 * r.length ≤ sc r ∧ sc r ≤ 17 * r.length -/ omega
        obtain ⟨p, m, hm, rfl, u, -⟩ := SL_dec hr
        --> p : List ℕ;  m : ℕ;  hm : m < 1024;  hr : p ++ ol m ∈ SL (2 * n)
        --> q : nx (p ++ ol m) = 2 ∧ 10 ≤ s ∧ 10 ≤ t;  u✝ : nx (s :: t :: (p ++ ol m)) = 4
        --> k : sc (s :: t :: (p ++ ol m)) = 66;  L : (p ++ ol m).length = 2;  u : ∀ x ∈ p, 10 ≤ x ∧ x < 2 * n
        --> ⊢ wFour_4 ≤ en (p ++ ol m)
        obtain ⟨x, y⟩ := en_ge H u hm
        --> A : 0 ≤ (… + 2 * y✝ * …) + y✝ ^ 2 * eta_4⁻¹ * …
        --> B : 0 ≤ ∑ l ∈ SL (2 * n), (WW l * d l ^ 2 - ω l * d l ^ 2 + 2 * y✝ * … + y✝ ^ 2 * …)
        --> x : nx (p ++ ol m) = p.length;  y : mEn_4 m + ↑p.length * eMin_4 ≤ en (p ++ ol m)
        rw [List.length_append, ol_len hm] at L; rw [← x, q.1] at y
        --> L : p.length + mPop m = 2;  y : mEn_4 m + ↑2 * eMin_4 ≤ en (p ++ ol m)
        exact ((H.facts.2.2.2.1 m hm).2.2.resolve_left (by omega)).trans y
      have x := sq_div p (d (s :: t :: r)) (6 * y * g r s t)
      --> x : 0 ≤ (wFour_4 + oE_4 (s / 2) + oE_4 (t / 2)) * d (s :: t :: r) ^ 2 + 2 * (6 * y * g r s t * d (s :: t :: r)) + (6 * y * g r s t) ^ 2 * (wFour_4 + oE_4 (s / 2) + oE_4 (t / 2))⁻¹
      rw [en_cons, en_cons]; /-> ⊢ 0 ≤ 1 / 12 * (1 * 1 * ((oE_4 (s / 2) + (oE_4 (t / 2) + en r)) * d (s :: t :: r) ^ 2)) + … + … -/ linarith [mul_le_mul_of_nonneg_right this (sq_nonneg (d (s :: t :: r)))]
    --> q : ¬(nx r = 2 ∧ 10 ≤ s ∧ 10 ≤ t)
    · have u : ι s * ι t * (ω (s :: t :: r) * d (s :: t :: r) ^ 2) = 0 := by simp only [ι, ω, nx_cons]; /-> ⊢ ((if 10 ≤ s then 1 else 0) * if 10 ≤ t then 1 else 0) * ((if ((nx r + if 10 ≤ t then 1 else 0) + if 10 ≤ s then 1 else 0) = 4 then en (s :: t :: r) else 0) * d (s :: t :: r) ^ 2) = 0 -/ split_ifs <;> first | omega | simp
      rw [u, i4, if_neg q]
      --> ⊢ 0 ≤ 1 / 12 * 0 + y * (g r s t * (χ (s :: t :: r) * d (s :: t :: r))) + 3 * y ^ 2 * (0 * g r s t ^ 2)
      by_cases k : 3 ≤ nx r; /-> k : 3 ≤ nx r -/ · simp [h3 r k]
      --> k : ¬3 ≤ nx r
      have : ¬ 4 ≤ nx (s :: t :: r) := by simp only [nx_cons]; /-> ⊢ ¬4 ≤ (nx r + if 10 ≤ t then 1 else 0) + if 10 ≤ s then 1 else 0 -/ split_ifs <;> omega
      simp [χ, this]
  rw [T3_add, T3_add, T3_mul, T3_mul, T3_mul] at C
  --> C : 0 ≤ ((1 / 12 * T3 n fun r s t => ι s * ι t * …) + y * T3 n fun r s t => g r s t * (χ (s :: t :: r) * d (s :: t :: r))) + 3 * y ^ 2 * T3 n fun r s t => i4 r s t * g r s t ^ 2
  have c1 : T3 n (fun r s t => ι s * ι t * (ω (s :: t :: r) * d (s :: t :: r) ^ 2)) = 12 * ∑ l ∈ SL (2*n), ω l * d l ^ 2 := by
    rw [mul_sum]
    --> ⊢ … = ∑ i ∈ SL (2 * n), 12 * (ω i * d i ^ 2)
    refine ((hd.1.sq.wt ω fun _ _ p => by simp only [ω, en, nx_perm p, ls_perm _ p]).adj2 (fun _ s t => ι s * ι t) _).symm.trans (sum_congr rfl fun l _ => ?_)
    --> l : List ℕ;  x✝ : l ∈ SL (2 * n)
    --> ⊢ ω l * d l ^ 2 * D 1 (fun s => D 1 fun t r => ι s * ι t) l = 12 * (ω l * d l ^ 2)
    rw [← ps, ps_ind ι (by intro; simp only [ι]; split_ifs <;> simp), ls_nx]; simp only [ω]; split_ifs with q
    --> q : nx l = 4  ⊢ en l * d l ^ 2 * (↑(nx l) * (↑(nx l) - 1)) = 12 * (en l * d l ^ 2)
    · rw [q]; push_cast; /-> ⊢ en l * d l ^ 2 * (4 * (4 - 1)) = 12 * (en l * d l ^ 2) -/ ring
    --> q : ¬nx l = 4  ⊢ 0 * d l ^ 2 * (↑(nx l) * (↑(nx l) - 1)) = 12 * (0 * d l ^ 2)
    · simp
  have c2 : ∑ l ∈ SL (2*n), Wd g l * (χ l * d l) = T3 n (fun r s t => g r s t * (χ (s :: t :: r) * d (s :: t :: r))) / 2 :=
    (hd.1.wt χ fun _ _ p => by simp only [χ, nx_perm p]).wd g n
  have c3 : ∑ l ∈ SL (2*n), WW l * d l ^ 2 = ∑ l ∈ SL (2*n), en l * d l ^ 2 + (1 - eta_4) * (T3 n (fun r s t => be r s t * sl d r s t ^ 2) / 2) := by
    rw [be_sum hd.1]; simp only [WW, add_mul, sum_add_distrib, mul_assoc, ← mul_sum]; /-> ⊢ ∑ x ∈ SL (2 * n), en x * d x ^ 2 + (1 - eta_4) * ∑ i ∈ SL (2 * n), (if nx i = 1 then ps bb i / 2 else 0) * d i ^ 2 = ∑ x ∈ SL (2 * n), en x * d x ^ 2 + (1 - eta_4) * ((2 * ∑ l ∈ SL (2 * n), (if nx l = 1 then ps bb l / 2 else 0) * d l ^ 2) / 2) -/ ring
  simp only [sum_add_distrib, sum_sub_distrib, ← mul_sum, c2, c3] at B
  --> B : 0 ≤ ∑ l ∈ SL (2 * n), en l * d l ^ 2 + (1 - eta_4) * ((T3 n fun r s t => be r s t * sl d r s t ^ 2) / 2) - ∑ x ∈ SL (2 * n), ω x * d x ^ 2 + 2 * y * (∑ x ∈ SL (2 * n), Wd g x * d x - (T3 n fun r s t => g r s t * (χ (s :: t :: r) * d (s :: t :: r))) / 2) + y ^ 2 * ∑ i ∈ SL (2 * n), if 4 ≤ nx i ∨ Model i then 0 else Wd g i ^ 2 / WW i
  rw [c1] at C; rw [Qd, Lin, Err, div_eq_mul_inv _ eta_4]; linarith
def PP (a : ℕ) : Amp := fun r s t => sl (ZZ H 0 a) r s t - UG H a r s t
theorem errLow_eq (ha : sSec_4 a < 8) (hn : nM_4 ≤ n) : (∑ l ∈ SL (2*n), if 4 ≤ nx l ∨ Model l then 0 else Wd (gg bW a) l ^ 2 / WW l) = errLow_4 a :=
  res_sum H ha hn (fun x l => if 4 ≤ nx l ∨ Model l then 0 else x^2 / WW l) (by simp) (fun _ _ h => if_pos (.inl h))
    (fun m => if m % 4 = 3 then 0 else gNil_4 a 0 0 m ^ 2 / mEn_4 m) (fun e m => res1_4 a e m ^ 2 / wOne_4 (e/2) m)
    (fun e f m => res2_4 a e f m ^ 2 / (oE_4 (e/2) + oE_4 (f/2) + mEn_4 m)) (fun e f g m => res3_4 a e f g m ^ 2 / (oE_4 (e/2) + oE_4 (f/2) + oE_4 (g/2) + mEn_4 m))
    (fun m h => by simp [Model, WW, ol_nx h, ol_mk h, en_ol h]) (fun e x _ m h => by simp [Model, WW_one x h, ol_nx h, nx_cons, x])
    (fun e f x _ y _ m h => by simp [Model, WW, ol_nx h, nx_cons, x, y, en_cons, en_ol h, add_assoc])
    (fun e f g x y z m h => by simp [Model, WW, ol_nx h, nx_cons, x, y, z, en_cons, en_ol h, add_assoc])
omit H in
theorem nx_rl (h : VR nM_4 e f m) : nx (rl e f m) = if e = 0 then 0 else if f = 0 then 1 else 2 := by
  have := h.2; unfold rl; /-> this : e = 0 ∧ f = 0 ∨ 10 ≤ e ∧ e < 2 * nM_4 ∧ (f = 0 ∨ 10 ≤ f ∧ f < e)  ⊢ nx (if e = 0 then ol m else if f = 0 then e :: ol m else e :: f :: ol m) = … -/ split_ifs <;> simp only [nx_cons, ol_nx h.1] <;> split_ifs <;> omega
theorem errFour_eq (hn : nM_4 ≤ n) : T3 n (fun r s t => i4 r s t * gg bW a r s t ^ 2) = 2 * errFour_4 a := by
  have : T3 n (fun r s t => i4 r s t * gg bW a r s t ^ 2) = ∑ r ∈ SL (2*n), ip (gg bW a r) fun s t => i4 r s t * gg bW a r s t :=
    sum_congr rfl fun r _ => by rw [((gg_supp a r).ip _).eq, ← (gg_supp a r).cut hn]; /-> r : List ℕ;  x✝ : r ∈ SL (2 * n)  ⊢ ∑ s ∈ range (2 * n), ∑ t ∈ range (2 * n), (fun r s t => i4 r s t * gg bW a r s t ^ 2) r s t = ipn n (gg bW a r) fun s t => i4 r s t * gg bW a r s t -/ exact rc fun _ _ => rc fun _ _ => by ring
  rw [this, SL_cut (m := 2*nM_4) (by omega) fun r h => by rw [gg_out h, ip_zero],
    H.mask.RS_eq (k := 0) (g := fun e f m => 2 * if f = 0 then 0 else er4_4 a e f m) (by omega) (five H) (fun r h => by rw [gg_bad h, ip_zero])]
  --> ⊢ (RS 0 nM_4 fun e f m => 2 * if f = 0 then 0 else er4_4 a e f m) = 2 * errFour_4 a
  · rw [RS_mul, errFour_4]; split_ifs with z
    --> z : sFull_4 a = 0  ⊢ (2 * RS 0 nM_4 fun e f m => if f = 0 then 0 else er4_4 a e f m) = 2 * 0
    · simp [RS, er4_4, qN_4, z]
    --> z : ¬sFull_4 a = 0
    --> ⊢ (2 * RS 0 nM_4 fun e f m => if f = 0 then 0 else er4_4 a e f m) = 2 * ∑ e ∈ range nE_4, ∑ f ∈ range e, ∑ j ∈ range (mPN 0), er4_4 a (e + 10) (f + 10) (mPL 0 j)
    · simp [RS, nE_4]
  --> ⊢ ∀ (e f m : ℕ), VR nM_4 e f m → (ip (gg bW a (rl e f m)) fun s t => i4 (rl e f m) s t * gg bW a (rl e f m) s t) = 2 * if f = 0 then 0 else er4_4 a e f m
  intro e f m h; have := h.2
  --> e f m : ℕ;  h : VR nM_4 e f m
  --> this : e = 0 ∧ f = 0 ∨ 10 ≤ e ∧ e < 2 * nM_4 ∧ (f = 0 ∨ 10 ≤ f ∧ f < e)
  split_ifs with z
  --> z : f = 0  ⊢ (ip (gg bW a (rl e f m)) fun s t => i4 (rl e f m) s t * gg bW a (rl e f m) s t) = 2 * 0
  · rw [((gg_supp a _).ip _).eq]; /-> ⊢ (ipn nM_4 (gg bW a (rl e f m)) fun s t => i4 (rl e f m) s t * gg bW a (rl e f m) s t) = 2 * 0 -/ simp [ipn, i4, show nx (rl e f m) ≠ 2 by rw [nx_rl h]; /-> ⊢ (if e = 0 then 0 else if f = 0 then 1 else 2) ≠ 2 -/ split_ifs <;> omega]
  --> z : ¬f = 0
  --> ⊢ (ip (gg bW a (rl e f m)) fun s t => i4 (rl e f m) s t * gg bW a (rl e f m) s t) = 2 * er4_4 a e f m
  let T (A) : Mat := fun p q => (if 5 ≤ p ∧ 5 ≤ q then (wFour_4 + oE_4 p + oE_4 q)⁻¹ else 0) * bW (rLam_4 a e f m) A p q
  have x : (fun s t => i4 (rl e f m) s t * gg bW a (rl e f m) s t) = gK (fun _ => T) a (rSc_4 e f m) e f m := by
    ext s t; rw [gg_rl H h]
    --> s t : ℕ
    --> ⊢ i4 (rl e f m) s t * gK bW a (rSc_4 e f m) e f m s t = gK (fun x => T) a (rSc_4 e f m) e f m s t
    simp only [gK, lc, mul_sum, i4, nx_rl h, z, show e ≠ 0 by omega, if_false, true_and, sp, T, show ∀ s, 5 ≤ s/2 ↔ 10 ≤ s by omega]
    exact rc fun _ _ => by ring
  --> x : (fun s t => i4 (rl e f m) s t * gg bW a (rl e f m) s t) = gK (fun x => T) a (rSc_4 e f m) e f m
  have y (A C) : dot (bW (rLam_4 a e f m) C) (T A) = bFour_4 (rLam_4 a e f m) A C := by
    refine Eq.trans (rc fun p hp => rc fun q hq => ?_) (H.pairs _ (rLam_lt ..) fun p q => if 5 ≤ p ∧ 5 ≤ q then ((bS_4 p q A : ℝ) - 33554432) * ((bS_4 p q C : ℝ) - 33554432) / (wFour_4 + oE_4 p + oE_4 q) else 0).symm
    --> p : ℕ;  hp : p < nM_4;  q : ℕ;  hq : q < nM_4
    --> ⊢ bW (rLam_4 a e f m) C p q * T A p q = if pLab_4 p q = rLam_4 a e f m then if 5 ≤ p ∧ 5 ≤ q then (↑(bS_4 p q A) - 33554432) * (↑(bS_4 p q C) - 33554432) / (wFour_4 + oE_4 p + oE_4 q) else 0 else 0
    simp only [T, bW, hp, hq, true_and]; /-> ⊢ (if pLab_4 p q = rLam_4 a e f m then ↑(bS_4 p q C) - 33554432 else 0) * ((if 5 ≤ p ∧ 5 ≤ q then (wFour_4 + oE_4 p + oE_4 q)⁻¹ else 0) * if pLab_4 p q = rLam_4 a e f m then ↑(bS_4 p q A) - 33554432 else 0) = … -/ split_ifs <;> ring
  rw [x, gK, (gg_ip H h ..).eq, er4_4, mul_div_cancel₀ _ two_ne_zero]; simp only [y]; rfl
omit H in
theorem be_cut (hn : 9 ≤ n) (r) (X : Mat) : ∑ s ∈ range (2*n), ∑ t ∈ range (2*n), be r s t * X s t = ∑ s ∈ range 18, ∑ t ∈ range 18, be r s t * X s t :=
  Supp.cut (m := 9) (X := be r) (fun s t h => bet_zero (by omega)) hn X
theorem PP_sc {r} (h : sc r + s % 2 + t % 2 ≠ 34) : PP H a r s t = 0 := by
  simp [PP, UG, gg_sc h, Xi_sc H h, sl, (Z_st H 0 a).2 (s :: t :: r) (by simp only [sc_cons]; /-> ⊢ 16 + s % 2 + (16 + t % 2 + sc r) ≠ 16 * (2 + 2) + (2 + 2) / 2 -/ omega)]
theorem penIn_eq (ha : a < nS_4) : ∑ r ∈ SL (2*nM_4), ∑ s ∈ range 18, ∑ t ∈ range 18, be r s t * PP H a r s t ^ 2 = 2 * penIn_4 a := by
  have sz := H.size
  --> sz : 9 ≤ nM_4 ∧ nQ_4 ≤ nM_4 ∧ 5 ≤ nQ_4 ∧ 12 ≤ nA_4
  rw [H.mask.RS_eq (k := 0) (g := fun e f m => 2 * if f = 0 then penR_4 a (if e = 0 then 0 else 1) e m else 0) (by omega) (five H)]
  --> ⊢ (RS 0 nM_4 fun e f m => 2 * if f = 0 then penR_4 a (if e = 0 then 0 else 1) e m else 0) = 2 * penIn_4 a
  · rw [RS_mul]; /-> ⊢ (2 * RS 0 nM_4 fun e f m => if f = 0 then penR_4 a (if e = 0 then 0 else 1) e m else 0) = 2 * penIn_4 a -/ simp [RS, penIn_4, nE_4]
  --> ⊢ ∀ (r : List ℕ), r.length ≠ 0 + 2 ∨ 3 ≤ nx r → ∑ s ∈ range 18, ∑ t ∈ range 18, be r s t * PP H a r s t ^ 2 = 0
  · rintro r (h | h) <;> refine rz fun s _ => rz fun t _ => ?_
    --> r : List ℕ;  h : r.length ≠ 0 + 2;  s : ℕ;  x✝¹ : s < 18;  t : ℕ;  x✝ : t < 18
    · rw [PP_sc H (by have := sc_len r; omega)]; /-> ⊢ be r s t * 0 ^ 2 = 0 -/ simp
    --> r : List ℕ;  h : 3 ≤ nx r;  s : ℕ;  x✝¹ : s < 18;  t : ℕ;  x✝ : t < 18
    · rw [be, bet_zero (by omega), zero_mul]
  --> ⊢ ∀ (e f m : ℕ), VR nM_4 e f m → ∑ s ∈ range 18, ∑ t ∈ range 18, be (rl e f m) s t * PP H a (rl e f m) s t ^ 2 = 2 * if f = 0 then penR_4 a (if e = 0 then 0 else 1) e m else 0
  intro e f m h
  --> e f m : ℕ;  h : VR nM_4 e f m
  by_cases z : f = 0; swap
  --> z : ¬f = 0
  · rw [if_neg z, mul_zero]; refine rz fun s _ => rz fun t _ => ?_
    --> s : ℕ;  x✝¹ : s < 18;  t : ℕ;  x✝ : t < 18  ⊢ be (rl e f m) s t * PP H a (rl e f m) s t ^ 2 = 0
    rw [be, nx_rl h, if_neg (by have := h.2; omega), if_neg z, bet_zero (by omega), zero_mul]
  --> z : f = 0
  subst z; rw [if_pos rfl, penR_4, mul_div_cancel₀ _ two_ne_zero]
  --> h : VR nM_4 e 0 m
  --> ⊢ ∑ s ∈ range 18, ∑ t ∈ range 18, be (rl e 0 m) s t * PP H a (rl e 0 m) s t ^ 2 = ∑ s ∈ range 18, ∑ t ∈ range 18, if (if e = 0 then 0 else 1) + s / 10 + t / 10 = 1 ∧ rSc_4 e 0 m + s % 2 + t % 2 = 34 then bet_4 (if e = 0 then 0 else 1) (s / 2) (t / 2) * (zSl_4 a s t e 0 m - mmF_4 a s t e m) ^ 2 else 0
  refine rc fun s hs => rc fun t ht => ?_
  --> s : ℕ;  hs : s < 18;  t : ℕ;  ht : t < 18
  --> ⊢ be (rl e 0 m) s t * PP H a (rl e 0 m) s t ^ 2 = if (if e = 0 then 0 else 1) + s / 10 + t / 10 = 1 ∧ rSc_4 e 0 m + s % 2 + t % 2 = 34 then bet_4 (if e = 0 then 0 else 1) (s / 2) (t / 2) * (zSl_4 a s t e 0 m - mmF_4 a s t e m) ^ 2 else 0
  rw [be, nx_rl h, if_pos rfl]; generalize (if e = 0 then 0 else 1) = k
  --> k : ℕ
  --> ⊢ bet_4 k (s / 2) (t / 2) * PP H a (rl e 0 m) s t ^ 2 = if k + s / 10 + t / 10 = 1 ∧ rSc_4 e 0 m + s % 2 + t % 2 = 34 then bet_4 k (s / 2) (t / 2) * … else 0
  split_ifs with q
  --> q : k + s / 10 + t / 10 = 1 ∧ rSc_4 e 0 m + s % 2 + t % 2 = 34
  --> ⊢ bet_4 k (s / 2) (t / 2) * PP H a (rl e 0 m) s t ^ 2 = bet_4 k (s / 2) (t / 2) * (zSl_4 a s t e 0 m - mmF_4 a s t e m) ^ 2
  · rw [PP, UG, zSl_eq H ha h, Xi_rl H ha _ _ _ h, gg_rl H h] <;> try omega
    --> ⊢ bet_4 k (s / 2) (t / 2) * (zSl_4 a s t e 0 m - (gK (uW H) a (rSc_4 e 0 m) e 0 m s t - xiC_4 2 1 a s t e 0 m)) ^ 2 = …
    simp only [mmF_4, gK, lc, sp, spm, if_pos q.2, uW, H.wU _ (rLam_lt ..) _ (s/2) (by omega) (t/2) (by omega), qC_4, qv, mul_assoc]
  --> q : ¬(k + s / 10 + t / 10 = 1 ∧ rSc_4 e 0 m + s % 2 + t % 2 = 34)
  --> ⊢ bet_4 k (s / 2) (t / 2) * PP H a (rl e 0 m) s t ^ 2 = 0
  · rcases not_and_or.1 q with q | q
    --> q : ¬k + s / 10 + t / 10 = 1
    · rw [bet_zero (by omega), zero_mul]
    --> q : ¬rSc_4 e 0 m + s % 2 + t % 2 = 34
    · rw [PP_sc H (by rwa [sc_rl h.1])]; /-> ⊢ bet_4 k (s / 2) (t / 2) * 0 ^ 2 = 0 -/ simp
theorem err_lim (ha : a < nS_4) (hs : sSec_4 a < 8) : Lim (fun n => Err n (gg bW a) (PP H a)) (errAll_4 a) := by
  have sz := H.size
  --> sz : 9 ≤ nM_4 ∧ nQ_4 ≤ nM_4 ∧ 5 ≤ nQ_4 ∧ 12 ≤ nA_4
  refine lim_of ((((lim_sum fun m hm => (out_lim H ha hm).const_mul (mBet_4 m)).const_add (penIn_4 a)).div_const eta_4).const_add (errLow_4 a + 6 * errFour_4 a)) nM_4 (fun n hn => ?_) (by rw [errAll_4, penOut_4])
  --> n : ℕ;  hn : nM_4 ≤ n
  --> ⊢ Err n (gg bW a) (PP H a) = errLow_4 a + 6 * errFour_4 a + (penIn_4 a + ∑ i ∈ range 1024, mBet_4 i * ∑ s ∈ range (2 * n), if 2 * nM_4 ≤ s then ZZ H 0 a (s :: ol i) ^ 2 else 0) / eta_4
  let χ : LF := fun l => if nx l = 1 ∧ ∃ x ∈ l, 2*nM_4 ≤ x then 1 else 0
  have A := ((Z_alt H 0 a).sq.wt χ fun _ _ p => by simp only [χ, nx_perm p, p.mem_iff]).adj2 (fun _ s t => bet_4 1 (s/2) (t/2)) (2*n)
  --> A : ∑ l ∈ SL (2 * n), χ l * ZZ H 0 a l ^ 2 * D 1 (fun s => D 1 fun t r => bet_4 1 (s / 2) (t / 2)) l = ∑ r ∈ SL (2 * n), ∑ s ∈ range (2 * n), ∑ t ∈ range (2 * n), bet_4 1 (s / 2) (t / 2) * (χ (s :: t :: r) * ZZ H 0 a (s :: t :: r) ^ 2)
  have B : ∑ r ∈ SL (2*n), (if ∃ x ∈ r, 2*nM_4 ≤ x then 0 else ∑ s ∈ range 18, ∑ t ∈ range 18, be r s t * PP H a r s t ^ 2) = 2 * penIn_4 a := by
    rw [SL_cut (m := 2*nM_4) (by omega) fun _ h => if_pos h, ← penIn_eq H ha]
    --> ⊢ (∑ l ∈ SL (2 * nM_4), if ∃ x ∈ l, 2 * nM_4 ≤ x then 0 else ∑ s ∈ range 18, ∑ t ∈ range 18, be l s t * PP H a l s t ^ 2) = ∑ r ∈ SL (2 * nM_4), …
    exact sum_congr rfl fun r h => if_neg (by simpa using SL_lt h)
  have C : T3 n (fun r s t => be r s t * PP H a r s t ^ 2) = 2 * penIn_4 a + ∑ l ∈ SL (2*n), χ l * ZZ H 0 a l ^ 2 * ps (fun s t => bet_4 1 (s/2) (t/2)) l := by
    rw [ps, A, ← B, ← sum_add_distrib]; refine sum_congr rfl fun r _ => ?_
    --> r : List ℕ;  x✝ : r ∈ SL (2 * n)
    --> ⊢ ∑ s ∈ range (2 * n), ∑ t ∈ range (2 * n), (fun r s t => be r s t * PP H a r s t ^ 2) r s t = (if ∃ x ∈ r, 2 * nM_4 ≤ x then 0 else ∑ s ∈ range 18, ∑ t ∈ range 18, be r s t * PP H a r s t ^ 2) + ∑ s ∈ range (2 * n), ∑ t ∈ range (2 * n), bet_4 1 (s / 2) (t / 2) * (χ (s :: t :: r) * ZZ H 0 a (s :: t :: r) ^ 2)
    have u (s t) (k : s < 10 ∧ t < 10) : χ (s :: t :: r) = χ r := by
      simp [χ, nx_cons, not_le.2 k.1, not_le.2 k.2, show ¬ 2*nM_4 ≤ s by omega, show ¬ 2*nM_4 ≤ t by omega]
    split_ifs with q
    --> q : ∃ x ∈ r, 2 * nM_4 ≤ x
    --> ⊢ ∑ s ∈ range (2 * n), ∑ t ∈ range (2 * n), (fun r s t => be r s t * PP H a r s t ^ 2) r s t = 0 + ∑ s ∈ range (2 * n), ∑ t ∈ range (2 * n), bet_4 1 (s / 2) (t / 2) * (χ (s :: t :: r) * ZZ H 0 a (s :: t :: r) ^ 2)
    · rw [zero_add]; refine rc fun s _ => rc fun t _ => ?_
      --> s : ℕ;  x✝¹ : s < 2 * n;  t : ℕ;  x✝ : t < 2 * n
      --> ⊢ (fun r s t => be r s t * PP H a r s t ^ 2) r s t = bet_4 1 (s / 2) (t / 2) * (χ (s :: t :: r) * ZZ H 0 a (s :: t :: r) ^ 2)
      have : 0 < nx r := by obtain ⟨x, h, k⟩ := q; /-> x : ℕ;  h : x ∈ r;  k : 2 * nM_4 ≤ x -/ exact List.length_pos_of_mem (a := x) (by simp [ex, h]; /-> ⊢ 10 ≤ x -/ omega)
      by_cases k : s < 10 ∧ t < 10
      --> k : s < 10 ∧ t < 10
      · rw [u s t k]; by_cases z : nx r = 1
        --> z : nx r = 1  ⊢ … = bet_4 1 (s / 2) (t / 2) * (χ r * ZZ H 0 a (s :: t :: r) ^ 2)
        · simp [χ, q, z, be, PP, UG, gg_out q, Xi_out H q, sl]
        --> z : ¬nx r = 1  ⊢ … = bet_4 1 (s / 2) (t / 2) * (χ r * ZZ H 0 a (s :: t :: r) ^ 2)
        · simp [χ, z, be, bet_zero (k := nx r) (p := s/2) (q := t/2) (by omega)]
      --> k : ¬(s < 10 ∧ t < 10)
      · simp only [be]; rw [bet_zero (by omega), bet_zero (by omega)]; /-> ⊢ 0 * PP H a r s t ^ 2 = 0 * (χ (s :: t :: r) * ZZ H 0 a (s :: t :: r) ^ 2) -/ simp
    --> q : ¬∃ x ∈ r, 2 * nM_4 ≤ x
    --> ⊢ ∑ s ∈ range (2 * n), ∑ t ∈ range (2 * n), (fun r s t => be r s t * PP H a r s t ^ 2) r s t = ∑ s ∈ range 18, ∑ t ∈ range 18, be r s t * PP H a r s t ^ 2 + ∑ s ∈ range (2 * n), ∑ t ∈ range (2 * n), bet_4 1 (s / 2) (t / 2) * (χ (s :: t :: r) * ZZ H 0 a (s :: t :: r) ^ 2)
    · rw [be_cut (by omega), left_eq_add]; refine rz fun s _ => rz fun t _ => ?_
      --> s : ℕ;  x✝¹ : s < 2 * n;  t : ℕ;  x✝ : t < 2 * n
      --> ⊢ bet_4 1 (s / 2) (t / 2) * (χ (s :: t :: r) * ZZ H 0 a (s :: t :: r) ^ 2) = 0
      by_cases k : s < 10 ∧ t < 10
      --> k : s < 10 ∧ t < 10
      · rw [u s t k]; simp only [χ, q, and_false, if_false]; /-> ⊢ bet_4 1 (s / 2) (t / 2) * (0 * ZZ H 0 a (s :: t :: r) ^ 2) = 0 -/ simp
      --> k : ¬(s < 10 ∧ t < 10)
      · rw [bet_zero (by omega), zero_mul]
  have E : ∑ l ∈ SL (2*n), χ l * ZZ H 0 a l ^ 2 * ps (fun s t => bet_4 1 (s/2) (t/2)) l = 2 * ∑ m ∈ range 1024, mBet_4 m * ∑ s ∈ range (2*n), if 2*nM_4 ≤ s then ZZ H 0 a (s :: ol m) ^ 2 else 0 := by
    obtain ⟨k, hk⟩ : ∃ k, 2*n = k+10 := ⟨2*n-10, by omega⟩
    have z {l} (h : nx l ≠ 1) (x y : ℝ) : χ l * x * y = 0 := by simp [χ, h]
    have w {a b c d e : ℝ} (_ : a = 0) (_ : c = 0) (_ : d = 0) (_ : b = e) : a + b + c + d = e := by linarith
    rw [hk, SL_three _ fun l h => z (by omega) _ _]
    refine w (rz fun m h => z (by simp [ol_nx h]) _ _) (rz fun _ _ => rz fun _ _ => rz fun _ _ => z (by simp [nx_cons]) _ _) (rz fun _ _ => rz fun _ _ => rz fun _ _ => rz fun _ _ => z (by simp [nx_cons]) _ _) ?_
    --> ⊢ ∑ e ∈ range k, ∑ m ∈ range 1024, χ ((e + 10) :: ol m) * ZZ H 0 a ((e + 10) :: ol m) ^ 2 * ps … ((e + 10) :: ol m) = 2 * ∑ m ∈ range 1024, mBet_4 m * ∑ s ∈ range (k + 10), …
    rw [sum_comm, mul_sum]; refine rc fun m hm => ?_
    --> m : ℕ;  hm : m < 1024
    --> ⊢ ∑ x ∈ range k, χ ((x + 10) :: ol m) * ZZ H 0 a ((x + 10) :: ol m) ^ 2 * ps … ((x + 10) :: ol m) = 2 * (mBet_4 m * …)
    rw [add_comm k, sum_range_add, rz (n := 10) fun s _ => if_neg (by omega), zero_add, mul_sum, mul_sum]
    --> ⊢ … = ∑ i ∈ range k, 2 * (mBet_4 m * if 2 * nM_4 ≤ 10 + i then ZZ H 0 a ((10 + i) :: ol m) ^ 2 else 0)
    refine rc fun e _ => ?_
    --> e : ℕ;  x✝ : e < k
    --> ⊢ χ ((e + 10) :: ol m) * ZZ H 0 a ((e + 10) :: ol m) ^ 2 * ps … ((e + 10) :: ol m) = 2 * (mBet_4 m * if 2 * nM_4 ≤ 10 + e then ZZ H 0 a ((10 + e) :: ol m) ^ 2 else 0)
    have y (q) : bet_4 1 ((e+10)/2) q = 0 := bet_zero (by omega)
    have x : ¬ ∃ x ∈ ol m, 2*nM_4 ≤ x := fun ⟨x, h, _⟩ => by have := ol_lt hm x h; /-> x✝ : ∃ x ∈ ol m, 2 * nM_4 ≤ x;  x : ℕ;  h : x ∈ ol m;  right✝ : 2 * nM_4 ≤ x;  this : x < 10  ⊢ False -/ omega
    have v : χ ((e+10) :: ol m) = if 2*nM_4 ≤ e+10 then 1 else 0 := by simp only [χ, List.exists_mem_cons_iff, x]; /-> ⊢ (if nx ((e + 10) :: ol m) = 1 ∧ (2 * nM_4 ≤ e + 10 ∨ False) then 1 else 0) = if 2 * nM_4 ≤ e + 10 then 1 else 0 -/ simp [nx_cons, ol_nx hm]
    simp only [ps_cons, ps_ol hm, ls_ol hm, bet_comm _ _ ((e+10)/2), y, sum_const_zero, v, add_comm 10]; /-> ⊢ (if 2 * nM_4 ≤ e + 10 then 1 else 0) * ZZ H 0 a ((e + 10) :: ol m) ^ 2 * (0 + 0 + 2 * mBet_4 m) = 2 * (mBet_4 m * if 2 * nM_4 ≤ e + 10 then ZZ H 0 a ((e + 10) :: ol m) ^ 2 else 0) -/ split_ifs <;> ring
  rw [Err, errLow_eq H hs hn, errFour_eq H hn, C, E]; /-> ⊢ errLow_4 a + 3 * (2 * errFour_4 a) + (2 * penIn_4 a + 2 * ∑ m ∈ range 1024, mBet_4 m * ∑ s ∈ range (2 * n), if 2 * nM_4 ≤ s then ZZ H 0 a (s :: ol m) ^ 2 else 0) / 2 / eta_4 = … -/ ring
theorem interp {l} (hl : l < 8) (hk : ¬ (l % 4 = 2 ∨ l / 2 = 2)) (g : ℕ → ℝ) (hg : ∀ m < 1024, ¬ (mSc m = 66 ∧ mLab m = l) → g m = 0) :
    ∃ x : ℕ → ℝ, ∀ m < 1024, m % 4 = 3 → g m = ∑ i ∈ range (sNum_4 l), x i * zNil_4 (sOff_4 l + i) m := by
  obtain ⟨-, -, f, p⟩ := (H.facts.2.2.2.2.1 l hl).resolve_left hk
  --> f : ∀ m < 1024, m % 4 ≠ 3 ∨ if mSc m = 66 ∧ mLab m = l then (∑ i ∈ range (sNum_4 l), if sMask_4 (sOff_4 l + i) = m then 1 else 0) ≠ 0 else ∀ i < sNum_4 l, zNil_4 (sOff_4 l + i) m = 0
  --> p : psd (sNum_4 l) fun i j => zzM_4 (sOff_4 l + i) (sOff_4 l + j) - if i = j then 0.1 else 0
  have f' (m) (hm : m < 1024) (h : m % 4 = 3) : (∃ i : Fin (sNum_4 l), sMask_4 (sOff_4 l + i) = m) ∨ (g m = 0 ∧ ∀ i : Fin (sNum_4 l), zNil_4 (sOff_4 l + i) m = 0) := by
    have := (f m hm).resolve_left (by omega)
    --> this : if mSc m = 66 ∧ mLab m = l then (∑ i ∈ range (sNum_4 l), if sMask_4 (sOff_4 l + i) = m then 1 else 0) ≠ 0 else ∀ i < sNum_4 l, zNil_4 (sOff_4 l + i) m = 0
    split_ifs at this with q
    --> q : mSc m = 66 ∧ mLab m = l
    --> this : (∑ i ∈ range (sNum_4 l), if sMask_4 (sOff_4 l + i) = m then 1 else 0) ≠ 0
    · obtain ⟨i, a, b⟩ := exists_ne_zero_of_sum_ne_zero this
      --> i : ℕ;  a : i ∈ range (sNum_4 l);  b : (if sMask_4 (sOff_4 l + i) = m then 1 else 0) ≠ 0
      exact .inl ⟨⟨i, mem_range.1 a⟩, by simpa using b⟩
    --> q : ¬(mSc m = 66 ∧ mLab m = l);  this : ∀ i < sNum_4 l, zNil_4 (sOff_4 l + i) m = 0
    · exact .inr ⟨hg m hm q, fun i => this i i.2⟩
  let A : Matrix (Fin (sNum_4 l)) (Fin (sNum_4 l)) ℝ := .of fun i j => zNil_4 (sOff_4 l + i) (sMask_4 (sOff_4 l + j))
  have : Function.Injective A.vecMulLinear := by
    refine (injective_iff_map_eq_zero _).2 fun x hx => ?_
    --> x : Fin (sNum_4 l) → ℝ;  hx : A.vecMulLinear x = 0  ⊢ x = 0
    have q := psd_sum p fun i => if h : i < sNum_4 l then x ⟨i, h⟩ else 0
    --> q : 0 ≤ ∑ i ∈ range (sNum_4 l), (if h : i < sNum_4 l then x ⟨i, h⟩ else 0) * ∑ j ∈ range (sNum_4 l), (if h : j < sNum_4 l then x ⟨j, h⟩ else 0) * (zzM_4 (sOff_4 l + i) (sOff_4 l + j) - if i = j then 0.1 else 0)
    simp only [mul_sub, sum_sub_distrib, zzM_4] at q
    rw [gram_sum, rz fun m hm => ite_eq_right_iff.2 fun h => by
      --> q : 0 ≤ (∑ m ∈ range 1024, if m % 4 = 3 then (∑ i ∈ range (sNum_4 l), … * zNil_4 (sOff_4 l + i) m) ^ 2 else 0) - ∑ x_1 ∈ range (sNum_4 l), (if h : x_1 < sNum_4 l then x ⟨x_1, h⟩ else 0) * ∑ x_2 ∈ range (sNum_4 l), (if h : x_2 < sNum_4 l then x ⟨x_2, h⟩ else 0) * if x_1 = x_2 then 0.1 else 0
      --> m : ℕ;  hm : m < 1024;  h : m % 4 = 3
      --> ⊢ (∑ i ∈ range (sNum_4 l), (if h : i < sNum_4 l then x ⟨i, h⟩ else 0) * zNil_4 (sOff_4 l + i) m) ^ 2 = 0
      rw [sum_range]; rcases f' m hm h with ⟨i, rfl⟩ | ⟨-, z⟩
      --> i : Fin (sNum_4 l);  hm : sMask_4 (sOff_4 l + ↑i) < 1024;  h : sMask_4 (sOff_4 l + ↑i) % 4 = 3
      --> ⊢ (∑ i_1, (if h : ↑i_1 < sNum_4 l then x ⟨↑i_1, h⟩ else 0) * zNil_4 (sOff_4 l + ↑i_1) (sMask_4 (sOff_4 l + ↑i))) ^ 2 = 0
      · simpa [A, Matrix.vecMul, dotProduct] using congrFun hx i
      --> z : ∀ (i : Fin (sNum_4 l)), zNil_4 (sOff_4 l + ↑i) m = 0
      --> ⊢ (∑ i, (if h : ↑i < sNum_4 l then x ⟨↑i, h⟩ else 0) * zNil_4 (sOff_4 l + ↑i) m) ^ 2 = 0
      · simp [z]] at q
    --> q : 0 ≤ 0 - ∑ x_1 ∈ range (sNum_4 l), (if h : x_1 < sNum_4 l then x ⟨x_1, h⟩ else 0) * ∑ x_2 ∈ range (sNum_4 l), (if h : x_2 < sNum_4 l then x ⟨x_2, h⟩ else 0) * if x_1 = x_2 then 0.1 else 0
    simp [sum_range, Fin.val_inj, ← mul_assoc, ← sum_mul] at q
    --> q : (∑ i, x i * x i) * 0.1 ≤ 0
    exact dotProduct_self_eq_zero.1 (le_antisymm (by unfold dotProduct; norm_num at q; linarith) (sum_nonneg fun _ _ => mul_self_nonneg _))
  obtain ⟨x, hx⟩ := LinearMap.surjective_of_injective this fun j => g (sMask_4 (sOff_4 l + j))
  --> x : Fin (sNum_4 l) → ℝ;  hx : A.vecMulLinear x = fun j => g (sMask_4 (sOff_4 l + ↑j))
  refine ⟨fun i => if h : i < sNum_4 l then x ⟨i, h⟩ else 0, fun m hm h => ?_⟩
  --> m : ℕ;  hm : m < 1024;  h : m % 4 = 3
  --> ⊢ g m = ∑ i ∈ range (sNum_4 l), (fun i => if h : i < sNum_4 l then x ⟨i, h⟩ else 0) i * zNil_4 (sOff_4 l + i) m
  rw [sum_range]; rcases f' m hm h with ⟨i, rfl⟩ | ⟨y, z⟩
  --> i : Fin (sNum_4 l);  hm : sMask_4 (sOff_4 l + ↑i) < 1024;  h : sMask_4 (sOff_4 l + ↑i) % 4 = 3
  --> ⊢ g (sMask_4 (sOff_4 l + ↑i)) = ∑ i_1, … ↑i_1 * zNil_4 (sOff_4 l + ↑i_1) (sMask_4 (sOff_4 l + ↑i))
  · simpa [A, Matrix.vecMul, dotProduct] using (congrFun hx i).symm
  --> y : g m = 0;  z : ∀ (i : Fin (sNum_4 l)), zNil_4 (sOff_4 l + ↑i) m = 0
  --> ⊢ g m = ∑ i, (fun i => if h : i < sNum_4 l then x ⟨i, h⟩ else 0) ↑i * zNil_4 (sOff_4 l + ↑i) m
  · simp [y, z]
theorem lower : (-1153.79122001 : ℝ) ≤ (molecule 4 2 nuclei).groundEnergy := by
  have sz := H.size
  --> sz : 9 ≤ nM_4 ∧ nQ_4 ≤ nM_4 ∧ 5 ≤ nQ_4 ∧ 12 ≤ nA_4
  refine lower_of (n := 2) (E := enE_4) (by omega) H.eps H.par fun l hl hk F V hF hlab hV => ?_
  --> l : ℕ;  hl : l < 8;  hk : ¬(l % 4 = 2 ∨ l / 2 = 2);  F V : LF;  hF : St (2 + 2) F
  --> hlab : ∀ (l_1 : List ℕ), (∀ x ∈ l_1, x < 2 * nM_4) → lab oLab_4 l_1 ≠ l → F l_1 = 0
  --> hV : ∀ (r : List ℕ), HasPot H.B (sl F r) (V r)
  --> ⊢ ∃ Z Z', St (2 + 2) Z ∧ St (2 + 2) Z' ∧ (RepL H.B (2 + 2) Z fun l => Z' l + enE_4 * Z l) ∧ ∀ (v : ℝ), Lim (fun k => ∑ l ∈ SL (2 * k), ((ls (fun s => oE_4 (s / 2)) l - enE_4) * (F l - Z l) ^ 2 + 2 * (Z' l * F l) - Z' l * Z l - (-1153.79122001 - enE_4) * F l ^ 2 + V l / 2)) v → 0 ≤ v
  obtain ⟨x, hx⟩ := interp H hl hk (fun m => F (ol m)) fun m hm q => by
    --> m : ℕ;  hm : m < 1024;  q : ¬(mSc m = 66 ∧ mLab m = l)  ⊢ F (ol m) = 0
    rcases not_and_or.1 q with q | q
    --> q : ¬mSc m = 66
    · exact hF.2 _ (by rwa [ol_sc hm])
    --> q : ¬mLab m = l
    · exact hlab _ (fun x h => by have := ol_lt hm x h; omega) (by rwa [ol_lab H.lab5 hm])
  --> x : ℕ → ℝ
  --> hx : ∀ m < 1024, m % 4 = 3 → F (ol m) = ∑ i ∈ range (sNum_4 l), x i * zNil_4 (sOff_4 l + i) m
  obtain ⟨θ, ok, -⟩ := (H.facts.2.2.2.2.1 l hl).resolve_left hk
  --> θ : ∑ i ∈ range (sNum_4 l), sTh_4 (sOff_4 l + i) ≤ 1
  --> ok : ∀ i < sNum_4 l, sOff_4 l + i < nS_4 ∧ sSec_4 (sOff_4 l + i) = l ∧ 0 < sTh_4 (sOff_4 l + i)
  have P := psd_sum ((H.facts.2.2.2.2.2.1.2 l hl).resolve_left hk) x
  --> P : 0 ≤ ∑ i ∈ range (sNum_4 l), x i * ∑ j ∈ range (sNum_4 l), x j * (matM_4 (sOff_4 l + i) (sOff_4 l + j) - dLow_4 * zzM_4 (sOff_4 l + i) (sOff_4 l + j))
  clear hk
  generalize sNum_4 l = k at *; generalize sOff_4 l = o at *
  --> k o : ℕ;  hx : ∀ m < 1024, m % 4 = 3 → F (ol m) = ∑ i ∈ range k, x i * zNil_4 (o + i) m
  --> θ : ∑ i ∈ range k, sTh_4 (o + i) ≤ 1
  --> ok : ∀ i < k, o + i < nS_4 ∧ sSec_4 (o + i) = l ∧ 0 < sTh_4 (o + i)
  --> P : 0 ≤ ∑ i ∈ range k, x i * ∑ j ∈ range k, x j * (matM_4 (o + i) (o + j) - dLow_4 * zzM_4 (o + i) (o + j))
  let Z (w) : LF := fun l => ∑ i ∈ range k, x i * ZZ H w (o+i) l
  have st (w) : St 4 (Z w) := ⟨Sy.sum _ fun i => (Z_alt H _ _).smul _, fun l h => rz fun i _ => by rw [(Z_st H _ _).2 l h, mul_zero]⟩
  refine ⟨Z 0, Z 1, st 0, st 1, ?_, fun v hv => ?_⟩
  --> ⊢ RepL H.B (2 + 2) (Z 0) fun l => Z 1 l + enE_4 * Z 0 l
  · simpa only [Z, mul_add, sum_add_distrib, mul_sum, mul_left_comm enE_4] using RepL.lc (k := k) x fun i _ => Z_rep H (o+i)
  --> v : ℝ
  --> hv : Lim (fun k => ∑ l ∈ SL (2 * k), ((ls (fun s => oE_4 (s / 2)) l - enE_4) * (F l - Z 0 l) ^ 2 + 2 * (Z 1 l * F l) - Z 1 l * Z 0 l - (-1153.79122001 - enE_4) * F l ^ 2 + V l / 2)) v
  let d : LF := fun l => F l - Z 0 l
  have hd : St 4 d := ⟨hF.1.sub (st 0).1, fun l h => by simp only [d, hF.2 l h, (st 0).2 l h, sub_self]⟩
  have hM (n) (l) (h : l ∈ SL n) (z : Model l) : d l = 0 := by
    obtain ⟨p, m, hm, rfl, u, -⟩ := SL_dec h
    --> l : ℕ;  hl : l < 8
    --> hlab : ∀ (l_1 : List ℕ), (∀ x ∈ l_1, x < 2 * nM_4) → lab oLab_4 l_1 ≠ l → F l_1 = 0
    --> ok : ∀ i < k, o + i < nS_4 ∧ sSec_4 (o + i) = l ∧ 0 < sTh_4 (o + i);  p : List ℕ;  m : ℕ
    --> hm : m < 1024;  h : p ++ ol m ∈ SL n;  z : Model (p ++ ol m);  u : ∀ x ∈ p, 10 ≤ x ∧ x < n
    --> ⊢ d (p ++ ol m) = 0
    obtain rfl := List.length_eq_zero_iff.1 ((en_ge H u hm).1.symm.trans z.1)
    --> h : [] ++ ol m ∈ SL n;  z : Model ([] ++ ol m);  u : ∀ x ∈ [], 10 ≤ x ∧ x < n  ⊢ d ([] ++ ol m) = 0
    exact sub_eq_zero.2 ((hx m hm (by simpa [ol_mk hm] using z.2)).trans (rc fun i hi => by rw [List.nil_append, zNil_eq H (ok i hi).1 hm]))
  let g : Amp := fun r => lc k x fun i => GG H (o+i) r
  let u : Amp := fun r => lc k x fun i => UG H (o+i) r
  have g0 (r) (h : ∃ x ∈ r, 2*nM_4 ≤ x) : g r = 0 := by ext; /-> ⊢ g r x✝¹ x✝ = 0 x✝¹ x✝ -/ simp [g, lc, GG_out H h]
  have sh (r) := (hV r).shift (show MulU H.B (g r) (u r) from .lc fun i _ _ => GG_mulU H _ r)
  --> sh : ∀ (r : List ℕ), IP (g r) (sl F r) (ip (g r) (sl F r)) ∧ HasPot H.B (fun s t => sl F r s t - u r s t) (V r - 2 * ip (g r) (sl F r) + ip (g r) (u r))
  have L1 := hF.1.lim_wd g0 fun r _ => (sh r).1
  --> L1 : Lim (fun n => ∑ l ∈ SL (2 * n), Wd g l * F l) ((∑ r ∈ SL (2 * nM_4), ip (g r) (sl F r)) / 2)
  have L2 := lim_sum fun i hi => (lim_sum fun j hj => (bil_lim H (w := 1) (ok i hi).1 (ok j hj).1 (by omega)).const_mul (x j)).const_mul (x i)
  --> L2 : Lim (fun n => ∑ i ∈ range k, x i * ∑ i_1 ∈ range k, x i_1 * ∑ l ∈ SL (2 * n), ZZ H 1 (o + i) l * ZZ H 0 (o + i_1) l) (∑ i ∈ range k, x i * ∑ i_1 ∈ range k, x i_1 * bil_4 1 (o + i) (o + i_1))
  have L3 := lim_sum fun i hi => (((err_lim H (ok i hi).1 ((ok i hi).2.1 ▸ hl)).div_const (sTh_4 (o+i))).const_mul (x i)).const_mul (x i)
  --> L3 : Lim (fun n => ∑ i ∈ range k, x i * (x i * (Err n (gg bW (o + i)) (PP H (o + i)) / sTh_4 (o + i)))) (∑ i ∈ range k, x i * (x i * (errAll_4 (o + i) / sTh_4 (o + i))))
  have R : ∑ r ∈ SL (2*nM_4), ip (g r) (u r) ≤ _ := rho_le H k (o + ·) x fun i hi => ⟨(ok i hi).1, (ok i hi).2.1⟩
  --> R : ∑ r ∈ SL (2 * nM_4), ip (g r) (u r) ≤ ∑ i ∈ range k, x i * ∑ j ∈ range k, x j * (2 * rho_4 (o + i) (o + j))
  have sw (n) (A : ℕ → LF) (C : LF) : ∑ l ∈ SL n, (∑ i ∈ range k, x i * A i l) * C l = ∑ i ∈ range k, x i * ∑ l ∈ SL n, A i l * C l := by
    simp only [sum_mul, mul_sum, mul_assoc]; /-> ⊢ ∑ x_1 ∈ SL n, ∑ x_2 ∈ range k, x x_2 * (A x_2 x_1 * C x_1) = ∑ x_1 ∈ range k, ∑ i ∈ SL n, x x_1 * (A x_1 i * C i) -/ exact sum_comm
  have sw' (n) (A : ℕ → LF) (C : LF) : ∑ l ∈ SL n, C l * (∑ i ∈ range k, x i * A i l) = ∑ i ∈ range k, x i * ∑ l ∈ SL n, C l * A i l := by
    simp only [mul_comm (C _), sw]
  have main := ge_of_tendsto (b := 2 * ∑ i ∈ range k, x i * ∑ j ∈ range k, x j * rzS_4 (o+i) (o+j) - dLow_4 * ∑ i ∈ range k, x i * ∑ j ∈ range k, x j * zzM_4 (o+i) (o+j) + ∑ r ∈ SL (2*nM_4), ip (g r) (sl F r) - (∑ r ∈ SL (2*nM_4), ip (g r) (u r)) / 2)
    (((hv.add (L1.const_mul 2)).add L2).add L3) <| eventually_atTop.2 ⟨nM_4, fun n hn => by
      --> n : ℕ;  hn : nM_4 ≤ n  ⊢ (long)
      have q0 : 0 ≤ Qd n d := by simpa using key H hd (hM _) 0 0 (fun _ _ => Wd_zero (by simp)) (by simp) 0
      have q1 : 0 ≤ ∑ i ∈ range k, (Qd n d * sTh_4 (o+i) + 2 * (x i * Lin n d (gg bW (o+i)) (PP H (o+i))) + x i * (x i * (Err n (gg bW (o+i)) (PP H (o+i)) / sTh_4 (o+i)))) :=
        sum_nonneg fun i hi => by
          --> i : ℕ;  hi : i ∈ range k
          --> ⊢ 0 ≤ Qd n d * sTh_4 (o + i) + 2 * (x i * Lin n d (gg bW (o + i)) (PP H (o + i))) + x i * (x i * (Err n (gg bW (o + i)) (PP H (o + i)) / sTh_4 (o + i)))
          obtain ⟨-, a, b⟩ := ok i (mem_range.1 hi)
          --> a : sSec_4 (o + i) = l;  b : 0 < sTh_4 (o + i)
          exact (mul_nonneg b.le (key H (n := n) hd (hM _) (gg bW (o+i)) (PP H (o+i)) (fun _ h => res_bad H (a ▸ hl) (.inl h)) (fun _ h => gg_bad (.inr h)) (x i / sTh_4 (o+i)))).trans_eq (by field_simp)
      simp only [sum_add_distrib, ← mul_sum, Lin, mul_add, ← mul_div_assoc _ _ (2:ℝ), ← sum_div] at q1
      --> q1 : 0 ≤ Qd n d * ∑ i ∈ range k, sTh_4 (o + i) + (2 * ∑ i ∈ range k, x i * ∑ l ∈ SL (2 * n), Wd (gg bW (o + i)) l * d l + (2 * ∑ i ∈ range k, x i * T3 n fun r s t => PP H (o + i) r s t * (be r s t * sl d r s t)) / 2) + ∑ x_1 ∈ range k, x x_1 * (x x_1 * (Err n (gg bW (o + x_1)) (PP H (o + x_1)) / sTh_4 (o + x_1)))
      --> ⊢ (long)
      have q2 : T3 n (fun r s t => be r s t * sl d r s t ^ 2) + 2 * ∑ i ∈ range k, x i * T3 n (fun r s t => PP H (o+i) r s t * (be r s t * sl d r s t)) ≤ ∑ r ∈ SL (2*n), (V r - 2 * ip (g r) (sl F r) + ip (g r) (u r)) := by
        have : ∑ i ∈ range k, x i * T3 n (fun r s t => PP H (o+i) r s t * (be r s t * sl d r s t)) = T3 n fun r s t => lc k x (fun i => PP H (o+i) r) s t * (be r s t * sl d r s t) := by
          simp only [T3, mul_sum (SL _)]; rw [sum_comm]; /-> ⊢ ∑ y ∈ SL (2 * n), ∑ x_1 ∈ range k, x x_1 * ∑ x ∈ range (2 * n), ∑ x_2 ∈ range (2 * n), PP H (o + x_1) y x x_2 * (be y x x_2 * sl d y x x_2) = ∑ x_1 ∈ SL (2 * n), ∑ x_2 ∈ range (2 * n), ∑ x_3 ∈ range (2 * n), lc k x (fun i => PP H (o + i) x_1) x_2 x_3 * (be x_1 x_2 x_3 * sl d x_1 x_2 x_3) -/ exact sum_congr rfl fun r _ => (ipn_lc ..).symm
        rw [this, ← T3_mul, ← T3_add]
        --> ⊢ (T3 n fun r s t => be r s t * sl d r s t ^ 2 + 2 * (lc k x (fun i => PP H (o + i) r) s t * (be r s t * sl d r s t))) ≤ …
        refine (T3_le (Y := fun r s t => be r s t * (sl F r s t - u r s t)^2) fun r _ s t => ?_).trans (sum_le_sum fun r _ => ?_)
        --> r : List ℕ;  x✝ : r ∈ SL (2 * n);  s t : ℕ  ⊢ … ≤ be r s t * (sl F r s t - u r s t) ^ 2
        · have : lc k x (fun i => PP H (o+i) r) s t = Z 0 (s :: t :: r) - u r s t := by simp only [lc, PP, mul_sub, sum_sub_distrib, Z, u, sl]
          simp only [this, sl, d]; /-> ⊢ be r s t * (F (s :: t :: r) - Z 0 (s :: t :: r)) ^ 2 + 2 * ((Z 0 (s :: t :: r) - u r s t) * (be r s t * (F (s :: t :: r) - Z 0 (s :: t :: r)))) ≤ be r s t * (F (s :: t :: r) - u r s t) ^ 2 -/ linarith [mul_nonneg (show 0 ≤ be r s t from bet_nonneg ..) (sq_nonneg (Z 0 (s :: t :: r) - u r s t))]
        --> r : List ℕ;  x✝ : r ∈ SL (2 * n)
        --> ⊢ ∑ s ∈ range (2 * n), ∑ t ∈ range (2 * n), (fun r s t => be r s t * (sl F r s t - u r s t) ^ 2) r s t ≤ V r - 2 * ip (g r) (sl F r) + ip (g r) (u r)
        · rw [be_cut (by omega)]
          --> ⊢ ∑ s ∈ range 18, ∑ t ∈ range 18, … ≤ …
          by_cases z : nx r < 2
          --> z : nx r < 2
          · exact H.beta _ z _ _ (sh r).2
          --> z : ¬nx r < 2
          refine le_trans (rle fun s _ => rle fun t _ => ?_) (H.beta 0 (by omega) _ _ (sh r).2)
          --> s : ℕ;  x✝¹ : s < 18;  t : ℕ;  x✝ : t < 18
          --> ⊢ be r s t * (sl F r s t - u r s t) ^ 2 ≤ bet_4 0 (s / 2) (t / 2) * (sl F r s t - u r s t) ^ 2
          rw [be, bet_zero (by omega), zero_mul]; /-> ⊢ 0 ≤ bet_4 0 (s / 2) (t / 2) * (sl F r s t - u r s t) ^ 2 -/ exact mul_nonneg (bet_nonneg ..) (sq_nonneg _)
      have cut (Y : Amp) : ∑ r ∈ SL (2*n), ip (g r) (Y r) = ∑ r ∈ SL (2*nM_4), ip (g r) (Y r) := SL_cut (by omega) fun r h => by rw [g0 r h, ip_zero]
      rw [sum_add_distrib, sum_sub_distrib, ← mul_sum, cut, cut] at q2
      --> q2 : … ≤ ∑ x ∈ SL (2 * n), V x - 2 * ∑ r ∈ SL (2 * nM_4), ip (g r) (sl F r) + ∑ r ∈ SL (2 * nM_4), ip (g r) (u r)
      --> ⊢ (long)
      have q3 : ∑ i ∈ range k, x i * ∑ j ∈ range k, x j * zzM_4 (o+i) (o+j) ≤ ∑ l ∈ SL (2*n), F l ^ 2 := by
        refine le_trans ?_ (sum_le_sum_of_subset_of_nonneg (SL_mono (show 10 ≤ 2*n by omega)) fun _ _ _ => sq_nonneg _)
        --> ⊢ ∑ i ∈ range k, x i * ∑ j ∈ range k, x j * zzM_4 (o + i) (o + j) ≤ ∑ i ∈ SL 10, F i ^ 2
        simp only [zzM_4]; rw [SL_ten, gram_sum]
        --> ⊢ (∑ m ∈ range 1024, if m % 4 = 3 then (∑ i ∈ range k, x i * zNil_4 (o + i) m) ^ 2 else 0) ≤ ∑ m ∈ range 1024, F (ol m) ^ 2
        refine rle fun m hm => ?_
        --> m : ℕ;  hm : m < 1024
        --> ⊢ (if m % 4 = 3 then (∑ i ∈ range k, x i * zNil_4 (o + i) m) ^ 2 else 0) ≤ F (ol m) ^ 2
        split_ifs with z; rw [hx m hm z]; /-> z : ¬m % 4 = 3  ⊢ 0 ≤ F (ol m) ^ 2 -/ positivity
      have q4 : ∑ l ∈ SL (2*n), Wd g l * F l = ∑ i ∈ range k, x i * ∑ l ∈ SL (2*n), Wd (gg bW (o+i)) l * d l + ∑ i ∈ range k, x i * ∑ j ∈ range k, x j * rzS_4 (o+i) (o+j) - ∑ l ∈ SL (2*n), Z 1 l * F l := by
        have this (l : List ℕ) : Wd g l = ∑ i ∈ range k, x i * (Wd (gg bW (o+i)) l - ZZ H 1 (o+i) l) := by simp only [← Wd_sub, ← Wd_mul, ← Wd_sum]; /-> ⊢ Wd g l = Wd (fun r s t => ∑ i ∈ range k, x i * (gg bW (o + i) r s t - Xi H 1 1 (o + i) r s t)) l -/ rfl
        simp only [this, Z, sw]; rw [← sum_add_distrib, ← sum_sub_distrib]
        --> ⊢ ∑ i ∈ range k, x i * ∑ l ∈ SL (2 * n), (Wd (gg bW (o + i)) l - ZZ H 1 (o + i) l) * F l = ∑ x_1 ∈ range k, (x x_1 * ∑ l ∈ SL (2 * n), Wd (gg bW (o + x_1)) l * d l + x x_1 * ∑ j ∈ range k, x j * rzS_4 (o + x_1) (o + j) - x x_1 * ∑ l ∈ SL (2 * n), ZZ H 1 (o + x_1) l * F l)
        refine rc fun i hi => ?_
        --> i : ℕ;  hi : i < k
        --> ⊢ … = x i * ∑ l ∈ SL (2 * n), Wd (gg bW (o + i)) l * d l + x i * ∑ j ∈ range k, x j * rzS_4 (o + i) (o + j) - x i * ∑ l ∈ SL (2 * n), ZZ H 1 (o + i) l * F l
        simp only [d, Z, mul_sub, sub_mul, sum_sub_distrib, sw']
        --> ⊢ x i * ∑ x ∈ SL (2 * n), Wd (gg bW (o + i)) x * F x - x i * ∑ x ∈ SL (2 * n), ZZ H 1 (o + i) x * F x = x i * ∑ x ∈ SL (2 * n), Wd (gg bW (o + i)) x * F x - x i * ∑ i_1 ∈ range k, x i_1 * ∑ l ∈ SL (2 * n), Wd (gg bW (o + i)) l * ZZ H 0 (o + i_1) l + … - …
        rw [rc fun j hj => congrArg (x j * ·) (rzS_eq H (a := o+i) ((ok i hi).2.1 ▸ hl) (ok j hj).1 hn)]; /-> ⊢ … = … - x i * ∑ i_1 ∈ range k, x i_1 * rzS_4 (o + i) (o + i_1) + … - … -/ ring
      have q5 : ∑ l ∈ SL (2*n), Z 1 l * Z 0 l = ∑ i ∈ range k, x i * ∑ j ∈ range k, x j * ∑ l ∈ SL (2*n), ZZ H 1 (o+i) l * ZZ H 0 (o+j) l := by simp only [Z]; rw [sw]; /-> ⊢ ∑ i ∈ range k, x i * ∑ l ∈ SL (2 * n), ZZ H 1 (o + i) l * ∑ i ∈ range k, x i * ZZ H 0 (o + i) l = … -/ simp only [sw']
      have q6 := mul_le_mul_of_nonpos_left q3 H.facts.2.2.2.2.2.1.1
      --> q6 : dLow_4 * ∑ l ∈ SL (2 * n), F l ^ 2 ≤ dLow_4 * ∑ i ∈ range k, x i * ∑ j ∈ range k, x j * zzM_4 (o + i) (o + j)
      --> ⊢ (long)
      have q7 := mul_le_mul_of_nonneg_left θ q0
      --> q7 : Qd n d * ∑ i ∈ range k, sTh_4 (o + i) ≤ Qd n d * 1  ⊢ (long)
      have q8 : Qd n d = ∑ l ∈ SL (2*n), (ls (fun s => oE_4 (s/2)) l - enE_4) * (F l - Z 0 l)^2 + T3 n (fun r s t => be r s t * sl d r s t ^ 2) / 2 := rfl
      rw [show (-1153.79122001 : ℝ) - enE_4 = dLow_4 by unfold dLow_4; /-> ⊢ -1153.79122001 - enE_4 = -1153.79122001 - enE_4 -/ norm_num]
      simp only [sum_add_distrib, sum_sub_distrib, ← mul_sum, ← sum_div]; linarith⟩
  have M : ∑ i ∈ range k, x i * ∑ j ∈ range k, x j * (matM_4 (o+i) (o+j) - dLow_4 * zzM_4 (o+i) (o+j)) =
      ∑ i ∈ range k, x i * (2 * ∑ j ∈ range k, x j * rzS_4 (o+i) (o+j) - ∑ j ∈ range k, x j * bil_4 1 (o+i) (o+j) - ∑ j ∈ range k, x j * rho_4 (o+i) (o+j) - x i * (errAll_4 (o+i) / sTh_4 (o+i)) - dLow_4 * ∑ j ∈ range k, x j * zzM_4 (o+i) (o+j)) := by
    refine rc fun i hi => congrArg _ ?_
    --> i : ℕ;  hi : i < k
    --> ⊢ ∑ j ∈ range k, x j * (matM_4 (o + i) (o + j) - dLow_4 * zzM_4 (o + i) (o + j)) = 2 * ∑ j ∈ range k, x j * rzS_4 (o + i) (o + j) - ∑ j ∈ range k, x j * bil_4 1 (o + i) (o + j) - ∑ j ∈ range k, x j * rho_4 (o + i) (o + j) - x i * (errAll_4 (o + i) / sTh_4 (o + i)) - dLow_4 * ∑ j ∈ range k, x j * zzM_4 (o + i) (o + j)
    rw [show x i * (errAll_4 (o+i) / sTh_4 (o+i)) = ∑ j ∈ range k, x j * if i = j then errAll_4 (o+i) / sTh_4 (o+i) else 0 by simp [hi]]
    --> ⊢ … = (… - ∑ j ∈ range k, x j * if i = j then errAll_4 (o + i) / sTh_4 (o + i) else 0) - …
    simp only [mul_sum, ← sum_sub_distrib]; refine rc fun j hj => ?_
    --> j : ℕ;  hj : j < k
    --> ⊢ … = (2 * (x j * rzS_4 (o + i) (o + j)) - x j * bil_4 1 (o + i) (o + j) - x j * rho_4 (o + i) (o + j) - …) - dLow_4 * (x j * zzM_4 (o + i) (o + j))
    have this (w : ℕ) (h : w < 4) := matT_eq H h ((ok i hi).2.1.trans (ok j hj).2.1.symm)
    --> this : ∀ w < 4, matT_4 w (o + i) (o + j) = matF_4 w (o + i) (o + j)
    rw [matM_4, this, this, this, this] <;> try omega
    --> ⊢ x j * (2 * matF_4 2 (o + i) (o + j) - matF_4 0 (o + i) (o + j) - matF_4 1 (o + i) (o + j) - matF_4 3 (o + i) (o + j) - dLow_4 * zzM_4 (o + i) (o + j)) = …
    simp [matF_4, -mul_ite]; /-> ⊢ x j * ((2 * rzS_4 (o + i) (o + j) - bil_4 1 (o + i) (o + j) - rho_4 (o + i) (o + j) - …) - dLow_4 * zzM_4 (o + i) (o + j)) = (2 * (x j * rzS_4 (o + i) (o + j)) - x j * bil_4 1 (o + i) (o + j) - x j * rho_4 (o + i) (o + j) - x j * if i = j then errAll_4 (o + i) / sTh_4 (o + i) else 0) - … -/ ring
  rw [M] at P
  --> P : 0 ≤ ∑ i ∈ range k, x i * (2 * ∑ j ∈ range k, x j * rzS_4 (o + i) (o + j) - ∑ j ∈ range k, x j * bil_4 1 (o + i) (o + j) - ∑ j ∈ range k, x j * rho_4 (o + i) (o + j) - x i * (errAll_4 (o + i) / sTh_4 (o + i)) - dLow_4 * ∑ j ∈ range k, x j * zzM_4 (o + i) (o + j))
  simp only [mul_sub, sum_sub_distrib, mul_left_comm _ (2:ℝ), mul_left_comm _ dLow_4, ← mul_sum] at P R
  --> P : 0 ≤ 2 * ∑ i ∈ range k, x i * … - ∑ x_1 ∈ range k, x x_1 * ∑ j ∈ range k, x j * bil_4 1 (o + x_1) (o + j) - ∑ x_1 ∈ range k, x x_1 * ∑ j ∈ range k, x j * rho_4 (o + x_1) (o + j) - ∑ x_1 ∈ range k, x x_1 * (x x_1 * (errAll_4 (o + x_1) / sTh_4 (o + x_1))) - dLow_4 * ∑ i ∈ range k, x i * …
  --> R : ∑ r ∈ SL (2 * nM_4), ip (g r) (u r) ≤ 2 * ∑ i ∈ range k, x i * ∑ i_1 ∈ range k, x i_1 * rho_4 (o + i) (o + i_1)
  linarith
end I4
end
end

-- Module Up4
section
open Finset Filter Topology Numerics G
noncomputable section
namespace I4
variable {e f m : ℕ}
def yK (W : ℕ → ℕ → Mat) (k e f m : ℕ) : Mat := lc (pNk_4 (min f 1) (rLam_4 aUp_4 e f m)) (fun _ => 1) fun j =>
  sp (fun σ τ => if k + σ + τ = 34 then yF_4 σ τ e f m j else 0) (W (pP_4 (rLam_4 aUp_4 e f m) j) (pQ_4 (rLam_4 aUp_4 e f m) j))
theorem dl_ip (S p q X) : IP (sp S (dl p q)) X (∑ σ ∈ range 2, ∑ τ ∈ range 2, S σ τ * X (2*p+σ) (2*q+τ)) := by
  refine lim_of tendsto_const_nhds (p+q+1) (fun n hn => ?_) rfl
  --> n : ℕ;  hn : p + q + 1 ≤ n
  --> ⊢ ipn n (sp S (dl p q)) X = ∑ σ ∈ range 2, ∑ τ ∈ range 2, S σ τ * X (2 * p + σ) (2 * q + τ)
  have k (α : ℕ) : (2*α+1)/2 = α := by omega
  simp [ipn, sum_two, sum_range_succ, sp, dl, k, sum_add_distrib, show p < n by omega, show q < n by omega]
theorem y_ip (X) : IP (yK dl (rSc_4 e f m) e f m) X (S2 e f m fun σ τ => ∑ j ∈ range (pNk_4 (min f 1) (rLam_4 aUp_4 e f m)), yF_4 σ τ e f m j * X (2 * pP_4 (rLam_4 aUp_4 e f m) j + σ) (2 * pQ_4 (rLam_4 aUp_4 e f m) j + τ)) := by
  refine (IP.lc fun j _ _ => dl_ip ..).val ?_
  --> ⊢ ∑ i ∈ …, 1 * ∑ σ ∈ range 2, ∑ τ ∈ range 2, (if rSc_4 e f m + σ + τ = 34 then yF_4 σ τ e f m i else 0) * X (2 * pP_4 (rLam_4 aUp_4 e f m) i + σ) (2 * pQ_4 (rLam_4 aUp_4 e f m) i + τ) = S2 e f m fun σ τ => ∑ j ∈ range (pNk_4 (min f 1) (rLam_4 aUp_4 e f m)), …
  simp only [one_mul]; rw [sum_comm]; refine rc fun σ _ => ?_
  --> σ : ℕ;  x✝ : σ < 2
  --> ⊢ ∑ x ∈ …, ∑ τ ∈ range 2, (if rSc_4 e f m + σ + τ = 34 then yF_4 σ τ e f m x else 0) * X (2 * pP_4 (rLam_4 aUp_4 e f m) x + σ) (2 * pQ_4 (rLam_4 aUp_4 e f m) x + τ) = ∑ τ ∈ range 2, if rSc_4 e f m + σ + τ = 34 then (fun σ τ => …) σ τ else 0
  rw [sum_comm]; refine rc fun τ _ => ?_
  --> τ : ℕ;  x✝ : τ < 2
  --> ⊢ ∑ x ∈ range (pNk_4 (min f 1) (rLam_4 aUp_4 e f m)), (if rSc_4 e f m + σ + τ = 34 then yF_4 σ τ e f m x else 0) * X (2 * pP_4 (rLam_4 aUp_4 e f m) x + σ) (2 * pQ_4 (rLam_4 aUp_4 e f m) x + τ) = if rSc_4 e f m + σ + τ = 34 then (fun σ τ => ∑ j ∈ range (pNk_4 (min f 1) (rLam_4 aUp_4 e f m)), yF_4 σ τ e f m j * X (2 * pP_4 (rLam_4 aUp_4 e f m) j + σ) (2 * pQ_4 (rLam_4 aUp_4 e f m) j + τ)) σ τ else 0
  split_ifs <;> simp
variable (H : Ctx)
include H
theorem up_slice {v} (h : VR nM_4 e f m) (hv : HasPot H.B (sl (ZZ H 0 aUp_4) (rl e f m)) v) :
    v - 2 * ip (GG H aUp_4 (rl e f m)) (sl (ZZ H 0 aUp_4) (rl e f m)) - parR_4 6 * ip (GG H aUp_4 (rl e f m)) (UG H aUp_4 (rl e f m)) ≤
    (1 + parR_4 6) * (2 * upR_4 1 e f m) + (1 + 1 / parR_4 6) * (2 * parR_4 0) * (ip (sl (ZZ H 0 aUp_4) (rl e f m)) (sl (ZZ H 0 aUp_4) (rl e f m)) - 2 * ip (Xi H 1 0 aUp_4 (rl e f m)) (sl (ZZ H 0 aUp_4) (rl e f m)) + 2 * upR_4 0 e f m) := by
  obtain ⟨ha, hs, ht, -⟩ := H.facts.2.2.2.2.2.2.1
  --> ha : aUp_4 < nS_4;  hs : sSec_4 aUp_4 < 8;  ht : 0 < parR_4 6
  have hl := rLam_lt aUp_4 e f m
  --> hl : rLam_4 aUp_4 e f m < 8
  have pk := H.pk (min f 1) (by omega) _ hl
  --> pk : ∀ j < pNk_4 (min f 1) (rLam_4 aUp_4 e f m), j < pN_4 (rLam_4 aUp_4 e f m) ∧ (pP_4 (rLam_4 aUp_4 e f m) j < 5 ∨ pQ_4 (rLam_4 aUp_4 e f m) j < 5)
  have pr (j hj) := H.pair _ hl j (pk j hj).1
  --> pr : ∀ j < pNk_4 (min f 1) (rLam_4 aUp_4 e f m), pP_4 (rLam_4 aUp_4 e f m) j < nM_4 ∧ pQ_4 (rLam_4 aUp_4 e f m) j < nM_4 ∧ pLab_4 (pP_4 (rLam_4 aUp_4 e f m) j) (pQ_4 (rLam_4 aUp_4 e f m) j) = rLam_4 aUp_4 e f m ∧ pIx_4 (pP_4 (rLam_4 aUp_4 e f m) j) (pQ_4 (rLam_4 aUp_4 e f m) j) = j
  have mY : MulU H.B (yK (H.R 0) (rSc_4 e f m) e f m) (yK dl (rSc_4 e f m) e f m) := .lc fun j hj _ => H.r0 _ (pr j hj).1 _ (pr j hj).2.1 _
  have mX := Xi_mulU H (c := 0) (by omega) le_rfl aUp_4 (rl e f m)
  --> mX : MulU H.B (Xi H 0 0 aUp_4 (rl e f m)) (Xi H (0 + 1) 0 aUp_4 (rl e f m))
  have mG := GG_mulU H aUp_4 (rl e f m)
  --> mG : MulU H.B (GG H aUp_4 (rl e f m)) (UG H aUp_4 (rl e f m))
  have N := HasPot.near (U := fun s t => sl (ZZ H 0 aUp_4) (rl e f m) s t - Xi H 1 0 aUp_4 (rl e f m) s t - yK dl (rSc_4 e f m) e f m s t)
    H.one.1 H.vb ht (hv.shift mG).2 ((mX.add mY).pot.shift mG).2 (fun s t => by ring) fun s t a b => by
      --> s t : ℕ;  a : 10 ≤ s;  b : 10 ≤ t
      --> ⊢ sl (ZZ H 0 aUp_4) (rl e f m) s t - Xi H 1 0 aUp_4 (rl e f m) s t - yK dl (rSc_4 e f m) e f m s t = 0
      rw [sl, Z_two H a b, sub_self, zero_sub, neg_eq_zero]
      --> ⊢ yK dl (rSc_4 e f m) e f m s t = 0
      refine rz fun j hj => ?_
      --> j : ℕ;  hj : j < pNk_4 (min f 1) (rLam_4 aUp_4 e f m)
      --> ⊢ (fun x => 1) j * (fun j => sp (fun σ τ => if rSc_4 e f m + σ + τ = 34 then yF_4 σ τ e f m j else 0) (dl (pP_4 (rLam_4 aUp_4 e f m) j) (pQ_4 (rLam_4 aUp_4 e f m) j))) j s t = 0
      have := (pk j hj).2; simp only [sp, dl]; /-> this : pP_4 (rLam_4 aUp_4 e f m) j < 5 ∨ pQ_4 (rLam_4 aUp_4 e f m) j < 5  ⊢ 1 * ((if rSc_4 e f m + s % 2 + t % 2 = 34 then yF_4 (s % 2) (t % 2) e f m j else 0) * if t / 2 = pQ_4 (rLam_4 aUp_4 e f m) j then if s / 2 = pP_4 (rLam_4 aUp_4 e f m) j then 1 else 0 else 0) = 0 -/ split_ifs <;> first | omega | simp
  have xx (c w) (hc : c < 2) (hw : w ≤ c) := (Xi_ip H (c := c) (w := w) (v := 0) ha ha (by omega) (by omega) (by omega) hw h).val xx_S2
  --> xx : ∀ (c w : ℕ), c < 2 → w ≤ c → IP (Xi H c w aUp_4 (rl e f m)) (Xi H 1 0 aUp_4 (rl e f m)) (S2 e f m fun σ τ => xxF_4 c w aUp_4 0 aUp_4 σ τ e f m)
  have yy := @y_ip e f m
  --> yy : ∀ (X : Mat), IP (yK dl (rSc_4 e f m) e f m) X (S2 e f m fun σ τ => ∑ j ∈ range (pNk_4 (min f 1) (rLam_4 aUp_4 e f m)), yF_4 σ τ e f m j * X (2 * pP_4 (rLam_4 aUp_4 e f m) j + σ) (2 * pQ_4 (rLam_4 aUp_4 e f m) j + τ))
  have i1 := (((xx 0 0 (by omega) le_rfl).add (mY.symm mX (yy _).symm)).symm.add ((yy (Xi H 0 0 aUp_4 (rl e f m))).symm.add (yy (yK (H.R 0) (rSc_4 e f m) e f m)).symm).symm).symm.eq
  have i2 : ip (GG H aUp_4 (rl e f m)) _ = _ := (((xg_ip H (c := 0) (w := 0) ha (by omega) (by omega) h aUp_4).sub (xx 1 1 (by omega) le_rfl)).symm.add (yy _)).symm.eq
  have xz := mX.pot.ip hv
  --> xz : IP (Xi H (0 + 1) 0 aUp_4 (rl e f m)) (sl (ZZ H 0 aUp_4) (rl e f m)) (ip (Xi H (0 + 1) 0 aUp_4 (rl e f m)) (sl (ZZ H 0 aUp_4) (rl e f m)))
  have i3 := (((((hv.ip hv).sub xz).symm.sub (xz.symm.sub (xx 1 0 (by omega) (by omega))).symm).sub (yy _)).symm.sub (yy _)).eq
  simp only [zero_add] at N i1 i2 i3
  rw [i1, i2, i3] at N
  have yv {σ τ} (hσ : σ < 2) (hτ : τ < 2) (q : rSc_4 e f m + σ + τ = 34) (W p r) : yK W (rSc_4 e f m) e f m (2*p+σ) (2*r+τ) = ∑ j ∈ range (pNk_4 (min f 1) (rLam_4 aUp_4 e f m)), yF_4 σ τ e f m j * W (pP_4 (rLam_4 aUp_4 e f m) j) (pQ_4 (rLam_4 aUp_4 e f m) j) p r := by
    have k {σ} (h : σ < 2) (p) : (2*p+σ) % 2 = σ ∧ (2*p+σ)/2 = p := by omega
    simp only [yK, lc, sp, k hσ, k hτ, if_pos q, one_mul]
  have fin {a b c x y x' y' : ℝ} (h : a ≤ b * x + c * y) {a' : ℝ} (r : ℝ) (h1 : x = x' + r) (h2 : y = y') (h3 : a' = a - b * r) : a' ≤ b * x' + c * y' := by
    subst h1 h2 h3; /-> h : a ≤ b * (x' + r) + c * y  ⊢ a - b * r ≤ b * x' + c * y -/ linarith
  refine fin N (ip (GG H aUp_4 (rl e f m)) (UG H aUp_4 (rl e f m))) (congrArg (· + _) ?_) ?_ (by ring)
  all_goals clear N i1 i2 i3 fin; rw [upR_4, mul_div_cancel₀ _ two_ne_zero]
  · simp only [S2, ← sum_sub_distrib, ← sum_add_distrib, mul_sum (range 2)]
    refine rc fun σ hσ => rc fun τ hτ => ?_
    --> σ : ℕ;  hσ : σ < 2;  τ : ℕ;  hτ : τ < 2  ⊢ (long)
    split_ifs with q; swap; /-> q : ¬rSc_4 e f m + σ + τ = 34  ⊢ 0 + 0 + (0 + 0) - 2 * (0 - 0 + 0) = 0 -/ simp
    --> q : rSc_4 e f m + σ + τ = 34  ⊢ (long)
    have z (y x : ℝ) : (if y = 0 then 0 else y * x) = y * x := by split_ifs with h <;> simp [h]
    simp only [upS_4, one_ne_zero, if_false, z]
    simp only [yv hσ hτ q, mul_add, mul_sub, sum_add_distrib, sum_sub_distrib, mul_left_comm _ (2:ℝ), ← mul_sum]
    have X (c w) (hc : c < 2) (hw : w ≤ c) := rc fun j hj => congrArg (yF_4 σ τ e f m j * ·) (Xi_rl H (c := c) (w := w) (s := 2 * pP_4 (rLam_4 aUp_4 e f m) j + σ) (t := 2 * pQ_4 (rLam_4 aUp_4 e f m) j + τ) ha (by omega) (by omega) hw h (by have := pr j hj; omega) (by have := pr j hj; /-> c w : ℕ;  hc : c < 2;  hw : w ≤ c;  j : ℕ;  hj : j < pNk_4 (min f 1) (rLam_4 aUp_4 e f m);  this : pP_4 (rLam_4 aUp_4 e f m) j < nM_4 ∧ pQ_4 (rLam_4 aUp_4 e f m) j < nM_4 ∧ pLab_4 (pP_4 (rLam_4 aUp_4 e f m) j) (pQ_4 (rLam_4 aUp_4 e f m) j) = rLam_4 aUp_4 e f m ∧ pIx_4 (pP_4 (rLam_4 aUp_4 e f m) j) (pQ_4 (rLam_4 aUp_4 e f m) j) = j  ⊢ 2 * pQ_4 (rLam_4 aUp_4 e f m) j + τ < 2 * nM_4 -/ omega))
    --> X : ∀ (c w : ℕ), c < 2 → w ≤ c → ∑ i ∈ range (pNk_4 (min f 1) (rLam_4 aUp_4 e f m)), yF_4 σ τ e f m i * Xi H c w aUp_4 (rl e f m) (2 * pP_4 (rLam_4 aUp_4 e f m) i + σ) (2 * pQ_4 (rLam_4 aUp_4 e f m) i + τ) = ∑ i ∈ range (pNk_4 (min f 1) (rLam_4 aUp_4 e f m)), yF_4 σ τ e f m i * xiC_4 c w aUp_4 (2 * pP_4 (rLam_4 aUp_4 e f m) i + σ) (2 * pQ_4 (rLam_4 aUp_4 e f m) i + τ) e f m
    --> ⊢ (long)
    have Y (j) (hj : j < pNk_4 (min f 1) (rLam_4 aUp_4 e f m)) := (gH_eq H (s := 2 * pP_4 (rLam_4 aUp_4 e f m) j + σ) (t := 2 * pQ_4 (rLam_4 aUp_4 e f m) j + τ) hs h).trans <| if_pos <| by
      --> j : ℕ;  hj : j < pNk_4 (min f 1) (rLam_4 aUp_4 e f m)
      --> ⊢ Good aUp_4 ((2 * pP_4 (rLam_4 aUp_4 e f m) j + σ) :: (2 * pQ_4 (rLam_4 aUp_4 e f m) j + τ) :: rl e f m)
      have : xr (sSec_4 aUp_4) (lab oLab_4 (rl e f m)) = rLam_4 aUp_4 e f m := by unfold rl rLam_4; /-> ⊢ xr (sSec_4 aUp_4) (lab oLab_4 (if e = 0 then ol m else if f = 0 then e :: ol m else e :: f :: ol m)) = xr (sSec_4 aUp_4) (if e = 0 then mLab m else if f = 0 then xr (oLab_4 (e / 2)) (mLab m) else xr (oLab_4 (e / 2)) (xr (oLab_4 (f / 2)) (mLab m))) -/ split_ifs <;> simp only [lab, ol_lab H.lab5 h.1]
      have k {σ} (h : σ < 2) (p) : (2*p+σ) % 2 = σ ∧ (2*p+σ)/2 = p := by omega
      have p := pr j hj; rw [pLab_4] at p
      --> p : pP_4 (rLam_4 aUp_4 e f m) j < nM_4 ∧ pQ_4 (rLam_4 aUp_4 e f m) j < nM_4 ∧ xr (oLab_4 (pP_4 (rLam_4 aUp_4 e f m) j)) (oLab_4 (pQ_4 (rLam_4 aUp_4 e f m) j)) = rLam_4 aUp_4 e f m ∧ pIx_4 (pP_4 (rLam_4 aUp_4 e f m) j) (pQ_4 (rLam_4 aUp_4 e f m) j) = j
      simp only [Good, List.forall_mem_cons, eq_true (h.lt (five H)), and_true, sc_cons, sc_rl h.1, lab, xr_iff _ _ _ hs, this, k hσ, k hτ]; /-> ⊢ (2 * pP_4 (rLam_4 aUp_4 e f m) j + σ < 2 * nM_4 ∧ 2 * pQ_4 (rLam_4 aUp_4 e f m) j + τ < 2 * nM_4) ∧ 16 + σ + (16 + τ + rSc_4 e f m) = 66 ∧ xr (oLab_4 (pP_4 (rLam_4 aUp_4 e f m) j)) (oLab_4 (pQ_4 (rLam_4 aUp_4 e f m) j)) = rLam_4 aUp_4 e f m -/ omega
    --> Y : ∀ j < pNk_4 (min f 1) (rLam_4 aUp_4 e f m), gg bW aUp_4 (rl e f m) (2 * pP_4 (rLam_4 aUp_4 e f m) j + σ) (2 * pQ_4 (rLam_4 aUp_4 e f m) j + τ) = gH_4 aUp_4 (2 * pP_4 (rLam_4 aUp_4 e f m) j + σ) (2 * pQ_4 (rLam_4 aUp_4 e f m) j + τ) e f m
    --> ⊢ (long)
    have W : ∑ j ∈ range (pNk_4 (min f 1) (rLam_4 aUp_4 e f m)), yF_4 σ τ e f m j * ∑ i ∈ range (pNk_4 (min f 1) (rLam_4 aUp_4 e f m)), yF_4 σ τ e f m i * H.R 0 (pP_4 (rLam_4 aUp_4 e f m) i) (pQ_4 (rLam_4 aUp_4 e f m) i) (pP_4 (rLam_4 aUp_4 e f m) j) (pQ_4 (rLam_4 aUp_4 e f m) j) =
        ∑ i ∈ range (pNk_4 (min f 1) (rLam_4 aUp_4 e f m)), yF_4 σ τ e f m i * ∑ j ∈ range (pNk_4 (min f 1) (rLam_4 aUp_4 e f m)), yF_4 σ τ e f m j * eV_4 (rLam_4 aUp_4 e f m) i j := by
      simp only [mul_sum]; rw [sum_comm]; /-> ⊢ ∑ y ∈ …, ∑ x ∈ …, yF_4 σ τ e f m x * (yF_4 σ τ e f m y * H.R 0 (pP_4 (rLam_4 aUp_4 e f m) y) (pQ_4 (rLam_4 aUp_4 e f m) y) (pP_4 (rLam_4 aUp_4 e f m) x) (pQ_4 (rLam_4 aUp_4 e f m) x)) = ∑ x ∈ …, ∑ i ∈ …, yF_4 σ τ e f m x * (yF_4 σ τ e f m i * eV_4 (rLam_4 aUp_4 e f m) x i) -/ exact rc fun i hi => rc fun j hj => by rw [H.rV _ hl i (pk i hi).1 j (pk j hj).1]; /-> i : ℕ;  hi : i < pNk_4 (min f 1) (rLam_4 aUp_4 e f m);  j : ℕ;  hj : j < pNk_4 (min f 1) (rLam_4 aUp_4 e f m)  ⊢ yF_4 σ τ e f m j * (yF_4 σ τ e f m i * eV_4 (rLam_4 aUp_4 e f m) i j) = yF_4 σ τ e f m i * (yF_4 σ τ e f m j * eV_4 (rLam_4 aUp_4 e f m) i j) -/ ring
    rw [X 0 0 (by omega) le_rfl, X 1 1 (by omega) le_rfl, rc fun j hj => congrArg (yF_4 σ τ e f m j * ·) (Y j hj), W]; linarith
  · have k {a b c d e f : ℝ} (h : c - d - e = f) : a - b - (b - c) - d - e = a - 2 * b + f := by linarith
    refine k ?_
    simp only [S2, ← sum_sub_distrib]
    refine rc fun σ hσ => rc fun τ hτ => ?_
    --> σ : ℕ;  hσ : σ < 2;  τ : ℕ;  hτ : τ < 2  ⊢ (long)
    split_ifs with q; swap; /-> q : ¬rSc_4 e f m + σ + τ = 34  ⊢ 0 - 0 - 0 = 0 -/ simp
    --> q : rSc_4 e f m + σ + τ = 34  ⊢ (long)
    simp only [upS_4, if_true]; rw [sub_sub, ← sum_add_distrib]
    refine congrArg _ (rc fun j hj => ?_)
    --> j : ℕ;  hj : j < pNk_4 (min f 1) (rLam_4 aUp_4 e f m)  ⊢ (long)
    have a := pr j hj; have b := pk j hj
    --> a : pP_4 (rLam_4 aUp_4 e f m) j < nM_4 ∧ pQ_4 (rLam_4 aUp_4 e f m) j < nM_4 ∧ pLab_4 (pP_4 (rLam_4 aUp_4 e f m) j) (pQ_4 (rLam_4 aUp_4 e f m) j) = rLam_4 aUp_4 e f m ∧ pIx_4 (pP_4 (rLam_4 aUp_4 e f m) j) (pQ_4 (rLam_4 aUp_4 e f m) j) = j
    --> b : j < pN_4 (rLam_4 aUp_4 e f m) ∧ (pP_4 (rLam_4 aUp_4 e f m) j < 5 ∨ pQ_4 (rLam_4 aUp_4 e f m) j < 5)
    --> ⊢ (long)
    rw [yv hσ hτ q, sum_eq_single_of_mem j (mem_range.2 hj), zSl_eq H ha h, Xi_rl H ha _ _ _ h] <;> try omega
    · simp only [dl, if_true, yF_4]; split_ifs <;> ring
    --> ⊢ ∀ b ∈ range (pNk_4 (min f 1) (rLam_4 aUp_4 e f m)), b ≠ j → yF_4 σ τ e f m b * dl (pP_4 (rLam_4 aUp_4 e f m) b) (pQ_4 (rLam_4 aUp_4 e f m) b) (pP_4 (rLam_4 aUp_4 e f m) j) (pQ_4 (rLam_4 aUp_4 e f m) j) = 0
    · intro i hi n; unfold dl; split_ifs with x y <;> try simp only [mul_zero]
      --> i : ℕ;  hi : i ∈ range (pNk_4 (min f 1) (rLam_4 aUp_4 e f m));  n : i ≠ j
      --> x : pQ_4 (rLam_4 aUp_4 e f m) j = pQ_4 (rLam_4 aUp_4 e f m) i
      --> y : pP_4 (rLam_4 aUp_4 e f m) j = pP_4 (rLam_4 aUp_4 e f m) i  ⊢ yF_4 σ τ e f m i * 1 = 0
      exact (n (by rw [← a.2.2.2, x, y, (pr i (mem_range.1 hi)).2.2.2])).elim
theorem upper : (molecule 4 2 nuclei).groundEnergy < (-1153.79108105 : ℝ) := by
  obtain ⟨ha, hs, ht, h0, fin⟩ := H.facts.2.2.2.2.2.2.1
  --> ha : aUp_4 < nS_4;  hs : sSec_4 aUp_4 < 8;  ht : 0 < parR_4 6;  h0 : 0 ≤ parR_4 0
  --> fin : upVal_4 < (-1153.79108105 - enE_4) * upNorm_4
  have LS := bil_lim H (w := 0) ha ha (by omega)
  --> LS : Lim (fun n => ∑ l ∈ SL (2 * n), ZZ H 0 aUp_4 l * ZZ H 0 aUp_4 l) (bil_4 0 aUp_4 aUp_4)
  have LA := bil_lim H (w := 1) ha ha (by omega)
  --> LA : Lim (fun n => ∑ l ∈ SL (2 * n), ZZ H 1 aUp_4 l * ZZ H 0 aUp_4 l) (bil_4 1 aUp_4 aUp_4)
  refine upper_of (n := 2) (by omega) (Z_st H 0 aUp_4) (Z_st H 1 aUp_4) (Z_rep H aUp_4) LA LS fun V v hV hv => ?_
  --> V : LF;  v : ℝ;  hV : ∀ (r : List ℕ), HasPot H.B (sl (ZZ H 0 aUp_4) r) (V r)
  --> hv : Lim (fun k => ∑ l ∈ SL (2 * k), V l) v
  --> ⊢ bil_4 1 aUp_4 aUp_4 + v / 2 < (-1153.79108105 - enE_4) * bil_4 0 aUp_4 aUp_4
  let Z := sl (ZZ H 0 aUp_4)
  let c := (1 + 1 / parR_4 6) * (2 * parR_4 0)
  let U (w) : LF := fun r => if (∃ x ∈ r, 2*nM_4 ≤ x) ∨ r.length ≠ 0+2 ∨ 3 ≤ nx r then 0 else dec (upR_4 w) r
  have Url (w) {e f m} (h : VR nM_4 e f m) : U w (rl e f m) = upR_4 w e f m := by
    simp only [U, h.dec]; refine ite_eq_right_iff.2 ?_
    --> ⊢ (∃ x ∈ rl e f m, 2 * nM_4 ≤ x) ∨ (rl e f m).length ≠ 0 + 2 ∨ 3 ≤ nx (rl e f m) → 0 = upR_4 w e f m
    rintro (⟨x, a, b⟩ | a | a)
    --> x : ℕ;  a : x ∈ rl e f m;  b : 2 * nM_4 ≤ x
    · have := h.lt (five H) x a; /-> this : x < 2 * nM_4 -/ omega
    --> a : (rl e f m).length ≠ 0 + 2
    · rw [upR_4, rz fun s _ => rz fun t _ => if_neg (by have := sc_len (rl e f m); rw [sc_rl h.1] at this; omega), zero_div]
    --> a : 3 ≤ nx (rl e f m)
    · rw [← h.dec (upR_4 w), dec, if_neg (by omega)]
  have P (n r) (hr : r ∈ SL n) : V r - 2 * ip (GG H aUp_4 r) (Z r) - parR_4 6 * ip (GG H aUp_4 r) (UG H aUp_4 r) ≤
      (1 + parR_4 6) * (2 * U 1 r) + c * (ip (Z r) (Z r) - 2 * ip (Xi H 1 0 aUp_4 r) (Z r) + 2 * U 0 r) := by
    by_cases q : (∃ x ∈ r, 2*nM_4 ≤ x) ∨ r.length ≠ 0+2 ∨ 3 ≤ nx r
    --> q : (∃ x ∈ r, 2 * nM_4 ≤ x) ∨ r.length ≠ 0 + 2 ∨ 3 ≤ nx r
    · have x : Xi H 1 0 aUp_4 r = 0 := q.elim (Xi_out H) (Xi_bad H (by omega))
      simp only [U, if_pos q, x, show GG H aUp_4 r = 0 from q.elim (GG_out H) (GG_bad H)]
      --> ⊢ V r - 2 * ip 0 (Z r) - parR_4 6 * ip 0 (UG H aUp_4 r) ≤ (1 + parR_4 6) * (2 * 0) + c * (ip (Z r) (Z r) - 2 * ip 0 (Z r) + 2 * 0)
      simpa [c] using HasPot.near (U := Z r) H.one.1 H.vb ht (hV r) (MulU.zero (B := H.B)).pot (by simp [Z]) fun s t a b => by simp [Z, sl, Z_two H a b, x]
    --> q : ¬((∃ x ∈ r, 2 * nM_4 ≤ x) ∨ r.length ≠ 0 + 2 ∨ 3 ≤ nx r)
    · push Not at q
      --> q : (∀ x ∈ r, x < 2 * nM_4) ∧ r.length = 0 + 2 ∧ nx r < 3
      obtain ⟨e, f, m, h, rfl⟩ := VR_of (SL_down hr q.1) (by omega)
      --> e f m : ℕ;  h : VR nM_4 e f m;  hr : rl e f m ∈ SL n
      --> q : (∀ x ∈ rl e f m, x < 2 * nM_4) ∧ (rl e f m).length = 0 + 2 ∧ nx (rl e f m) < 3
      --> ⊢ V (rl e f m) - 2 * ip (GG H aUp_4 (rl e f m)) (Z (rl e f m)) - parR_4 6 * ip (GG H aUp_4 (rl e f m)) (UG H aUp_4 (rl e f m)) ≤ (1 + parR_4 6) * (2 * U 1 (rl e f m)) + c * (ip (Z (rl e f m)) (Z (rl e f m)) - 2 * ip (Xi H 1 0 aUp_4 (rl e f m)) (Z (rl e f m)) + 2 * U 0 (rl e f m))
      rw [Url _ h, Url _ h]; /-> ⊢ … ≤ (1 + parR_4 6) * (2 * upR_4 1 e f m) + c * (… + 2 * upR_4 0 e f m) -/ exact up_slice H h (hV _)
  have N (n) : ∑ r ∈ SL (2*n), ip (Z r) (Z r) ≤ 12 * bil_4 0 aUp_4 aUp_4 := by
    refine le_of_tendsto_of_tendsto (tendsto_finset_sum _ fun r _ => (hV r).ip (hV r)) (LS.const_mul _) (eventually_atTop.2 ⟨n, fun k hk => ?_⟩)
    --> k : ℕ;  hk : n ≤ k
    --> ⊢ (fun b => ∑ c ∈ SL (2 * n), ipn b (sl (ZZ H 0 aUp_4) c) (Z c)) k ≤ (fun x => 12 * ∑ l ∈ SL (2 * x), ZZ H 0 aUp_4 l * ZZ H 0 aUp_4 l) k
    refine (sum_le_sum_of_subset_of_nonneg (SL_mono (show 2*n ≤ 2*k by omega)) fun _ _ _ => sum_nonneg fun _ _ => sum_nonneg fun _ _ => mul_self_nonneg _).trans_eq ?_
    --> ⊢ ∑ i ∈ SL (2 * k), ∑ i_1 ∈ range (2 * k), ∑ i_2 ∈ range (2 * k), sl (ZZ H 0 aUp_4) i i_1 i_2 * sl (ZZ H 0 aUp_4) i i_1 i_2 = …
    have := ((Z_alt H 0 aUp_4).mul (Z_alt H 0 aUp_4)).adj2 (fun _ _ _ => 1 * 1) (2*k)
    --> this : ∑ l ∈ SL (2 * k), ZZ H 0 aUp_4 l * ZZ H 0 aUp_4 l * D 1 (fun s => D 1 fun t r => 1 * 1) l = ∑ r ∈ SL (2 * k), ∑ s ∈ range (2 * k), ∑ t ∈ range (2 * k), 1 * 1 * (ZZ H 0 aUp_4 (s :: t :: r) * ZZ H 0 aUp_4 (s :: t :: r))
    refine Eq.trans (by simp only [one_mul, sl]) (this.symm.trans ?_)
    --> ⊢ ∑ l ∈ SL (2 * k), ZZ H 0 aUp_4 l * ZZ H 0 aUp_4 l * D 1 (fun s => D 1 fun t r => 1 * 1) l = …
    simp only [mul_sum]; refine sum_congr rfl fun l _ => ?_
    --> l : List ℕ;  x✝ : l ∈ SL (2 * k)  ⊢ … = 12 * (ZZ H 0 aUp_4 l * ZZ H 0 aUp_4 l)
    by_cases z : sc l = 66; swap; /-> z : ¬sc l = 66 -/ simp [(Z_st H 0 aUp_4).2 l z]
    --> z : sc l = 66
    rw [← ps, ps_ind (fun _ => 1) (by simp)]; simp [ls, show l.length = 4 by have := sc_len l; omega]; /-> ⊢ ZZ H 0 aUp_4 l * ZZ H 0 aUp_4 l * ((1 + (1 + (1 + 1))) * (1 + (1 + 1))) = … -/ ring
  have R : ∑ r ∈ SL (2*nM_4), ip (GG H aUp_4 r) (UG H aUp_4 r) ≤ 2 * rho_4 aUp_4 aUp_4 := by
    have (X : Mat) : lc 1 (fun _ => 1) (fun _ => X) = X := by ext; /-> x✝¹ x✝ : ℕ  ⊢ lc 1 (fun x => 1) (fun x => X) x✝¹ x✝ = X x✝¹ x✝ -/ simp [lc]
    --> this : ∀ (X : Mat), (lc 1 (fun x => 1) fun x => X) = X
    simpa [this] using rho_le H 1 (fun _ => aUp_4) (fun _ => 1) fun _ _ => ⟨ha, rfl⟩
  have Q : (∑ r ∈ SL (2*nM_4), ip (GG H aUp_4 r) (Z r)) / 2 = rzS_4 aUp_4 aUp_4 - bil_4 1 aUp_4 aUp_4 := by
    refine tendsto_nhds_unique ((Z_alt H 0 aUp_4).lim_wd (fun r => GG_out H) fun r _ => ((hV r).shift (GG_mulU H aUp_4 r)).1) (lim_of (LA.const_sub _) nM_4 (fun n hn => ?_) rfl)
    --> n : ℕ;  hn : nM_4 ≤ n
    --> ⊢ ∑ l ∈ SL (2 * n), Wd (GG H aUp_4) l * ZZ H 0 aUp_4 l = rzS_4 aUp_4 aUp_4 - ∑ l ∈ SL (2 * n), ZZ H 1 aUp_4 l * ZZ H 0 aUp_4 l
    unfold GG; /-> ⊢ ∑ l ∈ SL (2 * n), Wd (fun r s t => gg bW aUp_4 r s t - Xi H 1 1 aUp_4 r s t) l * ZZ H 0 aUp_4 l = … -/ simp only [Wd_sub, sub_mul, sum_sub_distrib, rzS_eq H hs ha hn]
  have : v ≤ 4 * (rzS_4 aUp_4 aUp_4 - bil_4 1 aUp_4 aUp_4) + parR_4 6 * (2 * rho_4 aUp_4 aUp_4) + (1 + parR_4 6) * (2 * upT_4 1) + c * (8 * bil_4 0 aUp_4 aUp_4 + 2 * upT_4 0) := by
    refine le_of_tendsto hv (eventually_atTop.2 ⟨nM_4, fun n hn => ?_⟩)
    --> n : ℕ;  hn : nM_4 ≤ n  ⊢ ∑ l ∈ SL (2 * n), V l ≤ …
    have S := sum_le_sum (P (2*n))
    --> S : ∑ i ∈ SL (2 * n), (V i - 2 * ip (GG H aUp_4 i) (Z i) - parR_4 6 * ip (GG H aUp_4 i) (UG H aUp_4 i)) ≤ ∑ i ∈ SL (2 * n), ((1 + parR_4 6) * (2 * U 1 i) + c * (ip (Z i) (Z i) - 2 * ip (Xi H 1 0 aUp_4 i) (Z i) + 2 * U 0 i))
    have c1 (Y : Amp) : ∑ r ∈ SL (2*n), ip (GG H aUp_4 r) (Y r) = ∑ r ∈ SL (2*nM_4), ip (GG H aUp_4 r) (Y r) := SL_cut (by omega) fun r h => by rw [GG_out H h, ip_zero]
    have c2 : ∑ r ∈ SL (2*n), ip (Xi H 1 0 aUp_4 r) (Z r) = _ := (SL_cut (by omega) fun r h => by rw [Xi_out H h, ip_zero]).trans (bil_sum H (w := 0) ha ha (by omega))
    --> c2 : ∑ r ∈ SL (2 * n), ip (Xi H 1 0 aUp_4 r) (Z r) = 2 * bil_4 0 aUp_4 aUp_4
    have c3 (w) : ∑ r ∈ SL (2*n), U w r = upT_4 w := (SL_cut (m := 2*nM_4) (by omega) fun r h => if_pos (.inl h)).trans
      (H.mask.RS_eq (k := 0) (by omega) (five H) (fun r h => if_pos (.inr h)) fun e f m h => Url w h)
    simp only [sum_add_distrib, sum_sub_distrib, ← mul_sum, c1, c2, c3] at S
    --> S : ∑ x ∈ SL (2 * n), V x - 2 * ∑ i ∈ SL (2 * nM_4), ip (GG H aUp_4 i) (Z i) - parR_4 6 * ∑ i ∈ SL (2 * nM_4), ip (GG H aUp_4 i) (UG H aUp_4 i) ≤ (1 + parR_4 6) * (2 * upT_4 1) + c * (∑ x ∈ SL (2 * n), ip (Z x) (Z x) - 2 * (2 * bil_4 0 aUp_4 aUp_4) + 2 * upT_4 0)
    linarith [mul_le_mul_of_nonneg_left R ht.le, mul_le_mul_of_nonneg_left (N n) (show 0 ≤ c by positivity)]
  have M (w) (h : w < 4) := matT_eq H (a := aUp_4) h rfl
  --> M : ∀ w < 4, matT_4 w aUp_4 aUp_4 = matF_4 w aUp_4 aUp_4
  rw [upVal_4, upBaz_4, upDel_4, upNorm_4, M 0, M 1, M 2] at fin <;> try omega
  --> fin : 2 * matF_4 2 aUp_4 aUp_4 - matF_4 0 aUp_4 aUp_4 - matF_4 1 aUp_4 aUp_4 + (1 + parR_4 6) * (upT_4 1 + matF_4 1 aUp_4 aUp_4) + (1 + 1 / parR_4 6) * (2 * parR_4 0) * (4 * bil_4 0 aUp_4 aUp_4 + upT_4 0) < (-1153.79108105 - enE_4) * bil_4 0 aUp_4 aUp_4
  simp only [matF_4, if_true, one_ne_zero, if_false, OfNat.ofNat_ne_zero, OfNat.ofNat_ne_one] at fin
  --> fin : 2 * rzS_4 aUp_4 aUp_4 - bil_4 1 aUp_4 aUp_4 - rho_4 aUp_4 aUp_4 + (1 + parR_4 6) * (upT_4 1 + rho_4 aUp_4 aUp_4) + … < …
  simp only [c] at this; /-> this : v ≤ … + (1 + 1 / parR_4 6) * (2 * parR_4 0) * … -/ linarith

-- Left out here: 438 repetitive declarations (Facts, oh, Base, …, upper).
end I4
end
end

-- Module Main
theorem Facts.Com (h : _root_.Facts) : Com.Facts :=
  ⟨h.1, h.2.1, h.2.2.1, h.2.2.2.1, h.2.2.2.2.1, h.2.2.2.2.2.1, trivial⟩
theorem Facts.Orb4 (h : _root_.Facts) : Orb4.Facts :=
  ⟨h.2.2.2.2.2.2.1, h.2.2.2.2.2.2.2.1, h.2.2.2.2.2.2.2.2.1, h.2.2.2.2.2.2.2.2.2.1, h.2.2.2.2.2.2.2.2.2.2.1, h.2.2.2.2.2.2.2.2.2.2.2.1, h.2.2.2.2.2.2.2.2.2.2.2.2.1, h.2.2.2.2.2.2.2.2.2.2.2.2.2.1, h.2.2.2.2.2.2.2.2.2.2.2.2.2.2.1, h.2.2.2.2.2.2.2.2.2.2.2.2.2.2.2.1, h.2.2.2.2.2.2.2.2.2.2.2.2.2.2.2.2.1, trivial⟩
theorem Facts.Hyl4 (h : _root_.Facts) : Hyl4.Facts :=
  ⟨h.2.2.2.2.2.2.2.2.2.2.2.2.2.2.2.2.2.1, h.2.2.2.2.2.2.2.2.2.2.2.2.2.2.2.2.2.2.1, h.2.2.2.2.2.2.2.2.2.2.2.2.2.2.2.2.2.2.2.1, h.2.2.2.2.2.2.2.2.2.2.2.2.2.2.2.2.2.2.2.2.1, h.2.2.2.2.2.2.2.2.2.2.2.2.2.2.2.2.2.2.2.2.2.1, trivial⟩
theorem Facts.Eri4 (h : _root_.Facts) : Eri4.Facts :=
  ⟨h.2.2.2.2.2.2.2.2.2.2.2.2.2.2.2.2.2.2.2.2.2.2.1, h.2.2.2.2.2.2.2.2.2.2.2.2.2.2.2.2.2.2.2.2.2.2.2.1, h.2.2.2.2.2.2.2.2.2.2.2.2.2.2.2.2.2.2.2.2.2.2.2.2.1, h.2.2.2.2.2.2.2.2.2.2.2.2.2.2.2.2.2.2.2.2.2.2.2.2.2.1, h.2.2.2.2.2.2.2.2.2.2.2.2.2.2.2.2.2.2.2.2.2.2.2.2.2.2.1, h.2.2.2.2.2.2.2.2.2.2.2.2.2.2.2.2.2.2.2.2.2.2.2.2.2.2.2.1, h.2.2.2.2.2.2.2.2.2.2.2.2.2.2.2.2.2.2.2.2.2.2.2.2.2.2.2.2.1, h.2.2.2.2.2.2.2.2.2.2.2.2.2.2.2.2.2.2.2.2.2.2.2.2.2.2.2.2.2.1, h.2.2.2.2.2.2.2.2.2.2.2.2.2.2.2.2.2.2.2.2.2.2.2.2.2.2.2.2.2.2.1, trivial⟩
theorem Facts.Many4 (h : _root_.Facts) : Many4.Facts :=
  ⟨h.2.2.2.2.2.2.2.2.2.2.2.2.2.2.2.2.2.2.2.2.2.2.2.2.2.2.2.2.2.2.2.1, h.2.2.2.2.2.2.2.2.2.2.2.2.2.2.2.2.2.2.2.2.2.2.2.2.2.2.2.2.2.2.2.2.1, h.2.2.2.2.2.2.2.2.2.2.2.2.2.2.2.2.2.2.2.2.2.2.2.2.2.2.2.2.2.2.2.2.2.1, h.2.2.2.2.2.2.2.2.2.2.2.2.2.2.2.2.2.2.2.2.2.2.2.2.2.2.2.2.2.2.2.2.2.2.1, h.2.2.2.2.2.2.2.2.2.2.2.2.2.2.2.2.2.2.2.2.2.2.2.2.2.2.2.2.2.2.2.2.2.2.2.1, h.2.2.2.2.2.2.2.2.2.2.2.2.2.2.2.2.2.2.2.2.2.2.2.2.2.2.2.2.2.2.2.2.2.2.2.2.1, h.2.2.2.2.2.2.2.2.2.2.2.2.2.2.2.2.2.2.2.2.2.2.2.2.2.2.2.2.2.2.2.2.2.2.2.2.2.1, trivial⟩
theorem Facts.Orb5 (h : _root_.Facts) : Orb5.Facts := …  -- left out, as it's much like another proof
theorem Facts.Hyl5 (h : _root_.Facts) : Hyl5.Facts := …  -- left out, as it's much like another proof
theorem Facts.Eri5 (h : _root_.Facts) : Eri5.Facts := …  -- left out, as it's much like another proof
theorem Facts.Many5 (h : _root_.Facts) : Many5.Facts := …  -- left out, as it's much like another proof
theorem Facts.Orb6 (h : _root_.Facts) : Orb6.Facts := …  -- left out, as it's much like another proof
theorem Facts.Hyl6 (h : _root_.Facts) : Hyl6.Facts := …  -- left out, as it's much like another proof
theorem Facts.Eri6 (h : _root_.Facts) : Eri6.Facts := …  -- left out, as it's much like another proof
theorem Facts.Many6 (h : _root_.Facts) : Many6.Facts := …  -- left out, as it's much like another proof
section
theorem main : Facts → Claim (3.48346218) ∧ ¬Claim (4.60021362) := by
  intro h
  --> h : Facts
  obtain ⟨F4⟩ := I4.face h.Eri4 h.Com h.Orb4 h.Hyl4
  --> F4 : I4.Face
  have a4 := I4.lower ⟨F4, h.Many4⟩
  --> a4 : -1153.79122001 ≤ (molecule 4 2 nuclei).groundEnergy
  have b4 := I4.upper ⟨F4, h.Many4⟩
  --> b4 : (molecule 4 2 nuclei).groundEnergy < -1153.79108105
  obtain ⟨F5⟩ := I5.face h.Eri5 h.Com h.Orb5 h.Hyl5
  --> F5 : I5.Face
  have a5 := I5.lower ⟨F5, h.Many5⟩
  --> a5 : -1251.06500289 ≤ (molecule 5 3 nuclei).groundEnergy
  have b5 := I5.upper ⟨F5, h.Many5⟩
  --> b5 : (molecule 5 3 nuclei).groundEnergy < -1251.06421629
  obtain ⟨F6⟩ := I6.face h.Eri6 h.Com h.Orb6 h.Hyl6
  --> F6 : I6.Face
  have a6 := I6.lower ⟨F6, h.Many6⟩
  --> a6 : -1344.85375039 ≤ (molecule 6 3 nuclei).groundEnergy
  have b6 := I6.upper ⟨F6, h.Many6⟩
  --> b6 : (molecule 6 3 nuclei).groundEnergy < -1343.73871111
  unfold Claim quantity
  --> ⊢ 3.48346218 ≤ (molecule 4 2 nuclei).groundEnergy + (molecule 6 3 nuclei).groundEnergy - 2 * (molecule 5 3 nuclei).groundEnergy ∧ ¬4.60021362 ≤ (molecule 4 2 nuclei).groundEnergy + (molecule 6 3 nuclei).groundEnergy - 2 * (molecule 5 3 nuclei).groundEnergy
  exact ⟨by linarith only [a4, a6, b5], not_le.2 (by linarith only [b4, b6, a5])⟩
end
```
